# BeH₆: mass polarisation: bounds proved in Lean

## Problem

I want rigorous lower and upper bounds on the correlation of the electrons' momenta, which sets the specific mass shift, in the ground state of the complex (H₂)₂·BeH₂. That is the mean of pᵢ · pⱼ summed over the pairs of electrons, in atomic units. The Hamiltonian is the nonrelativistic Coulomb one, with fixed point nuclei, whose positions the Lean file below gives in bohr. If the lowest level is degenerate, I want the least value over its real wave functions.

## Result

The exact value is between -4.159 and 14.230.

## The claim in Lean 4

```lean
import Mathlib

open MeasureTheory

abbrev Space := EuclideanSpace ℝ (Fin 3)

/-- `N` quantum particles: their masses, their potential energy, and a condition on their wave function. -/
structure Particles (N : ℕ) where
  mass : Fin N → ℝ
  potential : (Fin N → Space) → ℝ
  Allowed : ((Fin N → Space) → ℝ) → Prop

def Particles.IsState {N : ℕ} (S : Particles N) (ψ : (Fin N → Space) → ℝ) : Prop :=
  ContDiff ℝ (⊤ : ℕ∞) ψ ∧ HasCompactSupport ψ ∧ S.Allowed ψ ∧ ∫ x, ψ x ^ 2 = 1

noncomputable def kinetic {N : ℕ} (mass : Fin N → ℝ) (ψ : (Fin N → Space) → ℝ)
    (x : Fin N → Space) : ℝ :=
  ∑ i, ∑ k, fderiv ℝ ψ x (Pi.single i (EuclideanSpace.single k 1)) ^ 2 / (2 * mass i)

noncomputable def Particles.energy {N : ℕ} (S : Particles N) (ψ : (Fin N → Space) → ℝ) : ℝ :=
  ∫ x, (kinetic S.mass ψ x + S.potential x * ψ x ^ 2)

noncomputable def Particles.groundEnergy {N : ℕ} (S : Particles N) : ℝ :=
  sInf (S.energy '' {ψ | S.IsState ψ})

/-- The Pauli principle for electrons, of which the first `up` have spin up and the rest spin down. -/
def Pauli {N : ℕ} (up : ℕ) (ψ : (Fin N → Space) → ℝ) : Prop :=
  ∀ i j : Fin N, i ≠ j → (i.val < up ↔ j.val < up) → ∀ x, ψ (x ∘ Equiv.swap i j) = -ψ x

/-- The Coulomb energy of electrons at `x`, among nuclei given as (charge, position). -/
noncomputable def coulomb {N : ℕ} (nuclei : List (ℝ × Space)) (x : Fin N → Space) : ℝ :=
  ∑ i, ((∑ j ∈ Finset.Iio i, 1 / ‖x i - x j‖) - (nuclei.map fun n => n.1 / ‖x i - n.2‖).sum)

/-- The Coulomb repulsion of the nuclei, with each pair counted once. -/
noncomputable def nuclearRepulsion : List (ℝ × Space) → ℝ
  | [] => 0
  | n :: rest => (rest.map fun m => n.1 * m.1 / ‖n.2 - m.2‖).sum + nuclearRepulsion rest

/-- `N` electrons, `up` of them with spin up, among fixed nuclei. -/
noncomputable def molecule (N up : ℕ) (nuclei : List (ℝ × Space)) : Particles N where
  mass _ := 1
  potential x := coulomb nuclei x + nuclearRepulsion nuclei
  Allowed := Pauli up

/-- The same particles, with a further condition on their wave function. -/
def Particles.restrict {N : ℕ} (S : Particles N) (P : ((Fin N → Space) → ℝ) → Prop) : Particles N :=
  { S with Allowed := fun ψ => S.Allowed ψ ∧ P ψ }

/-- The same particles, with `V` added to their potential energy. -/
def Particles.perturb {N : ℕ} (S : Particles N) (V : (Fin N → Space) → ℝ) : Particles N :=
  { S with potential := fun x => S.potential x + V x }

/-- The energy levels, by the min-max principle. They are counted from 0, with multiplicity. -/
noncomputable def Particles.level {N : ℕ} (S : Particles N) (k : ℕ) : ℝ :=
  sInf {E | ∃ ψ : Fin (k + 1) → (Fin N → Space) → ℝ, ∀ c : Fin (k + 1) → ℝ, ∑ a, c a ^ 2 = 1 →
    S.IsState (∑ a, c a • ψ a) ∧ S.energy (∑ a, c a • ψ a) ≤ E}

noncomputable def mean {N : ℕ} (f ψ : (Fin N → Space) → ℝ) : ℝ :=
  ∫ x, f x * ψ x ^ 2

/-- The value of `A` in the ground state, or its least value if there are several: the lower limit of
`A ψ` as the energy of `ψ` tends to the lowest. -/
noncomputable def Particles.groundValue {N : ℕ} (S : Particles N) (A : ((Fin N → Space) → ℝ) → ℝ) : ℝ :=
  sSup {a | ∃ ε > 0, ∀ ψ, S.IsState ψ → S.energy ψ ≤ S.groundEnergy + ε → a ≤ A ψ}

/-- The mean of pᵢ · pⱼ, summed over the pairs of electrons. -/
noncomputable def momentumCorrelation {N : ℕ} (ψ : (Fin N → Space) → ℝ) : ℝ :=
  ∫ x, ∑ i, ∑ j ∈ Finset.Iio i, ∑ k,
    fderiv ℝ ψ x (Pi.single i (EuclideanSpace.single k 1)) *
      fderiv ℝ ψ x (Pi.single j (EuclideanSpace.single k 1))

noncomputable def nuclei : List (ℝ × Space) :=
  [(1, !₂[-0.067, -3.563, -4.252]), (1, !₂[-0.067, -2.826, -2.977]), (1, !₂[0.067, 3.563, -4.252]),
   (1, !₂[0.067, 2.826, -2.977]), (4, !₂[0, 0, 2.414]), (1, !₂[-0.178, 2.411, 2.401]),
   (1, !₂[0.178, -2.411, 2.401])]

noncomputable def quantity : ℝ :=
  (molecule 10 5 nuclei).groundValue momentumCorrelation

def Claim (bound : ℝ) : Prop :=
  bound ≤ quantity
```

## Numerical facts

These assertions were checked in ball arithmetic. The proof assumes them, as the proposition `Facts` about exact real numbers, with their definitions in the namespace `Numerics`. A body of `...` stands for an array in the certificate.

```python
# ---- Gaussian basis, and exact Gram-Schmidt for two sets of orbitals
def sizes(i: Nat) -> Nat: ...
nx = sizes(0)
def ex(a: Nat) -> Real: ...
assert 214 <= nx and all(0 < ex(a) for a in range(nx)) # ex
# ---- one-body inequalities. Cases 0, 1, 2: valence, core and virtual spectators (upper bound); case 3: lower bound
nA = sizes(3)
def par(i: Nat) -> Real: ...
assert 5 <= nA and nA <= 214 and all(0 < par(i) for i in range(5)) # par
def kd(a: Nat, b: Nat) -> Real:
    return real(1) if a == b else 0
def sraw(k: Nat, c: Nat, p: Nat, q: Nat) -> Real: ...
assert all(psd(nA + nA, lambda i, j: (sraw(4, c, i, j) + kd(i, j) / par(3) if j < nA else -2 * kd(i, j - nA)) if i < nA else (0 if j < nA else sraw(5, c, i - nA, j - nA) + kd(i, j) * par(3))) for c in range(3)) # vv
# ---- two-electron integrals in fixed point. Kernel 0 is 1/r, kernel 1 is the inverse of its short-range part
def tri(a: Nat, b: Nat) -> Nat:
    return a * (a + 1) // 2 + b if b <= a else b * (b + 1) // 2 + a
def pa(i: Nat) -> Nat: ...
def pb(i: Nat) -> Nat: ...
assert all(tri(a, b) < 23005 and pa(tri(a, b)) == max(a, b) and pb(tri(a, b)) == min(a, b) for a in range(214) for b in range(214)) # tri
def pns(k: Nat, a: Nat) -> Real: ...
def peng(i: Nat) -> Real: ...
assert 0 < peng(3) and all(0 < pns(k, a) for k in range(2) for a in range(214)) # pns
def gau(t: Real, d: Real) -> Real:
    return exp(-d / t) / (pi * t * sqrt(pi * t))
def bx(a: Nat, c: Nat) -> Real: ...
def nn(a: Nat) -> Real: ...
@table(nx)
def ta(a: Nat) -> Real:
    return 1 / ex(a)
def bd(a: Nat, b: Nat) -> Real:
    return sum((bx(a, c) - bx(b, c)) ** 2 for c in range(3))
@table(nx, nx)
def Sg(a: Nat, b: Nat) -> Real:
    return nn(a) * nn(b) * gau(ta(a) + ta(b), bd(a, b))
@table(nx, nx, 3)
def pp(a: Nat, b: Nat, c: Nat) -> Real:
    return (ta(b) * bx(a, c) + ta(a) * bx(b, c)) / (ta(a) + ta(b))
def pcl(i: Nat) -> Nat: ...
npC = sizes(6)
def pce(c: Nat) -> Real: ...
def pcs(k: Nat, c: Nat) -> Real: ...
def pwr(k: Nat, i: Nat) -> Real:
    return Sg(pa(i), pb(i)) * pcs(k, pcl(i)) / (pns(k, pa(i)) * pns(k, pb(i)))
assert all(pa(i) < 214 and pb(i) < 214 and pcl(i) < npC and pce(pcl(i)) == ex(pa(i)) + ex(pb(i)) and sum((pp(pa(i), pb(i), c) - peng(c)) ** 2 for c in range(3)) <= peng(3) ** 2 / 4 and all(0 <= pwr(k, i) and pwr(k, i) <= 1 for k in range(2)) for i in range(23005)) # pair
@table(64)
def p2(k: Nat) -> Nat:
    return 2 ** k
def expo(x: Real) -> Nat:
    return sum(1 if p2(k) < x * 1.00001 else 0 for k in range(40))
def kR(i: Nat) -> Real: ...
def pTau(c: Nat, d: Nat) -> Real:
    return 1 / pce(c) + 1 / pce(d)
@table(npC, npC)
def pE(c: Nat, d: Nat) -> Nat:
    return expo(peng(3) ** 2 / pTau(c, d) / 8)
def pArg(c: Nat, d: Nat) -> Real:
    return peng(3) ** 2 / pTau(c, d) / 8 / p2(pE(c, d))
def kco(i: Nat, t: Real, l: Real) -> Real:
    u = 2 / sqrt(pi * t)
    v = t / sqrt(pi * t)
    return u * (t / 2 + kR(3) * 0.75 * t ** 2) if i == 0 else u * (1 + kR(3) * 3 * t) * l if i == 1 else u * kR(3) * l ** 2 if i == 2 else v * (1 + kR(3) * 2.5 * t) if i == 3 else v * kR(3) * l if i == 4 else kR(2) * 1.5 * t + kR(4) * 3.75 * t ** 2 + kR(5) * 13.125 * t ** 3 if i == 5 else (kR(2) + kR(4) * 5 * t + kR(5) * 26.25 * t ** 2) * l if i == 6 else (kR(4) + kR(5) * 10.5 * t) * l ** 2 if i == 7 else kR(5) * l ** 3 if i == 8 else u
@table(npC, npC, 10)
def pCo(c: Nat, d: Nat, i: Nat) -> Real:
    return kco(i, pTau(c, d), peng(3) ** 2) / (pcs(1 - i // 9, c) * pcs(1 - i // 9, d))
assert all(all(0 < pcs(k, c) for k in range(2)) and all(pE(c, d) <= 40 and pArg(c, d) <= 1 and all(0 <= pCo(c, d, i) for i in range(10)) and sum(pCo(c, d, i) for i in range(9)) <= 1 and pCo(c, d, 9) <= 1 and max(pCo(c, d, 9), sum(pCo(c, d, i) for i in range(5))) * (256 * real(p2(pE(c, d))) + 1230) <= 20000 for d in range(npC)) for c in range(npC)) # pco
# ---- energy of the trial state, a product of five strongly orthogonal geminals
def apc(p: Nat) -> Real: ...
def apg(p: Nat) -> Nat: ...
def ac0(g: Nat, p: Nat) -> Real:
    return apc(p) if p < 214 and apg(p) == g else 0
@table(5)
def acn(g: Nat) -> Real:
    return sum(ac0(g, p) ** 2 for p in range(214))
assert all(0 < acn(g) for g in range(5)) # acn
# ---- Gram matrix of the geminals for kernel 1, and the Bazley matrix
nP = sizes(5)
def lp(m: Nat) -> Nat: ...
def lq(m: Nat) -> Nat: ...
assert 15 <= nP and all(lp(m) < 214 and lq(m) < nA and (15 <= m or (lp(m) < 5 and lq(m) < 5)) for m in range(nP)) # lst
def lcnt(n: Nat, p: Nat, q: Nat) -> Nat:
    return sum((1 if lp(m) == lq(m) else 2) * ((1 if lp(m) == p and lq(m) == q else 0) + (1 if lq(m) == p and lp(m) == q else 0)) for m in range(n))
assert all(not (p < 5 or q < 5 or (p < nA and q < nA)) or lcnt(nP, p, q) == 2 for p in range(214) for q in range(214)) and all(lcnt(15, p, q) == 2 for p in range(5) for q in range(5)) # lcnt
def lix(p: Nat, q: Nat) -> Nat: ...
def rok(m: Nat, p: Nat, r: Nat, q: Nat, s: Nat) -> Nat:
    return 1 if m < nP and lp(m) == max(q, s) and lq(m) == min(q, s) and (m < 15 or (min(p, r) < nA and (lp(m) < nA or min(p, r) < 5))) else 0
def rok2(p: Nat, r: Nat, q: Nat, s: Nat) -> Nat:
    return 1 if rok(lix(q, s), p, r, q, s) == 1 or rok(lix(p, r), q, s, p, r) == 1 else 0
assert all(rok2(lp(m), lp(k), lq(m), lq(k)) == 1 and rok2(lp(m), lq(k), lq(m), lp(k)) == 1 for m in range(nP) for k in range(nP)) # rok
nG = nP + 30
assert nG <= 2000 # ng
def wa(k: Nat) -> Real: ...
def wT(k: Nat) -> Real:
    return 1 / (2 * wa(k))
# ---- uncertainty-principle bound for the fluctuations of the long-range density modes
def fp(j: Nat, c: Nat) -> Real: ...
def fc(z: Nat, j: Nat) -> Real: ...
def ft(s: Nat) -> Real: ...
def fGr(i: Nat, j: Nat) -> Real:
    return gau(wT(0) + wT(0), sum((fp(i, c) - fp(j, c)) ** 2 for c in range(3)))
assert all(0 < ft(s) for s in range(2)) and psd(12, lambda k, l: kd(k, l) - sum(fc(k, i) * fGr(i, j) * fc(l, j) for i in range(12) for j in range(12))) # fc
# the amplitudes of the two T2 inequalities (u = 0 valence, u = 1 core) on side s
nr = sizes(7)
def thr(k: Nat, x: Nat, b: Nat) -> Real: ...
def thx(s: Nat, u: Nat, i: Nat, j: Nat) -> Nat: ...
def th(s: Nat, u: Nat, i: Nat, j: Nat, x: Nat, b: Nat) -> Real:
    return 0 if thx(s, u, i, j) == 0 or b < 5 else thr(thx(s, u, i, j) - 1, x, b)
@table(2, 2, 5, 5, 5, 5)
def tO(s: Nat, u: Nat, i: Nat, j: Nat, k: Nat, l: Nat) -> Real:
    return sum(th(s, u, i, j, x, b) * th(s, u, k, l, x, b) for x in range(nr) for b in range(214))
def tw(s: Nat, u: Nat, i: Nat, j: Nat) -> Real: ...
def td(s: Nat, u: Nat, i: Nat, j: Nat) -> Real: ...
def tes(s: Nat, u: Nat) -> Real: ...
def tz(s: Nat, u: Nat) -> Real: ...
assert all(0 <= tz(s, u) and 0 <= tes(s, u) and all(0 < tw(s, u, i, j) and 0 <= td(s, u, i, j) for i in range(4 + u) for j in range(4 + u)) and all(sum((2 - kd(i, j)) * tw(s, u, i, j) + (1 - kd(i, j)) * tw(s, u, j, i) for j in range(4 + u)) <= 2 and sum(tw(s, u, j, i) for j in range(4 + u)) <= 2 for i in range(4 + u)) and all(sum((2 - kd(i, j)) * (td(s, u, i, j) + td(s, u, j, i)) for j in range(4 + u)) <= tes(s, u) * 2 for i in range(4 + u)) and psd((4 + u) * (4 + u), lambda x, y: kd(x // (4 + u), y // (4 + u)) * kd(x % (4 + u), y % (4 + u)) * td(s, u, x // (4 + u), x % (4 + u)) - tO(s, u, x // (4 + u), x % (4 + u), y // (4 + u), y % (4 + u))) for s in range(2) for u in range(2)) # t2
# symmetric matrices are stored in symmetry-adapted blocks of integers
def zby(k: Nat, i: Nat) -> Nat: ...
def zof(x: Nat) -> Nat: ...
def zpo(x: Nat) -> Nat: ...
def zsc(x: Nat) -> Real: ...
def zst(i: Nat) -> Nat: ...
def zix(k: Nat) -> Nat: ...
def zco(k: Nat) -> Real: ...
def zma(i: Nat) -> Nat: ...
def zval(k: Nat) -> Real:
    v = zby(0, k) + 256 * (zby(1, k) + 256 * (zby(2, k) + 256 * zby(3, k)))
    return real(v // 2) if v % 2 == 0 else -real(v // 2 + 1)
def zent(x: Nat, y: Nat) -> Real:
    return zval(zof(x) + tri(zpo(x), zpo(y))) * zsc(x) * zsc(y)
def zz(b: Nat, m: Nat, n: Nat) -> Real:
    i = zma(b) + m
    j = zma(b) + n
    return sum(zco(zst(i) + k) * zco(zst(j) + l) * zent(zix(zst(i) + k), zix(zst(j) + l)) if zof(zix(zst(i) + k)) == zof(zix(zst(j) + l)) else 0 for k in range(zst(i + 1) - zst(i)) for l in range(zst(j + 1) - zst(j)))
def Zt(s: Nat, k: Nat) -> Real: ...
def tI(k: Nat) -> Nat:
    return nA if k == 0 else 214 if k == 1 else 5
def ZT(s: Nat, k: Nat, t: Nat, i: Nat, j: Nat) -> Real:
    return zz(7 + 11 * s + 2 * k + t, i, j)
assert all(0 <= Zt(s, k) and all(psd(tI(k), lambda i, j: ZT(s, k, t, i, j)) for t in range(2)) for s in range(2) for k in range(3)) # zt
def bound(i: Nat) -> Real: ...
assert -4.159 < bound(0) and bound(1) < 14.230 # dec
# ---- the sums of squares. Side 0 bounds H + par(0) S, and side 1 bounds H - par(1) S
nL = sizes(4)
@table(2, nL * nL, nL * nL)
def ZQ(s: Nat, i: Nat, j: Nat) -> Real:
    return zz(6 + 11 * s, i, j)
assert nL <= nA and all(psd(nL * nL, lambda i, j: ZQ(s, i, j)) for s in range(2)) # zq
def Zb(s: Nat, k: Nat, i: Nat) -> Real: ...
def gI(k: Nat) -> Nat:
    return nL if k == 0 else 5
def gJ(k: Nat) -> Nat:
    return nL if k == 0 else 214
@table(2, 2, 2, max(1070, nL * nL), max(1070, nL * nL))
def ZG(s: Nat, k: Nat, t: Nat, i: Nat, j: Nat) -> Real:
    return zz(2 + 11 * s + 2 * k + t, i, j) if i < gI(k) * gJ(k) and j < gI(k) * gJ(k) else 0
assert all(psd(gI(k) * gJ(k) + 1, lambda i, j: Zb(s, k, i) if j == gI(k) * gJ(k) else 0 if i == gI(k) * gJ(k) else ZG(s, k, 0, i, j)) and psd(gI(k) * gJ(k), lambda i, j: ZG(s, k, 1, i, j)) for s in range(2) for k in range(2)) # zg
def C0(s: Nat, p: Nat, a: Nat) -> Real: ...
@table(2, 214, 214)
def CS(s: Nat, p: Nat, b: Nat) -> Real:
    return sum(C0(s, p, a) * Sg(a, b) for a in range(214))
@table(2, 214, 428)
def GI(s: Nat, p: Nat, k: Nat) -> Real:
    return C0(s, p, k) if k < 214 else sum(C0(s, k - 214, b) * CS(s, p, b) for b in range(214))
@table(2, 214, 428)
def GW(s: Nat, p: Nat, k: Nat) -> Real:
    return GI(s, p, k) - sum(GW(s, q, 214 + p) / GW(s, q, 214 + q) * GW(s, q, k) for q in range(p))
assert all(0 < GW(s, p, 214 + p) for s in range(2) for p in range(214)) # gs
def pt(a: Nat, b: Nat) -> Real:
    return ta(a) * ta(b) / (ta(a) + ta(b))
@table(2, 214, 214)
def CC(s: Nat, p: Nat, a: Nat) -> Real:
    return GW(s, p, a) / sqrt(GW(s, p, 214 + p))
def rc(t: Nat) -> Real: ...
def rh(t: Nat) -> Real: ...
def wc(k: Nat) -> Real: ...
def wK(k: Nat) -> Real:
    return wc(k) / gau(wT(k) + wT(k), 0)
def chg(i: Nat) -> Real:
    return real(4) if i == 4 else 1
def nty(i: Nat) -> Nat:
    return 1 if i == 4 else 0
Uc0 = sum(chg(i) * rc(nty(i)) for i in range(7))
Ueta = sum(chg(i) * rh(nty(i)) for i in range(7))
def fam(f: Nat, i: Nat) -> Real: ...
def Kraw(c: Nat, p: Nat, q: Nat) -> Real: ...
def Hraw(s: Nat, p: Nat, q: Nat) -> Real: ...
def smP(c: Nat, p: Nat, q: Nat) -> Real:
    return sraw(1, c, p, q) if p < 4 else 0
def sK(c: Nat, p: Nat, q: Nat) -> Real:
    return Kraw(c, p, q) + Kraw(c, q, p)
def sH(s: Nat, p: Nat, q: Nat) -> Real:
    return Hraw(s, max(p, q), min(p, q))
sb2 = 4.5 * par(1) * (1 + par(2))
def sbe(s: Nat, k: Nat) -> Real:
    return (par(0) / 2 if k == 0 else 0) if s == 3 else (sb2 * (1 if s == 2 else par(4)) if k == 0 else par(1) * par(2) / 2 if k == 1 else 4.5 * par(1) / par(3) if s == 0 else 0)
def sfa(s: Nat) -> Nat:
    return 1 if s == 2 else 0
@table(4)
def sth(s: Nat) -> Real:
    return 1 - 8 * Ueta - 2 * sum(sbe(s, k) for k in range(3))
def sen(s: Nat) -> Real:
    return -(sth(s) * fam(sfa(s), 3)) - Uc0
def tlr(s: Nat, u: Nat, x: Nat, a: Nat) -> Real: ...
def tl(s: Nat, u: Nat, x: Nat, a: Nat) -> Real:
    return 0 if a < 5 else tlr(s, u, x, a)
def fKr(s: Nat, z: Nat, p: Nat, q: Nat) -> Real: ...
fT = wT(0) + wT(0)
fU = fT * fT / (fT + fT)
@table(12, 12, 3)
def fm(i: Nat, j: Nat, c: Nat) -> Real:
    return (fT * fp(i, c) + fT * fp(j, c)) / (fT + fT)
@table(12, 12)
def fS(i: Nat, j: Nat) -> Real:
    return gau(fT + fT, sum((fp(i, c) - fp(j, c)) ** 2 for c in range(3)))
@table(2, 12, nA, nA)
def fK(s: Nat, z: Nat, p: Nat, q: Nat) -> Real:
    return fKr(s, z, p, q) - fKr(s, z, q, p)
@table(2, 12, nA, nA)
def fK1(s: Nat, j: Nat, p: Nat, q: Nat) -> Real:
    return sum(fc(z, j) * fK(s, z, p, q) for z in range(12))
@table(2, nA, 2568)
def fA(s: Nat, q: Nat, k: Nat) -> Real:
    return sum(fK1(s, k // 214, p, q) * CC(0, p, k % 214) for p in range(nA))
@table(214, 2568)
def fB(a: Nat, k: Nat) -> Real:
    return Sg(a, k % 214) * gau(fT + pt(a, k % 214), sum((fp(k // 214, c) - pp(a, k % 214, c)) ** 2 for c in range(3)))
@table(2568, 2568)
def fM(k: Nat, l: Nat) -> Real:
    return fS(k // 214, l // 214) * Sg(k % 214, l % 214) * gau(fU + pt(k % 214, l % 214), sum((fm(k // 214, l // 214, c) - pp(k % 214, l % 214, c)) ** 2 for c in range(3)))
@table(2, 2568, nA)
def fMA(s: Nat, k: Nat, q: Nat) -> Real:
    return sum(fM(k, l) * fA(s, q, l) for l in range(2568))
@table(2, nA, 214)
def fBA(s: Nat, q: Nat, a: Nat) -> Real:
    return sum(fB(a, k) * fA(s, q, k) for k in range(2568))
@table(2, 214, 214)
def fX(s: Nat, r: Nat, q: Nat) -> Real:
    return sum(CC(0, r, a) * fBA(s, q, a) for a in range(214)) if q < nA else 0
def fN(s: Nat, p: Nat, q: Nat) -> Real:
    return sum(fK(s, z, k, p) * fK(s, z, k, q) for z in range(12) for k in range(nA)) + ft(s) * sum(fA(s, p, k) * fMA(s, k, q) for k in range(2568))
@table(2, 214, 214)
def fW2(s: Nat, p: Nat, q: Nat) -> Real:
    return 2 * fX(s, p, q) + ft(s) * sum(fX(s, r, p) * fX(s, r, q) for r in range(214)) + kd(p, q) / ft(s) - (fN(s, p, q) if p < nA and q < nA else 0)
fH = wK(0) / 2
def tJ(k: Nat) -> Nat:
    return nA if k == 0 else 5 if k == 1 else 214
def zg(s: Nat, k: Nat, t: Nat, p: Nat, q: Nat, r: Nat, v: Nat) -> Real:
    return ZG(s, k, t, p * gJ(k) + q, r * gJ(k) + v)
def G2(s: Nat, k: Nat, p: Nat, q: Nat) -> Real:
    return (sum(zg(s, k, 0, i, p, i, q) + zg(s, k, 1, i, p, i, q) for i in range(gI(k))) if p < gJ(k) and q < gJ(k) else 0) + (Zb(s, k, q * gJ(k) + p) if p < gJ(k) and q < gI(k) else 0)
def zq(s: Nat, p: Nat, q: Nat, r: Nat, v: Nat) -> Real:
    return ZQ(s, p * nL + q, r * nL + v)
def Q2(s: Nat, p: Nat, q: Nat) -> Real:
    return sum(zq(s, i, q, p, i) + zq(s, q, i, i, p) - 2 * zq(s, i, q, i, p) - 2 * zq(s, q, i, p, i) for i in range(nL)) if p < nL and q < nL else 0
@table(2, 3, 214, 214)
def zt(s: Nat, k: Nat, p: Nat, r: Nat) -> Real:
    return ZT(s, k, 0, p, r) - ZT(s, k, 1, p, r) - Zt(s, k) * kd(p, r) if p < tI(k) and r < tI(k) else 0
@table(2, 3)
def zk(s: Nat, k: Nat) -> Real:
    return 2 * sum(ZT(s, k, 1, p, p) for p in range(tI(k))) + 9 * Zt(s, k)
def pj(n: Nat, p: Nat, r: Nat) -> Real:
    return real(1) if p == r and p < n else 0
def tM(s: Nat, u: Nat, i: Nat, j: Nat, k: Nat, l: Nat, a: Nat, b: Nat) -> Real:
    return 0 if thx(s, u, i, j) == 0 or thx(s, u, k, l) == 0 else sum(th(s, u, i, j, x, a) * th(s, u, k, l, x, b) for x in range(nr))
def tN(u: Nat) -> Real:
    return 2 * real(4 + u)
def tf(s: Nat, u: Nat) -> Real:
    return tN(u) / (tN(u) + tz(s, u))
@table(2, 2, 214, 214)
def tG(s: Nat, u: Nat, a: Nat, b: Nat) -> Real:
    return sum(tl(s, u, x, a) * tl(s, u, x, b) for x in range(nr))
@table(2, 2, 214, 214)
def tE1(s: Nat, u: Nat, a: Nat, b: Nat) -> Real:
    return sum((2 - kd(i, j)) / tw(s, u, i, j) * tM(s, u, i, j, i, j, a, b) for i in range(4 + u) for j in range(4 + u))
def tEh(s: Nat, u: Nat, a: Nat, b: Nat) -> Real:
    return sum(2 * tM(s, u, i, j, i, j, a, b) - tM(s, u, i, j, j, i, a, b) for i in range(4 + u) for j in range(4 + u))
def X2(s: Nat, u: Nat, a: Nat, b: Nat) -> Real:
    return tG(s, u, a, b) * (2 + tz(s, u)) / (tN(u) + tz(s, u)) + tf(s, u) * tN(u) * tE1(s, u, a, b) + tEh(s, u, a, b) - tes(s, u) * tf(s, u) * pj(4 + u, a, b)
@table(3, nA, nA)
def smm(c: Nat, p: Nat, r: Nat) -> Real:
    return sum(smP(c, k, p) * smP(c, k, r) for k in range(nA))
def O2(s: Nat, p: Nat, r: Nat) -> Real:
    return sH(3, p, r) if s == 0 else sH(2, p, r) + (sen(0) - sen(1)) * pj(4, p, r) + (sen(1) - sen(2)) * pj(5, p, r) - sum(sb2 / 9 * sum(sK(c, k, p) * sK(c, k, r) for k in range(214)) + 4.5 * par(1) * par(3) * (smm(c, p, r) if p < nA and r < nA else 0) for c in range(3))
def Z2(s: Nat, p: Nat, r: Nat) -> Real:
    return O2(s, p, r) + fH * fW2(s, p, r) - (sum(G2(s, k, p, r) for k in range(2)) + Q2(s, p, r) + sum(9 * zt(s, k, p, r) - zk(s, k) * pj(tJ(k), p, r) for k in range(3)) + sum(X2(s, u, p, r) for u in range(2)))
assert all(psd(214, lambda i, j: Z2(s, i, j)) for s in range(2)) # z2
def fx(x: Real, k: Nat, a: Nat) -> Nat:
    return a if k == 0 else fx(x, k - 1, a + p2(k - 1) if a + p2(k - 1) <= x else a)
def fix(x: Real) -> Nat:
    return fx(x * 18446744073709551616 + 0.3, 64, 0)
def mh(a: Nat, b: Nat) -> Nat:
    return (a // 4294967296) * (b // 4294967296) + (a // 4294967296) * (b % 4294967296) // 4294967296 + (a % 4294967296) * (b // 4294967296) // 4294967296
def enc(w: Real) -> Nat:
    c = 0 if abs(w) < 0.0000000000000000001 else fix(abs(w)) // 2 * 2
    return 0 if c == 0 else (c + 1 if w < 0 else c)
def sm(c: Nat, v: Nat) -> Nat:
    b = v if c % 2 == 0 else 18446744073709551615 - v
    return (c // 4294967296) * (b // 4294967296) + (c // 4294967296) * (b % 4294967296) // 4294967296 + (c % 4294967296) * (b // 4294967296) // 4294967296
def dec(v: Nat) -> Real:
    return v / 9223372036854775808 - 1
tiny = 0.000000000000000000000001
@table(65536)
def lz(i: Nat) -> Nat:
    return sum(1 if i < p2(k) else 0 for k in range(16))
def clz(x: Nat) -> Nat:
    return lz(x // 281474976710656) if 281474976710656 <= x else (16 + lz(x // 4294967296) if 4294967296 <= x else 32 + lz(x // 65536))
def lev(x: Nat, e: Nat) -> Nat:
    z = min(e, clz(x))
    return z if 4611686018427387904 <= x * p2(z) else e
@table(40, 12288)
def tayF(j: Nat, k: Nat) -> Nat:
    return fix(boys(k % 6, (k // 6 + 1) * (p2(j) / 256)) * (p2(j) / 256) ** (k % 6) / factorial(k % 6))
@table(24, 12288)
def tayE(j: Nat, k: Nat) -> Nat:
    return fix(exp(-((k // 6 + 1) * (p2(j) / 256))) * (p2(j) / 256) ** (k % 6) / factorial(k % 6))
def horF(j: Nat, o: Nat, t: Nat) -> Nat:
    return tayF(j, o) + mh(t, tayF(j, o + 1) + mh(t, tayF(j, o + 2) + mh(t, tayF(j, o + 3) + mh(t, tayF(j, o + 4) + mh(t, tayF(j, o + 5))))))
def horE(j: Nat, o: Nat, t: Nat) -> Nat:
    return tayE(j, o) + mh(t, tayE(j, o + 1) + mh(t, tayE(j, o + 2) + mh(t, tayE(j, o + 3) + mh(t, tayE(j, o + 4) + mh(t, tayE(j, o + 5))))))
def gF(x: Nat, e: Nat) -> Nat:
    z = lev(x, e)
    y = x * p2(z)
    return horF(e - z, y // 9007199254740992 * 6, (9007199254740991 - y % 9007199254740992) * 2048)
def gE(x: Nat, e: Nat) -> Nat:
    z = lev(x, e)
    y = x * p2(z)
    return horE(e - z, y // 9007199254740992 * 6, (9007199254740991 - y % 9007199254740992) * 2048)
def sqd(a: Nat, b: Nat) -> Nat:
    return mh(a - b + (b - a), a - b + (b - a))
@table(69015)
def pF(k: Nat) -> Nat:
    return fix((pp(pa(k // 3), pb(k // 3), k % 3) - peng(k % 3)) / peng(3) + 1 / 2)
@table(2, 23005)
def pW(k: Nat, i: Nat) -> Nat:
    return fix(pwr(k, i))
@table(npC, npC)
def pT(c: Nat, d: Nat) -> Nat:
    return fix(pArg(c, d))
@table(npC, npC, 10)
def pC(c: Nat, d: Nat, i: Nat) -> Nat:
    return fix(pCo(c, d, i))
def pKer0(k: Nat, c: Nat, d: Nat, s: Nat) -> Nat:
    x = mh(pT(c, d), s)
    return mh(pC(c, d, 9), gF(x, pE(c, d))) if k == 0 else mh(pC(c, d, 0) + mh(s, pC(c, d, 1) + mh(s, pC(c, d, 2))), gF(x, pE(c, d))) + mh(pC(c, d, 3) + mh(s, pC(c, d, 4)), gE(x, pE(c, d))) + (pC(c, d, 5) + mh(s, pC(c, d, 6) + mh(s, pC(c, d, 7) + mh(s, pC(c, d, 8)))))
def pKer(k: Nat, i: Nat, j: Nat) -> Nat:
    return 9223372036854775808 + mh(mh(pW(k, i), pW(k, j)), pKer0(k, pcl(i), pcl(j), sqd(pF(i * 3 + 0), pF(j * 3 + 0)) + sqd(pF(i * 3 + 1), pF(j * 3 + 1)) + sqd(pF(i * 3 + 2), pF(j * 3 + 2)))) // 2
@table(2, 23005, 11503)
def pK0(k: Nat, i: Nat, j: Nat) -> Nat:
    return pKer(k, i, (i + j) % 23005)
def pKK(k: Nat, i: Nat, j: Nat) -> Nat:
    return pK0(k, i, (j + 23005 - i) % 23005) if (j + 23005 - i) % 23005 < 11503 else pK0(k, j, (i + 23005 - j) % 23005)
def lw(m: Nat) -> Real:
    return 1 / 2 if lp(m) == lq(m) else 1
@table(23005 * 45796)
def T0(k: Nat) -> Nat:
    return pKK(1, k // 214 // 214, tri(k // 214 % 214, k % 214))
def oc_w(i: Nat, d: Nat) -> Real:
    return CC(0, i, d) * pns(1, d)
@table(214)
def oc_nu(i: Nat) -> Real:
    return sum(abs(oc_w(i, d)) for d in range(214)) + tiny
@table(214)
def oc_pad(i: Nat) -> Nat:
    return fix(tiny / oc_nu(i) / 2)
@table((214) * 214)
def oc_f(k: Nat) -> Nat:
    return enc(oc_w(k // 214, k % 214) / oc_nu(k // 214))

@table(23005 * nA * 214)
def T1(k: Nat) -> Nat:
    s = k // 214 % nA
    o = s * 214
    r = (k // 214 // nA * 214 + k % 214) * 214
    return oc_pad(s) + sum(sm(oc_f(o + d), T0(r + d)) for d in range(214))
@table(nP, 23005)
def T2n(m: Nat, i: Nat) -> Nat:
    o = lp(m) * 214
    r = (i * nA + lq(m)) * 214
    return oc_pad(lp(m)) + sum(sm(oc_f(o + d), T1(r + d)) for d in range(214))
@table(nP, 214, 214)
def T3(m: Nat, q: Nat, a: Nat) -> Nat:
    return oc_pad(q) + sum(sm(oc_f(q * 214 + d), T2n(m, tri(a, d))) for d in range(214)) if q < nA or m < 15 else 0
@table(nP, 214, 214)
def T4(m: Nat, q: Nat, p: Nat) -> Nat:
    return oc_pad(p) + sum(sm(oc_f(p * 214 + d), T3(m, q, d)) for d in range(214)) if q <= p and (m < 15 or (q < nA and (lp(m) < nA or q < 5))) else 0
def rel(p: Nat, r: Nat, q: Nat, s: Nat) -> Nat:
    return T4(lix(q, s), min(p, r), max(p, r)) if rok(lix(q, s), p, r, q, s) == 1 else T4(lix(p, r), min(q, s), max(q, s))
def tT(s: Nat, u: Nat, i: Nat, j: Nat, a: Nat, b: Nat) -> Real:
    return 0 if thx(s, u, i, j) == 0 else sum(tl(s, u, x, a) * th(s, u, i, j, x, b) for x in range(nr))
@table(2, 5, 5, 214, 214)
def tS(s: Nat, i: Nat, j: Nat, a: Nat, b: Nat) -> Real:
    return sum(tT(s, u, i, j, a, b) if i < 4 + u and j < 4 + u else 0 for u in range(2))
@table(30, 214, 214)
def tg(g: Nat, a: Nat, b: Nat) -> Real:
    return lw(g % 15) * (tS(g // 15, lp(g % 15), lq(g % 15), a, b) + tS(g // 15, lq(g % 15), lp(g % 15), b, a)) / 2
@table(30, 214, 214)
def tg1(g: Nat, p: Nat, d: Nat) -> Real:
    return sum(tg(g, p, q) * CC(0, q, d) for q in range(214))
@table(30, 214, 214)
def tg2(g: Nat, b: Nat, d: Nat) -> Real:
    return sum(CC(0, p, b) * tg1(g, p, d) for p in range(214))
def b1_w(i: Nat, d: Nat) -> Real:
    return tg2(i // 214, i % 214, d) * pns(1, d)
@table(30 * 214)
def b1_nu(i: Nat) -> Real:
    return sum(abs(b1_w(i, d)) for d in range(214)) + tiny
@table(30 * 214)
def b1_pad(i: Nat) -> Nat:
    return fix(tiny / b1_nu(i) / 2)
@table((30 * 214) * 214)
def b1_f(k: Nat) -> Nat:
    return enc(b1_w(k // 214, k % 214) / b1_nu(k // 214))

def b2_w(i: Nat, d: Nat) -> Real:
    return b1_nu(i * 214 + d) * pns(1, d)
@table(30)
def b2_nu(i: Nat) -> Real:
    return sum(abs(b2_w(i, d)) for d in range(214)) + tiny
@table(30)
def b2_pad(i: Nat) -> Nat:
    return fix(tiny / b2_nu(i) / 2)
@table((30) * 214)
def b2_f(k: Nat) -> Nat:
    return enc(b2_w(k // 214, k % 214) / b2_nu(k // 214))

@table(30 * 214)
def b1z(i: Nat) -> Nat:
    return sum(min(b1_f(i * 214 + d), 1) for d in range(214))
def K0(i: Nat, r: Nat) -> Nat:
    o = i * 214
    return b1_pad(i) + (0 if b1z(i) == 0 else sum(sm(b1_f(o + d), T0(r + d)) for d in range(214)))
@table(214, 214, 30)
def K1(a: Nat, c: Nat, g: Nat) -> Nat:
    return 0 if a < c and lp(g % 15) == lq(g % 15) else b2_pad(g) + sum(sm(b2_f(g * 214 + b), K0(g * 214 + b, (tri(a, b) * 214 + c) * 214)) for b in range(214))
@table(30, 214, 214)
def K2(g: Nat, a: Nat, c: Nat) -> Nat:
    return K1(c, a, g) if a < c and lp(g % 15) == lq(g % 15) else K1(a, c, g)
@table(30, 214, 214)
def K3(g: Nat, q: Nat, a: Nat) -> Nat:
    return oc_pad(q) + sum(sm(oc_f(q * 214 + d), K2(g, a, d)) for d in range(214))
@table(30, 214, 214)
def K4(g: Nat, p: Nat, q: Nat) -> Nat:
    return oc_pad(p) + sum(sm(oc_f(p * 214 + d), K3(g, q, d)) for d in range(214))
@table(2, 30, 30)
def K5(x: Nat, g: Nat, h: Nat) -> Nat:
    return b2_pad(h) + sum(sm(b2_f(h * 214 + b), b1_pad(h * 214 + b) + sum(sm(b1_f((h * 214 + b) * 214 + d), K2(g, b, d) if x == 0 else K2(g, d, b)) for d in range(214))) for b in range(214))
@table(nG)
def gnu(m: Nat) -> Real:
    return oc_nu(lp(m)) * oc_nu(lq(m)) if m < nP else b2_nu(m - nP)
def gtp(x: Nat, g: Nat, m: Nat) -> Nat:
    return K4(g, lp(m), lq(m)) if x == 0 else K4(g, lq(m), lp(m))
def ggn(x: Nat, m: Nat, k: Nat) -> Nat:
    return ((rel(lp(m), lp(k), lq(m), lq(k)) if x == 0 else rel(lp(m), lq(k), lq(m), lp(k))) if k < nP else gtp(x, k - nP, m)) if m < nP else (gtp(x, m - nP, k) if k < nP else K5(x, m - nP, k - nP))
def sgn(e: Nat) -> Real:
    return 1 if e == 0 else -1
def gwt(m: Nat) -> Real: ...
gws = sum(gwt(m) for m in range(nG))
@table(2, nG, nG)
def Rb(e: Nat, m: Nat, k: Nat) -> Real:
    return 2 * (dec(ggn(0, max(m, k), min(m, k))) + sgn(e) * dec(ggn(1, max(m, k), min(m, k)))) * (gnu(m) * gnu(k)) + (0.0000000000000072 * gws * gnu(m) ** 2 / gwt(m) if m == k else 0)
assert all(0 < gwt(m) and all(abs(Rb(e, m, k)) <= 4096 for e in range(2) for k in range(nG)) for m in range(nG)) # rb
def sd(c: Nat, p: Nat, q: Nat) -> Real:
    return sraw(0, c, p, q) - sraw(0, c, q, p)
@table(3, nA, nA)
def smG(c: Nat, p: Nat, q: Nat) -> Real:
    return sd(c, p, q) + (sraw(2, c, p, q) + sraw(2, c, q, p)) - smP(c, p, q)
def sKl(c: Nat, p: Nat, q: Nat) -> Real:
    return sraw(3, c, p, q) + sraw(3, c, q, p)
def Ysp(e: Nat, g: Nat, k: Nat) -> Real: ...
@table(2, nG, nP)
def Y0(e: Nat, m: Nat, k: Nat) -> Real:
    return zz(e, m, k) if m < nP else Ysp(e, m - nP, k)
def YY(e: Nat, m: Nat, k: Nat) -> Real:
    return Y0(e, m, k) if k < nP else kd(m, k)
def yr_w(i: Nat, d: Nat) -> Real:
    return YY(i // nG, i % nG, d)
@table(2 * nG)
def yr_nu(i: Nat) -> Real:
    return sum(abs(yr_w(i, d)) for d in range(nG)) + tiny
@table(2 * nG)
def yr_pad(i: Nat) -> Nat:
    return fix(tiny / yr_nu(i) / 2)
@table((2 * nG) * nG)
def yr_f(k: Nat) -> Nat:
    return enc(yr_w(k // nG, k % nG) / yr_nu(k // nG))

@table(2, nG, nG)
def Rh(e: Nat, m: Nat, k: Nat) -> Nat:
    return fix((Rb(e, m, k) / 4096 + 1) / 2) if k <= m else 0
@table(2 * nG * nG)
def Rf(k: Nat) -> Nat:
    return Rh(k // nG // nG, max(k // nG % nG, k % nG), min(k // nG % nG, k % nG))
@table(2 * nG * nG)
def Y1(k: Nat) -> Nat:
    o = k // nG * nG
    r = (k // nG // nG * nG + k % nG) * nG
    return yr_pad(k // nG) + sum(sm(yr_f(o + d), Rf(r + d)) for d in range(nG))
@table(2, nG, nG)
def Y2(e: Nat, m: Nat, k: Nat) -> Real:
    o = (e * nG + m) * nG
    r = (e * nG + k) * nG
    return dec(yr_pad(e * nG + m) + sum(sm(yr_f(o + d), Y1(r + d)) for d in range(nG))) * (yr_nu(e * nG + m) * (yr_nu(e * nG + k) * 4096)) if k <= m else 0
def col(s: Nat, m: Nat) -> Nat:
    return nP + (s * 15 + m) if m < 15 else m
def Baz(s: Nat, e: Nat, m: Nat, k: Nat) -> Real:
    return 2 * Y0(e, col(s, m), k) - (Y2(e, max(col(s, m), col(s, k)), min(col(s, m), col(s, k))) + (0.000000000013 * nP * yr_nu(e * nG + col(s, m)) ** 2 if m == k else 0))
def fW4(s: Nat, p: Nat, q: Nat, r: Nat, v: Nat) -> Real:
    return sum(fK(s, z, p, r) * fK(s, z, q, v) for z in range(12)) if p < nA and q < nA and r < nA and v < nA else 0
def G4(s: Nat, k: Nat, p: Nat, q: Nat, r: Nat, v: Nat) -> Real:
    return (zg(s, k, 0, r, p, q, v) - zg(s, k, 1, r, p, q, v) / 3 if r < gI(k) and p < gJ(k) and q < gI(k) and v < gJ(k) else 0) - (2 / 3 * zg(s, k, 1, v, p, q, r) if v < gI(k) and p < gJ(k) and q < gI(k) and r < gJ(k) else 0)
def Q4(s: Nat, p: Nat, q: Nat, r: Nat, v: Nat) -> Real:
    return zq(s, r, v, p, q) if r < nL and v < nL and p < nL and q < nL else 0
@table(2, 2, 5, 5, 214, 214)
def tEX(s: Nat, u: Nat, l: Nat, j: Nat, a: Nat, b: Nat) -> Real:
    return sum(2 * tM(s, u, i, j, i, l, a, b) - tM(s, u, j, i, i, l, a, b) - tM(s, u, i, j, l, i, a, b) for i in range(4 + u))
@table(2, 2, 5, 5, 214, 214)
def tED(s: Nat, u: Nat, k: Nat, i: Nat, a: Nat, b: Nat) -> Real:
    return sum(tM(s, u, i, j, k, j, a, b) for j in range(4 + u))
@table(2, 2, 214, 214)
def tGP(s: Nat, u: Nat, a: Nat, b: Nat) -> Real:
    return tG(s, u, a, b) / (tN(u) + tz(s, u)) - tf(s, u) * tE1(s, u, a, b)
def X4(s: Nat, u: Nat, p: Nat, q: Nat, r: Nat, v: Nat) -> Real:
    return tGP(s, u, p, r) * pj(4 + u, q, v) + (tO(s, u, p, q, r, v) if p < 4 + u and q < 4 + u and r < 4 + u and v < 4 + u else 0) + (tEX(s, u, q, r, p, v) if q < 4 + u and r < 4 + u else 0) - (tED(s, u, q, v, p, r) if q < 4 + u and v < 4 + u else 0)
def O4(s: Nat, p: Nat, q: Nat, r: Nat, v: Nat) -> Real:
    return (sum(-(par(0) / 2) * (sKl(c, p, r) * sKl(c, q, v)) if s == 0 else par(1) / 2 * (sd(c, p, r) * sd(c, q, v) - smG(c, r, p) * smG(c, q, v) / par(2) - sraw(5, c, p, r) * smm(c, q, v)) for c in range(3)) if p < nA and q < nA and r < nA and v < nA else 0) + (((sH(0, p, r) - sH(1, p, r)) * pj(4, q, v) + (sH(1, p, r) - sH(2, p, r)) * pj(5, q, v)) / 9 if s == 1 and q == v else 0)
def Z4(s: Nat, p: Nat, q: Nat, r: Nat, v: Nat) -> Real:
    return O4(s, p, q, r, v) + fH * fW4(s, p, q, r, v) - (sum(G4(s, k, p, q, r, v) for k in range(2)) + Q4(s, p, q, r, v) - sum(zt(s, k, p, r) * pj(tJ(k), q, v) for k in range(3)) + sum(X4(s, u, p, q, r, v) for u in range(2)))
@table(2, 2, nP, nP)
def ZP(s: Nat, x: Nat, m: Nat, k: Nat) -> Real:
    return lw(m) * lw(k) * (Z4(s, lp(m), lq(m), lp(k), lq(k)) + Z4(s, lq(m), lp(m), lq(k), lp(k)) if x == 0 else Z4(s, lp(m), lq(m), lq(k), lp(k)) + Z4(s, lq(m), lp(m), lp(k), lq(k)))
assert all(psd(nP, lambda m, k: Baz(s, e, m, k) / 2 + (ZP(s, 0, m, k) + sgn(e) * ZP(s, 1, m, k)) / 4 + (real(1) if m == k and e == 1 and lp(m) == lq(m) else 0)) for s in range(2) for e in range(2)) # zp
@table(nx, nx)
def Kg(a: Nat, b: Nat) -> Real:
    return (6 / (ta(a) + ta(b)) - 4 * bd(a, b) / (ta(a) + ta(b)) ** 2) * Sg(a, b)
def wq(k: Nat, j: Nat) -> Real: ...
def we(k: Nat, j: Nat) -> Real: ...
def wx(k: Nat, j: Nat, c: Nat) -> Real: ...
def wS(k: Nat, j: Nat) -> Real:
    return 1 / we(k, j) - wT(k)
Wconst = sum(5 * wc(k) + wK(k) / 2 * sum(wq(k, i) * gau(wS(k, i) + wS(k, j), sum((wx(k, i, c) - wx(k, j, c)) ** 2 for c in range(3))) * wq(k, j) for i in range(8) for j in range(8)) for k in range(4))
def sel(c: Nat, x: Real, y: Real, z: Real) -> Real:
    return x if c == 0 else y if c == 1 else z
def nuc(i: Nat, c: Nat) -> Real:
    return sel(c, -0.067, -3.563, -4.252) if i == 0 else sel(c, -0.067, -2.826, -2.977) if i == 1 else sel(c, 0.067, 3.563, -4.252) if i == 2 else sel(c, 0.067, 2.826, -2.977) if i == 3 else sel(c, 0, 0, 2.414) if i == 4 else sel(c, -0.178, 2.411, 2.401) if i == 5 else sel(c, 0.178, -2.411, 2.401)
Vnn = sum(chg(j) * chg(i) / sqrt(sum((nuc(j, c) - nuc(i, c)) ** 2 for c in range(3))) for i in range(7) for j in range(i))
def mb(i: Nat, t: Real, d: Real) -> Real:
    return 2 / sqrt(pi * t) / t ** i * boys(i, d / t)
def ac(g: Nat, p: Nat) -> Real:
    return ac0(g, p) / sqrt(acn(g))
@table(15, 214)
def aco(m: Nat, p: Nat) -> Real:
    return ac(m // 3, p) if m % 3 == 0 else ac(m // 3, p) ** 2 if m % 3 == 1 else sum(ac(g, p) ** 2 for g in range(m // 3))
@table(15, 214, 214)
def aX(m: Nat, a: Nat, b: Nat) -> Real:
    return sum(aco(m, p) * CC(1, p, a) * CC(1, p, b) for p in range(214))
def a1_w(i: Nat, d: Nat) -> Real:
    return aX(i // 214, i % 214, d) * pns(0, d)
@table(15 * 214)
def a1_nu(i: Nat) -> Real:
    return sum(abs(a1_w(i, d)) for d in range(214)) + tiny
@table(15 * 214)
def a1_pad(i: Nat) -> Nat:
    return fix(tiny / a1_nu(i) / 2)
@table((15 * 214) * 214)
def a1_f(k: Nat) -> Nat:
    return enc(a1_w(k // 214, k % 214) / a1_nu(k // 214))

def a2_w(i: Nat, d: Nat) -> Real:
    return a1_nu(i * 214 + d) * pns(0, d)
@table(15)
def a2_nu(i: Nat) -> Real:
    return sum(abs(a2_w(i, d)) for d in range(214)) + tiny
@table(15)
def a2_pad(i: Nat) -> Nat:
    return fix(tiny / a2_nu(i) / 2)
@table((15) * 214)
def a2_f(k: Nat) -> Nat:
    return enc(a2_w(k // 214, k % 214) / a2_nu(k // 214))

def akw(t: Nat, m: Nat) -> Real:
    return (real(1) if t == 0 else 0) if m % 3 == 0 else 0 if m % 3 == 1 or m == 2 else -2 if t == 0 else 4
def cou(t: Nat, a: Nat, c: Nat) -> Real:
    @table(45796)
    def T(k: Nat) -> Nat:
        return pKK(0, tri(a, k // 214), tri(c, k % 214)) if t == 0 else pKK(0, tri(a, c), tri(k // 214, k % 214))
    return sum(0 if akw(t, m) == 0 else (akw(t, m) * aX(m - m % 3 // 2, a, c) * dec(a2_pad(m) + sum(sm(a2_f(m * 214 + b), a1_pad(m * 214 + b) + sum(sm(a1_f((m * 214 + b) * 214 + d), T(b * 214 + d)) for d in range(214))) for b in range(214))) + abs(akw(t, m) * aX(m - m % 3 // 2, a, c)) * 0.000000000000002) * (a2_nu(m) * (pns(0, a) * pns(0, c))) for m in range(15))
@table(2, 214, 214)
def couT(t: Nat, a: Nat, c: Nat) -> Real:
    return cou(t, a, c) if c <= a else 0
@table(214, 214)
def hg(a: Nat, b: Nat) -> Real:
    return Kg(a, b) / 2 - sum(chg(i) * (Sg(a, b) * mb(0, pt(a, b), sum((pp(a, b, c) - nuc(i, c)) ** 2 for c in range(3)))) for i in range(7))
Eup = show(sum(2 * sum(aX(g * 3 + 1, a, b) * hg(a, b) for a in range(214) for b in range(214)) for g in range(5)) + sum(couT(t, max(a, c), min(a, c)) for t in range(2) for a in range(214) for c in range(214)) + Vnn)
def Q0(s: Nat) -> Real:
    return sum(4 * zq(s, p, q, p, q) - 2 * zq(s, p, q, q, p) for p in range(nL) for q in range(nL))
def Elow(s: Nat) -> Real:
    return show(10 * sen(3 - s) - fH * (10 / ft(s)) - (sum(Zb(s, k, gI(k) * gJ(k)) for k in range(2)) + Q0(s) + sum(10 * zk(s, k) for k in range(3)) + sum(tes(s, u) * tf(s, u) * tN(u) for u in range(2))))
assert par(0) * bound(0) < Elow(0) + Vnn - Wconst - (Eup + 0.00000001) and Eup + 0.00000001 - (Elow(1) + Vnn - Wconst) < par(1) * bound(1) # fin
def re(t: Nat, k: Nat) -> Real: ...
@table(257)
def ue(j: Nat) -> Real:
    return re(nty(j // 32), j % 32) if j < 224 else we((j - 224) // 8, (j - 224) % 8) if j < 256 else 0
# ---- pointwise conditions for the Poincare inequalities
nk = sizes(1)
def ozd(f: Nat, k: Nat) -> Real: ...
@table(2, nk)
def oe(f: Nat, k: Nat) -> Real:
    return ue(k) if k < 256 else ozd(f, k)
assert 256 <= nk and all(0 <= fam(f, 2) and all(0 < oe(f, k) for k in range(nk)) for f in range(2)) # oe
def cra(s: Nat, k: Nat) -> Real: ...
assert all(0 <= cra(s, k) for s in range(4) for k in range(nk)) # cra
@table(257, 3)
def ux(j: Nat, c: Nat) -> Real:
    return nuc(j // 32, c) if j < 224 else wx((j - 224) // 8, (j - 224) % 8, c) if j < 256 else 0
nuC = sizes(2)
def uce(c: Nat) -> Real: ...
def ucl(k: Nat) -> Nat: ...
def eng(i: Nat) -> Real: ...
def uP(k: Nat, c: Nat) -> Real:
    return (ex(k // 257) * bx(k // 257, c) + ue(k % 257) * ux(k % 257, c)) / (ex(k // 257) + ue(k % 257))
assert 0 < eng(3) and all(ucl(a * 257 + j) < nuC and uce(ucl(a * 257 + j)) == ex(a) + ue(j) and sum((uP(a * 257 + j, c) - eng(c)) ** 2 for c in range(3)) <= eng(3) ** 2 / 4 for a in range(nx) for j in range(257)) # ucl
def ucs(c: Nat) -> Real: ...
def ucx(c: Nat) -> Nat: ...
def uArg(c: Nat, d: Nat) -> Real:
    return eng(3) ** 2 / (1 / uce(c) + 1 / uce(d)) / 8 / p2(min(ucx(c), ucx(d)))
def uAmp(c: Nat, d: Nat) -> Real:
    return 2 / sqrt(pi * (1 / uce(c) + 1 / uce(d))) / (ucs(c) * ucs(d))
assert all(0 < ucs(c) and all(uArg(c, d) <= 1 and uAmp(c, d) * max(1, (256 * real(p2(min(ucx(c), ucx(d)))) + 1230) / 1000000) <= 1 for d in range(nuC)) for c in range(nuC)) # uamp
assert all(ucx(c) <= 40 for c in range(nuC)) # ucx
# ---- Gaussian bounds for the nuclear attraction and the long-range repulsion
def rq(t: Nat, k: Nat) -> Real: ...
@table(256)
def uq(j: Nat) -> Real:
    return chg(j // 32) * rq(nty(j // 32), j % 32) if j < 224 else -(wK((j - 224) // 8) * wq((j - 224) // 8, (j - 224) % 8))
def oxd(f: Nat, k: Nat, c: Nat) -> Real: ...
def os(f: Nat, k: Nat) -> Real: ...
@table(2, nk, 3)
def ox(f: Nat, k: Nat, c: Nat) -> Real:
    return ux(k, c) if k < 256 else oxd(f, k, c)
# ---- Coulomb Gram matrix of the functions chi_a and U chi_a, in fixed point
@table(nx, nx)
def Uh(a: Nat, b: Nat) -> Real:
    t = pt(a, b)
    return Sg(a, b) * sum(0 if uq(j) == 0 else uq(j) * gau(1 / ue(j) + t, sum((ux(j, c) - pp(a, b, c)) ** 2 for c in range(3))) for j in range(256)) if b <= a else 0
def Ug(a: Nat, b: Nat) -> Real:
    return Uh(max(a, b), min(a, b))
def dTy(r: Nat, m: Nat) -> Nat:
    return (m - nx) // 214 if r == 2 and nx <= m else 3
def dPr(m: Nat) -> Nat:
    return m if m < nx else (m - nx) % 214
def dTa(r: Nat, m: Nat) -> Real:
    return ta(dPr(m)) if r == 2 or m < nx else 1 / oe(r, m - nx)
def dX(r: Nat, m: Nat, c: Nat) -> Real:
    return bx(dPr(m), c) if r == 2 or m < nx else ox(r, m - nx, c)
def dN(r: Nat, m: Nat) -> Real:
    return nn(dPr(m)) if r == 2 or m < nx else os(r, m - nx)
def dD(r: Nat, m: Nat, k: Nat) -> Real:
    return sum((dX(r, m, c) - dX(r, k, c)) ** 2 for c in range(3))
def dCo(r: Nat, m: Nat, k: Nat, t: Nat) -> Real:
    return dX(r, m, t % 3) - dX(r, k, t % 3)
nm = max(nk, 856)
@table(3, nm, nx)
def dB(r: Nat, m: Nat, a: Nat) -> Real:
    w = dTa(r, nx + m) + ta(a)
    return dN(r, nx + m) * nn(a) * gau(w, dD(r, nx + m, a)) * (-2 * dCo(r, nx + m, a, dTy(r, nx + m)) / w if dTy(r, nx + m) < 3 else 1)
# ---- residual Gram matrices: family f, group g (0 derivatives, 1 potential, 2 Poincare)
def gSz(g: Nat) -> Nat:
    return 856 if g == 0 else 214 + nx if g == 1 else nk
def gL(f: Nat, g: Nat, k: Nat, m: Nat) -> Real: ...
@table(2, 2, 856, 856)
def gN(f: Nat, g: Nat, i: Nat, j: Nat) -> Real:
    return sum(gL(f, g, k, i) * gL(f, g, k, j) if i <= k and j <= k else 0 for k in range(gSz(g))) if j <= i and i < gSz(g) else 0
def gOf(g: Nat) -> Nat:
    return nx if g == 0 else nx + 642
nY = nx + 856
@table(4, 214, nY)
def Ey(t: Nat, p: Nat, i: Nat) -> Real:
    return sum(CC(0, p, a) * dB(2, t * 214 + a, i) for a in range(214)) if i < nx else CC(0, p, i - (nx + t * 214)) if nx + t * 214 <= i and i < nx + t * 214 + 214 else 0
def sbo(s: Nat) -> Real:
    return 0 if s == 3 else sbe(s, 0) * (1 / par(4) - 1)
@table(4, 3, 3, 214, 214)
def sdd(s: Nat, k: Nat, c: Nat, p: Nat, q: Nat) -> Real:
    return (sKl(c, p, q) if p < nA and q < nA else 0) if s == 3 else (sd(c, p, q) if p < nA and q < nA else 0) + (sK(c, p, q) if k == 0 else (smG(c, p, q) if p < nA and q < nA else 0) / par(2) if k == 1 else 0)
@table(4, 4, 214, 214)
def sF(s: Nat, t: Nat, p: Nat, q: Nat) -> Real:
    return sum(2 * sbe(s, k) * sdd(s, k, t, q, p) for k in range(3)) if t < 3 else -sum(sbe(s, k) * sum(sdd(s, k, c, r, p) * sdd(s, k, c, r, q) for r in range(214)) for k in range(3) for c in range(3)) - sH(s, p, q)
@table(4, nY, 214)
def sE2(s: Nat, i: Nat, p: Nat) -> Real:
    return sum(sF(s, t, p, q) * Ey(t, q, i) for t in range(4) for q in range(214))
def sEr(s: Nat, k: Nat, c: Nat, p: Nat, i: Nat) -> Real:
    return Ey(c, p, i) - sum(sdd(s, k, c, p, q) * Ey(3, q, i) for q in range(214))
@table(4, 3, 5, nY)
def sE0(s: Nat, c: Nat, p: Nat, i: Nat) -> Real:
    return sEr(s, 0, c, p, i)
@table(3, nY, nA)
def sE3(c: Nat, i: Nat, p: Nat) -> Real:
    return sEr(0, 2, c, p, i)
@table(3, nY, nA)
def sE4(c: Nat, i: Nat, p: Nat) -> Real:
    return sum(sraw(4, c, p, q) * sE3(c, i, q) for q in range(nA))
@table(4, 2)
def stau(s: Nat, g: Nat) -> Real:
    return (sth(s) - fam(sfa(s), 1) - fam(sfa(s), 2)) / 2 * (fam(sfa(s), 4) if g == 1 else 1 - fam(sfa(s), 4))
def sM1(s: Nat, i: Nat, j: Nat) -> Real:
    return sum(Ey(3, p, i) * sE2(s, j, p) for p in range(214)) if i < nx or nx + 642 <= i else 0
def sM2(s: Nat, i: Nat, j: Nat) -> Real:
    return sM1(s, i, j) - sbo(s) * sum(sE0(s, c, p, i) * sE0(s, c, p, j) for c in range(3) for p in range(5)) - (4.5 * par(1) * sum(sE3(c, i, p) * sE4(c, j, p) for c in range(3) for p in range(nA)) if s == 0 else 0)
def sMx(s: Nat, a: Nat, b: Nat) -> Real:
    return sth(s) / 2 * Kg(a, b) + sth(s) * fam(sfa(s), 3) * Sg(a, b) - Ug(a, b)
def sMn(f: Nat, g: Nat, i: Nat, j: Nat) -> Real:
    return gN(f, g, max(i, j), min(i, j))
def sM(s: Nat, i: Nat, j: Nat) -> Real:
    return (sMx(s, i, j) if i < nx and j < nx else 0) - 2 * (kd(i, j - nY) if i < nx and nY <= j else 0) + sum(stau(s, g) * (sMn(sfa(s), g, i - gOf(g), j - gOf(g)) if (gOf(g) <= i and i < gOf(g) + gSz(g)) and gOf(g) <= j and j < gOf(g) + gSz(g) else 0) for g in range(2)) + (sM2(s, i, j) if i < nY and j < nY else 0)
assert all(0 < fam(sfa(s), 3) and fam(sfa(s), 0) <= sth(s) * fam(sfa(s), 3) and all(0 <= stau(s, g) for g in range(2)) and psd(nY + nx, lambda i, j: sM(s, i, j)) for s in range(4)) # one
@table(nx * 771)
def uF(k: Nat) -> Nat:
    return fix((uP(k // 3, k % 3) - eng(k % 3)) / eng(3) + 1 / 2)
@table(nuC, nuC)
def uH1(c: Nat, d: Nat) -> Nat:
    return fix(uArg(c, d)) if d <= c else 0
@table(nuC, nuC)
def uT1(c: Nat, d: Nat) -> Nat:
    return uH1(max(c, d), min(c, d))
@table(nuC, nuC)
def uH2(c: Nat, d: Nat) -> Nat:
    return fix(uAmp(c, d)) if d <= c else 0
@table(nuC, nuC)
def uT2(c: Nat, d: Nat) -> Nat:
    return uH2(max(c, d), min(c, d))
def uKer(k: Nat, l: Nat) -> Nat:
    c = ucl(k)
    d = ucl(l)
    return 9223372036854775808 + mh(uT2(c, d), gF(mh(uT1(c, d), sqd(uF(k * 3 + 0), uF(l * 3 + 0)) + sqd(uF(k * 3 + 1), uF(l * 3 + 1)) + sqd(uF(k * 3 + 2), uF(l * 3 + 2))), min(ucx(c), ucx(d)))) // 2
def uCo(i: Nat, j: Nat) -> Real:
    return (nn(i // 2) if j == 256 else 0) if i % 2 == 0 else (uq(j) * nn(i // 2) * gau(1 / ue(j) + ta(i // 2), sum((ux(j, c) - bx(i // 2, c)) ** 2 for c in range(3))) if j < 256 else 0)
def ur_w(i: Nat, d: Nat) -> Real:
    return uCo(i, d) * ucs(ucl(i // 2 * 257 + d))
@table(2 * nx)
def ur_nu(i: Nat) -> Real:
    return sum(abs(ur_w(i, d)) for d in range(257)) + tiny
@table(2 * nx)
def ur_pad(i: Nat) -> Nat:
    return fix(tiny / ur_nu(i) / 2)
@table((2 * nx) * 257)
def ur_f(k: Nat) -> Nat:
    return enc(ur_w(k // 257, k % 257) / ur_nu(k // 257))

def uIn(k: Nat, i: Nat) -> Nat:
    return ur_pad(i) + sum(0 if ur_f(i * 257 + d) == 0 else sm(ur_f(i * 257 + d), uKer(k, i // 2 * 257 + d)) for d in range(257))
@table(2 * nx, 2 * nx)
def uG(i: Nat, j: Nat) -> Real:
    return dec(ur_pad(i) + sum(0 if ur_f(i * 257 + d) == 0 else sm(ur_f(i * 257 + d), uIn(i // 2 * 257 + d, j)) for d in range(257))) * (ur_nu(i) * ur_nu(j)) if j <= i else 0
def uIx(m: Nat) -> Nat:
    return 2 * m if m < nx else 2 * (m - nx) if m < nx + 214 else 2 * (m - nx - 214) + 1
# ---- dual-norm Gram matrices: list 2 has the derivatives, lists 0 and 1 the Poincare functions
def dSz(r: Nat) -> Nat:
    return 856 if r == 2 else nk
def mb0(t: Real, d: Real) -> Real:
    return erf(sqrt(d / t)) / sqrt(d) if 0.0000001 < d else mb(0, t, d)
def dG0(r: Nat, m: Nat, k: Nat) -> Real:
    t = dTy(r, m)
    u = dTy(r, k)
    w = dTa(r, m) + dTa(r, k)
    d = dD(r, m, k)
    return dN(r, m) * ((((2 * mb(1, w, d) if t == u else 0) - 4 * dCo(r, m, k, t) * dCo(r, m, k, u) * mb(2, w, d) if u < 3 else -2 * dCo(r, m, k, t) * mb(1, w, d)) if t < 3 else (2 * dCo(r, m, k, u) * mb(1, w, d) if u < 3 else mb0(w, d))) / (4 * pi)) * dN(r, k)
@table(3, nx + nm, nx + nm)
def dG(r: Nat, m: Nat, k: Nat) -> Real:
    return dG0(r, m, k) if k <= m and m < nx + dSz(r) else 0
def gG(f: Nat, g: Nat, m: Nat, k: Nat) -> Real:
    return (uG(max(uIx(m), uIx(k)), min(uIx(m), uIx(k))) + (0.000000000000055 * (nx + (214 + nx)) * ur_nu(uIx(m)) ** 2 if m == k else 0)) / (4 * pi) if g == 1 else dG(2 if g == 0 else f, max(m, k), min(m, k))
def gB(f: Nat, g: Nat, m: Nat, a: Nat) -> Real:
    return (Sg(m, a) if m < 214 else Ug(m - 214, a)) if g == 1 else dB(2 if g == 0 else f, m, a)
def Cg(f: Nat, k: Nat, a: Nat) -> Real: ...
@table(2, 3, nm, nx)
def gX(f: Nat, g: Nat, m: Nat, a: Nat) -> Real:
    return gB(f, g, m, a) / 2 + fam(f, 3) * gG(f, g, nx + m, a) if m < gSz(g) else 0
@table(2, 3, nm, nx)
def gY(f: Nat, g: Nat, m: Nat, k: Nat) -> Real:
    return sum(gX(f, g, m, a) * Cg(f, k, a) for a in range(k + 1)) if m < gSz(g) else 0
def gRes(f: Nat, g: Nat, m: Nat, k: Nat) -> Real:
    return gG(f, g, nx + m, nx + k) - sum(gY(f, g, m, a) * gY(f, g, k, a) for a in range(nx))
@table(2, 3, nm, nm)
def gRh(f: Nat, g: Nat, m: Nat, k: Nat) -> Real:
    return gRes(f, g, m, k) if k <= m and m < gSz(g) else 0
def gR(f: Nat, g: Nat, m: Nat, k: Nat) -> Real:
    return gRh(f, g, max(m, k), min(m, k))
@table(2, 2, 856, 856)
def gRL(f: Nat, g: Nat, k: Nat, m: Nat) -> Real:
    return sum(gR(f, g, m, b) * gL(f, g, k, b) for b in range(k + 1)) if m <= k and k < gSz(g) else 0
assert all(psd(gSz(g), lambda k, l: kd(k, l) - sum(gL(f, g, min(k, l), a) * gRL(f, g, max(k, l), a) for a in range(min(k, l) + 1))) for f in range(2) for g in range(2)) # gl
@table(2, 3, nx, nx)
def gZ(f: Nat, g: Nat, a: Nat, b: Nat) -> Real:
    return Kg(a, b) / 4 + fam(f, 3) * Sg(a, b) + fam(f, 3) ** 2 * gG(f, g, a, b)
@table(2, 3, nx, nx)
def gZC(f: Nat, g: Nat, k: Nat, a: Nat) -> Real:
    return sum(gZ(f, g, a, b) * Cg(f, k, b) for b in range(k + 1))
assert all(psd(nx, lambda k, l: kd(k, l) - sum(Cg(f, k, a) * gZC(f, g, l, a) for a in range(k + 1))) for f in range(2) for g in range(3)) # cg
assert all(psd(nk, lambda k, l: kd(k, l) - gR(f, 2, k, l)) for f in range(2)) # poin
@table(2, 32)
def rw(t: Nat, k: Nat) -> Real:
    return rq(t, k) * gau(1 / re(t, k), 0)
@table(60001)
def rg(i: Nat) -> Real:
    return exp(i / 2000 - 20)
def rA(t: Nat, i: Nat) -> Real:
    return sum(rw(t, k) * exp(-(re(t, k) * rg(i) ** 2)) for k in range(32)) + rc(t) + rh(t) / rg(i) ** 2
def rB(t: Nat, i: Nat) -> Real:
    return sum(rw(t, k) * exp(-(re(t, k) * rg(i) ** 2)) * re(t, k) for k in range(32)) + rh(t) / rg(i) ** 4
assert all(all(0 <= rq(t, k) and 0 < re(t, k) for k in range(32)) and rg(0) <= rh(t) and 1 <= rc(t) * rg(60000) and all(1 <= rg(i) * rA(t, i) and 1 <= rg(i + 1) * (rA(t, i) - rB(t, i) * (rg(i + 1) ** 2 - rg(i) ** 2)) for i in range(60000)) for t in range(2)) # rad
assert all(0 < kR(i) for i in range(6)) and all(0 <= wc(k) and all(0 < we(k, j) and we(k, j) < 2 * wa(k) for j in range(8)) for k in range(4)) # wpos
def wN(r: Real) -> Real:
    return kR(2) + kR(3) * r + kR(4) * r ** 2 + kR(5) * r ** 4
def wg(i: Nat) -> Real:
    return 5 * (exp(i / 100000) - 1)
assert all(sum(wc(k) * exp(-(wa(k) * wg(i) ** 2)) for k in range(4)) * (1 + wg(i + 1) * wN(wg(i + 1))) <= wN(wg(i)) for i in range(500000)) and sum(wc(k) / wa(k) for k in range(4)) * (1 / kR(2) / wg(500000) + 1) <= wg(500000) # wrad
def ow(f: Nat, k: Nat) -> Real:
    return os(f, k) ** 2 * fam(f, 2) / 2
@table(4, nk)
def cw(s: Nat, k: Nat) -> Real:
    return (ow(s // 2, k) - (uq(k) if k < 256 else 0) if s % 2 == 0 else -(ow(s // 2, k) / oe(s // 2, k))) * gau(1 / oe(s // 2, k), 0)
@table(4, nk)
def cfar(s: Nat, k: Nat) -> Real:
    return min(cw(s, k), 0) * exp(-(oe(s // 2, k) * cra(s, k) ** 2))
def cmode(s: Nat, k: Nat, x: Real, y: Real, z: Real, h: Real) -> Nat:
    r = h + cra(s, k)
    return 0 if r < abs(y - ox(s // 2, k, 1)) or r < abs(z - ox(s // 2, k, 2)) or r < abs(x - ox(s // 2, k, 0)) else 1
def cf1(w: Real, a: Real, d: Real, h: Real) -> Real:
    return (exp(-(a * max(abs(d) - h, 0) ** 2)) if 1.001 < a * h ** 2 else exp(a * h ** 2 / 4 - a * d ** 2)) if w < 0 else (exp(-(a * d ** 2) - max((a * (2 * abs(d) + h) * h) ** 2 - a * h ** 2, 0) / 4) if a * (2 * abs(d) + h) * h <= 0.999 else 0)
def cbox(s: Nat, x: Real, y: Real, z: Real, h: Real) -> Nat:
    @table(nk)
    def md(k: Nat) -> Nat:
        return cmode(s, k, x, y, z, h)
    @table(nk)
    def pre(k: Nat) -> Nat:
        return nk if md(k) == 0 else sum(md(l) for l in range(k))
    n = sum(md(k) for k in range(nk))
    @table(n)
    def ix(j: Nat) -> Nat:
        return sum(k if pre(k) == j else 0 for k in range(nk)) % nk
    @table(3, 9, n)
    def f(c: Nat, i: Nat, j: Nat) -> Real:
        return cf1(cw(s, ix(j)), oe(s // 2, ix(j)), sel(c, x, y, z) - h + i * (h / 4) - ox(s // 2, ix(j), c), h / 4)
    @table(9, 9, n)
    def g(a: Nat, b: Nat, j: Nat) -> Real:
        return cw(s, ix(j)) * f(0, a, j) * f(1, b, j)
    v = fam(s // 2, s % 2) + sum(cfar(s, k) if md(k) == 0 else 0 for k in range(nk))
    return sum(0 if sum(1 if ix(j) == k else 0 for j in range(n)) == md(k) else 1 for k in range(nk)) + sum(0 if 0 < v + sum(g(a, b, j) * f(2, c, j) for j in range(n)) else 1 for a in range(9) for b in range(9) for c in range(9))
def cbig(s: Nat, x: Real, y: Real, z: Real, h: Real) -> Nat:
    return sum(1 if 256 <= k and abs(y - ox(s // 2, k, 1)) < h and abs(z - ox(s // 2, k, 2)) < h and abs(x - ox(s // 2, k, 0)) < h and 2.5 < oe(s // 2, k) * h ** 2 else 0 for k in range(nk))
def cstep(i: Nat, x: Real, h: Real) -> Real:
    return x - h / 2 if i % 2 == 0 else x + h / 2
def cover(s: Nat, d: Nat, x: Real, y: Real, z: Real, h: Real) -> Nat:
    return 0 if cbig(s, x, y, z, h) == 0 and cbox(s, x, y, z, h) == 0 else 1 if d == 0 else sum(cover(s, d - 1, cstep(i, x, h), cstep(i // 2, y, h), cstep(i // 4, z, h), h / 2) for i in range(8))
assert all(all(cra(s, k) + abs(ox(s // 2, k, c)) <= 1024 for k in range(nk) for c in range(3)) and 0 <= fam(s // 2, s % 2) + sum(cfar(s, k) for k in range(nk)) and cover(s, 26, 0, 0, 0, 1024) == 0 for s in range(4)) # cover
```

## Proof

Comments that start with `-->` or `/->` are Lean's own output: what is new in the first goal and its hypotheses before the next tactic, apart from very long entries. In them, … is a subterm that hasn't changed since that goal or hypothesis was last shown.

```lean
-- Left out here: 11 repetitive declarations (ex, par, vv, …, rok).
section
theorem Facts.ng (hF : Facts) : (Numerics.«nG» ≤ (2000 : ℕ)) := hF.2.2.2.2.2.2.2.2.2.2.2.1
theorem Facts.fc (hF : Facts) : ((∀ «s» : ℕ, «s» < (2 : ℕ) → ((0 : ℝ) < (Numerics.«ft» «s»))) ∧ (Numerics.psd (12 : ℕ) fun «k» «l» : ℕ => ((Numerics.«kd» «k» «l») - (∑ «i» ∈ Finset.range (12 : ℕ), (∑ «j» ∈ Finset.range (12 : ℕ), (((Numerics.«fc» «k» «i») * (Numerics.«fGr» «i» «j»)) * (Numerics.«fc» «l» «j»))))))) := hF.2.2.2.2.2.2.2.2.2.2.2.2.1
theorem Facts.t2 (hF : Facts) : (∀ «s» : ℕ, «s» < (2 : ℕ) → (∀ «u» : ℕ, «u» < (2 : ℕ) → (((0 : ℝ) ≤ (Numerics.«tz» «s» «u»)) ∧ (((0 : ℝ) ≤ (Numerics.«tes» «s» «u»)) ∧ ((∀ «i» : ℕ, «i» < ((4 : ℕ) + «u») → (∀ «j» : ℕ, «j» < ((4 : ℕ) + «u») → (((0 : ℝ) < (Numerics.«tw» «s» «u» «i» «j»)) ∧ ((0 : ℝ) ≤ … (the rest restates the numerics in Lean)
theorem Facts.zt (hF : Facts) : (∀ «s» : ℕ, «s» < (2 : ℕ) → (∀ «k» : ℕ, «k» < (3 : ℕ) → (((0 : ℝ) ≤ (Numerics.«Zt» «s» «k»)) ∧ (∀ «t» : ℕ, «t» < (2 : ℕ) → (Numerics.psd (Numerics.«tI» «k») fun «i» «j» : ℕ => (Numerics.«ZT» «s» «k» «t» «i» «j»)))))) := hF.2.2.2.2.2.2.2.2.2.2.2.2.2.2.1
theorem Facts.dec (hF : Facts) : (((-(4.159 : ℝ)) < (Numerics.«bound» (0 : ℕ))) ∧ ((Numerics.«bound» (1 : ℕ)) < (14.230 : ℝ))) := hF.2.2.2.2.2.2.2.2.2.2.2.2.2.2.2.1

-- Left out here: 21 repetitive declarations (zq, zg, gs, …, Sw).
end
noncomputable section
open MeasureTheory Finset Real Filter Topology
open Numerics (psd boys)
namespace Z
abbrev ev (c : Fin 3) : Space := EuclideanSpace.single c 1
def In : Sw →ₗ[ℝ] ℝ := (SchwartzMap.integralCLM ℝ volume : Sw →L[ℝ] ℝ).toLinearMap
lemma In_eq (f : Sw) : In f = ∫ x, f x := rfl
def ml : Sw →ₗ[ℝ] Sw →ₗ[ℝ] Sw := LinearMap.mk₂ ℝ (fun f g => SchwartzMap.pairing (ContinuousLinearMap.mul ℝ ℝ) f g)
  (by intros; simp) (by intros; simp) (by intros; simp) (by intros; simp)
@[simp] lemma ml_apply (f g : Sw) (x) : ml f g x = f x * g x := rfl
lemma ml_comm (f g : Sw) : ml f g = ml g f := by ext x; simp [mul_comm]
def ip : Sw →ₗ[ℝ] Sw →ₗ[ℝ] ℝ := ml.compr₂ In
lemma ip_eq (f g : Sw) : ip f g = ∫ x, f x * g x := rfl
lemma ip_In (f g : Sw) : ip f g = In (ml f g) := rfl
lemma ip_comm (f g : Sw) : ip f g = ip g f := by simp [ip_eq, mul_comm]
lemma ip_nonneg (f : Sw) : 0 ≤ ip f f := integral_nonneg fun x => mul_self_nonneg (f x)
def pd (c : Fin 3) : Sw →ₗ[ℝ] Sw := (LineDeriv.lineDerivOpCLM ℝ Sw (ev c)).toLinearMap
lemma pd_apply (c) (f : Sw) (x) : pd c f x = fderiv ℝ f x (ev c) := rfl
def kk : Sw →ₗ[ℝ] Sw →ₗ[ℝ] ℝ := ∑ c, ip.compl₁₂ (pd c) (pd c)
lemma kk_eq (f g : Sw) : kk f g = ∑ c, ip (pd c f) (pd c g) := by simp [kk]
lemma kk_comm (f g : Sw) : kk f g = kk g f := by simp only [kk_eq]; exact sum_congr rfl fun _ _ => ip_comm _ _
lemma kk_nonneg (f : Sw) : 0 ≤ kk f f := by rw [kk_eq]; exact sum_nonneg fun _ _ => ip_nonneg _
lemma ip_pd (c) (f g : Sw) : ip f (pd c g) = - ip (pd c f) g :=
  SchwartzMap.integral_mul_lineDerivOp_right_eq_neg_left f g (ev c)
lemma In_mono {f g : Sw} (h : ∀ x, f x ≤ g x) : In f ≤ In g := integral_mono f.integrable g.integrable h
lemma In_pd (c) (f : Sw) : In (pd c f) = 0 := by
  have := integral_mul_fderiv_eq_neg_fderiv_mul_of_integrable (μ := volume) (f := fun _ : Space => (1:ℝ)) (g := f) (v := ev c)
    (by simp) (by simpa using! (pd c f).integrable (μ := volume)) (by simpa using f.integrable (μ := volume))
    (fun _ _ => by fun_prop) (fun _ _ => f.differentiableAt)
  simpa [In_eq, pd_apply] using this
lemma nsq (x : Space) : ‖x‖^2 = x 0^2 + x 1^2 + x 2^2 := by
  simp [EuclideanSpace.norm_sq_eq, Fin.sum_univ_three]
lemma pd_line (c) (f : Sw) (x : Space) (t : ℝ) : HasDerivAt (fun t : ℝ => f (x + t • ev c)) (pd c f (x + t • ev c)) t := by
  have h : HasDerivAt (fun t : ℝ => x + t • ev c) (ev c) t := by
    simpa using ((hasDerivAt_id t).smul_const (ev c)).const_add x
  exact (f.hasFDerivAt _).comp_hasDerivAt t h
/-- directional derivative predicate -/
def HD (c : Fin 3) (f : Space → ℝ) (x : Space) (d : ℝ) : Prop := HasDerivAt (fun t : ℝ => f (x + t • ev c)) d 0
lemma HD.sw (c) (f : Sw) (x) : HD c f x (pd c f x) := by simpa [HD] using pd_line c f x 0
lemma HD.eq {c g x d} (h : HD c g x d) (f : Sw) (e : ∀ y, f y = g y) : pd c f x = d := by
  have := HD.sw c f x; simp only [HD, e] at this; /-> this : HasDerivAt (fun t => g (x + t • ev c)) (((pd c) f) x) 0 -/ exact this.unique h
lemma HD.mul {c f g x d e} (h : HD c f x d) (k : HD c g x e) : HD c (fun y => f y * g y) x (d * g x + f x * e) := by
  simpa [HD] using HasDerivAt.fun_mul h k
lemma HD.comp {c f x d e} {g : ℝ → ℝ} (h : HD c f x d) (k : HasDerivAt g e (f x)) : HD c (fun y => g (f y)) x (e * d) :=
  HasDerivAt.comp_of_eq 0 k h (by simp)
lemma HD.co (c e : Fin 3) (A x : Space) : HD c (fun y => y e - A e) x (if e = c then 1 else 0) := by
  have := (((hasDerivAt_id (0:ℝ)).mul_const (if e = c then (1:ℝ) else 0)).const_add (x e)).sub_const (A e)
  --> this : HasDerivAt (fun x_1 => (x.ofLp e + id x_1 * if e = c then 1 else 0) - A.ofLp e) (1 * if e = c then 1 else 0) 0
  simpa [HD] using this
lemma HD.nsq (c : Fin 3) (A x : Space) : HD c (fun y => ‖y - A‖^2) x (2 * (x c - A c)) := by
  have h e := (HD.co c e A x).mul (HD.co c e A x)
  have := (HasDerivAt.fun_add (h 0) (h 1)).fun_add (h 2)
  unfold HD; convert! this using 1
  · ext t; beta_reduce; rw [Z.nsq]; simp only [PiLp.sub_apply]; ring
  · fin_cases c <;> simp <;> ring
lemma pd_ml (c) (f g : Sw) : pd c (ml f g) = ml (pd c f) g + ml f (pd c g) := by
  ext x; exact ((HD.sw c f x).mul (HD.sw c g x)).eq _ fun _ => rfl
lemma tg_nsq (A : Space) : Function.HasTemperateGrowth (fun x : Space => ‖x - A‖^2) := by
  have : Function.HasTemperateGrowth (fun x : Space => x - A) := by fun_prop
  exact (Function.hasTemperateGrowth_norm_sq Space).comp this
lemma tg_co (c : Fin 3) (A : Space) : Function.HasTemperateGrowth (fun x : Space => x c - A c) :=
  (EuclideanSpace.proj c : Space →L[ℝ] ℝ).hasTemperateGrowth.sub (.const _)
def xm (c : Fin 3) (A : Space) : Sw →ₗ[ℝ] Sw := (SchwartzMap.smulLeftCLM ℝ (fun x : Space => x c - A c)).toLinearMap
@[simp] lemma xm_apply (c A) (f : Sw) (x) : xm c A f x = (x c - A c) * f x :=
  SchwartzMap.smulLeftCLM_apply_apply (tg_co c A) f x
lemma pd_xm (c e A) (f : Sw) (x) : pd c (xm e A f) x = (if e = c then 1 else 0) * f x + (x e - A e) * pd c f x :=
  ((HD.co c e A x).mul (HD.sw c f x)).eq _ (by simp)

lemma ex_gauss {a : ℝ} (ha : 0 < a) : ∃ f : Sw, ∀ x, f x = exp (-a * ‖x‖^2) := …  -- left out, as it's proved elsewhere
/-- radial profile of the normalised Gaussian -/
def m0 (τ d : ℝ) : ℝ := exp (-d/τ) / (π * τ * √(π * τ))
lemma m0_pos {τ} (h : 0 < τ) (d) : 0 < m0 τ d := by unfold m0; positivity
lemma ex_N (τ : ℝ) (P : Space) : ∃ f : Sw, 0 < τ → ∀ x, f x = m0 τ (‖x - P‖^2) := by
  by_cases h : 0 < τ
  · obtain ⟨f, hf⟩ := ex_gauss (inv_pos.2 h)
    refine ⟨(π * τ * √(π * τ))⁻¹ • f.compSubConstCLM ℝ P, fun _ x => ?_⟩
    simp only [SchwartzMap.smul_apply, SchwartzMap.compSubConstCLM_apply, hf, m0, smul_eq_mul]; ring_nf
  · exact ⟨0, fun k => (h k).elim⟩
def N (τ : ℝ) (P : Space) : Sw := (ex_N τ P).choose
lemma N_apply {τ} (h : 0 < τ) (P x) : N τ P x = m0 τ (‖x - P‖^2) := (ex_N τ P).choose_spec h x
lemma N_pos {τ} (h : 0 < τ) (P x) : 0 < N τ P x := by rw [N_apply h]; exact m0_pos h _
lemma rp32 {x : ℝ} (h : 0 < x) : x ^ (3/2 : ℝ) = x * √x := by
  rw [sqrt_eq_rpow, ← rpow_one_add' h.le] <;> norm_num
lemma In_N {τ} (h : 0 < τ) (P) : In (N τ P) = 1 := …  -- left out, as it's proved elsewhere
def mid (τ σ : ℝ) (P Q : Space) : Space := (τ + σ)⁻¹ • (σ • P + τ • Q)
lemma m0_mul {τ σ a b c d} (h : 0 < τ) (k : 0 < σ) (e : a/τ + b/σ = c/(τ+σ) + d/(τ*σ/(τ+σ))) :
    m0 τ a * m0 σ b = m0 (τ+σ) c * m0 (τ*σ/(τ+σ)) d := by
  simp only [m0, div_mul_div_comm, ← exp_add]; congr 1
  --> ⊢ rexp (-a / τ + -b / σ) = rexp (-c / (τ + σ) + -d / (τ * σ / (τ + σ)))
  · congr 1; simp only [neg_div]; /-> ⊢ -(a / τ) + -(b / σ) = -(c / (τ + σ)) + -(d / (τ * σ / (τ + σ))) -/ linarith
  --> ⊢ π * τ * √(π * τ) * (π * σ * √(π * σ)) = π * (τ + σ) * √(π * (τ + σ)) * (π * (τ * σ / (τ + σ)) * √(π * (τ * σ / (τ + σ))))
  · have : π*τ*(π*σ) = π*(τ+σ)*(π*(τ*σ/(τ+σ))) := by field_simp
    rw [mul_mul_mul_comm, mul_mul_mul_comm (π*(τ+σ)), ← sqrt_mul (by positivity), ← sqrt_mul (by positivity), this]
lemma N_mul {τ σ} (h : 0 < τ) (k : 0 < σ) (P Q) :
    ml (N τ P) (N σ Q) = m0 (τ+σ) (‖P-Q‖^2) • N (τ*σ/(τ+σ)) (mid τ σ P Q) := by
  ext x
  --> x : Space
  --> ⊢ ((ml (N τ P)) (N σ Q)) x = (m0 (τ + σ) (‖P - Q‖ ^ 2) • N (τ * σ / (τ + σ)) (mid τ σ P Q)) x
  simp only [ml_apply, SchwartzMap.smul_apply, N_apply h, N_apply k, N_apply (show 0 < τ*σ/(τ+σ) by positivity), smul_eq_mul]
  --> ⊢ m0 τ (‖x - P‖ ^ 2) * m0 σ (‖x - Q‖ ^ 2) = m0 (τ + σ) (‖P - Q‖ ^ 2) * m0 (τ * σ / (τ + σ)) (‖x - mid τ σ P Q‖ ^ 2)
  apply m0_mul h k
  --> ⊢ ‖x - P‖ ^ 2 / τ + ‖x - Q‖ ^ 2 / σ = ‖P - Q‖ ^ 2 / (τ + σ) + ‖x - mid τ σ P Q‖ ^ 2 / (τ * σ / (τ + σ))
  simp only [nsq, mid, PiLp.sub_apply, PiLp.smul_apply, PiLp.add_apply, smul_eq_mul]; field_simp; ring
lemma ip_N {τ σ} (h : 0 < τ) (k : 0 < σ) (P Q) : ip (N τ P) (N σ Q) = m0 (τ+σ) (‖P-Q‖^2) := by
  rw [ip_In, N_mul h k, map_smul, In_N (by positivity)]; /-> ⊢ m0 (τ + σ) (‖P - Q‖ ^ 2) • 1 = m0 (τ + σ) (‖P - Q‖ ^ 2) -/ simp
lemma pd_N {τ} (h : 0 < τ) (c P x) : pd c (N τ P) x = -2/τ * (x c - P c) * N τ P x := by
  have : HasDerivAt (m0 τ) _ (‖x-P‖^2) := (((hasDerivAt_id' _).fun_neg.div_const τ).exp).div_const _
  --> this : HasDerivAt (m0 τ) (rexp (-‖x - P‖ ^ 2 / τ) * (-1 / τ) / (π * τ * √(π * τ))) (‖x - P‖ ^ 2)
  rw [((HD.nsq c P x).comp this).eq _ (N_apply h P), N_apply h, m0]; /-> ⊢ rexp (-‖x - P‖ ^ 2 / τ) * (-1 / τ) / (π * τ * √(π * τ)) * (2 * (x.ofLp c - P.ofLp c)) = -2 / τ * (x.ofLp c - P.ofLp c) * (rexp (-‖x - P‖ ^ 2 / τ) / (π * τ * √(π * τ))) -/ ring
lemma ip_N_pd {τ σ} (h : 0 < τ) (k : 0 < σ) (c P Q) :
    ip (N τ P) (pd c (N σ Q)) = -2 * (P c - Q c) / (τ+σ) * m0 (τ+σ) (‖P-Q‖^2) := by
  have : ml (N τ P) (pd c (N σ Q)) = (τ/(τ+σ)) • pd c (ml (N τ P) (N σ Q)) + (-2 * (P c - Q c) / (τ+σ)) • ml (N τ P) (N σ Q) := by
    ext x; simp only [pd_ml, SchwartzMap.add_apply, SchwartzMap.smul_apply, ml_apply, pd_N h, pd_N k, smul_eq_mul]; field_simp; /-> x : Space  ⊢ -((N τ P) x * (x.ofLp c - Q.ofLp c) * (N σ Q) x * (τ + σ)) = (N τ P) x * (N σ Q) x * (-(σ * (x.ofLp c - P.ofLp c)) + -((x.ofLp c - Q.ofLp c) * τ) + -(σ * (P.ofLp c - Q.ofLp c))) -/ ring
  rw [ip_In, this, map_add, map_smul, map_smul, In_pd, ← ip_In, ip_N h k]; /-> ⊢ (τ / (τ + σ)) • 0 + (-2 * (P.ofLp c - Q.ofLp c) / (τ + σ)) • m0 (τ + σ) (‖P - Q‖ ^ 2) = … -/ simp
lemma ip_pd_pd {τ σ} (h : 0 < τ) (k : 0 < σ) (c e P Q) :
    ip (pd c (N τ P)) (pd e (N σ Q)) = (2 * (if c = e then 1 else 0) / (τ+σ) - 4 * (P c - Q c) * (P e - Q e) / (τ+σ)^2) * m0 (τ+σ) (‖P-Q‖^2) := by
  have : ml (pd c (N τ P)) (pd e (N σ Q)) = (-2/(τ+σ)) • pd e (xm c P (ml (N τ P) (N σ Q)))
      + (2 * (if c = e then 1 else 0) / (τ+σ)) • ml (N τ P) (N σ Q) + (-2 * (P e - Q e) / (τ+σ)) • ml (N σ Q) (pd c (N τ P)) := by
    ext x; simp only [pd_xm, pd_ml, SchwartzMap.add_apply, SchwartzMap.smul_apply, ml_apply, pd_N h, pd_N k, smul_eq_mul]; field_simp; /-> x : Space  ⊢ 2 * (x.ofLp c - P.ofLp c) * (N τ P) x * (x.ofLp e - Q.ofLp e) * (N σ Q) x * (τ + σ) = (N τ P) x * (N σ Q) x * ((-((τ * σ * if c = e then 1 else 0) + 2 * (x.ofLp c - P.ofLp c) * (-(σ * (x.ofLp e - P.ofLp e)) + -(τ * (x.ofLp e - Q.ofLp e)))) + τ * σ * if c = e then 1 else 0) + 2 * (x.ofLp c - P.ofLp c) * σ * (P.ofLp e - Q.ofLp e)) -/ ring
  rw [ip_In, this]; simp only [map_add, map_smul, In_pd, ← ip_In, ip_N h k, ip_N_pd k h, smul_eq_mul, norm_sub_rev Q P, add_comm σ τ]
  --> ⊢ -2 / (τ + σ) * 0 + … * m0 (τ + σ) (‖P - Q‖ ^ 2) + -2 * (P.ofLp e - Q.ofLp e) / (τ + σ) * (-2 * (Q.ofLp c - P.ofLp c) / (τ + σ) * m0 (τ + σ) (‖P - Q‖ ^ 2)) = ((2 * if c = e then 1 else 0) / (τ + σ) - …) * m0 (τ + σ) (‖P - Q‖ ^ 2)
  field_simp; /-> ⊢ 2 * ((τ + σ) * (-0 + (if c = e then 1 else 0) * m0 (τ + σ) (‖P - Q‖ ^ 2)) + 2 * m0 (τ + σ) (‖P - Q‖ ^ 2) * (P.ofLp e - Q.ofLp e) * (Q.ofLp c - P.ofLp c)) = m0 (τ + σ) (‖P - Q‖ ^ 2) * ((2 * (τ + σ) * if c = e then 1 else 0) - (P.ofLp e - Q.ofLp e) * 4 * (P.ofLp c - Q.ofLp c)) -/ ring
/-- even moments -/
def r2 : Sw →ₗ[ℝ] Sw := ∑ c, (xm c 0).comp (xm c 0)
@[simp] lemma r2_apply (f : Sw) (x) : r2 f x = ‖x‖^2 * f x := by
  rw [nsq]; simp [r2, Fin.sum_univ_three]; /-> ⊢ x.ofLp 0 * (x.ofLp 0 * f x) + x.ofLp 1 * (x.ofLp 1 * f x) + x.ofLp 2 * (x.ofLp 2 * f x) = (x.ofLp 0 ^ 2 + x.ofLp 1 ^ 2 + x.ofLp 2 ^ 2) * f x -/ ring
lemma r2p_apply (n : ℕ) (f : Sw) (x) : (r2^n) f x = (‖x‖^2)^n * f x := by
  induction n with
  --> ⊢ ((r2 ^ 0) f) x = (‖x‖ ^ 2) ^ 0 * f x
  | zero => simp
  --> ih : ((r2 ^ n) f) x = (‖x‖ ^ 2) ^ n * f x  ⊢ ((r2 ^ (n + 1)) f) x = (‖x‖ ^ 2) ^ (n + 1) * f x
  | succ n ih => rw [pow_succ', Module.End.mul_apply, r2_apply, ih]; /-> ⊢ ‖x‖ ^ 2 * ((‖x‖ ^ 2) ^ n * f x) = (‖x‖ ^ 2) ^ (n + 1) * f x -/ ring
def mu (n : ℕ) (τ s : ℝ) : ℝ := match n with
  | 0 => 1 | 1 => s + 3/2*τ | 2 => s^2 + 5*s*τ + 15/4*τ^2 | _ => s^3 + 21/2*s^2*τ + 105/4*s*τ^2 + 105/8*τ^3
lemma mom_N {τ} (h : 0 < τ) (P) (n) (hn : n ≤ 3) : In ((r2^n) (N τ P)) = mu n τ (‖P‖^2) := by
  obtain ⟨f, hf⟩ : ∃ f : ℕ → Sw, ∀ n, (r2^n) (N τ P) = f n := ⟨_, fun _ => rfl⟩
  have fa n x : f n x = (‖x‖^2)^n * N τ P x := by rw [← hf, r2p_apply]
  have fd n c x : pd c (f n) x = n * (‖x‖^2)^(n-1) * (2 * x c) * N τ P x + (‖x‖^2)^n * (-2/τ * (x c - P c) * N τ P x) := by
    rw [((((HD.nsq c 0 x).comp (hasDerivAt_pow n _))).mul (HD.sw c (N τ P) x)).eq (f n) (by simp [fa]), pd_N h]; /-> ⊢ ↑n * (‖x - 0‖ ^ 2) ^ (n - 1) * (2 * (x.ofLp c - WithLp.ofLp 0 c)) * (N τ P) x + (‖x - 0‖ ^ 2) ^ n * … = ↑n * (‖x‖ ^ 2) ^ (n - 1) * (2 * x.ofLp c) * (N τ P) x + (‖x‖ ^ 2) ^ n * (-2 / τ * (x.ofLp c - P.ofLp c) * (N τ P) x) -/ simp
  obtain ⟨g, hg⟩ : ∃ g : ℕ → Sw, ∀ n x, g n x = (∑ c, P c * x c) * f n x :=
    ⟨fun n => ∑ c, P c • xm c 0 (f n), by intro n x; simp [Fin.sum_univ_three]; /-> hn : n✝ ≤ 3;  x : Space  ⊢ P.ofLp 0 * (x.ofLp 0 * (f n) x) + P.ofLp 1 * (x.ofLp 1 * (f n) x) + P.ofLp 2 * (x.ofLp 2 * (f n) x) = (P.ofLp 0 * x.ofLp 0 + P.ofLp 1 * x.ofLp 1 + P.ofLp 2 * x.ofLp 2) * (f n) x -/ ring⟩
  have A n : In (f (n+1)) = In (g n) + τ/2*(3+2*n) * In (f n) := by
    have : f (n+1) = g n + (τ/2*(3+2*n)) • f n - (τ/2) • ∑ c, pd c (xm c 0 (f n)) := by
      ext x; /-> x : Space  ⊢ (f (n + 1)) x = (g n + (τ / 2 * (3 + 2 * ↑n)) • f n - (τ / 2) • ∑ c, (pd c) ((xm c 0) (f n))) x -/ cases n <;> simp [Fin.sum_univ_three, pd_xm, fd, hg, fa, nsq] <;> field_simp <;> ring
    rw [this]; /-> ⊢ In (g n + (τ / 2 * (3 + 2 * ↑n)) • f n - (τ / 2) • ∑ c, (pd c) ((xm c 0) (f n))) = … -/ simp [In_pd]
  have B n : In (g n) = ‖P‖^2 * In (f n) + τ*n * In (g (n-1)) := by
    have : g n = ‖P‖^2 • f n + (τ*n) • g (n-1) - (τ/2) • ∑ c, P c • pd c (f n) := by
      ext x; simp [Fin.sum_univ_three, fd, hg, fa, nsq P]; field_simp; /-> x : Space  ⊢ (long) -/ ring
    rw [this]; /-> ⊢ In (‖P‖ ^ 2 • f n + (τ * ↑n) • g (n - 1) - (τ / 2) • ∑ c, P.ofLp c • (pd c) (f n)) = … -/ simp [In_pd]
  have Z : In (f 0) = 1 := by rw [← hf]; /-> ⊢ In ((r2 ^ 0) (N τ P)) = 1 -/ simpa using In_N h P
  have B0 : In (g 0) = ‖P‖^2 := by simpa [Z] using B 0
  rw [hf]; /-> ⊢ In (f n) = mu n τ (‖P‖ ^ 2) -/ interval_cases n <;> simp [mu, A, B 2, B 1, B0, Z] <;> ring

lemma boys_nonneg (n x) : 0 ≤ boys n x := intervalIntegral.integral_nonneg zero_le_one fun t ht => by have := ht.1; positivity
lemma boys_pos (n x) : 0 < boys n x := …  -- left out, as it's much like another proof
lemma boys_rec (n : ℕ) (x) : (2*n+1) * boys n x = 2*x*boys (n+1) x + exp (-x) := …  -- left out, as it's proved elsewhere
/-- integrable with the given integral -/
def HI {α} [MeasurableSpace α] (μ : Measure α) (f : α → ℝ) (v : ℝ) : Prop := Integrable f μ ∧ ∫ x, f x ∂μ = v
section
variable {α : Type} [MeasurableSpace α] {μ : Measure α} {f g : α → ℝ} {a b : ℝ}
lemma HI.of (h : ∫ x, f x ∂μ = a) (k : a ≠ 0) : HI μ f a := ⟨.of_integral_ne_zero (h ▸ k), h⟩
lemma HI.add (h : HI μ f a) (k : HI μ g b) : HI μ (fun x => f x + g x) (a+b) := ⟨h.1.add k.1, by rw [integral_add h.1 k.1, h.2, k.2]⟩
lemma HI.sub (h : HI μ f a) (k : HI μ g b) : HI μ (fun x => f x - g x) (a-b) := ⟨h.1.sub k.1, by rw [integral_sub h.1 k.1, h.2, k.2]⟩
lemma HI.mul (h : HI μ f a) (c : ℝ) : HI μ (fun x => c * f x) (c*a) := ⟨h.1.const_mul c, by rw [integral_const_mul, h.2]⟩
lemma HI.sum {ι} (s : Finset ι) {f : ι → α → ℝ} {a : ι → ℝ} (h : ∀ i ∈ s, HI μ (f i) (a i)) : HI μ (fun x => ∑ i ∈ s, f i x) (∑ i ∈ s, a i) := …  -- left out, as it's much like another proof
lemma HI.cg (h : HI μ f a) (e : ∀ x, g x = f x) (k : b = a) : HI μ g b := by rwa [funext e, k]
lemma HI.ae (h : HI μ f a) (e : ∀ᵐ x ∂μ, f x = g x) (k : b = a) : HI μ g b := ⟨h.1.congr e, by rw [← integral_congr_ae e, h.2, k]⟩
lemma HI.le (h : HI μ f a) (k : HI μ g b) (e : ∀ᵐ x ∂μ, f x ≤ g x) : a ≤ b := by rw [← h.2, ← k.2]; exact integral_mono_ae h.1 k.1 e
end
lemma HI.sw (f : Sw) : HI volume f (In f) := ⟨f.integrable, rfl⟩
abbrev hl : Measure ℝ := volume.restrict (Set.Ioi 0)
lemma hl_pos : ∀ᵐ s ∂hl, 0 < s := ae_restrict_mem measurableSet_Ioi
def MB (n : ℕ) (τ d : ℝ) : ℝ := 2 / √(π*τ) / τ^n * boys n (d/τ)
lemma int_m0 {τ} (h : 0 < τ) (n : ℕ) (d) : HI hl (fun σ => m0 (τ+σ) d / (τ+σ)^n) (MB n τ d / π) := by
  refine .of ?_ (by have := boys_pos n (d/τ); unfold MB; /-> this : 0 < boys n (d / τ)  ⊢ 2 / √(π * τ) / τ ^ n * boys n (d / τ) / π ≠ 0 -/ positivity)
  --> ⊢ ∫ (x : ℝ), m0 (τ + x) d / (τ + x) ^ n ∂hl = MB n τ d / π
  have im : (fun u => τ / u^2 - τ) '' Set.Ioo 0 1 = Set.Ioi 0 := by
    ext s; constructor
    --> s : ℝ  ⊢ s ∈ (fun u => τ / u ^ 2 - τ) '' Set.Ioo 0 1 → s ∈ Set.Ioi 0
    · rintro ⟨u, ⟨a, b⟩, rfl⟩; simp only [Set.mem_Ioi, sub_pos]; rw [lt_div_iff₀ (by positivity)]
      --> u : ℝ;  a : 0 < u;  b : u < 1  ⊢ τ * u ^ 2 < τ
      exact mul_lt_of_lt_one_right h (by nlinarith)
    --> s : ℝ  ⊢ s ∈ Set.Ioi 0 → s ∈ (fun u => τ / u ^ 2 - τ) '' Set.Ioo 0 1
    · intro (hs : 0 < s); refine ⟨√(τ/(τ+s)), ⟨by positivity, ?_⟩, ?_⟩
      --> hs : 0 < s  ⊢ √(τ / (τ + s)) < 1
      · rw [sqrt_lt' one_pos, div_lt_iff₀ (by positivity)]; /-> ⊢ τ < 1 ^ 2 * (τ + s) -/ linarith
      --> hs : 0 < s  ⊢ (fun u => τ / u ^ 2 - τ) √(τ / (τ + s)) = s
      · beta_reduce; rw [sq_sqrt (by positivity)]; field_simp; /-> ⊢ τ + s - τ = s -/ ring
  unfold hl
  --> ⊢ ∫ (x : ℝ) in Set.Ioi 0, m0 (τ + x) d / (τ + x) ^ n ∂volume = MB n τ d / π
  rw [← im, integral_image_eq_integral_abs_deriv_smul (f' := fun u => -(2*τ/u^3)) measurableSet_Ioo]
  --> ⊢ ∫ (x : ℝ) in Set.Ioo 0 1, |(-(2 * τ / x ^ 3))| • (m0 (τ + (τ / x ^ 2 - τ)) d / (τ + (τ / x ^ 2 - τ)) ^ n) = MB n τ d / π
  · rw [MB, boys, intervalIntegral.integral_of_le zero_le_one, integral_Ioc_eq_integral_Ioo, ← integral_const_mul, ← integral_div]
    --> ⊢ … = ∫ (a : ℝ) in Set.Ioo 0 1, 2 / √(π * τ) / τ ^ n * (a ^ (2 * n) * rexp (-(d / τ) * a ^ 2)) / π ∂volume
    refine setIntegral_congr_fun measurableSet_Ioo fun u ⟨a, b⟩ => ?_
    --> u : ℝ;  x✝ : u ∈ Set.Ioo 0 1;  a : 0 < u;  b : u < 1
    --> ⊢ |(-(2 * τ / u ^ 3))| • (m0 (τ + (τ / u ^ 2 - τ)) d / (τ + (τ / u ^ 2 - τ)) ^ n) = 2 / √(π * τ) / τ ^ n * (u ^ (2 * n) * rexp (-(d / τ) * u ^ 2)) / π
    simp only [add_sub_cancel, m0, smul_eq_mul]
    --> ⊢ |(-(2 * τ / u ^ 3))| * (rexp (-d / (τ / u ^ 2)) / (π * (τ / u ^ 2) * √(π * (τ / u ^ 2))) / (τ / u ^ 2) ^ n) = …
    rw [abs_neg, abs_of_pos (by positivity), ← mul_div_assoc π, sqrt_div (by positivity), sqrt_sq a.le,
      show -d / (τ/u^2) = -(d/τ)*u^2 by field_simp, div_pow, pow_mul]
    --> ⊢ 2 * τ / u ^ 3 * (rexp (-(d / τ) * u ^ 2) / (π * τ / u ^ 2 * (√(π * τ) / u)) / (τ ^ n / (u ^ 2) ^ n)) = 2 / √(π * τ) / τ ^ n * ((u ^ 2) ^ n * rexp (-(d / τ) * u ^ 2)) / π
    field_simp
  --> ⊢ ∀ x ∈ Set.Ioo 0 1, HasDerivWithinAt (fun u => τ / u ^ 2 - τ) (-(2 * τ / x ^ 3)) (Set.Ioo 0 1) x
  · rintro u ⟨a, b⟩; apply HasDerivAt.hasDerivWithinAt
    --> u : ℝ;  a : 0 < u;  b : u < 1  ⊢ HasDerivAt (fun u => τ / u ^ 2 - τ) (-(2 * τ / u ^ 3)) u
    convert! ((hasDerivAt_const u τ).fun_div (hasDerivAt_pow 2 u) (by positivity)).sub_const τ using 1; simp; /-> ⊢ -(2 * τ / u ^ 3) = -(τ * (2 * u)) / (u ^ 2) ^ 2 -/ field_simp
  --> ⊢ Set.InjOn (fun u => τ / u ^ 2 - τ) (Set.Ioo 0 1)
  · rintro u ⟨a, b⟩ v ⟨c, _⟩ e; simp only [sub_left_inj] at e; field_simp at e; /-> u : ℝ;  a : 0 < u;  b : u < 1;  v : ℝ;  c : 0 < v;  right✝ : v < 1;  e : v ^ 2 = u ^ 2  ⊢ u = v -/ nlinarith
lemma int_m00 {r : ℝ} (h : 0 < r) : HI hl (fun σ => m0 σ (r^2)) (1/r/π) := by
  refine .of ?_ (by positivity)
  --> ⊢ ∫ (x : ℝ), m0 x (r ^ 2) ∂hl = 1 / r / π
  have im : (fun u : ℝ => 1 / u^2) '' Set.Ioi 0 = Set.Ioi 0 := by
    ext s; constructor
    --> s : ℝ  ⊢ s ∈ (fun u => 1 / u ^ 2) '' Set.Ioi 0 → s ∈ Set.Ioi 0
    · rintro ⟨u, (a : 0 < u), rfl⟩; simp only [Set.mem_Ioi]; /-> u : ℝ;  a : 0 < u  ⊢ 0 < 1 / u ^ 2 -/ positivity
    --> s : ℝ  ⊢ s ∈ Set.Ioi 0 → s ∈ (fun u => 1 / u ^ 2) '' Set.Ioi 0
    · intro (hs : 0 < s); refine ⟨√(1/s), by simpa, ?_⟩
      --> hs : 0 < s  ⊢ (fun u => 1 / u ^ 2) √(1 / s) = s
      beta_reduce; rw [sq_sqrt (by positivity)]; /-> ⊢ 1 / (1 / s) = s -/ field_simp
  unfold hl
  --> ⊢ ∫ (x : ℝ) in Set.Ioi 0, m0 x (r ^ 2) ∂volume = 1 / r / π
  rw [← im, integral_image_eq_integral_abs_deriv_smul (f' := fun u => -(2/u^3)) measurableSet_Ioi]
  --> ⊢ ∫ (x : ℝ) in Set.Ioi 0, |(-(2 / x ^ 3))| • m0 (1 / x ^ 2) (r ^ 2) = 1 / r / π
  · have : 1/r/π = 2/(π*√π) * ∫ u in Set.Ioi 0, exp (-r^2 * u^2) := by
      rw [integral_gaussian_Ioi, sqrt_div pi_pos.le, sqrt_sq h.le]; /-> ⊢ 1 / r / π = 2 / (π * √π) * (√π / r / 2) -/ field_simp
    rw [this, ← integral_const_mul]
    --> ⊢ … = ∫ (a : ℝ) in Set.Ioi 0, 2 / (π * √π) * rexp (-r ^ 2 * a ^ 2)
    refine setIntegral_congr_fun measurableSet_Ioi fun u (a : 0 < u) => ?_
    --> u : ℝ;  a : 0 < u  ⊢ |(-(2 / u ^ 3))| • m0 (1 / u ^ 2) (r ^ 2) = 2 / (π * √π) * rexp (-r ^ 2 * u ^ 2)
    simp only [m0, smul_eq_mul]
    --> ⊢ |(-(2 / u ^ 3))| * (rexp (-r ^ 2 / (1 / u ^ 2)) / (π * (1 / u ^ 2) * √(π * (1 / u ^ 2)))) = …
    rw [abs_neg, abs_of_pos (by positivity), mul_one_div, sqrt_div (by positivity), sqrt_sq a.le]
    --> ⊢ 2 / u ^ 3 * (rexp (-r ^ 2 / (1 / u ^ 2)) / (π / u ^ 2 * (√π / u))) = 2 / (π * √π) * rexp (-r ^ 2 * u ^ 2)
    field_simp
  --> ⊢ ∀ x ∈ Set.Ioi 0, HasDerivWithinAt (fun u => 1 / u ^ 2) (-(2 / x ^ 3)) (Set.Ioi 0) x
  · rintro u (a : 0 < u); apply HasDerivAt.hasDerivWithinAt
    --> u : ℝ;  a : 0 < u  ⊢ HasDerivAt (fun u => 1 / u ^ 2) (-(2 / u ^ 3)) u
    convert! ((hasDerivAt_const u 1).fun_div (hasDerivAt_pow 2 u) (by positivity)) using 1; simp; /-> ⊢ -(2 / u ^ 3) = -(2 * u) / (u ^ 2) ^ 2 -/ field_simp
  --> ⊢ Set.InjOn (fun u => 1 / u ^ 2) (Set.Ioi 0)
  · rintro u (a : 0 < u) v (c : 0 < v) e; beta_reduce at e; field_simp at e; /-> u : ℝ;  a : 0 < u;  v : ℝ;  c : 0 < v;  e : v ^ 2 = u ^ 2  ⊢ u = v -/ nlinarith
lemma tonelli {F : ℝ → Space → ℝ} {g h v} (m : Measurable (Function.uncurry F)) (p : ∀ s, 0 < s → ∀ x, 0 ≤ F s x)
    (a : ∀ s, 0 < s → HI volume (F s) (g s)) (b : HI hl g v) (c : ∀ x, x ≠ 0 → HI hl (F · x) (h x)) : HI volume h v := by
  have I : Integrable (Function.uncurry F) (hl.prod volume) := by
    rw [integrable_prod_iff m.aestronglyMeasurable]
    --> ⊢ (∀ᵐ (x : ℝ) ∂hl, Integrable (fun y => Function.uncurry F (x, y)) volume) ∧ Integrable (fun x => ∫ (y : Space), ‖Function.uncurry F (x, y)‖ ∂volume) hl
    refine ⟨hl_pos.mono fun s hs => (a s hs).1, b.1.congr (hl_pos.mono fun s hs => ?_)⟩
    --> s : ℝ;  hs : 0 < s  ⊢ g s = (fun x => ∫ (y : Space), ‖Function.uncurry F (x, y)‖ ∂volume) s
    rw [← (a s hs).2]; congr 1; ext x; /-> x : Space  ⊢ F s x = ‖Function.uncurry F (s, x)‖ -/ exact (abs_of_nonneg (p s hs x)).symm
  refine HI.ae ⟨I.integral_prod_right, rfl⟩ ((Measure.ae_ne volume 0).mono fun x hx => (c x hx).2) ?_
  --> ⊢ v = ∫ (x : Space), ∫ (x_1 : ℝ), Function.uncurry F (x_1, x) ∂hl
  rw [← b.2]; refine Eq.trans ?_ (integral_integral_swap I)
  --> ⊢ ∫ (x : ℝ), g x ∂hl = ∫ (x : ℝ), ∫ (y : Space), Function.uncurry F (x, y) ∂hl
  exact integral_congr_ae (hl_pos.mono fun s hs => (a s hs).2.symm)
/-- radial kernels `(k₀ + k₁ r² + k₃ r⁴)/r + k₂ r² + k₄ r⁴ + k₅ r⁶` -/
def ker (k : ℕ → ℝ) (r : ℝ) : ℝ := (k 0 + k 1 * r^2 + k 3 * r^4) / r + k 2 * r^2 + k 4 * r^4 + k 5 * r^6
def KF (k : ℕ → ℝ) (τ s : ℝ) : ℝ :=
  (k 0 + k 1 * (s+τ/2) + k 3 * (s^2+3*s*τ+3/4*τ^2)) * MB 0 τ s + (k 1 + k 3 * (s+5/2*τ)) * (τ/√(π*τ)) * exp (-(s/τ))
  + k 2 * mu 1 τ s + k 4 * mu 2 τ s + k 5 * mu 3 τ s
lemma ker_N {k : ℕ → ℝ} (hk : ∀ i, 0 ≤ k i) {τ} (h : 0 < τ) (P) : HI volume (fun x => ker k ‖x‖ * N τ P x) (KF k τ (‖P‖^2)) := by
  have E {τ} (h : 0 < τ) P n (hn : n ≤ 3) : HI volume (fun x => (‖x‖^2)^n * N τ P x) (mu n τ (‖P‖^2)) :=
    (HI.sw _).cg (fun x => (r2p_apply _ _ _).symm) (mom_N h P n hn).symm
  set s := ‖P‖^2 with hs
  --> ⊢ HI volume (fun x => ker k ‖x‖ * (N τ P) x) (KF k τ s)
  have M n := int_m0 h n s
  --> M : ∀ (n : ℕ), HI hl (fun σ => m0 (τ + σ) s / (τ + σ) ^ n) (MB n τ s / π)
  have B := (((((M 0).mul (k 0 + k 1 * mu 1 τ s + k 3 * mu 2 τ s)).add ((M 1).mul (-τ*(k 1 * (2*s+3/2*τ) + k 3 * (4*s^2+15*s*τ+15/2*τ^2))))).add
    ((M 2).mul (τ^2*(k 1 * s + k 3 * (6*s^2+15*s*τ+15/4*τ^2))))).add ((M 3).mul (-τ^3*k 3*(4*s^2+5*s*τ)))).add ((M 4).mul (τ^4*k 3*s^2))
  have T := tonelli (F := fun σ x => (k 0 + k 1 * ‖x‖^2 + k 3 * ‖x‖^4) * N τ P x * m0 σ (‖x‖^2))
    (by unfold Function.uncurry m0; have := (N τ P).continuous.measurable; /-> this : Measurable ⇑(N τ P)  ⊢ Measurable fun a => (fun σ x => (k 0 + k 1 * ‖x‖ ^ 2 + k 3 * ‖x‖ ^ 4) * (N τ P) x * (rexp (-‖x‖ ^ 2 / σ) / (π * σ * √(π * σ)))) a.1 a.2 -/ fun_prop)
    (fun σ hσ x => by have := N_pos h P x; have := m0_pos hσ (‖x‖^2); have := hk 0; have := hk 1; have := hk 3; /-> σ : ℝ;  hσ : 0 < σ;  x : Space;  this✝³ : 0 < (N τ P) x;  this✝² : 0 < m0 σ (‖x‖ ^ 2);  this✝¹ : 0 ≤ k 0;  this✝ : 0 ≤ k 1;  this : 0 ≤ k 3  ⊢ 0 ≤ (k 0 + k 1 * ‖x‖ ^ 2 + k 3 * ‖x‖ ^ 4) * (N τ P) x * m0 σ (‖x‖ ^ 2) -/ positivity)
    (fun σ hσ => by
      --> σ : ℝ;  hσ : 0 < σ  ⊢ (long)
      have h' : 0 < τ*σ/(τ+σ) := by positivity
      have G n hn := E h' (mid τ σ P 0) n hn
      --> G : ∀ n ≤ 3, HI volume (fun x => (‖x‖ ^ 2) ^ n * (N (τ * σ / (τ + σ)) (mid τ σ P 0)) x) (mu n (τ * σ / (τ + σ)) (‖mid τ σ P 0‖ ^ 2))
      --> ⊢ (long)
      refine (((((G 0 (by omega)).mul (k 0)).add ((G 1 (by omega)).mul (k 1))).add ((G 2 (by omega)).mul (k 3))).mul (m0 (τ+σ) s)).cg (fun x => ?_) ?_
      --> x : Space
      --> ⊢ (k 0 + k 1 * ‖x‖ ^ 2 + k 3 * ‖x‖ ^ 4) * (N τ P) x * m0 σ (‖x‖ ^ 2) = m0 (τ + σ) s * (k 0 * ((‖x‖ ^ 2) ^ 0 * (N (τ * σ / (τ + σ)) (mid τ σ P 0)) x) + k 1 * ((‖x‖ ^ 2) ^ 1 * (N (τ * σ / (τ + σ)) (mid τ σ P 0)) x) + k 3 * ((‖x‖ ^ 2) ^ 2 * (N (τ * σ / (τ + σ)) (mid τ σ P 0)) x))
      · have := congr($(N_mul h hσ P 0) x)
        --> this : ((ml (N τ P)) (N σ 0)) x = (m0 (τ + σ) (‖P - 0‖ ^ 2) • N (τ * σ / (τ + σ)) (mid τ σ P 0)) x
        simp only [ml_apply, N_apply hσ, sub_zero, SchwartzMap.smul_apply, smul_eq_mul, ← hs] at this
        --> this : (N τ P) x * m0 σ (‖x‖ ^ 2) = m0 (τ + σ) s * (N (τ * σ / (τ + σ)) (mid τ σ P 0)) x
        rw [mul_assoc, this]; /-> ⊢ … * (m0 (τ + σ) s * …) = m0 (τ + σ) s * (k 0 * ((‖x‖ ^ 2) ^ 0 * …) + k 1 * ((‖x‖ ^ 2) ^ 1 * …) + k 3 * ((‖x‖ ^ 2) ^ 2 * (N (τ * σ / (τ + σ)) (mid τ σ P 0)) x)) -/ ring
      · have : ‖mid τ σ P 0‖^2 = s * σ^2/(τ+σ)^2 := by simp [mid, norm_smul, mul_pow, hs]; /-> ⊢ ((τ + σ) ^ 2)⁻¹ * (σ ^ 2 * ‖P‖ ^ 2) = ‖P‖ ^ 2 * σ ^ 2 / (τ + σ) ^ 2 -/ ring
        simp only [this, mu]; field_simp; ring) B (fun x hx => (int_m00 (norm_pos_iff.2 hx)).mul _)
  refine (((((T.mul π).add ((E h P 1 (by omega)).mul (k 2))).add ((E h P 2 (by omega)).mul (k 4)))).add ((E h P 3 le_rfl).mul (k 5))).cg (fun x => ?_) ?_
  --> x : Space
  --> ⊢ ker k ‖x‖ * (N τ P) x = π * ((k 0 + k 1 * ‖x‖ ^ 2 + k 3 * ‖x‖ ^ 4) * (N τ P) x * (1 / ‖x‖ / π)) + k 2 * ((‖x‖ ^ 2) ^ 1 * (N τ P) x) + k 4 * ((‖x‖ ^ 2) ^ 2 * (N τ P) x) + k 5 * ((‖x‖ ^ 2) ^ 3 * (N τ P) x)
  · simp only [ker, div_eq_mul_inv]; /-> ⊢ (… * ‖x‖⁻¹ + k 2 * ‖x‖ ^ 2 + k 4 * ‖x‖ ^ 4 + k 5 * ‖x‖ ^ 6) * (N τ P) x = π * ((k 0 + k 1 * ‖x‖ ^ 2 + k 3 * ‖x‖ ^ 4) * (N τ P) x * (1 * ‖x‖⁻¹ * π⁻¹)) + k 2 * ((‖x‖ ^ 2) ^ 1 * (N τ P) x) + k 4 * ((‖x‖ ^ 2) ^ 2 * (N τ P) x) + k 5 * ((‖x‖ ^ 2) ^ 3 * (N τ P) x) -/ linear_combination (-(k 0 + k 1 * ‖x‖^2 + k 3 * ‖x‖^4) * N τ P x * ‖x‖⁻¹) * mul_inv_cancel₀ pi_ne_zero
  · rw [KF]; congr 3
    have R (n : ℕ) : boys n (s/τ) = (2*(s/τ)*boys (n+1) (s/τ) + exp (-(s/τ)))/(2*n+1) := by rw [← boys_rec]; /-> ⊢ boys n (s / τ) = (2 * ↑n + 1) * boys n (s / τ) / (2 * ↑n + 1) -/ field_simp
    simp only [MB, mu]; rw [R 0, R 1, R 2, R 3]; push_cast; field_simp; ring
end Z
end

/-! ## G2 -/
noncomputable section
open MeasureTheory Finset Real Filter Topology
set_option maxHeartbeats 600000
open Numerics (psd boys)
namespace Z
lemma hardy_eps (A : Space) (u : Sw) {ε : ℝ} (h : 0 < ε) :
    ∃ v, HI volume (fun x => u x * u x / (‖x-A‖^2+ε)) v ∧ v ≤ 4 * kk u u := by
  have tg : Function.HasTemperateGrowth (fun x : Space => (‖x-A‖^2+ε)⁻¹) := by
    have h1 : Function.HasTemperateGrowth (fun x : Space => (√ε)⁻¹ • (x - A)) := by fun_prop
    convert! (Function.HasTemperateGrowth.const ε⁻¹).mul ((Function.hasTemperateGrowth_one_add_norm_sq_rpow Space (-1)).comp h1) using 1
    --> ⊢ (fun x => (‖x - A‖ ^ 2 + ε)⁻¹) = (fun x => ε⁻¹) * (fun x => (1 + ‖x‖ ^ 2) ^ (-1)) ∘ fun x => (√ε)⁻¹ • (x - A)
    ext x; simp [rpow_neg_one, norm_smul, mul_pow, sq_sqrt h.le]; field_simp; /-> x : Space  ⊢ ε + ‖x - A‖ ^ 2 = ‖x - A‖ ^ 2 + ε -/ ring
  obtain ⟨f, hf⟩ : ∃ f : Sw, ∀ x, f x = (‖x-A‖^2+ε)⁻¹ * (u x * u x) :=
    ⟨_, SchwartzMap.smulLeftCLM_apply_apply tg (ml u u)⟩
  refine ⟨In f, (HI.sw f).cg (fun x => by rw [hf]; ring) rfl, ?_⟩
  --> ⊢ In f ≤ 4 * (kk u) u
  have := In_mono (f := f) (g := (2:ℝ) • ∑ c, pd c (xm c A f) + (4:ℝ) • ∑ c, ml (pd c u) (pd c u)) fun x => by
    --> x : Space  ⊢ f x ≤ (2 • ∑ c, (pd c) ((xm c A) f) + 4 • ∑ c, (ml ((pd c) u)) ((pd c) u)) x
    have p : 0 < ‖x-A‖^2+ε := by positivity
    have d c := (((HD.nsq c A x).comp (((hasDerivAt_id' _).add_const ε).fun_inv p.ne')).mul ((HD.sw c u x).mul (HD.sw c u x))).eq f hf
    --> d : ∀ (c : Fin 3), ((pd c) f) x = -1 / (‖x - A‖ ^ 2 + ε) ^ 2 * (2 * (x.ofLp c - A.ofLp c)) * (u x * u x) + (‖x - A‖ ^ 2 + ε)⁻¹ * (((pd c) u) x * u x + u x * ((pd c) u) x)
    simp only [Fin.sum_univ_three, SchwartzMap.add_apply, SchwartzMap.smul_apply, pd_xm, d, hf, ml_apply, smul_eq_mul, if_true, div_eq_mul_inv, ← inv_pow]
    have e := inv_mul_cancel₀ p.ne'
    --> e : (‖x - A‖ ^ 2 + ε)⁻¹ * (‖x - A‖ ^ 2 + ε) = 1  ⊢ (long)
    generalize (‖x-A‖^2+ε)⁻¹ = w at *
    --> w : ℝ;  d : ∀ (c : Fin 3), ((pd c) f) x = … + w * …;  e : w * (‖x - A‖ ^ 2 + ε) = 1  ⊢ (long)
    simp only [nsq, PiLp.sub_apply] at e
    --> e : w * ((x.ofLp 0 - A.ofLp 0) ^ 2 + (x.ofLp 1 - A.ofLp 1) ^ 2 + (x.ofLp 2 - A.ofLp 2) ^ 2 + ε) = 1
    --> ⊢ (long)
    have q c := sq_nonneg (2 * pd c u x + w * (x c - A c) * u x)
    --> q : ∀ (c : Fin 3), 0 ≤ (2 * ((pd c) u) x + w * (x.ofLp c - A.ofLp c) * u x) ^ 2  ⊢ (long)
    have : 0 ≤ ε * (w * u x)^2 := by positivity
    linear_combination q 0 + q 1 + q 2 + 5 * this + (5 * w * u x^2) * e
  --> this : In f ≤ In (2 • ∑ c, (pd c) ((xm c A) f) + 4 • ∑ c, (ml ((pd c) u)) ((pd c) u))
  simpa [In_pd, kk_eq, ip_In] using this
lemma hardy (A : Space) (u U : Sw) {c η v : ℝ} (hη : 0 ≤ η) (hv : HI volume (fun x => 1/‖x-A‖ * (u x * u x)) v)
    (p : ∀ x, 0 ≤ U x + c) (h : ∀ x, x ≠ A → 1/‖x-A‖ ≤ U x + c + η / ‖x-A‖^2) :
    v ≤ ip U (ml u u) + c * ip u u + 4 * η * kk u u := by
  let F (n : ℕ) (x : Space) := min (1/‖x-A‖) (U x + c + η / (‖x-A‖^2 + 1/(n+1))) * (u x * u x)
  have m n : AEStronglyMeasurable (F n) volume := by
    apply Measurable.aestronglyMeasurable; have := u.continuous.measurable; have := U.continuous.measurable; /-> this✝ : Measurable ⇑u;  this : Measurable ⇑U  ⊢ Measurable (F n) -/ fun_prop
  have b n : ∀ᵐ x ∂volume, ‖F n x‖ ≤ 1/‖x-A‖ * (u x * u x) := .of_forall fun x => by
    --> n : ℕ;  x : Space  ⊢ ‖F n x‖ ≤ 1 / ‖x - A‖ * (u x * u x)
    have := p x; have := mul_self_nonneg (u x)
    --> this✝ : 0 ≤ U x + c;  this : 0 ≤ u x * u x
    rw [norm_of_nonneg (by simp only [F]; positivity)]; /-> ⊢ F n x ≤ 1 / ‖x - A‖ * (u x * u x) -/ exact mul_le_mul_of_nonneg_right (min_le_left _ _) this
  have T := tendsto_integral_of_dominated_convergence (f := fun x => 1/‖x-A‖ * (u x * u x)) _ m hv.1 b
    ((Measure.ae_ne volume A).mono fun x hx => by
      --> x : Space;  hx : x ≠ A  ⊢ Tendsto (fun n => F n x) atTop (𝓝 (1 / ‖x - A‖ * (u x * u x)))
      have k : ‖x-A‖^2 + 0 ≠ 0 := by simpa [sub_eq_zero] using hx
      have := ((tendsto_const_nhds (x := 1/‖x-A‖)).min ((((tendsto_const_nhds (x := η)).div ((tendsto_one_div_add_atTop_nhds_zero_nat (𝕜 := ℝ)).const_add (‖x-A‖^2)) k)).const_add (U x + c))).mul_const (u x * u x)
      --> this : Tendsto (fun x_1 => min (1 / ‖x - A‖) (U x + c + ((fun x => η) / fun x_2 => ‖x - A‖ ^ 2 + 1 / (↑x_2 + 1)) x_1) * (u x * u x)) atTop (𝓝 (min (1 / ‖x - A‖) (U x + c + η / (‖x - A‖ ^ 2 + 0)) * (u x * u x)))
      rwa [add_zero, min_eq_left (h x hx)] at this)
  --> T : Tendsto (fun n => ∫ (a : Space), F n a ∂volume) atTop (𝓝 (∫ (a : Space), 1 / ‖a - A‖ * (u a * u a) ∂volume))
  rw [hv.2] at T
  --> T : Tendsto (fun n => ∫ (a : Space), F n a ∂volume) atTop (𝓝 v)
  refine le_of_tendsto' T fun n => ?_
  --> n : ℕ  ⊢ ∫ (a : Space), F n a ∂volume ≤ (ip U) ((ml u) u) + c * (ip u) u + 4 * η * (kk u) u
  obtain ⟨w, h1, h2⟩ := hardy_eps A u (ε := 1/(n+1)) (by positivity)
  --> w : ℝ;  h1 : HI volume (fun x => u x * u x / (‖x - A‖ ^ 2 + 1 / (↑n + 1))) w;  h2 : w ≤ 4 * (kk u) u
  have := HI.le ⟨hv.1.mono' (m n) (b n), rfl⟩ (((HI.sw (ml U (ml u u))).add ((HI.sw (ml u u)).mul c)).add (h1.mul η)) (.of_forall fun x =>
    (mul_le_mul_of_nonneg_right (min_le_right _ _) (mul_self_nonneg (u x))).trans_eq (by simp only [ml_apply]; /-> x : Space  ⊢ (U x + c + η / (‖x - A‖ ^ 2 + 1 / (↑n + 1))) * (u x * u x) = U x * (u x * u x) + c * (u x * u x) + η * (u x * u x / (‖x - A‖ ^ 2 + 1 / (↑n + 1))) -/ ring))
  --> this : ∫ (x : Space), F n x ≤ In ((ml U) ((ml u) u)) + c * In ((ml u) u) + η * w
  simp only [← ip_In] at this; /-> this : ∫ (x : Space), F n x ≤ (ip U) ((ml u) u) + c * (ip u) u + η * w -/ nlinarith

def kC (i : ℕ) : ℝ := if i = 0 then 1 else 0
lemma kC_nn (i) : 0 ≤ kC i := by unfold kC; positivity
@[simp] lemma ker_kC (r) : ker kC r = 1/r := by simp [ker, kC]
@[simp] lemma KF_kC (τ s) : KF kC τ s = MB 0 τ s := by simp [KF, kC]
lemma inv_split : ∃ g : Space → ℝ, Integrable g ∧ ∀ x, 1/‖x‖ ≤ g x + 1 := …  -- left out, as it's proved elsewhere
lemma int_nuc (A : Space) (f : Sw) : Integrable (fun x => 1/‖x-A‖ * f x) := …  -- left out, as it's proved elsewhere
abbrev v2 : Measure (Space × Space) := (volume : Measure Space).prod volume
lemma int_ker (k) (f g : Sw) : Integrable (fun p : Space × Space => ker k ‖p.1-p.2‖ * (f p.1 * g p.2)) v2 := by
  have mf := f.continuous.measurable; have mg := g.continuous.measurable
  --> mf : Measurable ⇑f;  mg : Measurable ⇑g
  have A : Integrable (fun p : Space × Space => 1/‖p.1-p.2‖ * (f p.1 * g p.2)) v2 := by
    obtain ⟨w, h1, h2⟩ := inv_split
    --> w : Space → ℝ;  h1 : Integrable w volume;  h2 : ∀ (x : Space), 1 / ‖x‖ ≤ w x + 1
    refine ((((g.integrable (μ := volume)).norm.convolution_integrand (ContinuousLinearMap.mul ℝ ℝ) h1.abs).mul_const (SchwartzMap.seminorm ℝ 0 0 f)).add
      (f.integrable.norm.mul_prod g.integrable.norm)).mono' (Measurable.aestronglyMeasurable (by fun_prop)) (.of_forall fun ⟨x, y⟩ => ?_)
    --> x✝ : Space × Space;  x y : Space
    --> ⊢ ‖1 / ‖(x, y).1 - (x, y).2‖ * (f (x, y).1 * g (x, y).2)‖ ≤ ((fun x => ((ContinuousLinearMap.mul ℝ ℝ) ‖g x.2‖) |w (x.1 - x.2)| * (SchwartzMap.seminorm ℝ 0 0) f) + fun z => ‖f z.1‖ * ‖g z.2‖) (x, y)
    rw [norm_mul, norm_mul, norm_of_nonneg (by positivity)]
    --> ⊢ 1 / ‖(x, y).1 - (x, y).2‖ * (‖f (x, y).1‖ * ‖g (x, y).2‖) ≤ …
    have := f.norm_le_seminorm ℝ x; simp only [Pi.add_apply, ContinuousLinearMap.mul_apply']
    --> this : ‖f x‖ ≤ (SchwartzMap.seminorm ℝ 0 0) f
    --> ⊢ 1 / ‖x - y‖ * (‖f x‖ * ‖g y‖) ≤ ‖g y‖ * |w (x - y)| * (SchwartzMap.seminorm ℝ 0 0) f + ‖f x‖ * ‖g y‖
    have : 1/‖x-y‖ * ‖f x‖ ≤ |w (x-y)| * SchwartzMap.seminorm ℝ 0 0 f + ‖f x‖ := by
      nlinarith [h2 (x-y), le_abs_self (w (x-y)), abs_nonneg (w (x-y)), norm_nonneg (f x)]
    nlinarith [norm_nonneg (g y)]
  have B (n : ℕ) : Integrable (fun p : Space × Space => ‖p.1-p.2‖^n * (f p.1 * g p.2)) v2 := by
    refine ((((f.integrable_pow_mul volume n).mul_prod g.integrable.norm).add (f.integrable.norm.mul_prod (g.integrable_pow_mul volume n))).const_mul (2^(n-1))).mono'
      (Measurable.aestronglyMeasurable (by fun_prop)) (.of_forall fun ⟨x, y⟩ => ?_)
    --> x✝ : Space × Space;  x y : Space
    --> ⊢ ‖‖(x, y).1 - (x, y).2‖ ^ n * (f (x, y).1 * g (x, y).2)‖ ≤ 2 ^ (n - 1) * ((fun z => ‖z.1‖ ^ n * ‖f z.1‖ * ‖g z.2‖) + fun z => ‖f z.1‖ * (‖z.2‖ ^ n * ‖g z.2‖)) (x, y)
    rw [norm_mul, norm_mul, norm_of_nonneg (by positivity)]
    --> ⊢ ‖(x, y).1 - (x, y).2‖ ^ n * (‖f (x, y).1‖ * ‖g (x, y).2‖) ≤ …
    have := (pow_le_pow_left₀ (norm_nonneg _) (norm_sub_le x y) n).trans (add_pow_le (norm_nonneg _) (norm_nonneg _) n)
    --> this : ‖x - y‖ ^ n ≤ 2 ^ (n - 1) * (‖x‖ ^ n + ‖y‖ ^ n)
    exact (mul_le_mul_of_nonneg_right this (by positivity)).trans_eq (by simp only [Pi.add_apply]; /-> ⊢ 2 ^ (n - 1) * (‖x‖ ^ n + ‖y‖ ^ n) * (‖f x‖ * ‖g y‖) = 2 ^ (n - 1) * (‖x‖ ^ n * ‖f x‖ * ‖g y‖ + ‖f x‖ * (‖y‖ ^ n * ‖g y‖)) -/ ring)
  refine ((((((A.const_mul (k 0)).add ((B 1).const_mul (k 1))).add ((B 2).const_mul (k 2))).add ((B 3).const_mul (k 3))).add ((B 4).const_mul (k 4))).add ((B 6).const_mul (k 5))).congr (.of_forall fun p => ?_)
  --> p : Space × Space
  --> ⊢ ((((((fun x => k 0 * (1 / ‖x.1 - x.2‖ * (f x.1 * g x.2))) + fun x => k 1 * (‖x.1 - x.2‖ ^ 1 * (f x.1 * g x.2))) + fun x => k 2 * (‖x.1 - x.2‖ ^ 2 * (f x.1 * g x.2))) + fun x => k 3 * (‖x.1 - x.2‖ ^ 3 * (f x.1 * g x.2))) + fun x => k 4 * (‖x.1 - x.2‖ ^ 4 * (f x.1 * g x.2))) + fun x => k 5 * (‖x.1 - x.2‖ ^ 6 * (f x.1 * g x.2))) p = … p
  simp only [Pi.add_apply, ker]; generalize ‖p.1-p.2‖ = r
  --> r : ℝ
  --> ⊢ k 0 * (1 / r * (f p.1 * g p.2)) + k 1 * (r ^ 1 * (f p.1 * g p.2)) + k 2 * (r ^ 2 * (f p.1 * g p.2)) + k 3 * (r ^ 3 * (f p.1 * g p.2)) + k 4 * (r ^ 4 * (f p.1 * g p.2)) + k 5 * (r ^ 6 * (f p.1 * g p.2)) = ((k 0 + k 1 * r ^ 2 + k 3 * r ^ 4) / r + k 2 * r ^ 2 + k 4 * r ^ 4 + k 5 * r ^ 6) * (f p.1 * g p.2)
  by_cases h : r = 0
  --> h : r = 0
  · simp [h]
  --> h : ¬r = 0
  · field_simp; /-> ⊢ f p.1 * g p.2 * (k 0 + r ^ 2 * k 1 + r ^ 3 * k 2 + r ^ 4 * k 3 + r ^ 5 * k 4 + r ^ 7 * k 5) = f p.1 * g p.2 * (k 0 + r ^ 2 * k 1 + r ^ 4 * k 3 + r ^ 3 * k 2 + r ^ 5 * k 4 + r ^ 7 * k 5) -/ ring
def BK (k : ℕ → ℝ) : Sw →ₗ[ℝ] Sw →ₗ[ℝ] ℝ := LinearMap.mk₂ ℝ (fun f g => ∫ p, ker k ‖p.1-p.2‖ * (f p.1 * g p.2) ∂v2)
  (fun a b c => by rw [← integral_add (int_ker k _ _) (int_ker k _ _)]; congr 1; ext; simp only [SchwartzMap.add_apply]; /-> x✝ : Space × Space  ⊢ ker k ‖x✝.1 - x✝.2‖ * ((a x✝.1 + b x✝.1) * c x✝.2) = ker k ‖x✝.1 - x✝.2‖ * (a x✝.1 * c x✝.2) + ker k ‖x✝.1 - x✝.2‖ * (b x✝.1 * c x✝.2) -/ ring)
  (fun a b c => by rw [← integral_smul]; congr 1; ext; simp only [SchwartzMap.smul_apply, smul_eq_mul]; /-> x✝ : Space × Space  ⊢ ker k ‖x✝.1 - x✝.2‖ * (a * b x✝.1 * c x✝.2) = a * (ker k ‖x✝.1 - x✝.2‖ * (b x✝.1 * c x✝.2)) -/ ring)
  (fun a b c => by rw [← integral_add (int_ker k _ _) (int_ker k _ _)]; congr 1; ext; simp only [SchwartzMap.add_apply]; /-> x✝ : Space × Space  ⊢ ker k ‖x✝.1 - x✝.2‖ * (a x✝.1 * (b x✝.2 + c x✝.2)) = ker k ‖x✝.1 - x✝.2‖ * (a x✝.1 * b x✝.2) + ker k ‖x✝.1 - x✝.2‖ * (a x✝.1 * c x✝.2) -/ ring)
  (fun a b c => by rw [← integral_smul]; congr 1; ext; simp only [SchwartzMap.smul_apply, smul_eq_mul]; /-> x✝ : Space × Space  ⊢ ker k ‖x✝.1 - x✝.2‖ * (b x✝.1 * (a * c x✝.2)) = a * (ker k ‖x✝.1 - x✝.2‖ * (b x✝.1 * c x✝.2)) -/ ring)
lemma HI.bk (k) (f g : Sw) : HI v2 (fun p => ker k ‖p.1-p.2‖ * (f p.1 * g p.2)) (BK k f g) := ⟨int_ker k f g, rfl⟩
lemma BK_comm (k) (f g : Sw) : BK k f g = BK k g f := by
  rw [← (HI.bk k f g).2, ← (HI.bk k g f).2, ← integral_prod_swap]; congr 1; ext p; simp only [Prod.swap, norm_sub_rev p.2]; /-> p : Space × Space  ⊢ ker k ‖p.1 - p.2‖ * (f p.2 * g p.1) = ker k ‖p.1 - p.2‖ * (g p.1 * f p.2) -/ ring
lemma BK_N {k : ℕ → ℝ} (hk : ∀ i, 0 ≤ k i) {τ σ} (h : 0 < τ) (l : 0 < σ) (P Q) : BK k (N τ P) (N σ Q) = KF k (τ+σ) (‖P-Q‖^2) := by
  have m := measurePreserving_add_prod (volume : Measure Space) volume
  --> m : MeasurePreserving (fun z => (z.1 + z.2, z.2)) (volume.prod volume) (volume.prod volume)
  have I := int_ker k (N τ P) (N σ Q)
  --> I : Integrable (fun p => ker k ‖p.1 - p.2‖ * ((N τ P) p.1 * (N σ Q) p.2)) v2
  have J := m.integrable_comp_of_integrable I
  --> J : Integrable ((fun p => ker k ‖p.1 - p.2‖ * ((N τ P) p.1 * (N σ Q) p.2)) ∘ fun z => (z.1 + z.2, z.2)) (volume.prod volume)
  rw [← (HI.bk k _ _).2, v2, ← m.map_eq, integral_map m.aemeasurable (by rw [m.map_eq]; /-> ⊢ AEStronglyMeasurable (fun p => ker k ‖p.1 - p.2‖ * ((N τ P) p.1 * (N σ Q) p.2)) (volume.prod volume) -/ exact I.1)]
  --> ⊢ ∫ (x : Space × Space), ker k ‖(x.1 + x.2, x.2).1 - (x.1 + x.2, x.2).2‖ * ((N τ P) (x.1 + x.2, x.2).1 * (N σ Q) (x.1 + x.2, x.2).2) ∂volume.prod volume = KF k (τ + σ) (‖P - Q‖ ^ 2)
  refine (integral_prod _ J).trans (Eq.trans ?_ (ker_N hk (add_pos h l) (P-Q)).2)
  --> ⊢ ∫ (x : Space) (y : Space), ((fun p => ker k ‖p.1 - p.2‖ * ((N τ P) p.1 * (N σ Q) p.2)) ∘ fun z => (z.1 + z.2, z.2)) (x, y) = ∫ (x : Space), (fun x => ker k ‖x‖ * (N (τ + σ) (P - Q)) x) x
  congr 1; ext z
  --> z : Space  ⊢ ∫ (y : Space), … (z, y) = … z
  simp only [Function.comp, add_sub_cancel_right]; rw [integral_const_mul]; congr 1
  --> ⊢ ∫ (a : Space), (N τ P) (z + a) * (N σ Q) a = (N (τ + σ) (P - Q)) z
  rw [N_apply (add_pos h l), norm_sub_rev, sub_right_comm, ← ip_N h l, ip_eq]; congr 1; ext y
  --> y : Space  ⊢ (N τ P) (z + y) * (N σ Q) y = (N τ (P - z)) y * (N σ Q) y
  rw [N_apply h, N_apply h]; congr 4; /-> ⊢ z + y - P = y - (P - z) -/ abel

section
open scoped FourierTransform
def Fo : Sw →ₗ[ℝ] SchwartzMap Space ℂ :=
  ((SchwartzMap.fourierTransformCLM ℝ).comp (SchwartzMap.postcompCLM Complex.ofRealCLM)).toLinearMap
lemma Fo_eq (f : Sw) : Fo f = 𝓕 (f.postcompCLM Complex.ofRealCLM) := rfl
lemma Fo_sq (f : Sw) : HI volume (fun k => ‖Fo f k‖^2) (ip f f) := by
  refine ⟨((Fo f).memLp 2).integrable_norm_pow (p := 2) (by norm_num), ?_⟩
  --> ⊢ ∫ (x : Space), (fun k => ‖(Fo f) k‖ ^ 2) x = (ip f) f
  rw [Fo_eq, SchwartzMap.integral_norm_sq_fourier, ip_eq]; /-> ⊢ ∫ (x : Space), ‖((SchwartzMap.postcompCLM Complex.ofRealCLM) f) x‖ ^ 2 = ∫ (x : Space), f x * f x -/ simp [sq]
lemma Fo_pd (c) (f : Sw) (k) : Fo (pd c f) k = 2 * π * Complex.I * (k c : ℝ) * Fo f k := …  -- left out, as it's proved elsewhere
lemma Fo_N {τ} (h : 0 < τ) (P k) : Fo (N τ P) k = (exp (-(π^2*‖k‖^2)*τ) : ℝ) * Complex.exp (-2*π*Complex.I * (inner ℝ k P : ℝ)) := by
  rw [Fo_eq, SchwartzMap.fourier_coe, fourier_eq', ← integral_add_right_eq_self _ P]
  --> ⊢ ∫ (x : Space), Complex.exp (↑(-2 * π * inner ℝ (x + P) k) * Complex.I) • ((SchwartzMap.postcompCLM Complex.ofRealCLM) (N τ P)) (x + P) ∂volume = …
  have G := GaussianFourier.integral_cexp_neg_mul_sq_norm_add (b := (τ⁻¹ : ℝ)) (by rw [Complex.ofReal_re]; positivity) (-2*π*Complex.I) k
  --> G : ∫ (v : Space), Complex.exp (-↑τ⁻¹ * ↑‖v‖ ^ 2 + -2 * ↑π * Complex.I * ↑(inner ℝ k v)) = (↑π / ↑τ⁻¹) ^ (↑(Module.finrank ℝ Space) / 2) * Complex.exp ((-2 * ↑π * Complex.I) ^ 2 * ↑‖k‖ ^ 2 / (4 * ↑τ⁻¹))
  have e : ((π:ℂ) / (τ⁻¹ : ℝ)) ^ (Module.finrank ℝ Space / 2 : ℂ) = (π*τ*√(π*τ) : ℝ) := by
    rw [← rp32 (by positivity), Complex.ofReal_cpow (by positivity)]; /-> ⊢ (↑π / ↑τ⁻¹) ^ (↑(Module.finrank ℝ Space) / 2) = ↑(π * τ) ^ ↑(3 / 2) -/ simp
  have p : ((π*τ*√(π*τ) : ℝ) : ℂ) ≠ 0 := Complex.ofReal_ne_zero.2 (by positivity)
  rw [e] at G
  --> G : … = ↑(π * τ * √(π * τ)) * …
  simp only [SchwartzMap.postcompCLM_apply, Complex.ofRealCLM_apply, N_apply h, add_sub_cancel_right, m0, smul_eq_mul]
  --> ⊢ ∫ (x : Space), … * ↑(rexp (-‖x‖ ^ 2 / τ) / (π * τ * √(π * τ))) ∂volume = …
  generalize π*τ*√(π*τ) = n at *
  --> n : ℝ
  --> G : ∫ (v : Space), Complex.exp (-↑τ⁻¹ * ↑‖v‖ ^ 2 + -2 * ↑π * Complex.I * ↑(inner ℝ k v)) = ↑n * Complex.exp ((-2 * ↑π * Complex.I) ^ 2 * ↑‖k‖ ^ 2 / (4 * ↑τ⁻¹))
  --> e : (↑π / ↑τ⁻¹) ^ (↑(Module.finrank ℝ Space) / 2) = ↑n;  p : ↑n ≠ 0
  --> ⊢ ∫ (x : Space), … * ↑(rexp (-‖x‖ ^ 2 / τ) / n) ∂volume = …
  have := congr($G * (Complex.exp (-2*π*Complex.I * (inner ℝ k P : ℝ)) / n))
  --> this : (∫ (v : Space), Complex.exp (-↑τ⁻¹ * ↑‖v‖ ^ 2 + -2 * ↑π * Complex.I * ↑(inner ℝ k v))) * (Complex.exp (-2 * ↑π * Complex.I * ↑(inner ℝ k P)) / ↑n) = ↑n * Complex.exp ((-2 * ↑π * Complex.I) ^ 2 * ↑‖k‖ ^ 2 / (4 * ↑τ⁻¹)) * (Complex.exp (-2 * ↑π * Complex.I * ↑(inner ℝ k P)) / ↑n)
  rw [← integral_mul_const] at this
  --> this : ∫ (a : Space), Complex.exp (-↑τ⁻¹ * ↑‖a‖ ^ 2 + -2 * ↑π * Complex.I * ↑(inner ℝ k a)) * … = …
  convert this using 1
  --> ⊢ … = ∫ (a : Space), Complex.exp (-↑τ⁻¹ * ↑‖a‖ ^ 2 + -2 * ↑π * Complex.I * ↑(inner ℝ k a)) * (… / ↑n)
  · congr 1; ext x; rw [real_inner_comm, inner_add_right]; push_cast; simp only [← mul_div_assoc, ← Complex.exp_add]; congr 2; /-> x : Space  ⊢ -2 * ↑π * (↑(inner ℝ k x) + ↑(inner ℝ k P)) * Complex.I + -↑‖x‖ ^ 2 / ↑τ = -(↑τ)⁻¹ * ↑‖x‖ ^ 2 + -2 * ↑π * Complex.I * ↑(inner ℝ k x) + -2 * ↑π * Complex.I * ↑(inner ℝ k P) -/ ring
  --> ⊢ … = ↑n * Complex.exp ((-2 * ↑π * Complex.I) ^ 2 * ↑‖k‖ ^ 2 / (4 * ↑τ⁻¹)) * (Complex.exp (-2 * ↑π * Complex.I * ↑(inner ℝ k P)) / ↑n)
  · have : (-2*π*Complex.I)^2 * (‖k‖:ℂ)^2 / (4 * (τ⁻¹ : ℝ)) = (-(π^2*‖k‖^2)*τ : ℝ) := by
      have : (τ:ℂ) ≠ 0 := mod_cast h.ne'
      rw [mul_pow, Complex.I_sq]; push_cast; field_simp; /-> ⊢ -(2 ^ 2 * ↑‖k‖ ^ 2) = -(↑‖k‖ ^ 2 * 4) -/ ring
    rw [this, Complex.ofReal_exp]; /-> ⊢ Complex.exp ↑(-(π ^ 2 * ‖k‖ ^ 2) * τ) * … = ↑n * Complex.exp ↑(-(π ^ 2 * ‖k‖ ^ 2) * τ) * … -/ field_simp
end
def Heat (f : ℝ → Sw) : Prop := ∀ s, 0 < s → ∀ k, Fo (f s) k = (exp (-(π^2*‖k‖^2)*(s/2)) : ℝ) * Fo (f 0) k
lemma heat_dual {f : ℝ → Sw} (h : Heat f) {G} (hG : HI hl (fun s => ip (f s) (f s)) (4 * G)) (v : Sw) : 2 * ip (f 0) v ≤ kk v v + G := by
  have T := tonelli (F := fun s k => ‖Fo (f 0) k‖^2 * exp (-(π^2*‖k‖^2)*s)) (h := fun k => ‖Fo (f 0) k‖^2 * (π^2*‖k‖^2)⁻¹)
    (by unfold Function.uncurry; have := (Fo (f 0)).continuous.measurable; fun_prop) (fun _ _ _ => by positivity)
    (fun s hs => (Fo_sq (f s)).cg (fun k => by rw [h s hs, norm_mul, Complex.norm_real, norm_of_nonneg (exp_pos _).le, mul_pow, ← exp_nat_mul, mul_comm]; congr 2; push_cast; ring) rfl) hG
    (fun k hk => HI.mul (by
      --> k : Space;  hk : k ≠ 0  ⊢ HI hl (fun x => rexp (-(π ^ 2 * ‖k‖ ^ 2) * x)) (π ^ 2 * ‖k‖ ^ 2)⁻¹
      have := norm_pos_iff.2 hk
      --> this : 0 < ‖k‖
      refine .of ?_ (by positivity)
      --> ⊢ ∫ (x : ℝ), rexp (-(π ^ 2 * ‖k‖ ^ 2) * x) ∂hl = (π ^ 2 * ‖k‖ ^ 2)⁻¹
      rw [integral_exp_mul_Ioi (by simp only [Left.neg_neg_iff]; positivity), neg_div_neg_eq]; simp) _)
  --> T : HI volume (fun k => ‖(Fo (f 0)) k‖ ^ 2 * (π ^ 2 * ‖k‖ ^ 2)⁻¹) (4 * G)
  have := HI.le (((Fo_sq (f 0 + v)).sub (Fo_sq (f 0))).sub (Fo_sq v)) ((HI.sum univ fun c _ => Fo_sq (pd c v)).add (T.mul (1/4)))
    ((Measure.ae_ne volume 0).mono fun k hk => by
      --> k : Space;  hk : k ≠ 0
      --> ⊢ ‖(Fo (f 0 + v)) k‖ ^ 2 - ‖(Fo (f 0)) k‖ ^ 2 - ‖(Fo v) k‖ ^ 2 ≤ ∑ i, ‖(Fo ((pd i) v)) k‖ ^ 2 + 1 / 4 * (‖(Fo (f 0)) k‖ ^ 2 * (π ^ 2 * ‖k‖ ^ 2)⁻¹)
      have := norm_pos_iff.2 hk
      --> this : 0 < ‖k‖
      have e : ∑ c, ‖Fo (pd c v) k‖^2 = 4 * (π^2*‖k‖^2) * ‖Fo v k‖^2 := by
        rw [nsq k]; simp [Fo_pd, Fin.sum_univ_three, mul_pow]; /-> ⊢ 2 ^ 2 * π ^ 2 * k.ofLp 0 ^ 2 * ‖(Fo v) k‖ ^ 2 + 2 ^ 2 * π ^ 2 * k.ofLp 1 ^ 2 * ‖(Fo v) k‖ ^ 2 + 2 ^ 2 * π ^ 2 * k.ofLp 2 ^ 2 * ‖(Fo v) k‖ ^ 2 = 4 * (π ^ 2 * (k.ofLp 0 ^ 2 + k.ofLp 1 ^ 2 + k.ofLp 2 ^ 2)) * ‖(Fo v) k‖ ^ 2 -/ ring
      have p : 0 < π^2*‖k‖^2 := by positivity
      rw [e, map_add, SchwartzMap.add_apply]
      --> ⊢ ‖(Fo (f 0)) k + (Fo v) k‖ ^ 2 - ‖(Fo (f 0)) k‖ ^ 2 - ‖(Fo v) k‖ ^ 2 ≤ 4 * (π ^ 2 * ‖k‖ ^ 2) * ‖(Fo v) k‖ ^ 2 + …
      have t := pow_le_pow_left₀ (norm_nonneg _) (norm_add_le (Fo (f 0) k) (Fo v k)) 2
      --> t : ‖(Fo (f 0)) k + (Fo v) k‖ ^ 2 ≤ (‖(Fo (f 0)) k‖ + ‖(Fo v) k‖) ^ 2
      generalize π^2*‖k‖^2 = w at *
      --> w : ℝ;  e : ∑ c, ‖(Fo ((pd c) v)) k‖ ^ 2 = 4 * w * ‖(Fo v) k‖ ^ 2;  p : 0 < w
      --> ⊢ … ≤ 4 * w * ‖(Fo v) k‖ ^ 2 + 1 / 4 * (‖(Fo (f 0)) k‖ ^ 2 * w⁻¹)
      have q : 0 ≤ (2*w*‖Fo v k‖ - ‖Fo (f 0) k‖/2)^2/w := by positivity
      have : (2*w*‖Fo v k‖ - ‖Fo (f 0) k‖/2)^2/w = 4*w*‖Fo v k‖^2 - 2*‖Fo v k‖*‖Fo (f 0) k‖ + 1/4*(‖Fo (f 0) k‖^2*w⁻¹) := by field_simp; /-> ⊢ (2 ^ 2 * w * ‖(Fo v) k‖ - ‖(Fo (f 0)) k‖) ^ 2 * 4 = 2 ^ 2 * (w * ‖(Fo v) k‖ * 4 * (w * ‖(Fo v) k‖ * 4 - 2 * ‖(Fo (f 0)) k‖) + ‖(Fo (f 0)) k‖ ^ 2) -/ ring
      nlinarith)
  --> this : (ip (f 0 + v)) (f 0 + v) - (ip (f 0)) (f 0) - (ip v) v ≤ ∑ i, (ip ((pd i) v)) ((pd i) v) + 1 / 4 * (4 * G)
  simp only [← kk_eq, map_add, LinearMap.add_apply, ip_comm v (f 0)] at this; /-> this : (ip (f 0)) (f 0) + (ip (f 0)) v + ((ip (f 0)) v + (ip v) v) - (ip (f 0)) (f 0) - (ip v) v ≤ (kk v) v + 1 / 4 * (4 * G) -/ linarith
def f3 (c : ℕ) : Fin 3 := ⟨c % 3, Nat.mod_lt _ (by norm_num)⟩
/-- a Gaussian (`t ≥ 3`) or minus one of its derivatives -/
def DN (t : ℕ) (τ : ℝ) (P : Space) : Sw := if t < 3 then - pd (f3 t) (N τ P) else N τ P
def DF (t u : ℕ) (a b x y z : ℝ) : ℝ :=
  if t < 3 then (if u < 3 then (if t = u then 2 * y else 0) - 4 * a * b * z else -2 * a * y) else (if u < 3 then 2 * b * y else x)
lemma ip_DN {τ σ} (h : 0 < τ) (k : 0 < σ) (t u P Q) : ip (DN t τ P) (DN u σ Q) =
    DF t u (P (f3 t) - Q (f3 t)) (P (f3 u) - Q (f3 u)) (m0 (τ+σ) (‖P-Q‖^2)) (m0 (τ+σ) (‖P-Q‖^2) / (τ+σ)) (m0 (τ+σ) (‖P-Q‖^2) / (τ+σ)^2) := by
  by_cases a : t < 3 <;> by_cases b : u < 3 <;> simp only [DN, DF, a, b, if_true, if_false, map_neg, LinearMap.neg_apply]
  --> a : t < 3;  b : u < 3
  --> ⊢ - -(ip ((pd (f3 t)) (N τ P))) ((pd (f3 u)) (N σ Q)) = (if t = u then 2 * … else 0) - 4 * (P.ofLp (f3 t) - Q.ofLp (f3 t)) * (P.ofLp (f3 u) - Q.ofLp (f3 u)) * …
  · have : f3 t = f3 u ↔ t = u := by simp [f3]; /-> ⊢ t % 3 = u % 3 ↔ t = u -/ omega
    rw [ip_pd_pd h k]; simp only [this]; /-> ⊢ - -(((2 * if t = u then 1 else 0) / (τ + σ) - … / (τ + σ) ^ 2) * m0 (τ + σ) (‖P - Q‖ ^ 2)) = (if t = u then 2 * (m0 (τ + σ) (‖P - Q‖ ^ 2) / (τ + σ)) else 0) - 4 * (P.ofLp (f3 t) - Q.ofLp (f3 t)) * (P.ofLp (f3 u) - Q.ofLp (f3 u)) * … -/ split_ifs <;> ring
  --> a : t < 3;  b : ¬u < 3
  --> ⊢ -(ip ((pd (f3 t)) (N τ P))) (N σ Q) = -2 * (P.ofLp (f3 t) - Q.ofLp (f3 t)) * …
  · rw [← ip_pd, ip_N_pd h k]; /-> ⊢ … / (τ + σ) * m0 (τ + σ) (‖P - Q‖ ^ 2) = -2 * (P.ofLp (f3 t) - Q.ofLp (f3 t)) * … -/ ring
  --> a : ¬t < 3;  b : u < 3
  --> ⊢ -(ip (N τ P)) ((pd (f3 u)) (N σ Q)) = 2 * (P.ofLp (f3 u) - Q.ofLp (f3 u)) * …
  · rw [ip_N_pd h k]; /-> ⊢ -(-2 * (P.ofLp (f3 u) - Q.ofLp (f3 u)) / (τ + σ) * m0 (τ + σ) (‖P - Q‖ ^ 2)) = … -/ ring
  --> a : ¬t < 3;  b : ¬u < 3  ⊢ (ip (N τ P)) (N σ Q) = m0 (τ + σ) (‖P - Q‖ ^ 2)
  · exact ip_N h k _ _
lemma bil_sum {ι κ} (B : Sw →ₗ[ℝ] Sw →ₗ[ℝ] ℝ) (s : Finset ι) (t : Finset κ) (a : ι → ℝ) (b : κ → ℝ) (f : ι → Sw) (g : κ → Sw) :
    B (∑ i ∈ s, a i • f i) (∑ j ∈ t, b j • g j) = ∑ i ∈ s, ∑ j ∈ t, a i * B (f i) (g j) * b j := …  -- left out, as it's much like another proof
lemma dual_DN {ι} (s : Finset ι) (t : ι → ℕ) (τ a : ι → ℝ) (P : ι → Space) (h : ∀ i ∈ s, 0 < τ i) (v : Sw) :
    2 * ip (∑ i ∈ s, a i • DN (t i) (τ i) (P i)) v ≤ kk v v + ∑ i ∈ s, ∑ j ∈ s, a i *
      (DF (t i) (t j) (P i (f3 (t i)) - P j (f3 (t i))) (P i (f3 (t j)) - P j (f3 (t j)))
        (MB 0 (τ i + τ j) (‖P i - P j‖^2)) (MB 1 (τ i + τ j) (‖P i - P j‖^2)) (MB 2 (τ i + τ j) (‖P i - P j‖^2)) / (4*π)) * a j := by
  refine le_trans (by simp) (heat_dual (f := fun σ => ∑ i ∈ s, a i • DN (t i) (τ i + σ/2) (P i)) (fun σ hσ k => ?_) ?_ v)
  --> σ : ℝ;  hσ : 0 < σ;  k : Space
  --> ⊢ (Fo ((fun σ => ∑ i ∈ s, a i • DN (t i) (τ i + σ / 2) (P i)) σ)) k = ↑(rexp (-(π ^ 2 * ‖k‖ ^ 2) * (σ / 2))) * (Fo ((fun σ => ∑ i ∈ s, a i • DN (t i) (τ i + σ / 2) (P i)) 0)) k
  · simp only [map_sum, SchwartzMap.sum_apply, mul_sum, zero_div, add_zero]; refine sum_congr rfl fun i hi => ?_
    --> i : ι;  hi : i ∈ s
    --> ⊢ (Fo (a i • DN (t i) (τ i + σ / 2) (P i))) k = … * (Fo (a i • DN (t i) (τ i) (P i))) k
    have p := h i hi
    --> p : 0 < τ i
    have q : 0 < τ i + σ/2 := by positivity
    unfold DN; /-> ⊢ (Fo (a i • if t i < 3 then -(pd (f3 (t i))) (N (τ i + σ / 2) (P i)) else N (τ i + σ / 2) (P i))) k = … * (Fo (a i • if t i < 3 then -(pd (f3 (t i))) (N (τ i) (P i)) else N (τ i) (P i))) k -/ split_ifs <;> simp only [map_smul, map_neg, SchwartzMap.smul_apply, SchwartzMap.neg_apply, Fo_pd, Fo_N p, Fo_N q, mul_add, exp_add, Complex.ofReal_mul, Complex.real_smul] <;> ring
  --> ⊢ HI hl (fun s_1 => (ip (∑ i ∈ s, a i • DN (t i) (τ i + s_1 / 2) (P i))) (∑ i ∈ s, a i • DN (t i) (τ i + s_1 / 2) (P i))) (4 * …)
  · simp only [bil_sum, mul_sum]; refine HI.sum _ fun i hi => HI.sum _ fun j hj => ?_
    --> i : ι;  hi : i ∈ s;  j : ι;  hj : j ∈ s
    --> ⊢ HI hl (fun s => a i * (ip (DN (t i) (τ i + s / 2) (P i))) (DN (t j) (τ j + s / 2) (P j)) * a j) (4 * (… * a j))
    have p := h i hi; have q := h j hj
    --> p : 0 < τ i;  q : 0 < τ j
    have M n := int_m0 (add_pos p q) n (‖P i - P j‖^2)
    --> M : ∀ (n : ℕ), HI hl (fun σ => m0 (τ i + τ j + σ) (‖P i - P j‖ ^ 2) / (τ i + τ j + σ) ^ n) (MB n (τ i + τ j) (‖P i - P j‖ ^ 2) / π)
    obtain ⟨c0, c1, c2, L⟩ : ∃ c0 c1 c2, ∀ x y z, DF (t i) (t j) (P i (f3 (t i)) - P j (f3 (t i))) (P i (f3 (t j)) - P j (f3 (t j))) x y z = c0*x+c1*y+c2*z := by
      generalize P i (f3 (t i)) - P j (f3 (t i)) = a; generalize P i (f3 (t j)) - P j (f3 (t j)) = b
      --> a b : ℝ  ⊢ ∃ c0 c1 c2, ∀ (x y z : ℝ), DF (t i) (t j) a b x y z = c0 * x + c1 * y + c2 * z
      exact ⟨DF (t i) (t j) a b 1 0 0, DF (t i) (t j) a b 0 1 0, DF (t i) (t j) a b 0 0 1, fun x y z => by unfold DF; /-> x y z : ℝ  ⊢ (long) -/ split_ifs <;> ring⟩
    refine (((((M 0).mul c0).add ((M 1).mul c1)).add ((M 2).mul c2)).mul (a i * a j)).ae (hl_pos.mono fun σ hσ => ?_) (by rw [L]; /-> ⊢ 4 * (a i * ((c0 * MB 0 (τ i + τ j) (‖P i - P j‖ ^ 2) + c1 * MB 1 (τ i + τ j) (‖P i - P j‖ ^ 2) + c2 * MB 2 (τ i + τ j) (‖P i - P j‖ ^ 2)) / (4 * π)) * a j) = a i * a j * (c0 * (MB 0 (τ i + τ j) (‖P i - P j‖ ^ 2) / π) + c1 * (MB 1 (τ i + τ j) (‖P i - P j‖ ^ 2) / π) + c2 * (MB 2 (τ i + τ j) (‖P i - P j‖ ^ 2) / π)) -/ ring)
    --> σ : ℝ;  hσ : 0 < σ
    --> ⊢ a i * a j * (c0 * (m0 (τ i + τ j + σ) (‖P i - P j‖ ^ 2) / (τ i + τ j + σ) ^ 0) + c1 * (m0 (τ i + τ j + σ) (‖P i - P j‖ ^ 2) / (τ i + τ j + σ) ^ 1) + c2 * (m0 (τ i + τ j + σ) (‖P i - P j‖ ^ 2) / (τ i + τ j + σ) ^ 2)) = a i * (ip (DN (t i) (τ i + σ / 2) (P i))) (DN (t j) (τ j + σ / 2) (P j)) * a j
    rw [ip_DN (by positivity) (by positivity), L, show τ i + σ/2 + (τ j + σ/2) = τ i + τ j + σ by ring]; /-> ⊢ … = a i * (c0 * m0 (τ i + τ j + σ) (‖P i - P j‖ ^ 2) + c1 * (m0 (τ i + τ j + σ) (‖P i - P j‖ ^ 2) / (τ i + τ j + σ)) + c2 * (m0 (τ i + τ j + σ) (‖P i - P j‖ ^ 2) / (τ i + τ j + σ) ^ 2)) * a j -/ ring
/-- finite sums of Gaussians -/
def GS : Submodule ℝ Sw := Submodule.span ℝ (Set.range fun p : {τ : ℝ // 0 < τ} × Space => N p.1 p.2)
lemma N_GS {τ} (h : 0 < τ) (P) : N τ P ∈ GS := Submodule.subset_span ⟨(⟨τ, h⟩, P), rfl⟩
lemma dual_GS {f} (h : f ∈ GS) (v : Sw) : 2 * ip f v ≤ kk v v + BK kC f f / (4*π) := by
  obtain ⟨c, rfl⟩ := Finsupp.mem_span_range_iff_exists_finsupp.1 h
  --> c : { τ // 0 < τ } × Space →₀ ℝ;  h : (c.sum fun i a => a • N (↑i.1) i.2) ∈ GS
  --> ⊢ 2 * (ip (c.sum fun i a => a • N (↑i.1) i.2)) v ≤ (kk v) v + ((BK kC) (c.sum fun i a => a • N (↑i.1) i.2)) (c.sum fun i a => a • N (↑i.1) i.2) / (4 * π)
  have := dual_DN c.support (fun _ => 3) (fun p => p.1) c (fun p => p.2) (fun p _ => p.1.2) v
  --> this : 2 * (ip (∑ i ∈ c.support, c i • DN 3 (↑i.1) i.2)) v ≤ (kk v) v + ∑ i ∈ c.support, ∑ j ∈ c.support, c i * (DF 3 3 (i.2.ofLp (f3 3) - j.2.ofLp (f3 3)) (i.2.ofLp (f3 3) - j.2.ofLp (f3 3)) (MB 0 (↑i.1 + ↑j.1) (‖i.2 - j.2‖ ^ 2)) (MB 1 (↑i.1 + ↑j.1) (‖i.2 - j.2‖ ^ 2)) (MB 2 (↑i.1 + ↑j.1) (‖i.2 - j.2‖ ^ 2)) / (4 * π)) * c j
  simp only [DN, DF, lt_irrefl, if_false] at this
  --> this : 2 * (ip (∑ x ∈ c.support, c x • N (↑x.1) x.2)) v ≤ (kk v) v + ∑ x ∈ c.support, ∑ x_1 ∈ c.support, c x * (MB 0 (↑x.1 + ↑x_1.1) (‖x.2 - x_1.2‖ ^ 2) / (4 * π)) * c x_1
  refine this.trans_eq ?_
  --> ⊢ (kk v) v + ∑ x ∈ c.support, ∑ x_1 ∈ c.support, c x * (MB 0 (↑x.1 + ↑x_1.1) (‖x.2 - x_1.2‖ ^ 2) / (4 * π)) * c x_1 = …
  simp only [Finsupp.sum, bil_sum, sum_div]; congr 1
  --> ⊢ … = ∑ x ∈ c.support, ∑ i ∈ c.support, c x * ((BK kC) (N (↑x.1) x.2)) (N (↑i.1) i.2) * c i / (4 * π)
  refine sum_congr rfl fun i _ => sum_congr rfl fun j _ => ?_
  --> i : { τ // 0 < τ } × Space;  x✝¹ : i ∈ c.support;  j : { τ // 0 < τ } × Space;  x✝ : j ∈ c.support
  --> ⊢ c i * (MB 0 (↑i.1 + ↑j.1) (‖i.2 - j.2‖ ^ 2) / (4 * π)) * c j = c i * ((BK kC) (N (↑i.1) i.2)) (N (↑j.1) j.2) * c j / (4 * π)
  rw [BK_N kC_nn i.1.2 j.1.2, KF_kC]; /-> ⊢ … = c i * MB 0 (↑i.1 + ↑j.1) (‖i.2 - j.2‖ ^ 2) * c j / (4 * π) -/ ring
end Z
end

/-! ## P1 -/
noncomputable section
open MeasureTheory Finset Real Filter Topology
set_option maxHeartbeats 600000
open Numerics (psd boys)
namespace Z
def Bd {α} [MeasurableSpace α] (f : α → ℝ) : Prop := Measurable f ∧ ∃ C, ∀ x, |f x| ≤ C
section
variable {α β : Type} [MeasurableSpace α] [MeasurableSpace β] {μ : Measure α} {ν : Measure β} [IsProbabilityMeasure μ] [IsProbabilityMeasure ν]
lemma Bd.int {f : α → ℝ} (h : Bd f) : Integrable f μ := by
  obtain ⟨m, C, b⟩ := h; exact (integrable_const C).mono' m.aestronglyMeasurable (.of_forall b)
lemma Bd.sq {f : α → ℝ} (h : Bd f) : Bd (fun x => f x ^ 2) := by
  obtain ⟨m, C, b⟩ := h; exact ⟨m.pow_const 2, C^2, fun x => by rw [abs_pow]; gcongr; exact b x⟩
lemma Bd.sub {f g : α → ℝ} (h : Bd f) (k : Bd g) : Bd (fun x => f x - g x) := by
  obtain ⟨m, C, b⟩ := h; obtain ⟨n, D, c⟩ := k; exact ⟨m.sub n, C+D, fun x => (abs_sub _ _).trans (add_le_add (b x) (c x))⟩
lemma Bd.comp {f : α → ℝ} (h : Bd f) {g : β → α} (k : Measurable g) : Bd (fun x => f (g x)) := by
  obtain ⟨m, C, b⟩ := h; exact ⟨m.comp k, C, fun x => b _⟩
lemma Bd.avg {f : α × β → ℝ} (h : Bd f) : Bd (fun x => ∫ y, f (x, y) ∂ν) := by
  obtain ⟨m, C, b⟩ := h
  exact ⟨m.stronglyMeasurable.integral_prod_right'.measurable, C, fun x => by
    simpa using norm_integral_le_of_norm_le_const (μ := ν) (f := fun y => f (x, y)) (.of_forall fun y => b (x, y))⟩
def Va (μ : Measure α) (f : α → ℝ) : ℝ := ∫ x, f x ^ 2 ∂μ - (∫ x, f x ∂μ)^2
lemma Bd.var {f : α → ℝ} (h : Bd f) (c : ℝ) : ∫ x, (f x - c)^2 ∂μ = Va μ f + (∫ x, f x ∂μ - c)^2 := by
  have A : HI μ _ _ := ⟨h.sq.int, rfl⟩
  --> A : HI μ (fun x => f x ^ 2) (∫ (x : α), f x ^ 2 ∂μ)
  have B : HI μ _ _ := ⟨h.int, rfl⟩
  --> B : HI μ f (∫ (x : α), f x ∂μ)
  have C : HI μ (fun _ => c^2) (c^2) := ⟨integrable_const _, by simp⟩
  --> C : HI μ (fun x => c ^ 2) (c ^ 2)
  exact (((A.sub (B.mul (2*c))).add C).cg (fun x => by ring) (by unfold Va; ring)).2
lemma Bd.var0 {f : α → ℝ} (h : Bd f) : ∫ x, (f x - ∫ x, f x ∂μ)^2 ∂μ = Va μ f := by simp [h.var]
lemma efron {f g k : α × β → ℝ} (hf : Bd f) (hg : Integrable g (μ.prod ν)) (hk : Integrable k (μ.prod ν))
    (a : ∀ y, Va μ (fun x => f (x, y)) ≤ ∫ x, g (x, y) ∂μ) (b : ∀ x, Va ν (fun y => f (x, y)) ≤ ∫ y, k (x, y) ∂ν) :
    Va (μ.prod ν) f ≤ ∫ p, (g p + k p) ∂(μ.prod ν) := by
  have A := hf.avg (ν := ν)
  --> A : Bd fun x => ∫ (y : β), f (x, y) ∂ν
  have B : Bd (fun y => ∫ x, f (x, y) ∂μ) := (hf.comp measurable_swap).avg
  have C : Bd (fun p : α × β => f p - ∫ x, f (x, p.2) ∂μ) := hf.sub (B.comp measurable_snd)
  have h1 := integral_mono (μ := μ) ((hf.sq.avg (ν := ν)).sub A.sq).int hk.integral_prod_left b
  --> h1 : ∫ (x : α), ∫ (y : β), f (x, y) ^ 2 ∂ν - (∫ (y : β), f (x, y) ∂ν) ^ 2 ∂μ ≤ ∫ (x : α), ∫ (y : β), k (x, y) ∂ν ∂μ
  rw [integral_sub hf.sq.avg.int A.sq.int, ← integral_prod _ hk, ← integral_prod _ hf.sq.int] at h1
  --> h1 : ∫ (z : α × β), f z ^ 2 ∂μ.prod ν - ∫ (a : α), (∫ (y : β), f (a, y) ∂ν) ^ 2 ∂μ ≤ ∫ (z : α × β), k z ∂μ.prod ν
  have h2 := integral_mono (C.sq.int (μ := μ.prod ν)).integral_prod_right hg.integral_prod_right
    (fun y => (hf.comp measurable_prodMk_right).var0.trans_le (a y))
  --> h2 : ∫ (x : β), ∫ (x_1 : α), (f (x_1, x) - ∫ (x_2 : α), f (x_2, (x_1, x).2) ∂μ) ^ 2 ∂μ ∂ν ≤ ∫ (x : β), ∫ (x_1 : α), g (x_1, x) ∂μ ∂ν
  rw [← integral_prod_symm _ hg, ← integral_prod_symm _ C.sq.int, integral_prod _ C.sq.int] at h2
  --> h2 : ∫ (x : α), ∫ (y : β), (f (x, y) - ∫ (x_1 : α), f (x_1, (x, y).2) ∂μ) ^ 2 ∂ν ∂μ ≤ ∫ (z : α × β), g z ∂μ.prod ν
  have h3 : Va μ (fun x => ∫ y, f (x, y) ∂ν) ≤ ∫ p, g p ∂(μ.prod ν) := by
    rw [← A.var0]; refine (integral_mono_of_nonneg (.of_forall fun _ => sq_nonneg _) C.sq.avg.int (.of_forall fun x => ?_)).trans h2
    --> x : α
    --> ⊢ (∫ (y : β), f (x, y) ∂ν - ∫ (x : α), ∫ (y : β), f (x, y) ∂ν ∂μ) ^ 2 ≤ (fun x => ∫ (y : β), (f (x, y) - ∫ (x_1 : α), f (x_1, (x, y).2) ∂μ) ^ 2 ∂ν) x
    have D := C.comp (measurable_prodMk_left (x := x))
    --> D : Bd fun x_1 => f (x, x_1) - ∫ (x_2 : α), f (x_2, (x, x_1).2) ∂μ
    have e := D.var (μ := ν) 0
    --> e : ∫ (x_1 : β), (f (x, x_1) - ∫ (x_2 : α), f (x_2, (x, x_1).2) ∂μ - 0) ^ 2 ∂ν = (Va ν fun x_1 => f (x, x_1) - ∫ (x_2 : α), f (x_2, (x, x_1).2) ∂μ) + (∫ (x_1 : β), f (x, x_1) - ∫ (x_2 : α), f (x_2, (x, x_1).2) ∂μ ∂ν - 0) ^ 2
    have p := D.var0 (μ := ν) ▸ integral_nonneg (μ := ν) fun _ => sq_nonneg _
    --> p : 0 ≤ Va ν fun x_1 => f (x, x_1) - ∫ (x_2 : α), f (x_2, (x, x_1).2) ∂μ
    simp only [sub_zero] at e p ⊢
    --> p : 0 ≤ Va ν fun x_1 => f (x, x_1) - ∫ (x : α), f (x, x_1) ∂μ
    --> e : ∫ (x_1 : β), (f (x, x_1) - ∫ (x : α), f (x, x_1) ∂μ) ^ 2 ∂ν = (Va ν fun x_1 => f (x, x_1) - ∫ (x : α), f (x, x_1) ∂μ) + (∫ (x_1 : β), f (x, x_1) - ∫ (x : α), f (x, x_1) ∂μ ∂ν) ^ 2
    --> ⊢ … ≤ ∫ (y : β), (f (x, y) - ∫ (x : α), f (x, y) ∂μ) ^ 2 ∂ν
    rw [integral_sub (hf.comp measurable_prodMk_left).int B.int, ← integral_prod_symm _ hf.int, integral_prod _ hf.int] at e
    --> e : … = … + (∫ (a : β), f (x, a) ∂ν - ∫ (x : α), ∫ (y : β), f (x, y) ∂ν ∂μ) ^ 2
    linarith
  rw [integral_add hg hk]; unfold Va at *; rw [integral_prod _ hf.int]; linarith
end
def g1d (τ p x : ℝ) : ℝ := exp (-(x-p)^2/τ) / √(π*τ)
def gm (τ p : ℝ) : Measure ℝ := ProbabilityTheory.gaussianReal p (τ/2).toNNReal
instance (τ p) : IsProbabilityMeasure (gm τ p) := by unfold gm; infer_instance
lemma gm_eq {τ} (h : 0 < τ) (p) : gm τ p = volume.withDensity fun x => ENNReal.ofReal (g1d τ p x) := by
  rw [gm, ProbabilityTheory.gaussianReal_of_var_ne_zero _ (by simpa using h)]; congr 1; ext x
  --> x : ℝ  ⊢ ProbabilityTheory.gaussianPDF p (τ / 2).toNNReal x = ENNReal.ofReal (g1d τ p x)
  simp only [ProbabilityTheory.gaussianPDF, ProbabilityTheory.gaussianPDFReal, g1d, Real.coe_toNNReal _ (half_pos h).le]
  --> ⊢ ENNReal.ofReal ((√(2 * π * (τ / 2)))⁻¹ * rexp (-(x - p) ^ 2 / (2 * (τ / 2)))) = ENNReal.ofReal (rexp (-(x - p) ^ 2 / τ) / √(π * τ))
  rw [show 2*π*(τ/2) = π*τ by ring, show 2*(τ/2) = τ by ring, inv_mul_eq_div]
lemma g1d_nn (τ p x) : 0 ≤ g1d τ p x := by unfold g1d; positivity
@[fun_prop] lemma g1d_c (τ p) : Continuous (g1d τ p) := by unfold g1d; /-> ⊢ Continuous fun x => rexp (-(x - p) ^ 2 / τ) / √(π * τ) -/ fun_prop
lemma HI.dens {α} [MeasurableSpace α] {μ : Measure α} {w f : α → ℝ} {v} (h : HI (μ.withDensity fun x => ENNReal.ofReal (w x)) f v)
    (m : Measurable w) (p : ∀ x, 0 ≤ w x) : HI μ (fun x => w x * f x) v := by
  rw [HI, integrable_withDensity_iff_integrable_smul' m.ennreal_ofReal (by simp), integral_withDensity_eq_integral_toReal_smul m.ennreal_ofReal (by simp)] at h
  --> h : Integrable (fun x => (ENNReal.ofReal (w x)).toReal • f x) μ ∧ ∫ (x : α), (ENNReal.ofReal (w x)).toReal • f x ∂μ = v
  simpa [HI, p] using h
lemma poinc1 {τ} (h : 0 < τ) (p) {f d : ℝ → ℝ} (hf : Bd f) (hd : Bd d) (c : Continuous d) (e : ∀ x, HasDerivAt f (d x) x) :
    Va (gm τ p) f ≤ ∫ x, τ/2 * d x^2 ∂(gm τ p) := by
  have cf : Continuous f := continuous_iff_continuousAt.2 fun x => (e x).continuousAt
  have A : HI (gm τ p) _ _ := ⟨hd.sq.int.const_mul (τ/2), rfl⟩
  --> A : HI (gm τ p) (fun x => τ / 2 * d x ^ 2) (∫ (x : ℝ), τ / 2 * d x ^ 2 ∂gm τ p)
  have B : HI (gm τ p) _ _ := ⟨(hf.sub ⟨measurable_const, |f p|, fun _ => le_rfl⟩).sq.int, hf.var (f p)⟩
  --> B : HI (gm τ p) (fun x => (f x - f p) ^ 2) (Va (gm τ p) f + (∫ (x : ℝ), f x ∂gm τ p - f p) ^ 2)
  suffices ∀ v, HI (gm τ p) (fun x => τ/2 * d x^2 - (f x - f p)^2) v → 0 ≤ v by
    --> this : ∀ (v : ℝ), HI (gm τ p) (fun x => τ / 2 * d x ^ 2 - (f x - f p) ^ 2) v → 0 ≤ v
    have := this _ (A.sub B); /-> this : 0 ≤ ∫ (x : ℝ), τ / 2 * d x ^ 2 ∂gm τ p - (Va (gm τ p) f + (∫ (x : ℝ), f x ∂gm τ p - f p) ^ 2) -/ nlinarith [sq_nonneg (∫ x, f x ∂(gm τ p) - f p)]
  intro v C
  --> v : ℝ;  C : HI (gm τ p) (fun x => τ / 2 * d x ^ 2 - (f x - f p) ^ 2) v
  rw [gm_eq h] at C
  --> C : HI (volume.withDensity fun x => ENNReal.ofReal (g1d τ p x)) (fun x => τ / 2 * d x ^ 2 - (f x - f p) ^ 2) v
  replace C := C.dens (g1d_c τ p).measurable (g1d_nn τ p)
  --> C : HI volume (fun x => g1d τ p x * (τ / 2 * d x ^ 2 - (f x - f p) ^ 2)) v
  have cs : Continuous (dslope f p) := continuousOn_univ.1 ((continuousOn_dslope univ_mem).2 ⟨cf.continuousOn, (e p).differentiableAt⟩)
  let G x := τ/2 * ((f x - f p)^2/(x-p) * g1d τ p x)
  have cG : Continuous G := by
    have : G = fun x => τ/2 * ((f x - f p) * dslope f p x * g1d τ p x) := by
      ext x; by_cases k : x = p
      --> x : ℝ;  k : x = p  ⊢ G x = τ / 2 * ((f x - f p) * dslope f p x * g1d τ p x)
      · simp [G, k]
      --> x : ℝ;  k : ¬x = p  ⊢ G x = τ / 2 * ((f x - f p) * dslope f p x * g1d τ p x)
      · rw [dslope_of_ne _ k, slope_def_field]; simp only [G]; /-> ⊢ τ / 2 * ((f x - f p) ^ 2 / (x - p) * g1d τ p x) = τ / 2 * ((f x - f p) * ((f x - f p) / (x - p)) * g1d τ p x) -/ ring
    rw [this]; /-> ⊢ Continuous fun x => τ / 2 * ((f x - f p) * dslope f p x * g1d τ p x) -/ fun_prop
  have K a b (ab : a ≤ b) (np : p ∉ Set.Ioo a b) := intervalIntegral.sub_le_integral_of_hasDeriv_right_of_le
    (g' := fun x => g1d τ p x * (τ/2 * d x^2 - (f x - f p)^2) - τ/2 * g1d τ p x * (d x - (f x - f p)/(x-p))^2) ab cG.continuousOn
    (fun x hx => by
      --> a b : ℝ;  ab : a ≤ b;  np : p ∉ Set.Ioo a b;  x : ℝ;  hx : x ∈ Set.Ioo a b
      --> ⊢ HasDerivWithinAt G (g1d τ p x * (τ / 2 * d x ^ 2 - (f x - f p) ^ 2) - τ / 2 * g1d τ p x * (d x - (f x - f p) / (x - p)) ^ 2) (Set.Ioi x) x
      have k : x - p ≠ 0 := sub_ne_zero.2 fun k => np (k ▸ hx)
      have i := (hasDerivAt_id' x).sub_const p
      --> i : HasDerivAt (fun x => x - p) 1 x
      have := ((((e x).sub_const (f p)).fun_pow 2).fun_div i k).fun_mul ((((i.fun_pow 2).fun_neg.div_const τ).exp).div_const √(π*τ))
      --> this : HasDerivAt (fun i => (f i - f p) ^ 2 / (i - p) * (rexp (-(i - p) ^ 2 / τ) / √(π * τ))) ((↑2 * (f x - f p) ^ (2 - 1) * d x * (x - p) - (f x - f p) ^ 2 * 1) / (x - p) ^ 2 * (rexp (-(x - p) ^ 2 / τ) / √(π * τ)) + (f x - f p) ^ 2 / (x - p) * (rexp (-(x - p) ^ 2 / τ) * (-(↑2 * (x - p) ^ (2 - 1) * 1) / τ) / √(π * τ))) x
      refine ((this.const_mul (τ/2)).congr_deriv ?_).hasDerivWithinAt
      --> ⊢ τ / 2 * ((↑2 * (f x - f p) ^ (2 - 1) * d x * (x - p) - (f x - f p) ^ 2 * 1) / (x - p) ^ 2 * (rexp (-(x - p) ^ 2 / τ) / √(π * τ)) + (f x - f p) ^ 2 / (x - p) * (rexp (-(x - p) ^ 2 / τ) * (-(↑2 * (x - p) ^ (2 - 1) * 1) / τ) / √(π * τ))) = … - …
      simp only [g1d]; generalize x - p = y at *; generalize exp (-y^2/τ) = E; norm_num; field_simp; ring) C.1.integrableOn
    (fun x _ => sub_le_self _ (by have := g1d_nn τ p x; /-> a b : ℝ;  ab : a ≤ b;  np : p ∉ Set.Ioo a b;  x : ℝ;  x✝ : x ∈ Set.Ioo a b;  this : 0 ≤ g1d τ p x  ⊢ 0 ≤ τ / 2 * g1d τ p x * (d x - (f x - f p) / (x - p)) ^ 2 -/ positivity))
  --> K : ∀ (a b : ℝ), a ≤ b → p ∉ Set.Ioo a b → G b - G a ≤ ∫ (y : ℝ) in a..b, g1d τ p y * (τ / 2 * d y ^ 2 - (f y - f p) ^ 2)
  have T := intervalIntegral_tendsto_integral C.1 tendsto_neg_atTop_atBot tendsto_id
  --> T : Tendsto (fun i => ∫ (x : ℝ) in -i..id i, g1d τ p x * (τ / 2 * d x ^ 2 - (f x - f p) ^ 2)) atTop (𝓝 (∫ (x : ℝ), g1d τ p x * (τ / 2 * d x ^ 2 - (f x - f p) ^ 2) ∂volume))
  rw [C.2] at T
  --> T : Tendsto (fun i => ∫ (x : ℝ) in -i..id i, g1d τ p x * (τ / 2 * d x ^ 2 - (f x - f p) ^ 2)) atTop (𝓝 v)
  refine ge_of_tendsto T ((eventually_ge_atTop |p|).mono fun L hL => ?_)
  --> L : ℝ;  hL : |p| ≤ L  ⊢ 0 ≤ ∫ (x : ℝ) in -L..id L, g1d τ p x * (τ / 2 * d x ^ 2 - (f x - f p) ^ 2)
  obtain ⟨l1, l2⟩ := abs_le.1 hL
  --> l1 : -L ≤ p;  l2 : p ≤ L
  rw [id, ← intervalIntegral.integral_add_adjacent_intervals (b := p) C.1.intervalIntegrable C.1.intervalIntegrable]
  --> ⊢ 0 ≤ (∫ (x : ℝ) in -L..p, …) + ∫ (x : ℝ) in p..L, g1d τ p x * (τ / 2 * d x ^ 2 - (f x - f p) ^ 2)
  have a := K _ _ l1 (by simp); have b := K _ _ l2 (by simp)
  --> a : G p - G (-L) ≤ ∫ (y : ℝ) in -L..p, g1d τ p y * (τ / 2 * d y ^ 2 - (f y - f p) ^ 2)
  --> b : G L - G p ≤ ∫ (y : ℝ) in p..L, g1d τ p y * (τ / 2 * d y ^ 2 - (f y - f p) ^ 2)
  have : 0 ≤ G L := by have := g1d_nn τ p L; have := sub_nonneg.2 l2; simp only [G]; /-> this✝ : 0 ≤ g1d τ p L;  this : 0 ≤ L - p  ⊢ 0 ≤ τ / 2 * ((f L - f p) ^ 2 / (L - p) * g1d τ p L) -/ positivity
  have : G (-L) ≤ 0 := mul_nonpos_of_nonneg_of_nonpos (by positivity) (mul_nonpos_of_nonpos_of_nonneg (div_nonpos_of_nonneg_of_nonpos (sq_nonneg _) (by linarith)) (g1d_nn _ _ _))
  linarith
def e3 (p : ℝ × ℝ × ℝ) : Space := !₂[p.1, p.2.1, p.2.2]
lemma e3_mp : MeasurePreserving e3 := …  -- left out, as it's much like another proof
@[fun_prop] lemma e3_c : Continuous e3 := by unfold e3; fun_prop
lemma poinc {τ} (h : 0 < τ) (P) (u : Sw) : ip (N τ P) (ml u u) ≤ (ip (N τ P) u)^2 + τ/2 * ip (N τ P) (∑ c, ml (pd c u) (pd c u)) := by
  have B (f : Sw) : Bd (fun p => f (e3 p)) := ⟨(f.continuous.comp e3_c).measurable, _, fun p => f.norm_le_seminorm ℝ _⟩
  have I (f : Sw) : ip (N τ P) f = ∫ p, f (e3 p) ∂((gm τ (P 0)).prod ((gm τ (P 1)).prod (gm τ (P 2)))) := by
    have C : HI ((gm τ (P 0)).prod ((gm τ (P 1)).prod (gm τ (P 2)))) _ _ := ⟨(B f).int, rfl⟩
    --> C : HI ((gm τ (P.ofLp 0)).prod ((gm τ (P.ofLp 1)).prod (gm τ (P.ofLp 2)))) (fun p => f (e3 p)) (∫ (x : ℝ × ℝ × ℝ), f (e3 x) ∂(gm τ (P.ofLp 0)).prod ((gm τ (P.ofLp 1)).prod (gm τ (P.ofLp 2))))
    generalize ∫ p, f (e3 p) ∂((gm τ (P 0)).prod ((gm τ (P 1)).prod (gm τ (P 2)))) = v at *
    --> v : ℝ
    --> C : HI ((gm τ (P.ofLp 0)).prod ((gm τ (P.ofLp 1)).prod (gm τ (P.ofLp 2)))) (fun p => f (e3 p)) v
    --> ⊢ (ip (N τ P)) f = v
    simp only [gm_eq h] at C
    --> C : HI ((volume.withDensity fun x => ENNReal.ofReal (g1d τ (P.ofLp 0) x)).prod ((volume.withDensity fun x => ENNReal.ofReal (g1d τ (P.ofLp 1) x)).prod (volume.withDensity fun x => ENNReal.ofReal (g1d τ (P.ofLp 2) x)))) (fun p => f (e3 p)) v
    rw [prod_withDensity (by fun_prop) (by fun_prop), prod_withDensity (by fun_prop) (by fun_prop)] at C
    --> C : HI ((volume.prod (volume.prod volume)).withDensity fun z => ENNReal.ofReal (g1d τ (P.ofLp 0) z.1) * (ENNReal.ofReal (g1d τ (P.ofLp 1) z.2.1) * ENNReal.ofReal (g1d τ (P.ofLp 2) z.2.2))) (fun p => f (e3 p)) v
    simp only [← ENNReal.ofReal_mul (g1d_nn _ _ _)] at C
    --> C : HI (… fun z => ENNReal.ofReal (g1d τ (P.ofLp 0) z.1 * (g1d τ (P.ofLp 1) z.2.1 * g1d τ (P.ofLp 2) z.2.2))) (fun p => f (e3 p)) v
    rw [← (C.dens (by fun_prop) fun _ => mul_nonneg (g1d_nn _ _ _) (mul_nonneg (g1d_nn _ _ _) (g1d_nn _ _ _))).2, ip_In, In_eq, ← e3_mp.map_eq,
      integral_map e3_mp.aemeasurable (SchwartzMap.continuous _).aestronglyMeasurable]
    --> ⊢ ∫ (x : ℝ × ℝ × ℝ), ((ml (N τ P)) f) (e3 x) ∂volume = ∫ (x : ℝ × ℝ × ℝ), (fun x => g1d τ (P.ofLp 0) x.1 * (g1d τ (P.ofLp 1) x.2.1 * g1d τ (P.ofLp 2) x.2.2) * f (e3 x)) x ∂volume.prod (volume.prod volume)
    congr 1; ext p; rw [ml_apply, N_apply h]; congr 1
    --> p : ℝ × ℝ × ℝ
    --> ⊢ m0 τ (‖e3 p - P‖ ^ 2) = g1d τ (P.ofLp 0) p.1 * (g1d τ (P.ofLp 1) p.2.1 * g1d τ (P.ofLp 2) p.2.2)
    simp only [g1d, m0, div_mul_div_comm, ← exp_add, nsq]; rw [mul_self_sqrt (by positivity), mul_comm]; congr 2; simp [e3]; /-> ⊢ (-(p.2.2 - P.ofLp 2) ^ 2 + (-(p.2.1 - P.ofLp 1) ^ 2 + -(p.1 - P.ofLp 0) ^ 2)) / τ = -(p.1 - P.ofLp 0) ^ 2 / τ + (-(p.2.1 - P.ofLp 1) ^ 2 / τ + -(p.2.2 - P.ofLp 2) ^ 2 / τ) -/ ring
  have L c (g : ℝ → ℝ × ℝ × ℝ) (cg : Continuous g) (e : ∀ t, e3 (g t) = e3 (g 0) + t • ev c) :=
    poinc1 h (P c) ((B u).comp cg.measurable) ((B (pd c u)).comp cg.measurable) ((pd c u).continuous.comp (e3_c.comp cg))
      (fun t => by simpa only [← e] using pd_line c u (e3 (g 0)) t)
  --> L : ∀ (c : Fin 3) (g : ℝ → ℝ × ℝ × ℝ), Continuous g → (∀ (t : ℝ), e3 (g t) = e3 (g 0) + t • ev c) → (Va (gm τ (P.ofLp c)) fun x => u (e3 (g x))) ≤ ∫ (x : ℝ), τ / 2 * ((pd c) u) (e3 (g x)) ^ 2 ∂gm τ (P.ofLp c)
  have := efron (μ := gm τ (P 0)) (ν := (gm τ (P 1)).prod (gm τ (P 2))) (B u) ((B (pd 0 u)).sq.int.const_mul (τ/2))
    (((B (pd 1 u)).sq.int.const_mul (τ/2)).add ((B (pd 2 u)).sq.int.const_mul (τ/2)))
    (fun y => L 0 (·, y) (by fun_prop) fun t => by ext i; /-> y : ℝ × ℝ;  t : ℝ;  i : Fin 3  ⊢ (e3 (t, y)).ofLp i = (e3 (0, y) + t • ev 0).ofLp i -/ fin_cases i <;> simp [e3])
    (fun x => by
      --> x : ℝ
      --> ⊢ (Va ((gm τ (P.ofLp 1)).prod (gm τ (P.ofLp 2))) fun y => u (e3 (x, y))) ≤ ∫ (y : ℝ × ℝ), ((fun x => τ / 2 * ((pd 1) u) (e3 x) ^ 2) + fun x => τ / 2 * ((pd 2) u) (e3 x) ^ 2) (x, y) ∂(gm τ (P.ofLp 1)).prod (gm τ (P.ofLp 2))
      have B' f := (B f).comp (measurable_prodMk_left (x := x))
      --> B' : ∀ (f : Sw), Bd fun x_1 => f (e3 (x, x_1))
      exact efron (B' u) ((B' (pd 1 u)).sq.int.const_mul (τ/2)) ((B' (pd 2 u)).sq.int.const_mul (τ/2))
        (fun z => L 1 (x, ·, z) (by fun_prop) fun t => by ext i; /-> z t : ℝ;  i : Fin 3  ⊢ (e3 (x, t, z)).ofLp i = (e3 (x, 0, z) + t • ev 1).ofLp i -/ fin_cases i <;> simp [e3])
        (fun y => L 2 (x, y, ·) (by fun_prop) fun t => by ext i; /-> y t : ℝ;  i : Fin 3  ⊢ (e3 (x, y, t)).ofLp i = (e3 (x, y, 0) + t • ev 2).ofLp i -/ fin_cases i <;> simp [e3]))
  --> this : (Va ((gm τ (P.ofLp 0)).prod ((gm τ (P.ofLp 1)).prod (gm τ (P.ofLp 2)))) fun p => u (e3 p)) ≤ ∫ (p : ℝ × ℝ × ℝ), τ / 2 * ((pd 0) u) (e3 p) ^ 2 + ((fun x => τ / 2 * ((pd 1) u) (e3 x) ^ 2) + fun x => τ / 2 * ((pd 2) u) (e3 x) ^ 2) p ∂(gm τ (P.ofLp 0)).prod ((gm τ (P.ofLp 1)).prod (gm τ (P.ofLp 2)))
  rw [I, I, I, ← integral_const_mul, ← sub_le_iff_le_add']
  --> ⊢ ∫ (p : ℝ × ℝ × ℝ), ((ml u) u) (e3 p) ∂(gm τ (P.ofLp 0)).prod ((gm τ (P.ofLp 1)).prod (gm τ (P.ofLp 2))) - (∫ (p : ℝ × ℝ × ℝ), u (e3 p) ∂(gm τ (P.ofLp 0)).prod ((gm τ (P.ofLp 1)).prod (gm τ (P.ofLp 2)))) ^ 2 ≤ ∫ (a : ℝ × ℝ × ℝ), τ / 2 * (∑ c, (ml ((pd c) u)) ((pd c) u)) (e3 a) ∂(gm τ (P.ofLp 0)).prod ((gm τ (P.ofLp 1)).prod (gm τ (P.ofLp 2)))
  simpa [Va, Fin.sum_univ_three, sq, mul_add, add_assoc] using this
end Z
end

/-! ## F1 -/
noncomputable section
open MeasureTheory Finset Real Filter Topology
set_option maxHeartbeats 600000
open Numerics (psd boys)
namespace Z
abbrev Md := ℕ × Bool
abbrev Fk := List Md → ℝ
def dl {α} [DecidableEq α] (a b : α) : ℝ := if a = b then 1 else 0
lemma dl_comm {α} [DecidableEq α] (a b : α) : dl a b = dl b a := by simp [dl, eq_comm]
@[simp] lemma dl_self {α} [DecidableEq α] (a : α) : dl a a = 1 := by simp [dl]
@[simp] lemma dl_md (a b : ℕ) (s t : Bool) : dl (a, s) (b, t) = if s = t then dl a b else 0 := by by_cases h : s = t <;> simp [dl, h]
def an (x : Md) : Fk →ₗ[ℝ] Fk := LinearMap.funLeft ℝ ℝ (x :: ·)
lemma an_apply (x f l) : an x f l = f (x :: l) := rfl
def cr0 (x : Md) : List Md → Fk →ₗ[ℝ] ℝ
  | [] => 0
  | y :: l => dl y x • LinearMap.proj l - (cr0 x l).comp (an y)
def cr (x : Md) : Fk →ₗ[ℝ] Fk := LinearMap.pi (cr0 x)
lemma cr_nil (x f) : cr x f [] = 0 := rfl
lemma cr_cons (x f y l) : cr x f (y :: l) = dl y x * f l - cr x (an y f) l := rfl
lemma an_cr (y x f) : an y (cr x f) = dl y x • f - cr x (an y f) := rfl
def As : Submodule ℝ Fk where
  carrier := {f | ∀ k x y l, f (k ++ x :: y :: l) = - f (k ++ y :: x :: l)}
  add_mem' a b k x y l := by simp only [Pi.add_apply]; /-> ⊢ a✝ (k ++ x :: y :: l) + b✝ (k ++ x :: y :: l) = -(a✝ (k ++ y :: x :: l) + b✝ (k ++ y :: x :: l)) -/ linarith [a k x y l, b k x y l]
  zero_mem' := by simp
  smul_mem' c f a k x y l := by simp [a k x y l]
lemma as_an {f} (h : f ∈ As) (x) : an x f ∈ As := fun k => h (x :: k)
lemma an_an {f} (h : f ∈ As) (x y) : an y (an x f) = - an x (an y f) := funext (h [] x y)
lemma an_self {f} (h : f ∈ As) (x) : an x (an x f) = 0 := by
  ext l; have := congrFun (an_an h x x) l; simp only [Pi.neg_apply, Pi.zero_apply] at *; /-> l : List Md;  this : (an x) ((an x) f) l = -(an x) ((an x) f) l  ⊢ (an x) ((an x) f) l = 0 -/ linarith
lemma as_cr {f} (h : f ∈ As) (p) : cr p f ∈ As := by
  intro k x y l
  --> k : List Md;  x y : Md;  l : List Md  ⊢ (cr p) f (k ++ x :: y :: l) = -(cr p) f (k ++ y :: x :: l)
  induction k generalizing f with
  | nil =>
    --> ⊢ (cr p) f ([] ++ x :: y :: l) = -(cr p) f ([] ++ y :: x :: l)
    simp only [List.nil_append, cr_cons]; rw [an_an h x y]; simp only [map_neg, Pi.neg_apply, an_apply]; /-> ⊢ dl x p * f (y :: l) - (dl y p * f (x :: l) - -(cr p) ((an x) ((an y) f)) l) = -(dl y p * f (x :: l) - (dl x p * f (y :: l) - (cr p) ((an x) ((an y) f)) l)) -/ ring
  --> z : Md;  ih : ∀ {f : Fk}, f ∈ As → (cr p) f (k ++ x :: y :: l) = -(cr p) f (k ++ y :: x :: l)
  --> ⊢ (cr p) f (z :: k ++ x :: y :: l) = -(cr p) f (z :: k ++ y :: x :: l)
  | cons z k ih => simp only [List.cons_append, cr_cons]; rw [ih (as_an h z), h k x y l]; /-> ⊢ dl z p * -f (k ++ y :: x :: l) - -(cr p) ((an z) f) (k ++ y :: x :: l) = -(dl z p * f (k ++ y :: x :: l) - (cr p) ((an z) f) (k ++ y :: x :: l)) -/ ring
def mds (m : ℕ) : Finset Md := range m ×ˢ univ
@[simp] lemma mem_mds {m x} : x ∈ mds m ↔ x.1 < m := by simp [mds]
lemma sum_mds {M} [AddCommMonoid M] (m) (f : Md → M) : ∑ x ∈ mds m, f x = ∑ p ∈ range m, ∑ s, f (p, s) := sum_product _ _ _
def inn (m : ℕ) : ℕ → Fk →ₗ[ℝ] Fk →ₗ[ℝ] ℝ
  | 0 => (LinearMap.mul ℝ ℝ).compl₁₂ (LinearMap.proj []) (LinearMap.proj [])
  | n+1 => ((n:ℝ)+1)⁻¹ • ∑ x ∈ mds m, (inn m n).compl₁₂ (an x) (an x)
section
variable {m : ℕ}
lemma inn_zero (f g) : inn m 0 f g = f [] * g [] := rfl
lemma inn_succ (n : ℕ) (f g) : inn m (n+1) f g = ((n:ℝ)+1)⁻¹ * ∑ x ∈ mds m, inn m n (an x f) (an x g) := by simp [inn]
lemma inn_tr (n : ℕ) (f g) : ∑ x ∈ mds m, inn m n (an x f) (an x g) = (n+1) * inn m (n+1) f g := by rw [inn_succ]; /-> ⊢ … = (↑n + 1) * ((↑n + 1)⁻¹ * ∑ x ∈ mds m, ((inn m n) ((an x) f)) ((an x) g)) -/ field_simp
attribute [irreducible] inn
lemma inn_comm (n f g) : inn m n f g = inn m n g f := by
  induction n generalizing f g with
  --> ⊢ ((inn m 0) f) g = ((inn m 0) g) f
  | zero => simp [inn_zero, mul_comm]
  --> ih : ∀ (f g : Fk), ((inn m n) f) g = ((inn m n) g) f  ⊢ ((inn m (n + 1)) f) g = ((inn m (n + 1)) g) f
  | succ n ih => rw [inn_succ, inn_succ]; congr 1; /-> ⊢ ∑ x ∈ mds m, ((inn m n) ((an x) f)) ((an x) g) = ∑ x ∈ mds m, ((inn m n) ((an x) g)) ((an x) f) -/ exact sum_congr rfl fun _ _ => ih _ _
def PS {ι} (s : Finset ι) (Z : ι → ι → ℝ) : Prop := ∀ x : ι → ℝ, 0 ≤ ∑ i ∈ s, ∑ j ∈ s, x i * Z i j * x j
lemma sum3 {α β γ} (s : Finset α) (t : Finset β) (u : Finset γ) (f : α → β → γ → ℝ) :
    ∑ i ∈ s, ∑ j ∈ t, ∑ k ∈ u, f i j k = ∑ k ∈ u, ∑ i ∈ s, ∑ j ∈ t, f i j k := by
  rw [sum_comm (s := u)]; exact sum_congr rfl fun _ _ => sum_comm
lemma PS.inn {ι} {s : Finset ι} {Z} (h : PS s Z) (m n) (v : ι → Fk) : 0 ≤ ∑ i ∈ s, ∑ j ∈ s, Z i j * inn m n (v i) (v j) := by
  induction n generalizing v with
  --> ⊢ 0 ≤ ∑ i ∈ s, ∑ j ∈ s, Z i j * ((_root_.Z.inn m 0) (v i)) (v j)
  | zero => refine (h (v · [])).trans_eq (sum_congr rfl fun _ _ => sum_congr rfl fun _ _ => ?_); rw [inn_zero]; /-> x✝³ : ι;  x✝² : x✝³ ∈ s;  x✝¹ : ι;  x✝ : x✝¹ ∈ s  ⊢ v x✝³ [] * Z x✝³ x✝¹ * v x✝¹ [] = Z x✝³ x✝¹ * (v x✝³ [] * v x✝¹ []) -/ ring
  | succ n ih =>
    --> ih : ∀ (v : ι → Fk), 0 ≤ ∑ i ∈ s, ∑ j ∈ s, Z i j * ((_root_.Z.inn m n) (v i)) (v j)
    --> ⊢ 0 ≤ ∑ i ∈ s, ∑ j ∈ s, Z i j * ((_root_.Z.inn m (n + 1)) (v i)) (v j)
    simp only [inn_succ, mul_left_comm (Z _ _), ← mul_sum]; refine mul_nonneg (by positivity) ?_
    --> ⊢ 0 ≤ ∑ i ∈ s, ∑ i_1 ∈ s, Z i i_1 * ∑ x ∈ mds m, ((_root_.Z.inn m n) ((an x) (v i))) ((an x) (v i_1))
    simp only [mul_sum]; rw [sum3]; /-> ⊢ 0 ≤ ∑ k ∈ mds m, ∑ i ∈ s, ∑ j ∈ s, Z i j * ((_root_.Z.inn m n) ((an k) (v i))) ((an k) (v j)) -/ exact sum_nonneg fun x _ => ih _
lemma inn_cr {x : Md} (hx : x.1 < m) (n f) {g} (h : g ∈ As) : inn m (n+1) (cr x f) g = inn m n f (an x g) := by
  have A n f g : ∑ y ∈ mds m, dl y x * inn m n f (an y g) = inn m n f (an x g) := by simp [dl, hx]
  induction n generalizing f g with
  | zero =>
    --> ⊢ ((inn m (0 + 1)) ((cr x) f)) g = ((inn m 0) f) ((an x) g)
    simp only [inn_succ, an_cr, map_sub, map_smul, LinearMap.sub_apply, LinearMap.smul_apply, smul_eq_mul, sum_sub_distrib, A]
    --> ⊢ (↑0 + 1)⁻¹ * (((inn m 0) f) ((an x) g) - ∑ x_1 ∈ mds m, ((inn m 0) ((cr x) ((an x_1) f))) ((an x_1) g)) = ((inn m 0) f) ((an x) g)
    simp [inn_zero, cr_nil]
  | succ n ih =>
    --> ih : ∀ (f : Fk) {g : Fk}, g ∈ As → ((inn m (n + 1)) ((cr x) f)) g = ((inn m n) f) ((an x) g)
    --> ⊢ ((inn m (n + 1 + 1)) ((cr x) f)) g = ((inn m (n + 1)) f) ((an x) g)
    rw [inn_succ]
    --> ⊢ (↑(n + 1) + 1)⁻¹ * ∑ x_1 ∈ mds m, ((inn m (n + 1)) ((an x_1) ((cr x) f))) ((an x_1) g) = ((inn m (n + 1)) f) ((an x) g)
    simp only [an_cr, map_sub, map_smul, LinearMap.sub_apply, LinearMap.smul_apply, smul_eq_mul, sum_sub_distrib, A]
    --> ⊢ (↑(n + 1) + 1)⁻¹ * (((inn m (n + 1)) f) ((an x) g) - ∑ x_1 ∈ mds m, ((inn m (n + 1)) ((cr x) ((an x_1) f))) ((an x_1) g)) = ((inn m (n + 1)) f) ((an x) g)
    have B y : inn m (n+1) (cr x (an y f)) (an y g) = - inn m n (an y f) (an y (an x g)) := by rw [ih _ (as_an h y), an_an h, map_neg]
    simp only [B, sum_neg_distrib, inn_tr]; push_cast; field_simp; /-> ⊢ ((inn m (n + 1)) f) ((an x) g) * (1 - -(↑n + 1)) = (↑n + 1 + 1) * ((inn m (n + 1)) f) ((an x) g) -/ ring
lemma inn_cr' {x : Md} (hx : x.1 < m) (n f) {g} (h : g ∈ As) : inn m (n+1) g (cr x f) = inn m n (an x g) f := by
  rw [inn_comm, inn_cr hx _ _ h, inn_comm]
lemma inn_cc {x y : Md} (hx : x.1 < m) (hy : y.1 < m) (n) {f g} (hf : f ∈ As) (hg : g ∈ As) :
    inn m (n+2) (cr x f) (cr y g) = dl x y * inn m (n+1) f g - inn m n (an y f) (an x g) := by
  rw [inn_cr hx _ _ (as_cr hg y), an_cr, map_sub, map_smul, inn_cr' hy _ _ hf]; /-> ⊢ dl x y • ((inn m (n + 1)) f) g - ((inn m n) ((an y) f)) ((an x) g) = … -/ rfl
lemma inn_nn (m n f) : 0 ≤ inn m n f f := by
  simpa using PS.inn (s := {()}) (Z := fun _ _ => 1) (fun x => by simp [mul_self_nonneg]) m n fun _ => f
def ga (m n : ℕ) (f : Fk) (p r : ℕ) : ℝ := ∑ s, inn m n (an (p, s) f) (an (r, s) f)
def De (m n : ℕ) (f : Fk) (p q r t : ℕ) : ℝ := ∑ s, ∑ u, inn m n (an (q, u) (an (p, s) f)) (an (t, u) (an (r, s) f))
def KG0 (γ : ℕ → ℕ → ℝ) (D : ℕ → ℕ → ℕ → ℕ → ℝ) (p q r s : ℕ) : ℝ := dl p r * γ q s + D q r p s
def KG1 (γ : ℕ → ℕ → ℝ) (D : ℕ → ℕ → ℕ → ℕ → ℝ) (p q r s : ℕ) : ℝ := dl p r * γ q s - (D q r p s + 2 * D q r s p) / 3
def KQ (γ : ℕ → ℕ → ℝ) (D : ℕ → ℕ → ℕ → ℕ → ℝ) (p q r s : ℕ) : ℝ := D r s p q + 4 * dl p r * dl q s - 2 * dl p s * dl q r
  - 2 * dl p r * γ s q - 2 * dl q s * γ r p + dl p s * γ r q + dl q r * γ s p
structure RDM (m : ℕ) (γ : ℕ → ℕ → ℝ) (D : ℕ → ℕ → ℕ → ℕ → ℝ) : Prop where
  ens : ∃ (ι : Type) (s : Finset ι) (u : ι → ℕ → ℕ → ℝ), ∀ p q r t, D p q r t = ∑ k ∈ s, u k p q * u k r t
  swap : ∀ p q r s, D p q r s = D q p s r
  tr : ∀ p r, ∑ q ∈ range m, D p q r q = 9 * γ p r
  tr1 : ∑ p ∈ range m, γ p p = 10
  G0 : ∀ {ι : Type} {s : Finset ι} {Z}, PS s Z → ∀ (p q : ι → ℕ) (u c : ι → ℝ), (∀ i ∈ s, p i < m) → 0 ≤ ∑ i ∈ s, ∑ j ∈ s, Z i j *
    (u i * u j * KG0 γ D (p i) (q i) (p j) (q j) + u i * c j * γ (q i) (p i) + c i * u j * γ (p j) (q j) + c i * c j)
  G1 : ∀ {ι : Type} {s : Finset ι} {Z}, PS s Z → ∀ (p q : ι → ℕ), (∀ i ∈ s, p i < m) → 0 ≤ ∑ i ∈ s, ∑ j ∈ s, Z i j * KG1 γ D (p i) (q i) (p j) (q j)
  Q : ∀ {ι : Type} {s : Finset ι} {Z}, PS s Z → ∀ (p q : ι → ℕ), (∀ i ∈ s, p i < m ∧ q i < m) → 0 ≤ ∑ i ∈ s, ∑ j ∈ s, Z i j * KQ γ D (p i) (q i) (p j) (q j)
lemma inn_ens (m n) : ∃ (ι : Type) (s : Finset ι) (L : ι → Fk → ℝ), ∀ f g, inn m n f g = ∑ k ∈ s, L k f * L k g := by
  induction n with
  --> ⊢ ∃ ι s L, ∀ (f g : Fk), ((inn m 0) f) g = ∑ k ∈ s, L k f * L k g
  | zero => exact ⟨Unit, univ, fun _ f => f [], by simp [inn_zero]⟩
  | succ n ih =>
    --> ih : ∃ ι s L, ∀ (f g : Fk), ((inn m n) f) g = ∑ k ∈ s, L k f * L k g
    --> ⊢ ∃ ι s L, ∀ (f g : Fk), ((inn m (n + 1)) f) g = ∑ k ∈ s, L k f * L k g
    obtain ⟨ι, s, L, h⟩ := ih
    --> ι : Type;  s : Finset ι;  L : ι → Fk → ℝ;  h : ∀ (f g : Fk), ((inn m n) f) g = ∑ k ∈ s, L k f * L k g
    refine ⟨Md × ι, mds m ×ˢ s, fun k f => √((n:ℝ)+1)⁻¹ * L k.2 (an k.1 f), fun f g => ?_⟩
    --> f g : Fk
    --> ⊢ ((inn m (n + 1)) f) g = ∑ k ∈ mds m ×ˢ s, (fun k f => √(↑n + 1)⁻¹ * L k.2 ((an k.1) f)) k f * (fun k f => √(↑n + 1)⁻¹ * L k.2 ((an k.1) f)) k g
    rw [sum_product]; simp only [inn_succ, h, mul_sum]
    --> ⊢ ∑ x ∈ mds m, ∑ i ∈ s, (↑n + 1)⁻¹ * (L i ((an x) f) * L i ((an x) g)) = ∑ x ∈ mds m, ∑ x_1 ∈ s, √(↑n + 1)⁻¹ * L x_1 ((an x) f) * (√(↑n + 1)⁻¹ * L x_1 ((an x) g))
    exact sum_congr rfl fun _ _ => sum_congr rfl fun _ _ => by rw [mul_mul_mul_comm, mul_self_sqrt (by positivity)]
lemma PS.inns {ι κ} [Fintype κ] {s : Finset ι} {Z} (h : PS s Z) (m n) (v : κ → ι → Fk) (c : κ → ℝ) (hc : ∀ k, 0 ≤ c k) {K : ι → ι → ℝ}
    (e : ∀ i ∈ s, ∀ j ∈ s, K i j = ∑ k, c k * _root_.Z.inn m n (v k i) (v k j)) : 0 ≤ ∑ i ∈ s, ∑ j ∈ s, Z i j * K i j := by
  rw [sum_congr rfl fun i hi => sum_congr rfl fun j hj => by rw [e i hi j hj, mul_sum], sum3]
  --> ⊢ 0 ≤ ∑ k, ∑ i ∈ s, ∑ j ∈ s, Z i j * (c k * ((_root_.Z.inn m n) (v k i)) (v k j))
  simp only [mul_left_comm (Z _ _), ← mul_sum]
  --> ⊢ 0 ≤ ∑ x, c x * ∑ i ∈ s, ∑ i_1 ∈ s, Z i i_1 * ((_root_.Z.inn m n) (v x i)) (v x i_1)
  exact sum_nonneg fun k _ => mul_nonneg (hc k) (h.inn _ _ _)
lemma fk_rdm {f} (h : f ∈ As) (h1 : inn m 10 f f = 1) : RDM m (ga m 9 f) (De m 8 f) := by
  have X p q r t : De m 8 f p q r t = - ∑ s, ∑ u, inn m 8 (an (q, u) (an (p, s) f)) (an (r, s) (an (t, u) f)) := by
    simp only [De, ← sum_neg_distrib, ← map_neg]; /-> ⊢ ∑ s, ∑ u, … ((an (t, u)) ((an (r, s)) f)) = ∑ x, ∑ x_1, ((inn m 8) ((an (q, x_1)) ((an (p, x)) f))) ((an (r, x)) ((an (t, x_1)) (-f))) -/ exact sum_congr rfl fun s _ => sum_congr rfl fun u _ => by rw [an_an h (r, s)]; /-> s : Bool;  x✝¹ : s ∈ univ;  u : Bool;  x✝ : u ∈ univ  ⊢ … (-(an (r, s)) ((an (t, u)) f)) = ((inn m 8) ((an (q, u)) ((an (p, s)) f))) ((an (r, s)) ((an (t, u)) (-f))) -/ simp
  have G {p r} (hp : p < m) (hr : r < m) s t x y := inn_cc (x := (p, s)) (y := (r, t)) hp hr 8 (as_an h x) (as_an h y)
  --> G : ∀ {p r : ℕ}, p < m → r < m → ∀ (s t : Bool) (x y : Md), ((inn m (8 + 2)) ((cr (p, s)) ((an x) f))) ((cr (r, t)) ((an y) f)) = dl (p, s) (r, t) * ((inn m (8 + 1)) ((an x) f)) ((an y) f) - ((inn m 8) ((an (r, t)) ((an x) f))) ((an (p, s)) ((an y) f))
  refine ⟨?_, fun p q r t => ?_, fun p r => ?_, ?_, fun hZ p q u c hp => ?_, fun hZ p q hp => ?_, fun hZ p q hp => ?_⟩
  --> ⊢ ∃ ι s u, ∀ (p q r t : ℕ), De m 8 f p q r t = ∑ k ∈ s, u k p q * u k r t
  · obtain ⟨ι, s, L, e⟩ := inn_ens m 8
    --> ι : Type;  s : Finset ι;  L : ι → Fk → ℝ;  e : ∀ (f g : Fk), ((inn m 8) f) g = ∑ k ∈ s, L k f * L k g
    exact ⟨Bool × Bool × ι, univ ×ˢ univ ×ˢ s, fun k p q => L k.2.2 (an (q, k.2.1) (an (p, k.1) f)), fun _ _ _ _ => by simp only [De, e, sum_product]⟩
  --> p q r t : ℕ  ⊢ De m 8 f p q r t = De m 8 f q p t r
  · rw [De, sum_comm]; /-> ⊢ ∑ y, ∑ x, ((inn m 8) ((an (q, y)) ((an (p, x)) f))) ((an (t, y)) ((an (r, x)) f)) = De m 8 f q p t r -/ exact sum_congr rfl fun s _ => sum_congr rfl fun u _ => by rw [an_an h (r, u), an_an h (p, u)]; /-> s : Bool;  x✝¹ : s ∈ univ;  u : Bool;  x✝ : u ∈ univ  ⊢ ((inn m 8) (-(an (p, u)) ((an (q, s)) f))) (-(an (r, u)) ((an (t, s)) f)) = ((inn m 8) ((an (p, u)) ((an (q, s)) f))) ((an (r, u)) ((an (t, s)) f)) -/ simp
  --> p r : ℕ  ⊢ ∑ q ∈ range m, De m 8 f p q r q = 9 * ga m 9 f p r
  · simp only [De, ga]; rw [sum_comm, mul_sum]; refine sum_congr rfl fun s _ => ?_
    --> s : Bool;  x✝ : s ∈ univ
    --> ⊢ ∑ x ∈ range m, ∑ u, ((inn m 8) ((an (x, u)) ((an (p, s)) f))) ((an (x, u)) ((an (r, s)) f)) = 9 * ((inn m 9) ((an (p, s)) f)) ((an (r, s)) f)
    have := inn_tr (m := m) 8 (an (p, s) f) (an (r, s) f); rw [sum_mds] at this; rw [this]; /-> this : ∑ p_1 ∈ range m, ∑ s_1, ((inn m 8) ((an (p_1, s_1)) ((an (p, s)) f))) ((an (p_1, s_1)) ((an (r, s)) f)) = (↑8 + 1) * ((inn m (8 + 1)) ((an (p, s)) f)) ((an (r, s)) f)  ⊢ (↑8 + 1) * ((inn m (8 + 1)) ((an (p, s)) f)) ((an (r, s)) f) = 9 * ((inn m 9) ((an (p, s)) f)) ((an (r, s)) f) -/ norm_num
  --> ⊢ ∑ p ∈ range m, ga m 9 f p p = 10
  · have := inn_tr (m := m) 9 f f; rw [sum_mds, h1] at this; simp only [ga, this]; /-> this : ∑ p ∈ range m, ∑ s, ((inn m 9) ((an (p, s)) f)) ((an (p, s)) f) = (↑9 + 1) * 1  ⊢ (↑9 + 1) * 1 = 10 -/ norm_num
  --> ι✝ : Type;  s✝ : Finset ι✝;  Z✝ : ι✝ → ι✝ → ℝ;  hZ : PS s✝ Z✝;  p q : ι✝ → ℕ;  u c : ι✝ → ℝ
  --> hp : ∀ i ∈ s✝, p i < m
  --> ⊢ 0 ≤ ∑ i ∈ s✝, ∑ j ∈ s✝, Z✝ i j * (u i * u j * KG0 (ga m 9 f) (De m 8 f) (p i) (q i) (p j) (q j) + u i * c j * ga m 9 f (q i) (p i) + c i * u j * ga m 9 f (p j) (q j) + c i * c j)
  · refine hZ.inns m 10 (fun (_ : Unit) i => u i • ∑ s, cr (p i, s) (an (q i, s) f) + c i • f) (fun _ => 1) (by simp) fun i hi j hj => ?_
    --> i : ι✝;  hi : i ∈ s✝;  j : ι✝;  hj : j ∈ s✝
    --> ⊢ … + c i * c j = ∑ k, 1 * ((inn m 10) (u i • ∑ s, (cr (p i, s)) ((an (q i, s)) f) + c i • f)) (u j • ∑ s, (cr (p j, s)) ((an (q j, s)) f) + c j • f)
    simp [KG0, X, ga, G (hp i hi) (hp j hj), h1, fun s g => inn_cr (x := (p i, s)) (hp i hi) 9 g h, fun s g => inn_cr' (x := (p j, s)) (hp j hj) 9 g h]; ring
  --> ι✝ : Type;  s✝ : Finset ι✝;  Z✝ : ι✝ → ι✝ → ℝ;  hZ : PS s✝ Z✝;  p q : ι✝ → ℕ;  hp : ∀ i ∈ s✝, p i < m
  --> ⊢ 0 ≤ ∑ i ∈ s✝, ∑ j ∈ s✝, Z✝ i j * KG1 (ga m 9 f) (De m 8 f) (p i) (q i) (p j) (q j)
  · refine hZ.inns m 10 ![fun i => cr (p i, true) (an (q i, true) f) - cr (p i, false) (an (q i, false) f),
      fun i => cr (p i, true) (an (q i, false) f), fun i => cr (p i, false) (an (q i, true) f)] ![1/3, 2/3, 2/3] (fun k => by fin_cases k <;> norm_num) fun i hi j hj => ?_
    --> i : ι✝;  hi : i ∈ s✝;  j : ι✝;  hj : j ∈ s✝  ⊢ (long)
    rw [KG1, X]; simp [De, ga, G (hp i hi) (hp j hj), Fin.sum_univ_three]; ring
  --> ι✝ : Type;  s✝ : Finset ι✝;  Z✝ : ι✝ → ι✝ → ℝ;  hZ : PS s✝ Z✝;  p q : ι✝ → ℕ
  --> hp : ∀ i ∈ s✝, p i < m ∧ q i < m
  --> ⊢ 0 ≤ ∑ i ∈ s✝, ∑ j ∈ s✝, Z✝ i j * KQ (ga m 9 f) (De m 8 f) (p i) (q i) (p j) (q j)
  · refine hZ.inns m 12 (fun (s : Bool × Bool) i => cr (p i, s.1) (cr (q i, s.2) f)) (fun _ => 1) (by simp) fun i hi j hj => ?_
    --> i : ι✝;  hi : i ∈ s✝;  j : ι✝;  hj : j ∈ s✝
    --> ⊢ … = ∑ k, 1 * ((inn m 12) ((cr (p i, k.1)) ((cr (q i, k.2)) f))) ((cr (p j, k.1)) ((cr (q j, k.2)) f))
    have a := hp i hi; have b := hp j hj
    --> a : p i < m ∧ q i < m;  b : p j < m ∧ q j < m
    have W (x y z w : Md) (hx : x.1 < m) (hy : y.1 < m) (hz : z.1 < m) (hw : w.1 < m) : inn m 12 (cr x (cr y f)) (cr z (cr w f)) =
        dl x z * (dl y w - inn m 9 (an w f) (an y f)) - dl y z * dl x w + dl y z * inn m 9 (an w f) (an x f) + dl x w * inn m 9 (an z f) (an y f)
          - dl y w * inn m 9 (an z f) (an x f) + inn m 8 (an w (an z f)) (an y (an x f)) := by
      rw [inn_cc hx hz _ (as_cr h _) (as_cr h _), inn_cc hy hw _ h h]
      --> ⊢ dl x z * (dl y w * ((inn m (9 + 1)) f) f - ((inn m 9) ((an w) f)) ((an y) f)) - ((inn m 10) ((an z) ((cr y) f))) ((an x) ((cr w) f)) = …
      simp only [an_cr, map_sub, map_smul, LinearMap.sub_apply, LinearMap.smul_apply, smul_eq_mul]
      --> ⊢ … - (dl x w * (dl z y * ((inn m 10) f) f - ((inn m 10) ((cr y) ((an z) f))) f) - (dl z y * ((inn m 10) f) ((cr w) ((an x) f)) - ((inn m 10) ((cr y) ((an z) f))) ((cr w) ((an x) f)))) = …
      rw [inn_cc hy hw _ (as_an h _) (as_an h _), inn_cr hy _ _ h, inn_cr' hw _ _ h, h1, dl_comm z y]; ring
    simp [KQ, De, ga, Fintype.sum_prod_type, fun s t => W (p i, s) (q i, t) (p j, s) (q j, t) a.1 a.2 b.1 b.2]; ring
end
end Z
end

/-! ## F2 -/
noncomputable section
open MeasureTheory Finset Real Filter Topology
set_option maxHeartbeats 600000
open Numerics (psd boys)
namespace Z
def av (n : ℕ) (v : ℕ → ℝ) (s : Bool) : Fk →ₗ[ℝ] Fk := ∑ a ∈ range n, v a • an (a, s)
def cv (n : ℕ) (v : ℕ → ℝ) (s : Bool) : Fk →ₗ[ℝ] Fk := ∑ a ∈ range n, v a • cr (a, s)
lemma av_eq (n v s f) : av n v s f = ∑ a ∈ range n, v a • an (a, s) f := by simp [av]
lemma cv_eq (n v s f) : cv n v s f = ∑ a ∈ range n, v a • cr (a, s) f := by simp [cv]
section
variable {m n : ℕ}
lemma inn_ss {ι κ} (k) (s : Finset ι) (t : Finset κ) (f : ι → Fk) (g : κ → Fk) :
    inn m k (∑ i ∈ s, f i) (∑ j ∈ t, g j) = ∑ i ∈ s, ∑ j ∈ t, inn m k (f i) (g j) := by
  rw [map_sum (inn m k), LinearMap.sum_apply]; /-> ⊢ ∑ d ∈ s, ((inn m k) (f d)) (∑ j ∈ t, g j) = ∑ i ∈ s, ∑ j ∈ t, ((inn m k) (f i)) (g j) -/ simp only [map_sum]
lemma inn_sm (k) (a b : ℝ) (f g) : inn m k (a • f) (b • g) = a * b * inn m k f g := by simp; /-> ⊢ b * (a * ((inn m k) f) g) = a * b * ((inn m k) f) g -/ ring
lemma as_av {f} (h : f ∈ As) (v s) : av n v s f ∈ As := by rw [av_eq]; /-> ⊢ ∑ a ∈ range n, v a • (an (a, s)) f ∈ As -/ exact As.sum_mem fun _ _ => As.smul_mem _ (as_an h _)
lemma an_av {f} (h : f ∈ As) (v s x) : av n v s (an x f) = - an x (av n v s f) := by simp [av_eq, an_an h x]
lemma sum4 {α β γ δ} (s : Finset α) (t : Finset β) (u : Finset γ) (v : Finset δ) (f : α → β → γ → δ → ℝ) :
    ∑ i ∈ s, ∑ j ∈ t, ∑ k ∈ u, ∑ l ∈ v, f i j k l = ∑ k ∈ u, ∑ l ∈ v, ∑ i ∈ s, ∑ j ∈ t, f i j k l := by
  rw [sum3]; exact sum_congr rfl fun _ _ => sum3 ..
lemma sum5 {α β γ δ ε} (s : Finset α) (t : Finset β) (u : Finset γ) (v : Finset δ) (w : Finset ε) (f : α → β → γ → δ → ε → ℝ) :
    ∑ i ∈ s, ∑ j ∈ t, ∑ k ∈ u, ∑ l ∈ v, ∑ e ∈ w, f i j k l e = ∑ e ∈ w, ∑ i ∈ s, ∑ j ∈ t, ∑ k ∈ u, ∑ l ∈ v, f i j k l e := by
  rw [← sum3 s t w]; exact sum_congr rfl fun _ _ => sum_congr rfl fun _ _ => sum3 ..
lemma sc2 {α β} {s : Finset α} {t : Finset β} {f g : α → β → ℝ} (h : ∀ i ∈ s, ∀ j ∈ t, f i j = g i j) :
    ∑ i ∈ s, ∑ j ∈ t, f i j = ∑ i ∈ s, ∑ j ∈ t, g i j := sum_congr rfl fun i a => sum_congr rfl (h i a)
class NO where
  no : ℕ
section
open NO
variable [NO]
def cnt (l : List Md) : ℕ := l.countP (·.1 < no)
lemma cnt_cons (x l) : cnt (x :: l) = cnt l + if x.1 < no then 1 else 0 := by simp [cnt, List.countP_cons]
def wt (w : ℕ → ℝ) : Fk →ₗ[ℝ] Fk := LinearMap.mulLeft ℝ fun l => w (cnt l)
lemma wt_apply (w f l) : wt w f l = w (cnt l) * f l := rfl
lemma an_wt (x w f) : an x (wt w f) = wt (fun c => w (c + if x.1 < no then 1 else 0)) (an x f) := by
  ext l; /-> l : List Md  ⊢ (an x) ((wt w) f) l = (wt fun c => w (c + if x.1 < no then 1 else 0)) ((an x) f) l -/ simp only [an_apply, wt_apply, cnt_cons]
lemma inn_wt (n w f g) : inn m n f (wt w g) = inn m n (wt w f) g := by
  induction n generalizing w f g with
  --> ⊢ ((inn m 0) f) ((wt w) g) = ((inn m 0) ((wt w) f)) g
  | zero => simp only [inn_zero, wt_apply]; /-> ⊢ f [] * (w (cnt []) * g []) = w (cnt []) * f [] * g [] -/ ring
  --> ih : ∀ (w : ℕ → ℝ) (f g : Fk), ((inn m n) f) ((wt w) g) = ((inn m n) ((wt w) f)) g
  --> ⊢ ((inn m (n + 1)) f) ((wt w) g) = ((inn m (n + 1)) ((wt w) f)) g
  | succ n ih => simp only [inn_succ, an_wt, ih]
lemma inn_ww (n v w f g) : inn m n (wt v f) (wt w g) = inn m n (wt (fun c => w c * v c) f) g := by
  rw [inn_wt]; congr 2; ext l; /-> l : List Md  ⊢ (wt w) ((wt v) f) l = (wt fun c => w c * v c) f l -/ simp only [wt_apply, mul_assoc]
lemma inn_mono (n) {v w : ℕ → ℝ} (h : ∀ c ≤ n, v c ≤ w c) (f) : inn m n (wt v f) f ≤ inn m n (wt w f) f := by
  induction n generalizing v w f with
  --> h : ∀ c ≤ 0, v c ≤ w c  ⊢ ((inn m 0) ((wt v) f)) f ≤ ((inn m 0) ((wt w) f)) f
  | zero => simp only [inn_zero, wt_apply, mul_assoc]; /-> ⊢ v (cnt []) * (f [] * f []) ≤ w (cnt []) * (f [] * f []) -/ exact mul_le_mul_of_nonneg_right (h 0 le_rfl) (mul_self_nonneg _)
  | succ n ih =>
    --> ih : ∀ {v w : ℕ → ℝ}, (∀ c ≤ n, v c ≤ w c) → ∀ (f : Fk), ((inn m n) ((wt v) f)) f ≤ ((inn m n) ((wt w) f)) f
    --> h : ∀ c ≤ n + 1, v c ≤ w c  ⊢ ((inn m (n + 1)) ((wt v) f)) f ≤ ((inn m (n + 1)) ((wt w) f)) f
    simp only [inn_succ, an_wt]; /-> ⊢ (↑n + 1)⁻¹ * ∑ x ∈ mds m, ((inn m n) ((wt fun c => v (c + if x.1 < no then 1 else 0)) ((an x) f))) ((an x) f) ≤ (↑n + 1)⁻¹ * ∑ x ∈ mds m, ((inn m n) ((wt fun c => w (c + if x.1 < no then 1 else 0)) ((an x) f))) ((an x) f) -/ exact mul_le_mul_of_nonneg_left (sum_le_sum fun x _ => ih (fun c hc => h _ (by split_ifs <;> omega)) _) (by positivity)
lemma as_cnt {f} (h : f ∈ As) {l} (e : f l ≠ 0) : cnt l ≤ 2 * no := by
  have P {a b : List Md} (p : a.Perm b) : ∀ f ∈ As, f b = 0 → f a = 0 := by
    induction p with
    --> ⊢ ∀ f ∈ As, f [] = 0 → f [] = 0
    | nil => exact fun _ _ => id
    --> x : Md;  a✝ : l₁✝.Perm l₂✝;  ih : ∀ f ∈ As, f l₂✝ = 0 → f l₁✝ = 0
    --> ⊢ ∀ f ∈ As, f (x :: l₂✝) = 0 → f (x :: l₁✝) = 0
    | cons x _ ih => exact fun f h => ih _ (as_an h x)
    --> e : f l✝ ≠ 0;  x y : Md  ⊢ ∀ f ∈ As, f (x :: y :: l) = 0 → f (y :: x :: l) = 0
    | swap x y l => exact fun f h e => by simpa [e] using h [] y x l
    --> a✝¹ : l₁✝.Perm l₂✝;  a✝ : l₂✝.Perm l₃✝;  a : ∀ f ∈ As, f l₂✝ = 0 → f l₁✝ = 0
    --> b : ∀ f ∈ As, f l₃✝ = 0 → f l₂✝ = 0  ⊢ ∀ f ∈ As, f l₃✝ = 0 → f l₁✝ = 0
    | trans _ _ a b => exact fun f h e => a f h (b f h e)
  have N : l.Nodup := by
    induction l generalizing f with
    --> e : f [] ≠ 0  ⊢ [].Nodup
    | nil => simp
    --> x : Md;  ih : ∀ {f : Fk}, f ∈ As → f l ≠ 0 → l.Nodup;  e : f (x :: l) ≠ 0  ⊢ (x :: l).Nodup
    | cons x l ih => exact List.nodup_cons.2 ⟨fun k => e (P ((List.perm_cons_erase k).cons x) f h (congrFun (an_self h x) _)), ih (as_an h x) e⟩
  rw [cnt, List.countP_eq_length_filter, ← List.toFinset_card_of_nodup (N.filter _)]
  --> ⊢ #(List.filter (fun x => decide (x.1 < no)) l).toFinset ≤ 2 * no
  exact (card_le_card (t := mds no) fun x => by simp).trans (by simp [mds, mul_comm])
lemma wt_cg2 {f} (h : f ∈ As) {i j} (a : i < no) (b : j < no) (s t) {v w : ℕ → ℝ} (e : ∀ c, c + 2 ≤ 2 * no → v c = w c) :
    wt v (an (j, t) (an (i, s) f)) = wt w (an (j, t) (an (i, s) f)) := by
  ext l; simp only [wt_apply, an_apply, mul_eq_mul_right_iff, or_iff_not_imp_right]
  --> l : List Md  ⊢ ¬f ((i, s) :: (j, t) :: l) = 0 → v (cnt l) = w (cnt l)
  exact fun k => e _ (by have := as_cnt h k; simp [cnt_cons, a, b] at this; /-> k : ¬f ((i, s) :: (j, t) :: l) = 0;  this : cnt l + 1 < 2 * no  ⊢ cnt l + 2 ≤ 2 * no -/ omega)
lemma inn_mono' (n) {v w : ℕ → ℝ} (e : ∀ c ≤ 2 * no, v c ≤ w c) {f} (h : f ∈ As) : inn m n (wt v f) f ≤ inn m n (wt w f) f := by
  have A v : wt v f = wt (fun c => v (min c (2*no))) f := by
    ext l; simp only [wt_apply, mul_eq_mul_right_iff, or_iff_not_imp_right]; /-> l : List Md  ⊢ ¬f l = 0 → v (cnt l) = v (min (cnt l) (2 * no)) -/ exact fun k => by rw [min_eq_left (as_cnt h k)]
  rw [A v, A w]; /-> ⊢ ((inn m n) ((wt fun c => v (min c (2 * no))) f)) f ≤ ((inn m n) ((wt fun c => w (min c (2 * no))) f)) f -/ exact inn_mono n (fun c _ => e _ (min_le_right _ _)) f
lemma inn_aff (n) (a b : ℝ) (w : ℕ → ℝ) (f g) : inn m n (wt (fun c => a * w c + b) f) g = a * inn m n (wt w f) g + b * inn m n f g := by
  have : wt (fun c => a * w c + b) f = a • wt w f + b • f := by ext l; simp [wt_apply]; /-> l : List Md  ⊢ (a * w (cnt l) + b) * f l = a * (w (cnt l) * f l) + b * f l -/ ring
  simp [this]
lemma inn_num (hm : no ≤ m) (n) {f g} (hf : f ∈ As) (hg : g ∈ As) :
    inn m (n+1) (wt (fun c => c) f) g = ∑ x ∈ mds no, inn m n (an x f) (an x g) := by
  have : wt (fun c => c) f = ∑ x ∈ mds no, cr x (an x f) := by
    ext l; induction l generalizing f with
    --> ⊢ (wt fun c => ↑c) f [] = (∑ x ∈ mds no, (cr x) ((an x) f)) []
    | nil => simp [wt_apply, cnt, cr_nil]
    | cons y l ih =>
      --> y : Md;  l : List Md
      --> ih : ∀ {f : Fk}, f ∈ As → (wt fun c => ↑c) f l = (∑ x ∈ mds no, (cr x) ((an x) f)) l
      --> ⊢ (wt fun c => ↑c) f (y :: l) = (∑ x ∈ mds no, (cr x) ((an x) f)) (y :: l)
      have := ih (as_an hf y)
      --> this : (wt fun c => ↑c) ((an y) f) l = (∑ x ∈ mds no, (cr x) ((an x) ((an y) f))) l
      have B x : cr x (an y (an x f)) l = - cr x (an x (an y f)) l := by rw [an_an hf]; /-> ⊢ (cr x) (-(an x) ((an y) f)) l = -(cr x) ((an x) ((an y) f)) l -/ simp
      simp only [Finset.sum_apply, wt_apply, cr_cons, B, sub_neg_eq_add, sum_add_distrib] at this ⊢
      --> this : ↑(cnt l) * (an y) f l = ∑ c ∈ mds no, (cr c) ((an c) ((an y) f)) l
      --> ⊢ ↑(cnt (y :: l)) * f (y :: l) = ∑ x ∈ mds no, dl y x * (an x) f l + ∑ x ∈ mds no, (cr x) ((an x) ((an y) f)) l
      rw [← this, cnt_cons]; simp [dl, an_apply]; /-> ⊢ (↑(cnt l) + if y.1 < no then 1 else 0) * f (y :: l) = (if y.1 < no then f (y :: l) else 0) + ↑(cnt l) * f (y :: l) -/ split_ifs <;> ring
  rw [this, map_sum, LinearMap.sum_apply]
  --> ⊢ ∑ d ∈ mds no, ((inn m (n + 1)) ((cr d) ((an d) f))) g = ∑ x ∈ mds no, ((inn m n) ((an x) f)) ((an x) g)
  exact sum_congr rfl fun x hx => inn_cr (by have := mem_mds.1 hx; omega) _ _ hg
lemma pair_le (hm : no ≤ m) (n) {f} (hf : f ∈ As) (W : Md → Md → ℝ) (c : ℝ) (p : ∀ x ∈ mds no, ∀ y ∈ mds no, 0 ≤ W x y)
    (h : ∀ x ∈ mds no, ∑ y ∈ mds no, (1 - dl x y) * (W x y + W y x) / 2 ≤ c) :
    ∑ x ∈ mds no, ∑ y ∈ mds no, W x y * inn m n (an y (an x f)) (an y (an x f)) ≤ c * inn m (n+2) (wt (fun c => c) f) f := by
  have A x y (hy : y ∈ mds no) : inn m n (an y (an x f)) (an y (an x f)) ≤ inn m (n+1) (an x f) (an x f) := by
    have k : y.1 < m := by have := mem_mds.1 hy; /-> this : y.1 < no -/ omega
    have := inn_nn m (n+2) (cr y (an x f)); rw [inn_cc k k _ (as_an hf x) (as_an hf x)] at this; /-> this : 0 ≤ dl y y * ((inn m (n + 1)) ((an x) f)) ((an x) f) - ((inn m n) ((an y) ((an x) f))) ((an y) ((an x) f)) -/ simpa using this
  rw [inn_num hm _ hf hf, mul_sum]
  --> ⊢ … ≤ ∑ i ∈ mds no, c * ((inn m (n + 1)) ((an i) f)) ((an i) f)
  calc _ ≤ ∑ x ∈ mds no, ∑ y ∈ mds no, ((1 - dl x y) * W x y / 2 * inn m (n+1) (an x f) (an x f) + (1 - dl y x) * W x y / 2 * inn m (n+1) (an y f) (an y f)) :=
        sum_le_sum fun x hx => sum_le_sum fun y hy => by
          --> x : Md;  hx : x ∈ mds no;  y : Md;  hy : y ∈ mds no
          --> ⊢ … ≤ (1 - dl x y) * W x y / 2 * ((inn m (n + 1)) ((an x) f)) ((an x) f) + (1 - dl y x) * W x y / 2 * ((inn m (n + 1)) ((an y) f)) ((an y) f)
          by_cases e : x = y
          --> e : x = y
          · simp [e, an_self hf]
          --> e : ¬x = y
          · have a := A x y hy; have b := A y x hx; have := p x hx y hy
            --> a : ((inn m n) ((an y) ((an x) f))) ((an y) ((an x) f)) ≤ ((inn m (n + 1)) ((an x) f)) ((an x) f)
            --> b : ((inn m n) ((an x) ((an y) f))) ((an x) ((an y) f)) ≤ ((inn m (n + 1)) ((an y) f)) ((an y) f)
            --> this : 0 ≤ W x y
            rw [an_an hf] at b; simp [dl, e, Ne.symm e] at b ⊢; /-> b : ((inn m n) ((an y) ((an x) f))) ((an y) ((an x) f)) ≤ ((inn m (n + 1)) ((an y) f)) ((an y) f)  ⊢ … ≤ W x y / 2 * … + W x y / 2 * … -/ nlinarith
    _ = ∑ x ∈ mds no, (∑ y ∈ mds no, (1 - dl x y) * (W x y + W y x) / 2) * inn m (n+1) (an x f) (an x f) := by
      simp only [sum_add_distrib]; nth_rw 2 [sum_comm]; simp only [← sum_add_distrib, sum_mul]
      --> ⊢ ∑ x ∈ mds no, ∑ x_1 ∈ mds no, ((1 - dl x x_1) * W x x_1 / 2 * … + (1 - dl x x_1) * W x_1 x / 2 * …) = ∑ x ∈ mds no, ∑ i ∈ mds no, (1 - dl x i) * (W x i + W i x) / 2 * ((inn m (n + 1)) ((an x) f)) ((an x) f)
      exact sum_congr rfl fun _ _ => sum_congr rfl fun _ _ => by ring
    _ ≤ _ := sum_le_sum fun x hx => mul_le_mul_of_nonneg_right (h x hx) (inn_nn _ _ _)
lemma as_wt {f} (h : f ∈ As) (w) : wt w f ∈ As := fun k x y l => by
  --> ⊢ (wt w) f (k ++ x :: y :: l) = -(wt w) f (k ++ y :: x :: l)
  have : cnt (k ++ x :: y :: l) = cnt (k ++ y :: x :: l) := ((List.Perm.swap _ _ _).append_left _).countP_eq _
  rw [wt_apply, wt_apply, h k x y l, this]; /-> ⊢ w (cnt (k ++ y :: x :: l)) * -f (k ++ y :: x :: l) = -(w (cnt (k ++ y :: x :: l)) * f (k ++ y :: x :: l)) -/ ring
lemma av_wt {v : ℕ → ℝ} (hv : ∀ a < no, v a = 0) (s w f) : av n v s (wt w f) = wt w (av n v s f) := by
  simp only [av_eq, map_sum]; refine sum_congr rfl fun a _ => ?_
  --> a : ℕ;  x✝ : a ∈ range n  ⊢ v a • (an (a, s)) ((wt w) f) = (wt w) (v a • (an (a, s)) f)
  by_cases h : a < no <;> simp [an_wt, h, hv]
lemma cv_wt {v : ℕ → ℝ} (hv : ∀ a < no, v a = 0) (s w f) : cv n v s (wt w f) = wt w (cv n v s f) := by
  simp only [cv_eq, map_sum]; refine sum_congr rfl fun a _ => ?_
  --> a : ℕ;  x✝ : a ∈ range n  ⊢ v a • (cr (a, s)) ((wt w) f) = (wt w) (v a • (cr (a, s)) f)
  by_cases h : a < no; /-> h : a < no -/ · simp [h, hv]
  --> h : ¬a < no
  rw [map_smul]; congr 1; ext l
  --> l : List Md  ⊢ (cr (a, s)) ((wt w) f) l = (wt w) ((cr (a, s)) f) l
  induction l generalizing w f with
  --> ⊢ (cr (a, s)) ((wt w) f) [] = (wt w) ((cr (a, s)) f) []
  | nil => simp [cr_nil, wt_apply]
  --> y : Md;  ih : ∀ (w : ℕ → ℝ) (f : Fk), (cr (a, s)) ((wt w) f) l = (wt w) ((cr (a, s)) f) l
  --> ⊢ (cr (a, s)) ((wt w) f) (y :: l) = (wt w) ((cr (a, s)) f) (y :: l)
  | cons y l ih => simp only [cr_cons, an_wt, ih, wt_apply, cnt_cons, dl]; /-> ⊢ (if y = (a, s) then 1 else 0) * (w (cnt l) * f l) - w (cnt l + if y.1 < no then 1 else 0) * (cr (a, s)) ((an y) f) l = w (cnt l + if y.1 < no then 1 else 0) * ((if y = (a, s) then 1 else 0) * f l - (cr (a, s)) ((an y) f) l) -/ split_ifs with e <;> simp_all <;> first | omega | ring
lemma inn_cv (hn : n ≤ m) {f g} (hf : f ∈ As) (hg : g ∈ As) (v w s t) : inn m 9 (cv n v s f) (cv n w t g) =
    dl s t * (∑ b ∈ range n, v b * w b) * inn m 8 f g - inn m 7 (av n w t f) (av n v s g) := by
  simp only [cv_eq, av_eq, inn_ss, inn_sm]; nth_rw 2 [sum_comm]
  --> ⊢ ∑ x ∈ range n, ∑ x_1 ∈ range n, v x * w x_1 * ((inn m 9) ((cr (x, s)) f)) ((cr (x_1, t)) g) = … - ∑ y ∈ range n, ∑ x ∈ range n, w x * v y * ((inn m 7) ((an (x, t)) f)) ((an (y, s)) g)
  rw [mul_sum, sum_mul, ← sum_sub_distrib]; refine sum_congr rfl fun a ha => ?_
  --> a : ℕ;  ha : a ∈ range n
  --> ⊢ ∑ x ∈ range n, v a * w x * ((inn m 9) ((cr (a, s)) f)) ((cr (x, t)) g) = dl s t * (v a * w a) * ((inn m 8) f) g - ∑ x ∈ range n, w x * v a * ((inn m 7) ((an (x, t)) f)) ((an (a, s)) g)
  rw [eq_sub_iff_add_eq, ← sum_add_distrib]
  --> ⊢ ∑ x ∈ range n, (… + …) = dl s t * (v a * w a) * ((inn m 8) f) g
  have e : ∀ b ∈ range n, v a * w b * inn m 9 (cr (a, s) f) (cr (b, t) g) + w b * v a * inn m 7 (an (b, t) f) (an (a, s) g)
      = if a = b then dl s t * (v a * w b) * inn m 8 f g else 0 := fun b hb => by
    --> b : ℕ;  hb : b ∈ range n
    --> ⊢ v a * w b * ((inn m 9) ((cr (a, s)) f)) ((cr (b, t)) g) + w b * v a * ((inn m 7) ((an (b, t)) f)) ((an (a, s)) g) = if a = b then dl s t * (v a * w b) * ((inn m 8) f) g else 0
    rw [inn_cc ((mem_range.1 ha).trans_le hn) ((mem_range.1 hb).trans_le hn) 7 hf hg, dl_md]; unfold dl; /-> ⊢ v a * w b * ((if s = t then if a = b then 1 else 0 else 0) * ((inn m (7 + 1)) f) g - …) + w b * v a * ((inn m 7) ((an (b, t)) f)) ((an (a, s)) g) = if a = b then (if s = t then 1 else 0) * (v a * w b) * ((inn m 8) f) g else 0 -/ split_ifs <;> ring
  rw [sum_congr rfl e, sum_ite_eq, if_pos ha]
lemma t2a (h5 : no ≤ m) (hn : n ≤ m) {g} (hg : g ∈ As) (θ : ℕ → ℕ → ℕ → ℝ) (w : ℕ → ℕ → ℝ) (hp : ∀ i < no, ∀ j < no, 0 < w i j)
    (hw : ∀ i < no, ∑ j ∈ range no, ((2 - dl i j) * w i j + (1 - dl i j) * w j i) ≤ 2 ∧ ∑ j ∈ range no, w j i ≤ 2) (s : Bool) :
    inn m 9 (∑ μ ∈ range no ×ˢ mds no, cv n (θ μ.1 μ.2.1) μ.2.2 (an μ.2 (an (μ.1, s) g))) (∑ μ ∈ range no ×ˢ mds no, cv n (θ μ.1 μ.2.1) μ.2.2 (an μ.2 (an (μ.1, s) g))) ≤
    ∑ μ ∈ range no ×ˢ mds no, ∑ ν ∈ range no ×ˢ mds no, dl μ.2.2 ν.2.2 * (∑ b ∈ range n, θ μ.1 μ.2.1 b * θ ν.1 ν.2.1 b) * inn m 8 (an μ.2 (an (μ.1, s) g)) (an ν.2 (an (ν.1, s) g))
    + ∑ μ ∈ range no ×ˢ mds no, (1 - dl (μ.1, s) μ.2) / w μ.1 μ.2.1 * inn m 9 (wt (fun c => c) (av n (θ μ.1 μ.2.1) μ.2.2 g)) (av n (θ μ.1 μ.2.1) μ.2.2 g) := by
  simp only [inn_ss, inn_cv hn (as_an (as_an hg _) _) (as_an (as_an hg _) _), sum_sub_distrib, an_av (as_an hg _), an_av hg, map_neg, neg_neg]
  --> ⊢ ∑ x ∈ range no ×ˢ mds no, ∑ x_1 ∈ range no ×ˢ mds no, (dl x.2.2 x_1.2.2 * ∑ b ∈ range n, θ x.1 x.2.1 b * θ x_1.1 x_1.2.1 b) * ((inn m 8) ((an x.2) ((an (x.1, s)) g))) ((an x_1.2) ((an (x_1.1, s)) g)) - ∑ x ∈ range no ×ˢ mds no, ∑ x_1 ∈ range no ×ˢ mds no, ((inn m 7) ((an x.2) ((an (x.1, s)) ((av n (θ x_1.1 x_1.2.1) x_1.2.2) g)))) ((an x_1.2) ((an (x_1.1, s)) ((av n (θ x.1 x.2.1) x.2.2) g))) ≤ …
  rw [sub_eq_add_neg]; gcongr _ + ?_
  --> ⊢ -∑ x ∈ range no ×ˢ mds no, ∑ x_1 ∈ range no ×ˢ mds no, ((inn m 7) ((an x.2) ((an (x.1, s)) ((av n (θ x_1.1 x_1.2.1) x_1.2.2) g)))) ((an x_1.2) ((an (x_1.1, s)) ((av n (θ x.1 x.2.1) x.2.2) g))) ≤ ∑ μ ∈ range no ×ˢ mds no, (1 - dl (μ.1, s) μ.2) / w μ.1 μ.2.1 * ((inn m 9) ((wt fun c => ↑c) ((av n (θ μ.1 μ.2.1) μ.2.2) g))) ((av n (θ μ.1 μ.2.1) μ.2.2) g)
  let B (μ ν : ℕ × Md) := an ν.2 (an (ν.1, s) (av n (θ μ.1 μ.2.1) μ.2.2 g))
  let Q (μ ν : ℕ × Md) := (1 - dl (μ.1, s) μ.2) / w μ.1 μ.2.1 * (w ν.1 ν.2.1 * inn m 7 (B μ ν) (B μ ν))
  have P : ∀ μ ∈ range no ×ˢ mds no, 0 < w μ.1 μ.2.1 := fun μ h => by simp at h; /-> μ : ℕ × Md;  h : μ.1 < no ∧ μ.2.1 < no  ⊢ 0 < w μ.1 μ.2.1 -/ exact hp _ h.1 _ h.2
  have N (μ : ℕ × Md) : 0 ≤ 1 - dl (μ.1, s) μ.2 := by unfold dl; /-> ⊢ 0 ≤ 1 - if (μ.1, s) = μ.2 then 1 else 0 -/ split_ifs <;> norm_num
  have A : 0 ≤ ∑ μ ∈ range no ×ˢ mds no, ∑ ν ∈ range no ×ˢ mds no, (Q μ ν + Q ν μ + 2 * inn m 7 (B ν μ) (B μ ν)) :=
    sum_nonneg fun μ a => sum_nonneg fun ν b => by
      --> μ : ℕ × Md;  a : μ ∈ range no ×ˢ mds no;  ν : ℕ × Md;  b : ν ∈ range no ×ˢ mds no
      --> ⊢ 0 ≤ Q μ ν + Q ν μ + 2 * ((inn m 7) (B ν μ)) (B μ ν)
      have a := P _ a; have b := P _ b
      --> a : 0 < w μ.1 μ.2.1;  b : 0 < w ν.1 ν.2.1
      have q : 0 ≤ Q μ ν + Q ν μ := by have := N μ; have := N ν; have := inn_nn m 7 (B μ ν); have := inn_nn m 7 (B ν μ); simp only [Q]; /-> this✝² : 0 ≤ 1 - dl (μ.1, s) μ.2;  this✝¹ : 0 ≤ 1 - dl (ν.1, s) ν.2;  this✝ : 0 ≤ ((inn m 7) (B μ ν)) (B μ ν);  this : 0 ≤ ((inn m 7) (B ν μ)) (B ν μ)  ⊢ 0 ≤ (1 - dl (μ.1, s) μ.2) / w μ.1 μ.2.1 * (w ν.1 ν.2.1 * ((inn m 7) (B μ ν)) (B μ ν)) + (1 - dl (ν.1, s) ν.2) / w ν.1 ν.2.1 * (w μ.1 μ.2.1 * ((inn m 7) (B ν μ)) (B ν μ)) -/ positivity
      by_cases c : (μ.1, s) = μ.2
      --> c : (μ.1, s) = μ.2
      · have : B ν μ = 0 := by simp only [B, c, an_self (as_av hg _ _)]
        simpa [this] using q
      --> c : ¬(μ.1, s) = μ.2
      by_cases d : (ν.1, s) = ν.2
      --> d : (ν.1, s) = ν.2
      · have : B μ ν = 0 := by simp only [B, d, an_self (as_av hg _ _)]
        simpa [this] using q
      --> d : ¬(ν.1, s) = ν.2
      refine (div_nonneg (inn_nn m 7 (w ν.1 ν.2.1 • B μ ν + w μ.1 μ.2.1 • B ν μ)) (mul_pos a b).le).trans_eq ?_
      --> ⊢ ((inn m 7) (w ν.1 ν.2.1 • B μ ν + w μ.1 μ.2.1 • B ν μ)) (w ν.1 ν.2.1 • B μ ν + w μ.1 μ.2.1 • B ν μ) / (w μ.1 μ.2.1 * w ν.1 ν.2.1) = …
      simp [Q, dl, c, d, inn_comm 7 (B μ ν) (B ν μ)]; field_simp; /-> ⊢ w ν.1 ν.2.1 * (w ν.1 ν.2.1 * ((inn m 7) (B μ ν)) (B μ ν) + w μ.1 μ.2.1 * ((inn m 7) (B ν μ)) (B μ ν)) + w μ.1 μ.2.1 * (w ν.1 ν.2.1 * ((inn m 7) (B ν μ)) (B μ ν) + w μ.1 μ.2.1 * ((inn m 7) (B ν μ)) (B ν μ)) = w ν.1 ν.2.1 ^ 2 * ((inn m 7) (B μ ν)) (B μ ν) + w μ.1 μ.2.1 ^ 2 * ((inn m 7) (B ν μ)) (B ν μ) + w ν.1 ν.2.1 * w μ.1 μ.2.1 * ((inn m 7) (B ν μ)) (B μ ν) * 2 -/ ring
  simp only [sum_add_distrib, ← mul_sum] at A; rw [sum_comm (f := fun μ ν => Q ν μ)] at A
  --> A : 0 ≤ ∑ x ∈ range no ×ˢ mds no, ∑ x_1 ∈ range no ×ˢ mds no, Q x x_1 + ∑ y ∈ range no ×ˢ mds no, ∑ x ∈ range no ×ˢ mds no, Q y x + 2 * ∑ i ∈ range no ×ˢ mds no, ∑ i_1 ∈ range no ×ˢ mds no, ((inn m 7) (B i_1 i)) (B i i_1)
  refine le_trans (b := ∑ μ ∈ range no ×ˢ mds no, ∑ ν ∈ range no ×ˢ mds no, Q μ ν) (by simp only [B] at A; linarith) (sum_le_sum fun μ a => ?_)
  --> μ : ℕ × Md;  a : μ ∈ range no ×ˢ mds no  ⊢ ∑ ν ∈ range no ×ˢ mds no, Q μ ν ≤ …
  simp only [Q, ← mul_sum]; refine mul_le_mul_of_nonneg_left ?_ (div_nonneg (N μ) (P μ a).le)
  --> ⊢ ∑ i ∈ range no ×ˢ mds no, w i.1 i.2.1 * ((inn m 7) (B μ i)) (B μ i) ≤ …
  refine le_trans (le_of_eq ?_) ((pair_le h5 7 (as_av hg _ _) (fun x y => dl x.2 s * w x.1 y.1) 1 (fun x a y b => ?_) (fun ⟨i, t⟩ a => ?_)).trans_eq (one_mul _))
  --> ⊢ … = ∑ x ∈ mds no, ∑ y ∈ mds no, dl x.2 s * w x.1 y.1 * ((inn m 7) ((an y) ((an x) ((av n (θ μ.1 μ.2.1) μ.2.2) g)))) ((an y) ((an x) ((av n (θ μ.1 μ.2.1) μ.2.2) g)))
  · rw [sum_product, sum_mds]; refine sum_congr rfl fun i _ => ?_
    --> i : ℕ;  x✝ : i ∈ range no
    --> ⊢ ∑ y ∈ mds no, w (i, y).1 (i, y).2.1 * ((inn m 7) (B μ (i, y))) (B μ (i, y)) = ∑ s_1, ∑ y ∈ mds no, dl (i, s_1).2 s * w (i, s_1).1 y.1 * ((inn m 7) ((an y) ((an (i, s_1)) ((av n (θ μ.1 μ.2.1) μ.2.2) g)))) ((an y) ((an (i, s_1)) ((av n (θ μ.1 μ.2.1) μ.2.2) g)))
    cases s <;> simp [dl, B]
  --> x : Md;  a : x ∈ mds no;  y : Md;  b : y ∈ mds no  ⊢ 0 ≤ dl x.2 s * w x.1 y.1
  · have := hp _ (mem_mds.1 a) _ (mem_mds.1 b); unfold dl; /-> this : 0 < w x.1 y.1  ⊢ 0 ≤ (if x.2 = s then 1 else 0) * w x.1 y.1 -/ positivity
  --> x✝ : Md;  i : ℕ;  t : Bool;  a : (i, t) ∈ mds no
  --> ⊢ ∑ y ∈ mds no, (1 - dl (i, t) y) * (dl (i, t).2 s * w (i, t).1 y.1 + dl y.2 s * w y.1 (i, t).1) / 2 ≤ 1
  · obtain ⟨b, c⟩ := hw i (mem_mds.1 a)
    --> b : ∑ j ∈ range no, ((2 - dl i j) * w i j + (1 - dl i j) * w j i) ≤ 2;  c : ∑ j ∈ range no, w j i ≤ 2
    rw [← sum_div, div_le_one two_pos, sum_mds]
    --> ⊢ ∑ p ∈ range no, ∑ s_1, (1 - dl (i, t) (p, s_1)) * (dl (i, t).2 s * w (i, t).1 (p, s_1).1 + dl (p, s_1).2 s * w (p, s_1).1 (i, t).1) ≤ 2
    by_cases e : t = s
    --> e : t = s
    · refine le_trans (le_of_eq (sum_congr rfl fun j _ => ?_)) b; subst e; /-> j : ℕ;  x✝ : j ∈ range no;  N : ∀ (μ : ℕ × Md), 0 ≤ 1 - dl (μ.1, t) μ.2  ⊢ ∑ s, (1 - dl (i, t) (j, s)) * (dl (i, t).2 t * w (i, t).1 (j, s).1 + dl (j, s).2 t * w (j, s).1 (i, t).1) = (2 - dl i j) * w i j + (1 - dl i j) * w j i -/ cases t <;> simp [dl] <;> ring
    --> e : ¬t = s
    · refine le_trans (le_of_eq (sum_congr rfl fun j _ => ?_)) c; /-> j : ℕ;  x✝ : j ∈ range no  ⊢ ∑ s_1, (1 - dl (i, t) (j, s_1)) * (dl (i, t).2 s * w (i, t).1 (j, s_1).1 + dl (j, s_1).2 s * w (j, s_1).1 (i, t).1) = w j i -/ cases t <;> cases s <;> simp_all [dl]
end
def Sp (u : ℤ) : Submodule ℝ Fk where
  carrier := {f | ∀ l : List Md, (l.countP (·.2) : ℤ) ≠ u → f l = 0}
  add_mem' a b l h := by simp [a l h, b l h]
  zero_mem' := by simp
  smul_mem' c f a l h := by simp [a l h]
lemma sp_cr {u f} (h : f ∈ Sp u) (x : Md) : cr x f ∈ Sp (u + if x.2 then 1 else 0) := by
  intro l; induction l generalizing u f with
  --> ⊢ (↑(List.countP (fun x => x.2) []) ≠ u + if x.2 = true then 1 else 0) → (cr x) f [] = 0
  | nil => exact fun _ => rfl
  | cons y l ih =>
    --> y : Md;  l : List Md
    --> ih : ∀ {u : ℤ} {f : Fk}, f ∈ Sp u → (↑(List.countP (fun x => x.2) l) ≠ u + if x.2 = true then 1 else 0) → (cr x) f l = 0
    --> ⊢ (↑(List.countP (fun x => x.2) (y :: l)) ≠ u + if x.2 = true then 1 else 0) → (cr x) f (y :: l) = 0
    intro k; rw [List.countP_cons] at k; push_cast at k
    --> k : (↑(List.countP (fun x => x.2) l) + if y.2 = true then 1 else 0) ≠ u + if x.2 = true then 1 else 0
    rw [cr_cons, ih (u := u - if y.2 then 1 else 0) (f := an y f) (fun l e => h _ (by rw [List.countP_cons]; push_cast; omega)) (by omega), dl]
    --> ⊢ (if y = x then 1 else 0) * f l - 0 = 0
    split_ifs with e
    --> e : y = x  ⊢ 1 * f l - 0 = 0
    · subst e; /-> ih : ∀ {u : ℤ} {f : Fk}, f ∈ Sp u → (↑(List.countP (fun x => x.2) l) ≠ u + if y.2 = true then 1 else 0) → (cr y) f l = 0;  k : (↑(List.countP (fun x => x.2) l) + if y.2 = true then 1 else 0) ≠ u + if y.2 = true then 1 else 0 -/ simp [h l (by omega)]
    --> e : ¬y = x  ⊢ 0 * f l - 0 = 0
    · simp
def Fr (c : ℕ → ℝ) : Submodule ℝ Fk := As ⊓ ⨅ x : Md, ⨅ _ : c x.1 ≠ 0, LinearMap.ker (an x)
lemma mem_Fr {c f} : f ∈ Fr c ↔ f ∈ As ∧ ∀ x : Md, c x.1 ≠ 0 → an x f = 0 := by simp only [Fr, Submodule.mem_inf, Submodule.mem_iInf, LinearMap.mem_ker]
lemma fr_an {c f} (h : f ∈ Fr c) (y) : an y f ∈ Fr c := by
  rw [mem_Fr] at *; /-> h : f ∈ As ∧ ∀ (x : Md), c x.1 ≠ 0 → (an x) f = 0  ⊢ (an y) f ∈ As ∧ ∀ (x : Md), c x.1 ≠ 0 → (an x) ((an y) f) = 0 -/ exact ⟨as_an h.1 y, fun x k => by rw [an_an h.1, h.2 x k]; /-> x : Md;  k : c x.1 ≠ 0  ⊢ -(an y) 0 = 0 -/ simp⟩
def gem (m : ℕ) (c : ℕ → ℝ) (f : Fk) : Fk := ∑ p ∈ range m, c p • cr (p, true) (cr (p, false) f)
def sg (s : Bool) : ℝ := if s then 1 else -1
def gb (c : ℕ → ℝ) (x : Md) (f : Fk) : Fk := (sg x.2 * c x.1) • cr (x.1, !x.2) f
lemma as_gem {f} (h : f ∈ As) (c) : gem m c f ∈ As := As.sum_mem fun _ _ => As.smul_mem _ (as_cr (as_cr h _) _)
lemma an_gem {c : ℕ → ℝ} (hc : ∀ p, c p ≠ 0 → p < m) (x f) : an x (gem m c f) = gem m c (an x f) + gb c x f := by
  obtain ⟨p, s⟩ := x
  --> p : ℕ;  s : Bool  ⊢ (an (p, s)) (gem m c f) = gem m c ((an (p, s)) f) + gb c (p, s) f
  have I y (P : Prop) [Decidable P] : cr y (if P then f else 0) = if P then cr y f else 0 := by split_ifs <;> simp
  by_cases e : c p = 0
  --> e : c p = 0
  · cases s <;> simp [gem, gb, an_cr, dl, sg, smul_sub, e, sum_add_distrib, I]
  --> e : ¬c p = 0
  · cases s <;> simp [gem, gb, an_cr, dl, sg, smul_sub, hc p e, sum_add_distrib, I] <;> abel
lemma an_gb (c x y f) : an y (gb c x f) = (sg x.2 * c x.1 * dl y (x.1, !x.2)) • f - gb c x (an y f) := by
  simp only [gb, map_smul, an_cr, smul_sub, smul_smul]
def wedge (c : ℕ → ℝ) (γ : ℕ → ℕ → ℝ) (p q r s : ℕ) : ℝ :=
  c p ^ 2 * (2 * dl p r * γ q s - dl p s * γ q r) + c q ^ 2 * (2 * dl q s * γ p r - dl q r * γ p s)
lemma gem_step {c : ℕ → ℝ} (hc : ∀ p, c p ≠ 0 → p < m) (h1 : ∑ p ∈ range m, c p ^ 2 = 1) {f} (hf : f ∈ Fr c) (n) (hn : inn m (n+2) f f = 1) :
    inn m (n+4) (gem m c f) (gem m c f) = 1 ∧ (∀ p r, ga m (n+3) (gem m c f) p r = ga m (n+1) f p r + 2 * dl p r * c p ^ 2) ∧
    ∀ p q r s, De m (n+2) (gem m c f) p q r s = De m n f p q r s + (2 * dl q p * dl s r * c p * c r + wedge c (ga m (n+1) f) p q r s) := by
  have B0 n x u {v} (h : v ∈ Fr c) : inn m (n+1) (gb c x u) v = 0 := by
    by_cases e : c x.1 = 0; /-> e : c x.1 = 0 -/ · simp [gb, e]
    --> e : ¬c x.1 = 0
    rw [mem_Fr] at h; /-> h : v ∈ As ∧ ∀ (x : Md), c x.1 ≠ 0 → (an x) v = 0 -/ simp [gb, inn_cr (x := (x.1, !x.2)) (hc _ e) _ _ h.1, h.2 (x.1, !x.2) e]
  have G n u {v} (h : v ∈ As) (k : ℝ) (e : ∀ p, c p ≠ 0 → inn m n u (an (p, false) (an (p, true) v)) = c p * k) : inn m (n+2) (gem m c u) v = k := by
    rw [← one_mul k, ← h1, sum_mul, gem, map_sum, LinearMap.sum_apply]; refine sum_congr rfl fun p hp => ?_
    --> p : ℕ;  hp : p ∈ range m
    --> ⊢ ((inn m (n + 2)) (c p • (cr (p, true)) ((cr (p, false)) u))) v = c p ^ 2 * k
    by_cases z : c p = 0; /-> z : c p = 0 -/ · simp [z]
    --> z : ¬c p = 0
    rw [map_smul, LinearMap.smul_apply, inn_cr (hc _ z) _ _ h, inn_cr (hc _ z) _ _ (as_an h _), e p z, smul_eq_mul]; /-> ⊢ c p * (c p * k) = c p ^ 2 * k -/ ring
  have aB x {v} (h : v ∈ Fr c) : gb c x v ∈ As := As.smul_mem _ (as_cr h.1 _)
  have Z {v} (h : v ∈ Fr c) {p} (e : c p ≠ 0) s := (mem_Fr.1 h).2 (p, s) e
  --> Z : ∀ {v : Fk}, v ∈ Fr c → ∀ {p : ℕ}, c p ≠ 0 → ∀ (s : Bool), (an (p, s)) v = 0
  have b0 x : gb c x 0 = 0 := by simp [gb]
  have g0 : gem m c 0 = 0 := by simp [gem]
  have G0 n u {v} (h : v ∈ Fr c) : inn m (n+2) (gem m c u) v = 0 := G n u h.1 0 fun p e => by simp [Z h e]
  have GB n u x {v} (h : v ∈ Fr c) : inn m (n+2) (gem m c u) (gb c x v) = 0 := G n u (aB x h) 0 fun p e => by simp [-dl_md, an_gb, Z h e, b0]
  have GG n u {v} (h : v ∈ Fr c) : inn m (n+2) (gem m c u) (gem m c v) = inn m n u v := G n u (as_gem h.1 c) _ fun p e => by simp [an_gem hc, an_gb, Z h e, b0, g0, sg]
  have BB n u x y {v} (h : v ∈ Fr c) : inn m (n+1) (gb c x u) (gb c y v) = dl x y * c x.1 ^ 2 * inn m n u v := by
    by_cases e : c x.1 = 0; · simp [gb, e]
    --> e : ¬c x.1 = 0
    rw [gb, map_smul, LinearMap.smul_apply, inn_cr (x := (x.1, !x.2)) (hc _ e) _ _ (aB y h), an_gb, Z h e, b0]
    --> ⊢ (sg x.2 * c x.1) • ((inn m n) u) ((sg y.2 * c y.1 * dl (x.1, !x.2) (y.1, !y.2)) • v - 0) = …
    obtain ⟨p, s⟩ := x; obtain ⟨q, t⟩ := y
    --> p : ℕ;  s : Bool;  e : ¬c (p, s).1 = 0;  q : ℕ;  t : Bool
    --> ⊢ (sg (p, s).2 * c (p, s).1) • ((inn m n) u) ((sg (q, t).2 * c (q, t).1 * dl ((p, s).1, !(p, s).2) ((q, t).1, !(q, t).2)) • v - 0) = dl (p, s) (q, t) * c (p, s).1 ^ 2 * ((inn m n) u) v
    by_cases k : p = q <;> cases s <;> cases t <;> simp [sg, dl, k] <;> ring
  have f1 := fr_an hf; have f2 x := fr_an (f1 x)
  --> f1 : ∀ (y : Md), (an y) f ∈ Fr c;  f2 : ∀ (x y : Md), (an y) ((an x) f) ∈ Fr c
  have BG n u x y : inn m (n+2) (gb c x (an y f)) (gem m c u) = 0 := by rw [inn_comm, GB _ _ _ (f1 _)]
  have BG' n u x : inn m (n+2) (gb c x f) (gem m c u) = 0 := by rw [inn_comm, GB _ _ _ hf]
  have G0' n u : inn m (n+2) f (gem m c u) = 0 := by rw [inn_comm, G0 _ _ hf]
  have B0' n x u : inn m (n+1) f (gb c x u) = 0 := by rw [inn_comm, B0 _ _ _ hf]
  refine ⟨by rw [GG _ _ hf, hn], fun p r => ?_, fun p q r s => ?_⟩
  --> p r : ℕ  ⊢ ga m (n + 3) (gem m c f) p r = ga m (n + 1) f p r + 2 * dl p r * c p ^ 2
  · simp [ga, an_gem hc, GG _ _ (f1 _), GB _ _ _ hf, BG', BB _ _ _ _ hf, hn]; /-> ⊢ ((inn m (n + 1)) ((an (p, true)) f)) ((an (r, true)) f) + dl p r * c p ^ 2 + (((inn m (n + 1)) ((an (p, false)) f)) ((an (r, false)) f) + dl p r * c p ^ 2) = ((inn m (n + 1)) ((an (p, true)) f)) ((an (r, true)) f) + ((inn m (n + 1)) ((an (p, false)) f)) ((an (r, false)) f) + 2 * dl p r * c p ^ 2 -/ ring
  --> p q r s : ℕ
  · simp [De, ga, wedge, an_gem hc, an_gb, GG _ _ (f2 _ _), GB _ _ _ (f1 _), BG, BB _ _ _ _ (f1 _), G0', B0', G0 _ _ hf, B0 _ _ _ hf, hn, sg]; ring
def gaA (c : ℕ → ℕ → ℝ) (k p r : ℕ) : ℝ := ∑ I ∈ range k, 2 * dl p r * c I p ^ 2
def DeA (c : ℕ → ℕ → ℝ) (k p q r s : ℕ) : ℝ := ∑ I ∈ range k, (2 * dl q p * dl s r * c I p * c I r + wedge (c I) (gaA c I) p q r s)
lemma apsg (c : ℕ → ℕ → ℝ) (hc : ∀ I p, c I p ≠ 0 → p < m) (ho : ∀ I J p, c I p ≠ 0 → J ≠ I → c J p = 0) (k : ℕ) (h1 : ∀ I ≤ k, ∑ p ∈ range m, c I p ^ 2 = 1) :
    ∃ f, f ∈ Sp (k+1) ∧ (∀ I, k < I → f ∈ Fr (c I)) ∧ inn m (2*k+2) f f = 1 ∧ ga m (2*k+1) f = gaA c (k+1) ∧ De m (2*k) f = DeA c (k+1) := by
  have S {u f} (h : f ∈ Sp u) I : gem m (c I) f ∈ Sp (u+1) := Submodule.sum_mem _ fun p _ => Submodule.smul_mem _ _ (by simpa using sp_cr (sp_cr h (p, false)) (p, true))
  have F {I J f} (h : f ∈ Fr (c I)) (e : J ≠ I) : gem m (c J) f ∈ Fr (c I) := by
    rw [mem_Fr] at *; /-> h : f ∈ As ∧ ∀ (x : Md), c I x.1 ≠ 0 → (an x) f = 0  ⊢ gem m (c J) f ∈ As ∧ ∀ (x : Md), c I x.1 ≠ 0 → (an x) (gem m (c J) f) = 0 -/ exact ⟨as_gem h.1 _, fun x k => by rw [an_gem (hc J), h.2 x k]; /-> h1 : ∀ I ≤ k✝, ∑ p ∈ range m, c I p ^ 2 = 1;  x : Md;  k : c I x.1 ≠ 0  ⊢ gem m (c J) 0 + gb (c J) x f = 0 -/ simp [gem, gb, ho I J _ k e]⟩
  induction k with
  | zero =>
    --> h1 : ∀ I ≤ 0, ∑ p ∈ range m, c I p ^ 2 = 1
    --> ⊢ ∃ f ∈ Sp (↑0 + 1), (∀ (I : ℕ), 0 < I → f ∈ Fr (c I)) ∧ ((inn m (2 * 0 + 2)) f) f = 1 ∧ ga m (2 * 0 + 1) f = gaA c (0 + 1) ∧ De m (2 * 0) f = DeA c (0 + 1)
    obtain ⟨v, v1, v0⟩ : ∃ v : Fk, v [] = 1 ∧ ∀ x, an x v = 0 := ⟨fun l => if l = [] then 1 else 0, by simp, fun x => by ext; /-> x : Md;  x✝ : List Md  ⊢ (an x) (fun l => if l = [] then 1 else 0) x✝ = 0 x✝ -/ simp [an_apply]⟩
    have av : v ∈ As := fun k x y l => by cases k <;> simp [← an_apply, v0]
    have e x y : an y (an x (gem m (c 0) v)) [] = sg x.2 * c 0 x.1 * dl y (x.1, !x.2) := by
      simp only [an_gem (hc 0), map_add, an_gb, v0, map_zero]; /-> ⊢ (gem m (c 0) 0 + gb (c 0) y 0 + ((sg x.2 * c 0 x.1 * dl y (x.1, !x.2)) • v - gb (c 0) x 0)) [] = sg x.2 * c 0 x.1 * dl y (x.1, !x.2) -/ simp [gem, gb, v1]
    have g : ga m 1 (gem m (c 0) v) = gaA c 1 := by
      ext p r; simp only [ga, inn_succ, inn_zero, e, sum_mds]
      --> p r : ℕ
      --> ⊢ ∑ x, (↑0 + 1)⁻¹ * ∑ p_1 ∈ range m, ∑ s, sg x * c 0 p * dl (p_1, s) (p, !x) * (sg x * c 0 r * dl (p_1, s) (r, !x)) = gaA c 1 p r
      by_cases z : c 0 p = 0; /-> z : c 0 p = 0 -/ · simp [gaA, z]
      --> z : ¬c 0 p = 0
      by_cases k : r = p
      --> k : r = p
      · simp [gaA, k, sg, dl, hc 0 p z]; /-> ⊢ c 0 p * c 0 p + c 0 p * c 0 p = 2 * c 0 p ^ 2 -/ ring
      --> k : ¬r = p
      · simp [gaA, k, Ne.symm k, sg, dl]
    refine ⟨gem m (c 0) v, S (fun l => by cases l <;> simp [← an_apply, v0]) 0, fun I h => F (mem_Fr.2 ⟨av, fun x _ => v0 x⟩) h.ne, ?_, g, ?_⟩
    --> ⊢ ((inn m (2 * 0 + 2)) (gem m (c 0) v)) (gem m (c 0) v) = 1
    · rw [inn_succ, sum_mds]; change _ * ∑ p ∈ range m, ga m 1 _ p p = _; simp [g, gaA, ← mul_sum, h1]; /-> ⊢ (1 + 1)⁻¹ * 2 = 1 -/ norm_num
    --> ⊢ De m (2 * 0) (gem m (c 0) v) = DeA c (0 + 1)
    · ext p q r s; simp [De, DeA, inn_zero, e, sg, wedge, gaA]; /-> p q r s : ℕ  ⊢ c 0 p * dl q p * (c 0 r * dl s r) + c 0 p * dl q p * (c 0 r * dl s r) = 2 * dl q p * dl s r * c 0 p * c 0 r -/ ring
  | succ k ih =>
    --> ih : (∀ I ≤ k, ∑ p ∈ range m, c I p ^ 2 = 1) → ∃ f ∈ Sp (↑k + 1), (∀ (I : ℕ), k < I → f ∈ Fr (c I)) ∧ ((inn m (2 * k + 2)) f) f = 1 ∧ ga m (2 * k + 1) f = gaA c (k + 1) ∧ De m (2 * k) f = DeA c (k + 1)
    --> h1 : ∀ I ≤ k + 1, ∑ p ∈ range m, c I p ^ 2 = 1
    --> ⊢ ∃ f ∈ Sp (↑(k + 1) + 1), (∀ (I : ℕ), k + 1 < I → f ∈ Fr (c I)) ∧ ((inn m (2 * (k + 1) + 2)) f) f = 1 ∧ ga m (2 * (k + 1) + 1) f = gaA c (k + 1 + 1) ∧ De m (2 * (k + 1)) f = DeA c (k + 1 + 1)
    obtain ⟨f, a, b, n, g, d⟩ := ih fun I h => h1 I (by omega)
    --> f : Fk;  a : f ∈ Sp (↑k + 1);  b : ∀ (I : ℕ), k < I → f ∈ Fr (c I);  n : ((inn m (2 * k + 2)) f) f = 1
    --> g : ga m (2 * k + 1) f = gaA c (k + 1);  d : De m (2 * k) f = DeA c (k + 1)
    obtain ⟨n', g', d'⟩ := gem_step (hc (k+1)) (h1 _ le_rfl) (b _ (by omega)) _ n
    --> n' : ((inn m (2 * k + 4)) (gem m (c (k + 1)) f)) (gem m (c (k + 1)) f) = 1
    --> g' : ∀ (p r : ℕ), ga m (2 * k + 3) (gem m (c (k + 1)) f) p r = ga m (2 * k + 1) f p r + 2 * dl p r * c (k + 1) p ^ 2
    --> d' : ∀ (p q r s : ℕ), De m (2 * k + 2) (gem m (c (k + 1)) f) p q r s = De m (2 * k) f p q r s + (2 * dl q p * dl s r * c (k + 1) p * c (k + 1) r + wedge (c (k + 1)) (ga m (2 * k + 1) f) p q r s)
    refine ⟨gem m (c (k+1)) f, S a _, fun I h => F (b I (by omega)) h.ne, n', ?_, ?_⟩
    --> ⊢ ga m (2 * (k + 1) + 1) (gem m (c (k + 1)) f) = gaA c (k + 1 + 1)
    · ext p r; rw [gaA, sum_range_succ, ← gaA, ← g]; /-> p r : ℕ  ⊢ ga m (2 * (k + 1) + 1) (gem m (c (k + 1)) f) p r = ga m (2 * k + 1) f p r + 2 * dl p r * c (k + 1) p ^ 2 -/ exact g' p r
    --> ⊢ De m (2 * (k + 1)) (gem m (c (k + 1)) f) = DeA c (k + 1 + 1)
    · ext p q r s; rw [DeA, sum_range_succ, ← DeA, ← d, ← g]; /-> p q r s : ℕ  ⊢ De m (2 * (k + 1)) (gem m (c (k + 1)) f) p q r s = De m (2 * k) f p q r s + (2 * dl q p * dl s r * c (k + 1) p * c (k + 1) r + wedge (c (k + 1)) (ga m (2 * k + 1) f) p q r s) -/ exact d' p q r s
end
end Z
end

/-! ## F3 -/
noncomputable section
open MeasureTheory Finset Real Filter Topology
set_option maxHeartbeats 600000
open Numerics (psd boys)
namespace Z
def KT (γ : ℕ → ℕ → ℝ) (D : ℕ → ℕ → ℕ → ℕ → ℝ) (i j k l a b : ℕ) : ℝ :=
  γ a b * (2 * dl i k * dl j l - dl j k * dl i l) + 2 * dl i k * D a l j b - dl j k * D a l i b - dl i l * D a k j b - dl j l * D a k b i
section
open NO
variable {m n : ℕ} [NO]
def CY (n : ℕ) (θ : ℕ → ℕ → ℕ → ℝ) (g : Fk) (s : Bool) : Fk := ∑ μ ∈ range no ×ˢ mds no, cv n (θ μ.1 μ.2.1) μ.2.2 (an μ.2 (an (μ.1, s) g))
lemma t2o (θ : ℕ → ℕ → ℕ → ℝ) (g : Fk) : ∑ s, ∑ μ ∈ range no ×ˢ mds no, ∑ ν ∈ range no ×ˢ mds no, dl μ.2.2 ν.2.2 * (∑ b ∈ range n, θ μ.1 μ.2.1 b * θ ν.1 ν.2.1 b) * inn m 8 (an μ.2 (an (μ.1, s) g)) (an ν.2 (an (ν.1, s) g))
    = ∑ i ∈ range no, ∑ j ∈ range no, ∑ k ∈ range no, ∑ l ∈ range no, (∑ b ∈ range n, θ i j b * θ k l b) * De m 8 g i j k l := by
  simp only [sum_product, sum_mds, Fintype.sum_bool, ← sum_add_distrib]
  refine sc2 fun i _ j _ => sc2 fun k _ l _ => ?_
  --> i : ℕ;  x✝³ : i ∈ range no;  j : ℕ;  x✝² : j ∈ range no;  k : ℕ;  x✝¹ : k ∈ range no;  l : ℕ
  --> x✝ : l ∈ range no  ⊢ (long)
  simp [De, dl]; ring
lemma t2e (h5 : no ≤ m) (hn : n ≤ m) {f} (h : f ∈ As) (θ : ℕ → ℕ → ℕ → ℝ) : ∑ s, inn m 9 (CY n θ f s) (CY n θ f s) ≤
    ∑ i ∈ range no, ∑ j ∈ range no, ∑ k ∈ range no, ∑ l ∈ range no, (∑ b ∈ range n, θ i j b * θ k l b) * De m 8 f i j k l
    + ∑ i ∈ range no, ∑ j ∈ range no, ∑ k ∈ range no, ∑ l ∈ range no, ∑ a ∈ range n, ∑ b ∈ range n, θ i j a * θ k l b * KT (ga m 9 f) (De m 8 f) i j k l a b := by
  simp only [CY, inn_ss, inn_cv hn (as_an (as_an h _) _) (as_an (as_an h _) _), sum_sub_distrib, an_av (as_an h _), an_av h, map_neg, neg_neg]
  rw [t2o, sub_eq_add_neg]; refine add_le_add le_rfl ?_
  --> ⊢ -∑ x, ∑ x_1 ∈ range no ×ˢ mds no, ∑ x_2 ∈ range no ×ˢ mds no, ((inn m 7) ((an x_1.2) ((an (x_1.1, x)) ((av n (θ x_2.1 x_2.2.1) x_2.2.2) f)))) ((an x_2.2) ((an (x_2.1, x)) ((av n (θ x_1.1 x_1.2.1) x_1.2.2) f))) ≤ …
  let V (x y z w : Md) (F G : Fk) := (dl x z * dl y w - dl y z * dl x w) * inn m 9 F G - dl x z * inn m 8 (an w F) (an y G) + dl y z * inn m 8 (an w F) (an x G)
    + dl x w * inn m 8 (an z F) (an y G) - dl y w * inn m 8 (an z F) (an x G)
  have W (x y z w : Md) (hx : x.1 < m) (hy : y.1 < m) (hz : z.1 < m) (hw : w.1 < m) {F G} (a : F ∈ As) (b : G ∈ As) :
      inn m 11 (cr x (cr y F)) (cr z (cr w G)) = V x y z w F G + inn m 7 (an y (an x G)) (an w (an z F)) := by
    rw [inn_cc hx hz _ (as_cr a _) (as_cr b _), inn_cc hy hw _ a b]
    --> ⊢ dl x z * (dl y w * ((inn m (8 + 1)) F) G - ((inn m 8) ((an w) F)) ((an y) G)) - ((inn m 9) ((an z) ((cr y) F))) ((an x) ((cr w) G)) = …
    simp only [an_cr, map_sub, map_smul, LinearMap.sub_apply, LinearMap.smul_apply, smul_eq_mul, V]
    --> ⊢ … - (dl x w * (dl z y * ((inn m 9) F) G - ((inn m 9) ((cr y) ((an z) F))) G) - (dl z y * ((inn m 9) F) ((cr w) ((an x) G)) - ((inn m 9) ((cr y) ((an z) F))) ((cr w) ((an x) G)))) = (dl x z * dl y w - dl y z * dl x w) * ((inn m 9) F) G - dl x z * ((inn m 8) ((an w) F)) ((an y) G) + dl y z * ((inn m 8) ((an w) F)) ((an x) G) + dl x w * ((inn m 8) ((an z) F)) ((an y) G) - dl y w * ((inn m 8) ((an z) F)) ((an x) G) + …
    rw [inn_cc hy hw _ (as_an a _) (as_an b _), inn_cr hy _ _ b, inn_cr' hw _ _ a, dl_comm z y, inn_comm 7]; ring
  have L x y z w u v s t : V x y z w (av n u s f) (av n v t f) = ∑ a ∈ range n, ∑ b ∈ range n, u a * v b * V x y z w (an (a, s) f) (an (b, t) f) := by
    simp only [V, av_eq, map_sum (an _), map_smul (an _), inn_ss, inn_sm, mul_sum, ← sum_add_distrib, ← sum_sub_distrib]; exact sc2 fun _ _ _ _ => by ring
  have A := sum_nonneg fun s (_ : s ∈ univ) => (inn_nn m 11 (∑ μ ∈ range no ×ˢ mds no, cr (μ.1, s) (cr μ.2 (av n (θ μ.1 μ.2.1) μ.2.2 f)))).trans_eq ((inn_ss ..).trans
    (sc2 fun μ a ν b => W (μ.1, s) μ.2 (ν.1, s) ν.2 (by simp at a; omega) (by simp at a; omega) (by simp at b; omega) (by simp at b; omega) (as_av h _ _) (as_av h _ _)))
  --> A : 0 ≤ ∑ i, ∑ i_1 ∈ range no ×ˢ mds no, ∑ j ∈ range no ×ˢ mds no, (V (i_1.1, i) i_1.2 (j.1, i) j.2 ((av n (θ i_1.1 i_1.2.1) i_1.2.2) f) ((av n (θ j.1 j.2.1) j.2.2) f) + ((inn m 7) ((an i_1.2) ((an (i_1.1, i)) ((av n (θ j.1 j.2.1) j.2.2) f)))) ((an j.2) ((an (j.1, i)) ((av n (θ i_1.1 i_1.2.1) i_1.2.2) f))))
  simp only [sum_add_distrib, L] at A
  refine le_trans (neg_le_iff_add_nonneg.2 A) (le_of_eq ?_)
  --> ⊢ ∑ x, ∑ x_1 ∈ range no ×ˢ mds no, ∑ x_2 ∈ range no ×ˢ mds no, ∑ a ∈ range n, ∑ b ∈ range n, θ x_1.1 x_1.2.1 a * θ x_2.1 x_2.2.1 b * V (x_1.1, x) x_1.2 (x_2.1, x) x_2.2 ((an (a, x_1.2.2)) f) ((an (b, x_2.2.2)) f) = …
  simp only [sum_product, sum_mds, Fintype.sum_bool, ← sum_add_distrib]
  refine sc2 fun i _ j _ => sc2 fun k _ l _ => sc2 fun a _ b _ => ?_
  --> i : ℕ;  x✝⁵ : i ∈ range no;  j : ℕ;  x✝⁴ : j ∈ range no;  k : ℕ;  x✝³ : k ∈ range no;  l : ℕ
  --> x✝² : l ∈ range no;  a : ℕ;  x✝¹ : a ∈ range n;  b : ℕ;  x✝ : b ∈ range n  ⊢ (long)
  have X p q r t : De m 8 f p q r t = - ∑ s, ∑ u, inn m 8 (an (q, u) (an (p, s) f)) (an (r, s) (an (t, u) f)) := by
    simp only [De, ← sum_neg_distrib, ← map_neg]; exact sum_congr rfl fun s _ => sum_congr rfl fun u _ => by rw [an_an h (r, s)]; simp
  rw [KT, X a l j b, X a l i b, X a k j b]; simp [De, ga, V]; ring
def T2 (no m : ℕ) (γ : ℕ → ℕ → ℝ) (D : ℕ → ℕ → ℕ → ℕ → ℝ) : Prop := ∀ n ≤ m, ∀ z : ℝ, 0 ≤ z → ∀ (r : ℕ) (l w d : ℕ → ℕ → ℝ) (θ O : ℕ → ℕ → ℕ → ℕ → ℝ) (es : ℝ),
  (∀ α, ∀ a < no, l α a = 0) → (∀ i j α, ∀ a < no, θ i j α a = 0) → (∀ i < no, ∀ j < no, 0 < w i j ∧ 0 ≤ d i j) →
  (∀ i < no, ∑ j ∈ range no, ((2 - dl i j) * w i j + (1 - dl i j) * w j i) ≤ 2 ∧ ∑ j ∈ range no, w j i ≤ 2) →
  (∀ i j k l, O i j k l = ∑ α ∈ range r, ∑ b ∈ range n, θ i j α b * θ k l α b) →
  PS (range no ×ˢ range no) (fun x y => dl x y * d x.1 x.2 - O x.1 x.2 y.1 y.2) → 0 ≤ es →
  (∀ i < no, ∑ j ∈ range no, (2 - dl i j) * (d i j + d j i) ≤ es * 2) →
  0 ≤ ∑ a ∈ range n, ∑ b ∈ range n, (∑ α ∈ range r, l α a * l α b) * (((2+z) * γ a b + ∑ i ∈ range no, D a i b i) / (2*no+z))
    + 2 * ∑ i ∈ range no, ∑ j ∈ range no, ∑ a ∈ range n, ∑ b ∈ range n, (∑ α ∈ range r, l α a * θ i j α b) * D a b i j
    + ∑ i ∈ range no, ∑ j ∈ range no, ∑ k ∈ range no, ∑ l ∈ range no, O i j k l * D i j k l + es * (2*no/(2*no+z)) * (2*no - ∑ i ∈ range no, γ i i)
    + ∑ i ∈ range no, ∑ j ∈ range no, ∑ k ∈ range no, ∑ l ∈ range no, ∑ a ∈ range n, ∑ b ∈ range n, (∑ α ∈ range r, θ i j α a * θ k l α b) * KT γ D i j k l a b
    + 2*no/(2*no+z) * ∑ a ∈ range n, ∑ b ∈ range n, (∑ i ∈ range no, ∑ j ∈ range no, (2 - dl i j) / w i j * ∑ α ∈ range r, θ i j α a * θ i j α b) * (2*no * γ a b - ∑ i ∈ range no, D a i b i)
lemma fk_t2 (h0 : 0 < no) (h5 : no ≤ m) {f} (h : f ∈ As) (h1 : inn m 10 f f = 1) : T2 no m (ga m 9 f) (De m 8 f) := by
  intro n hn z z0 r l w d θ O es hl hθ hp hw hO hd he0 he
  --> n : ℕ;  hn : n ≤ m;  z : ℝ;  z0 : 0 ≤ z;  r : ℕ;  l w d : ℕ → ℕ → ℝ;  θ O : ℕ → ℕ → ℕ → ℕ → ℝ;  es : ℝ
  --> hl : ∀ (α a : ℕ), a < no → l α a = 0;  hθ : ∀ (i j α a : ℕ), a < no → θ i j α a = 0
  --> hp : ∀ i < no, ∀ j < no, 0 < w i j ∧ 0 ≤ d i j
  --> hw : ∀ i < no, ∑ j ∈ range no, ((2 - dl i j) * w i j + (1 - dl i j) * w j i) ≤ 2 ∧ ∑ j ∈ range no, w j i ≤ 2
  --> hO : ∀ (i j k l : ℕ), O i j k l = ∑ α ∈ range r, ∑ b ∈ range n, θ i j α b * θ k l α b
  --> hd : PS (range no ×ˢ range no) fun x y => dl x y * d x.1 x.2 - O x.1 x.2 y.1 y.2;  he0 : 0 ≤ es
  --> he : ∀ i < no, ∑ j ∈ range no, (2 - dl i j) * (d i j + d j i) ≤ es * 2  ⊢ (long)
  have AA v {i j} (hi : i < no) (hj : j < no) s t : an (j, t) (an (i, s) (wt v f)) = wt (fun c => v (c+2)) (an (j, t) (an (i, s) f)) := by
    simp only [an_wt, hi, hj, if_true]
  have WW (v w : ℕ → ℝ) u : wt v (wt w u) = wt (fun c => v c * w c) u := by ext; /-> x✝ : List Md  ⊢ (wt v) ((wt w) u) x✝ = (wt fun c => v c * w c) u x✝ -/ simp [wt_apply, mul_assoc]
  obtain ⟨u, hu⟩ : ∃ g, g = wt (fun c => √((2*no+z)/(c+z)-1)) f := ⟨_, rfl⟩
  have au : u ∈ As := hu ▸ as_wt h _
  have nn (c : ℕ) (a : 0 < c) (b : c ≤ 2*no) : (0:ℝ) ≤ (2*no+z)/(c+z)-1 := by rw [sub_nonneg, one_le_div (by positivity), add_le_add_iff_right]; /-> ⊢ ↑c ≤ 2 * ↑no -/ exact_mod_cast b
  have F k {g} (h : g ∈ As) : inn m k (wt (fun c => c) (wt (fun c => √((2*no+z)/(c+z)-1)) g)) (wt (fun c => √((2*no+z)/(c+z)-1)) g) ≤
      2*no/(2*no+z) * inn m k (wt (fun c => -1 * c + 2*no) g) g := by
    rw [WW, inn_ww]
    --> ⊢ ((inn m k) ((wt fun c => √((2 * ↑no + z) / (↑c + z) - 1) * (↑c * √((2 * ↑no + z) / (↑c + z) - 1))) g)) g ≤ …
    refine (inn_mono' k (w := fun c => -(2*no/(2*no+z)) * (c:ℝ) + 2*no/(2*no+z) * (2*no)) (fun c hc => ?_) h).trans_eq (by rw [inn_aff, inn_aff]; /-> ⊢ -(2 * ↑no / (2 * ↑no + z)) * ((inn m k) ((wt Nat.cast) g)) g + 2 * ↑no / (2 * ↑no + z) * (2 * ↑no) * ((inn m k) g) g = 2 * ↑no / (2 * ↑no + z) * (-1 * ((inn m k) ((wt Nat.cast) g)) g + 2 * ↑no * ((inn m k) g) g) -/ ring)
    --> c : ℕ;  hc : c ≤ 2 * no  ⊢ … ≤ -(2 * ↑no / (2 * ↑no + z)) * ↑c + 2 * ↑no / (2 * ↑no + z) * (2 * ↑no)
    rcases c.eq_zero_or_pos with rfl | p; /-> hc : 0 ≤ 2 * no  ⊢ √((2 * ↑no + z) / (↑0 + z) - 1) * (↑0 * √((2 * ↑no + z) / (↑0 + z) - 1)) ≤ -(2 * ↑no / (2 * ↑no + z)) * ↑0 + 2 * ↑no / (2 * ↑no + z) * (2 * ↑no) -/ · simp only [Nat.cast_zero, zero_mul, mul_zero, zero_add]; /-> ⊢ 0 ≤ 2 * ↑no / (2 * ↑no + z) * (2 * ↑no) -/ positivity
    --> p : c > 0
    rw [mul_left_comm, mul_self_sqrt (nn c p hc), ← sub_nonneg]
    --> ⊢ 0 ≤ … - ↑c * ((2 * ↑no + z) / (↑c + z) - 1)
    exact le_of_le_of_eq (b := z * (2*no - c)^2 / ((c+z) * (2*no+z))) (by positivity) (by field_simp; /-> ⊢ z * (2 * ↑no - ↑c) ^ 2 = 2 * ↑no * (↑c + z) * (-↑c + 2 * ↑no) - ↑c * (2 * ↑no + z) * (2 * ↑no + z - (↑c + z)) -/ ring)
  have A α : 0 ≤ ∑ a ∈ range n, ∑ b ∈ range n, (l α a * l α b) * (((2+z) * ga m 9 f a b + ∑ i ∈ range no, De m 8 f a i b i) / (2*no+z))
    + 2 * ∑ i ∈ range no, ∑ j ∈ range no, ∑ a ∈ range n, ∑ b ∈ range n, (l α a * θ i j α b) * De m 8 f a b i j
    + (∑ s, inn m 9 (CY n (θ · · α) f s) (CY n (θ · · α) f s) +
    (∑ i ∈ range no, ∑ j ∈ range no, ∑ k ∈ range no, ∑ l ∈ range no, (∑ b ∈ range n, θ i j α b * θ k l α b) * De m 8 u i j k l
    + 2*no/(2*no+z) * ∑ i ∈ range no, ∑ j ∈ range no, ∑ a ∈ range n, ∑ b ∈ range n, (2 - dl i j) / w i j * (θ i j α a * θ i j α b) * (2*no * ga m 9 f a b - ∑ i ∈ range no, De m 8 f a i b i))) := by
    let x s := wt (fun c => √(1/(2*no+z)*c+(2+z)/(2*no+z))) (av n (l α) s f)
    let y s := wt (fun c => √((2*no+z)/((c+2:ℕ)+z))) (CY n (θ · · α) f s)
    have Y s : inn m 9 (y s) (y s) = inn m 9 (CY n (θ · · α) f s) (CY n (θ · · α) f s) + inn m 9 (CY n (θ · · α) u s) (CY n (θ · · α) u s) := by
      have a : CY n (θ · · α) u s = wt (fun c => √((2*no+z)/((c+2:ℕ)+z)-1)) (CY n (θ · · α) f s) := by
        rw [CY, CY, map_sum]; refine sum_congr rfl fun ⟨i, j, t⟩ a => ?_; simp at a; /-> x✝ : ℕ × Md;  i j : ℕ;  t : Bool;  a : i < no ∧ j < no  ⊢ (cv n (θ (i, j, t).1 (i, j, t).2.1 α) (i, j, t).2.2) ((an (i, j, t).2) ((an ((i, j, t).1, s)) u)) = … ((cv n (θ (i, j, t).1 (i, j, t).2.1 α) (i, j, t).2.2) ((an (i, j, t).2) ((an ((i, j, t).1, s)) f))) -/ rw [hu, AA _ a.1 a.2, cv_wt (hθ _ _ _)]
      have b {v w : ℕ → ℝ} (e : ∀ c, c + 2 ≤ 2 * no → v c = w c) : wt v (CY n (θ · · α) f s) = wt w (CY n (θ · · α) f s) := by
        rw [CY, map_sum, map_sum]; refine sum_congr rfl fun ⟨i, j, t⟩ a => ?_; simp at a; /-> x✝ : ℕ × Md;  i j : ℕ;  t : Bool;  a : i < no ∧ j < no  ⊢ (wt v) ((cv n (θ (i, j, t).1 (i, j, t).2.1 α) (i, j, t).2.2) ((an (i, j, t).2) ((an ((i, j, t).1, s)) f))) = (wt w) ((cv n (θ (i, j, t).1 (i, j, t).2.1 α) (i, j, t).2.2) ((an (i, j, t).2) ((an ((i, j, t).1, s)) f))) -/ rw [← cv_wt (hθ _ _ _), ← cv_wt (hθ _ _ _), wt_cg2 h a.1 a.2 _ _ e]
      simp only [y, a, inn_ww]
      --> ⊢ ((inn m 9) ((wt fun c => √((2 * ↑no + z) / (↑(c + 2) + z)) * √((2 * ↑no + z) / (↑(c + 2) + z))) (CY n (fun x1 x2 => θ x1 x2 α) f s))) (CY n (fun x1 x2 => θ x1 x2 α) f s) = … + ((inn m 9) ((wt fun c => √((2 * ↑no + z) / (↑(c + 2) + z) - 1) * √((2 * ↑no + z) / (↑(c + 2) + z) - 1)) (CY n (fun x1 x2 => θ x1 x2 α) f s))) (CY n (fun x1 x2 => θ x1 x2 α) f s)
      rw [b (w := fun c => 1 * (√((2*no+z)/((c+2:ℕ)+z)-1) * √((2*no+z)/((c+2:ℕ)+z)-1)) + 1), inn_aff]; /-> ⊢ 1 * … + 1 * ((inn m 9) (CY n (fun x1 x2 => θ x1 x2 α) f s)) (CY n (fun x1 x2 => θ x1 x2 α) f s) = ((inn m 9) (CY n (fun x1 x2 => θ x1 x2 α) f s)) (CY n (fun x1 x2 => θ x1 x2 α) f s) + ((inn m 9) ((wt fun c => √((2 * ↑no + z) / (↑(c + 2) + z) - 1) * √((2 * ↑no + z) / (↑(c + 2) + z) - 1)) (CY n (fun x1 x2 => θ x1 x2 α) f s))) (CY n (fun x1 x2 => θ x1 x2 α) f s) -/ · ring
      --> ⊢ ∀ (c : ℕ), c + 2 ≤ 2 * no → … = 1 * (… * …) + 1
      intro c hc; rw [mul_self_sqrt (by positivity), mul_self_sqrt (nn _ (by omega) (by omega))]; /-> c : ℕ;  hc : c + 2 ≤ 2 * no  ⊢ (2 * ↑no + z) / (↑(c + 2) + z) = 1 * ((2 * ↑no + z) / (↑(c + 2) + z) - 1) + 1 -/ ring
    have B : 0 ≤ ∑ s, inn m 9 (x s) (x s) + 2 * ∑ s, inn m 9 (x s) (y s) + ∑ s, inn m 9 (y s) (y s) := by
      simp only [mul_sum, ← sum_add_distrib]; refine sum_nonneg fun s _ => (inn_nn m 9 (x s + y s)).trans_eq ?_
      --> s : Bool;  x✝ : s ∈ univ
      --> ⊢ ((inn m 9) (x s + y s)) (x s + y s) = ((inn m 9) (x s)) (x s) + 2 * ((inn m 9) (x s)) (y s) + ((inn m 9) (y s)) (y s)
      simp only [map_add, LinearMap.add_apply, inn_comm 9 (y s) (x s)]; /-> ⊢ ((inn m 9) (x s)) (x s) + ((inn m 9) (x s)) (y s) + (((inn m 9) (x s)) (y s) + ((inn m 9) (y s)) (y s)) = … -/ ring
    simp only [Y, sum_add_distrib] at B
    --> B : 0 ≤ … + (∑ x, ((inn m 9) (CY n (fun x1 x2 => θ x1 x2 α) f x)) (CY n (fun x1 x2 => θ x1 x2 α) f x) + ∑ x, ((inn m 9) (CY n (fun x1 x2 => θ x1 x2 α) u x)) (CY n (fun x1 x2 => θ x1 x2 α) u x))
    have C := sum_le_sum fun s (_ : s ∈ univ) => t2a h5 hn au (θ · · α) w (fun i a j b => (hp i a j b).1) hw s
    rw [sum_add_distrib, t2o (θ · · α)] at C
    refine B.trans (add_le_add (add_le_add (le_of_eq ?_) (le_of_eq (congrArg _ ?_))) (add_le_add le_rfl (C.trans (add_le_add le_rfl ?_))))
    --> ⊢ ∑ s, ((inn m 9) (x s)) (x s) = …
    · simp only [x, inn_ww, fun c : ℕ => mul_self_sqrt (show (0:ℝ) ≤ 1/(2*no+z)*c+(2+z)/(2*no+z) by positivity)]
      --> ⊢ ∑ x, ((inn m 9) ((wt fun c => 1 / (2 * ↑no + z) * ↑c + (2 + z) / (2 * ↑no + z)) ((av n (l α) x) f))) ((av n (l α) x) f) = …
      simp only [av_eq, map_sum (wt _), map_smul (wt _), inn_ss, inn_sm, inn_aff, inn_num h5 8 (as_an h _) (as_an h _)]
      --> ⊢ ∑ x, ∑ x_1 ∈ range n, ∑ x_2 ∈ range n, l α x_1 * l α x_2 * (1 / (2 * ↑no + z) * ∑ x_3 ∈ mds no, ((inn m 8) ((an x_3) ((an (x_1, x)) f))) ((an x_3) ((an (x_2, x)) f)) + (2 + z) / (2 * ↑no + z) * ((inn m 9) ((an (x_1, x)) f)) ((an (x_2, x)) f)) = …
      rw [← sum3]; refine sc2 fun a _ b _ => ?_
      --> a : ℕ;  x✝¹ : a ∈ range n;  b : ℕ;  x✝ : b ∈ range n
      --> ⊢ ∑ k, l α a * l α b * (1 / (2 * ↑no + z) * ∑ x ∈ mds no, ((inn m 8) ((an x) ((an (a, k)) f))) ((an x) ((an (b, k)) f)) + (2 + z) / (2 * ↑no + z) * ((inn m 9) ((an (a, k)) f)) ((an (b, k)) f)) = …
      simp only [ga, De, sum_mds, Fintype.sum_bool, sum_add_distrib]; ring
    --> ⊢ ∑ s, ((inn m 9) (x s)) (y s) = …
    · have e (c : ℕ) : √((2*no+z)/(((c+2:ℕ):ℝ)+z)) * √(1/(2*no+z)*c+(2+z)/(2*no+z)) = 1 := by rw [← sqrt_mul (by positivity), sqrt_eq_one]; push_cast; field_simp; /-> ⊢ ↑c + (2 + z) = ↑c + 2 + z -/ ring
      have o u : wt (fun _ => 1) u = u := by ext; /-> x✝ : List Md  ⊢ (wt fun x => 1) u x✝ = u x✝ -/ simp [wt_apply]
      --> o : ∀ (u : Fk), (wt fun x => 1) u = u
      simp only [x, y, inn_ww, e, o]
      --> ⊢ ∑ x, ((inn m 9) ((av n (l α) x) f)) (CY n (fun x1 x2 => θ x1 x2 α) f x) = …
      simp only [CY, map_sum, sum_product, sum_mds]; rw [← sum3]; refine sc2 fun i a j b => ?_
      --> i : ℕ;  a : i ∈ range no;  j : ℕ;  b : j ∈ range no
      --> ⊢ ∑ k, ∑ x, ((inn m 9) ((av n (l α) k) f)) ((cv n (θ i j α) x) ((an (j, x)) ((an (i, k)) f))) = …
      simp only [av_eq, cv_eq, inn_ss, inn_sm]; rw [sum4]; refine sc2 fun p _ q hq => ?_
      --> p : ℕ;  x✝ : p ∈ range n;  q : ℕ;  hq : q ∈ range n
      --> ⊢ ∑ i_1, ∑ j_1, l α p * θ i j α q * ((inn m 9) ((an (p, i_1)) f)) ((cr (q, j_1)) ((an (j, j_1)) ((an (i, i_1)) f))) = l α p * θ i j α q * De m 8 f p q i j
      simp only [De, mul_sum]; /-> ⊢ … = ∑ x, ∑ i_1, l α p * θ i j α q * ((inn m 8) ((an (q, i_1)) ((an (p, x)) f))) ((an (j, i_1)) ((an (i, x)) f)) -/ exact sc2 fun s _ t _ => by rw [inn_cr' ((mem_range.1 hq).trans_le hn) _ _ (as_an h _)]
    --> ⊢ ∑ x, ∑ μ ∈ range no ×ˢ mds no, (1 - dl (μ.1, x) μ.2) / w μ.1 μ.2.1 * ((inn m 9) ((wt fun c => ↑c) ((av n (θ μ.1 μ.2.1 α) μ.2.2) u))) ((av n (θ μ.1 μ.2.1 α) μ.2.2) u) ≤ …
    · have E i j t := F 9 (as_av (n := n) h (θ i j α) t); simp only [← av_wt (hθ _ _ _) _ (fun c => √((2*no+z)/(c+z)-1)), ← hu] at E
      --> E : ∀ (i j : ℕ) (t : Bool), ((inn m 9) ((wt fun c => ↑c) ((av n (θ i j α) t) u))) ((av n (θ i j α) t) u) ≤ 2 * ↑no / (2 * ↑no + z) * ((inn m 9) ((wt fun c => -1 * ↑c + 2 * ↑no) ((av n (θ i j α) t) f))) ((av n (θ i j α) t) f)
      refine (sum_le_sum fun s _ => sum_le_sum fun μ a => mul_le_mul_of_nonneg_left (E _ _ _) ?_).trans_eq ?_
      --> s : Bool;  x✝ : s ∈ univ;  μ : ℕ × Md;  a : μ ∈ range no ×ˢ mds no
      --> ⊢ 0 ≤ (1 - dl (μ.1, s) μ.2) / w μ.1 μ.2.1
      · simp at a; /-> a : μ.1 < no ∧ μ.2.1 < no -/ exact div_nonneg (by unfold dl; split_ifs <;> norm_num) (hp _ a.1 _ a.2).1.le
      --> ⊢ ∑ i, ∑ i_1 ∈ range no ×ˢ mds no, (1 - dl (i_1.1, i) i_1.2) / w i_1.1 i_1.2.1 * (2 * ↑no / (2 * ↑no + z) * ((inn m 9) ((wt fun c => -1 * ↑c + 2 * ↑no) ((av n (θ i_1.1 i_1.2.1 α) i_1.2.2) f))) ((av n (θ i_1.1 i_1.2.1 α) i_1.2.2) f)) = …
      obtain ⟨P, hP⟩ : ∃ P : ℕ → ℕ → Bool → ℝ, ∀ a b t, inn m 9 (wt (fun c => -1 * c + 2*no) (an (a, t) f)) (an (b, t) f) = P a b t := ⟨_, fun _ _ _ => rfl⟩
      have Q a b : 2*no * ga m 9 f a b - ∑ i ∈ range no, De m 8 f a i b i = P a b true + P a b false := by
        simp only [← hP, inn_aff, inn_num h5 8 (as_an h _) (as_an h _), ga, De, sum_mds, Fintype.sum_bool, sum_add_distrib]; ring
      simp only [Q, sum_product, sum_mds, av_eq, map_sum (wt _), map_smul (wt _), inn_ss, inn_sm, mul_sum, hP]; simp only [Fintype.sum_bool, ← sum_add_distrib]
      refine sc2 fun i _ j _ => sc2 fun k _ l _ => ?_
      --> hl : ∀ (α a : ℕ), a < no → l✝ α a = 0;  i : ℕ;  x✝³ : i ∈ range no;  j : ℕ;  x✝² : j ∈ range no
      --> k : ℕ;  x✝¹ : k ∈ range n;  l : ℕ;  x✝ : l ∈ range n  ⊢ (long)
      simp; ring
  have C := hd.inns m 8 (fun (s : Bool × Bool) x => an (x.2, s.2) (an (x.1, s.1) u)) (fun _ => 1) (by simp) (K := fun x y => De m 8 u x.1 x.2 y.1 y.2)
    (fun _ _ _ _ => by simp only [De, Fintype.sum_prod_type, one_mul])
  --> C : 0 ≤ ∑ i ∈ range no ×ˢ range no, ∑ j ∈ range no ×ˢ range no, (dl i j * d i.1 i.2 - O i.1 i.2 j.1 j.2) * De m 8 u i.1 i.2 j.1 j.2
  --> ⊢ (long)
  simp only [sub_mul, sum_sub_distrib, dl, ite_mul, zero_mul, one_mul, sum_ite_eq, sum_ite_mem, inter_self] at C
  --> C : 0 ≤ ∑ x ∈ range no ×ˢ range no, d x.1 x.2 * De m 8 u x.1 x.2 x.1 x.2 - ∑ x ∈ range no ×ˢ range no, ∑ x_1 ∈ range no ×ˢ range no, O x.1 x.2 x_1.1 x_1.2 * De m 8 u x.1 x.2 x_1.1 x_1.2
  --> ⊢ (long)
  simp only [sum_product] at C
  --> C : 0 ≤ ∑ x ∈ range no, ∑ x_1 ∈ range no, d x x_1 * De m 8 u x x_1 x x_1 - ∑ x ∈ range no, ∑ x_1 ∈ range no, ∑ x_2 ∈ range no, ∑ x_3 ∈ range no, O x x_1 x_2 x_3 * De m 8 u x x_1 x_2 x_3
  --> ⊢ (long)
  have E := pair_le h5 8 au (fun x y => d x.1 y.1) es (fun x a y b => (hp _ (mem_mds.1 a) _ (mem_mds.1 b)).2) fun ⟨i, s⟩ a => by
    --> x✝ : Md;  i : ℕ;  s : Bool;  a : (i, s) ∈ mds no
    --> ⊢ ∑ y ∈ mds no, (1 - dl (i, s) y) * (d (i, s).1 y.1 + d y.1 (i, s).1) / 2 ≤ es
    rw [← sum_div, div_le_iff₀ two_pos, sum_mds]
    --> ⊢ ∑ p ∈ range no, ∑ s_1, (1 - dl (i, s) (p, s_1)) * (d (i, s).1 (p, s_1).1 + d (p, s_1).1 (i, s).1) ≤ es * 2
    refine le_trans (le_of_eq (sum_congr rfl fun j _ => ?_)) (he i (mem_mds.1 a)); /-> j : ℕ;  x✝ : j ∈ range no  ⊢ ∑ s_1, (1 - dl (i, s) (j, s_1)) * (d (i, s).1 (j, s_1).1 + d (j, s_1).1 (i, s).1) = (2 - dl i j) * (d i j + d j i) -/ cases s <;> simp <;> ring
  --> E : ∑ x ∈ mds no, ∑ y ∈ mds no, d x.1 y.1 * ((inn m 8) ((an y) ((an x) u))) ((an y) ((an x) u)) ≤ es * ((inn m (8 + 2)) ((wt fun c => ↑c) u)) u
  --> ⊢ (long)
  have E' : ∑ x ∈ mds no, ∑ y ∈ mds no, d x.1 y.1 * inn m 8 (an y (an x u)) (an y (an x u)) = ∑ i ∈ range no, ∑ j ∈ range no, d i j * De m 8 u i j i j := by
    simp only [sum_mds, De, mul_sum]; /-> ⊢ ∑ x ∈ range no, ∑ x_1, ∑ x_2 ∈ range no, ∑ x_3, d x x_2 * ((inn m 8) ((an (x_2, x_3)) ((an (x, x_1)) u))) ((an (x_2, x_3)) ((an (x, x_1)) u)) = ∑ x ∈ range no, ∑ j ∈ range no, ∑ x_1, ∑ i, d x j * ((inn m 8) ((an (j, i)) ((an (x, x_1)) u))) ((an (j, i)) ((an (x, x_1)) u)) -/ exact sum_congr rfl fun _ _ => sum_comm
  have F' : inn m 10 (wt (fun c => c) u) u ≤ 2*no/(2*no+z) * (2*no - ∑ i ∈ range no, ga m 9 f i i) := by
    rw [hu]; /-> ⊢ ((inn m 10) ((wt fun c => ↑c) ((wt fun c => √((2 * ↑no + z) / (↑c + z) - 1)) f))) ((wt fun c => √((2 * ↑no + z) / (↑c + z) - 1)) f) ≤ … -/ exact (F 10 h).trans_eq (by rw [inn_aff, inn_num h5 9 h h, h1, sum_mds]; simp only [ga]; /-> ⊢ 2 * ↑no / (2 * ↑no + z) * (-1 * ∑ p ∈ range no, ∑ s, ((inn m 9) ((an (p, s)) f)) ((an (p, s)) f) + 2 * ↑no * 1) = 2 * ↑no / (2 * ↑no + z) * (2 * ↑no - ∑ i ∈ range no, ∑ s, ((inn m 9) ((an (i, s)) f)) ((an (i, s)) f)) -/ ring)
  have G := sum_nonneg fun α (_ : α ∈ range r) => A α
  have H := sum_le_sum fun α (_ : α ∈ range r) => t2e h5 hn h (θ · · α)
  --> H : ∑ i ∈ range r, ∑ s, ((inn m 9) (CY n (fun x1 x2 => θ x1 x2 i) f s)) (CY n (fun x1 x2 => θ x1 x2 i) f s) ≤ ∑ i ∈ range r, (∑ i_1 ∈ range no, ∑ j ∈ range no, ∑ k ∈ range no, ∑ l ∈ range no, (∑ b ∈ range n, θ i_1 j i b * θ k l i b) * De m 8 f i_1 j k l + ∑ i_1 ∈ range no, ∑ j ∈ range no, ∑ k ∈ range no, ∑ l ∈ range no, ∑ a ∈ range n, ∑ b ∈ range n, θ i_1 j i a * θ k l i b * KT (ga m 9 f) (De m 8 f) i_1 j k l a b)
  --> ⊢ (long)
  simp only [sum_add_distrib] at G H; rw [← mul_sum, ← mul_sum, ← sum3, ← sum5 _ _ _ _ (range r), ← sum5 _ _ _ _ (range r), ← sum5 _ _ _ _ (range r)] at G
  --> H : … ≤ ∑ x ∈ range r, ∑ i ∈ range no, ∑ j ∈ range no, ∑ k ∈ range no, ∑ l ∈ range no, (∑ b ∈ range n, θ i j x b * θ k l x b) * De m 8 f i j k l + ∑ x ∈ range r, ∑ i ∈ range no, ∑ j ∈ range no, ∑ k ∈ range no, ∑ l ∈ range no, ∑ a ∈ range n, ∑ b ∈ range n, θ i j x a * θ k l x b * KT (ga m 9 f) (De m 8 f) i j k l a b
  --> ⊢ (long)
  nth_rw 3 [sum4] at G
  rw [← sum5 _ _ _ _ (range r), ← sum5 _ _ _ _ (range r)] at H; simp only [← sum3 (range n) (range n) (range r)] at H
  --> H : … ≤ ∑ i ∈ range no, ∑ j ∈ range no, ∑ k ∈ range no, ∑ l ∈ range no, ∑ e ∈ range r, (∑ b ∈ range n, θ i j e b * θ k l e b) * De m 8 f i j k l + ∑ x ∈ range no, ∑ x_1 ∈ range no, ∑ x_2 ∈ range no, ∑ x_3 ∈ range no, ∑ i ∈ range n, ∑ j ∈ range n, ∑ k ∈ range r, θ x x_1 k i * θ x_2 x_3 k j * KT (ga m 9 f) (De m 8 f) x x_1 x_2 x_3 i j
  --> ⊢ (long)
  simp only [← sum_mul, ← hO, ← mul_sum] at G H
  --> H : … ≤ ∑ x ∈ range no, ∑ x_1 ∈ range no, ∑ x_2 ∈ range no, ∑ x_3 ∈ range no, O x x_1 x_2 x_3 * De m 8 f x x_1 x_2 x_3 + ∑ x ∈ range no, ∑ x_1 ∈ range no, ∑ x_2 ∈ range no, ∑ x_3 ∈ range no, ∑ x_4 ∈ range n, ∑ x_5 ∈ range n, (∑ i ∈ range r, θ x x_1 i x_4 * θ x_2 x_3 i x_5) * KT (ga m 9 f) (De m 8 f) x x_1 x_2 x_3 x_4 x_5
  --> ⊢ (long)
  have := mul_le_mul_of_nonneg_left F' he0
  --> this : es * ((inn m 10) ((wt fun c => ↑c) u)) u ≤ es * (2 * ↑no / (2 * ↑no + z) * (2 * ↑no - ∑ i ∈ range no, ga m 9 f i i))
  --> ⊢ (long)
  linarith
end
end Z
end

/-! ## T1 -/
noncomputable section
open MeasureTheory Finset Real Filter Topology
set_option maxHeartbeats 600000
open Numerics (psd boys)
namespace Z
abbrev X := Fin 10 → Space
abbrev Pm := Equiv.Perm (Fin 10)
instance (priority := 2000) : Fintype Pm := Classical.choice (nonempty_fintype _)
def sn (σ : Pm) : ℝ := ((Equiv.Perm.sign σ : ℤ) : ℝ)
lemma sn_mul (σ τ) : sn (σ * τ) = sn σ * sn τ := by simp [sn]
lemma sn_sq (σ) : sn σ * sn σ = 1 := by rw [sn, ← Int.cast_mul]; simp
lemma sn_swap {i j} (h : i ≠ j) : sn (Equiv.swap i j) = -1 := by simp [sn, h]
lemma sn_one : sn 1 = 1 := by simp [sn]
attribute [irreducible] sn
lemma as_perm {f} (h : f ∈ As) (σ : Pm) (Y : Fin 10 → Md) : f (List.ofFn fun k => Y (σ k)) = sn σ * f (List.ofFn Y) := by
  have : σ ∈ Submonoid.closure _ := (Equiv.Perm.mclosure_swap_castSucc_succ 9).ge trivial
  --> this : σ ∈ Submonoid.closure (Set.range fun i => Equiv.swap i.castSucc i.succ)
  induction this using Submonoid.closure_induction generalizing Y with
  --> ⊢ f (List.ofFn fun k => Y (1 k)) = sn 1 * f (List.ofFn Y)
  | one => simp only [sn_one, one_mul]; /-> ⊢ f (List.ofFn fun k => Y (1 k)) = f (List.ofFn Y) -/ rfl
  --> a b : Pm;  hx✝ : a ∈ Submonoid.closure (Set.range fun i => Equiv.swap i.castSucc i.succ)
  --> hy✝ : b ∈ Submonoid.closure (Set.range fun i => Equiv.swap i.castSucc i.succ)
  --> ha : ∀ (Y : Fin 10 → Md), f (List.ofFn fun k => Y (a k)) = sn a * f (List.ofFn Y)
  --> hb : ∀ (Y : Fin 10 → Md), f (List.ofFn fun k => Y (b k)) = sn b * f (List.ofFn Y)
  --> ⊢ f (List.ofFn fun k => Y ((a * b) k)) = sn (a * b) * f (List.ofFn Y)
  | mul a b _ _ ha hb => rw [sn_mul, mul_comm (sn a), mul_assoc, ← ha, ← hb]; /-> ⊢ f (List.ofFn fun k => Y ((a * b) k)) = f (List.ofFn fun k => Y (a (b k))) -/ rfl
  | mem σ k =>
    --> k : σ ∈ Set.range fun i => Equiv.swap i.castSucc i.succ
    obtain ⟨i, rfl⟩ := k
    --> i : Fin 9
    --> ⊢ f (List.ofFn fun k => Y (((fun i => Equiv.swap i.castSucc i.succ) i) k)) = sn ((fun i => Equiv.swap i.castSucc i.succ) i) * f (List.ofFn Y)
    rw [sn_swap (Fin.castSucc_lt_succ (i := i)).ne, neg_one_mul]
    --> ⊢ f (List.ofFn fun k => Y (((fun i => Equiv.swap i.castSucc i.succ) i) k)) = -f (List.ofFn Y)
    have := h ((List.ofFn Y).take i) (Y i.succ) (Y i.castSucc) ((List.ofFn Y).drop (i+2))
    --> this : f (List.take (↑i) (List.ofFn Y) ++ Y i.succ :: Y i.castSucc :: List.drop (↑i + 2) (List.ofFn Y)) = -f (List.take (↑i) (List.ofFn Y) ++ Y i.castSucc :: Y i.succ :: List.drop (↑i + 2) (List.ofFn Y))
    fin_cases i <;> exact this
lemma sum_cons {α} [Fintype α] {n} (F : (Fin (n+1) → α) → ℝ) : ∑ I, F I = ∑ a, ∑ I, F (Fin.cons a I) := by
  rw [← Fintype.sum_prod_type']; exact ((Fin.consEquiv fun _ => α).sum_comp F).symm
def comp (f : Fk) {n m} (s : Fin n → Bool) (I : Fin n → Fin m) : ℝ := f (List.ofFn fun k => ((I k : ℕ), s k))
lemma comp_cons (f : Fk) {n m} (a s) (p : Fin m) (I : Fin n → Fin m) : comp f (Fin.cons a s) (Fin.cons p I) = comp (an (p, a) f) s I := by
  simp [comp, List.ofFn_succ, an_apply]
lemma inn_comp (m n) (f g) : ∑ s : Fin n → Bool, ∑ I : Fin n → Fin m, comp f s I * comp g s I = n.factorial * inn m n f g := by
  induction n generalizing f g with
  --> ⊢ ∑ s, ∑ I, comp f s I * comp g s I = ↑(Nat.factorial 0) * ((inn m 0) f) g
  | zero => simp [comp, inn_zero]
  | succ n ih =>
    --> ih : ∀ (f g : Fk), ∑ s, ∑ I, comp f s I * comp g s I = ↑n.factorial * ((inn m n) f) g
    --> ⊢ ∑ s, ∑ I, comp f s I * comp g s I = ↑(n + 1).factorial * ((inn m (n + 1)) f) g
    rw [Nat.factorial_succ]; push_cast; rw [mul_comm _ (n.factorial : ℝ), mul_assoc, ← inn_tr, mul_sum, sum_mds, sum_range]
    --> ⊢ ∑ s, ∑ I, comp f s I * comp g s I = ∑ i, ∑ s, ↑n.factorial * ((inn m n) ((an (↑i, s)) f)) ((an (↑i, s)) g)
    simp only [sum_cons, comp_cons, ← ih]; /-> ⊢ ∑ x, ∑ x_1, ∑ x_2, ∑ x_3, comp ((an (↑x_2, x)) f) x_1 x_3 * comp ((an (↑x_2, x)) g) x_1 x_3 = ∑ x, ∑ x_1, ∑ s, ∑ I, comp ((an (↑x, x_1)) f) s I * comp ((an (↑x, x_1)) g) s I -/ exact sum3 ..
def Qp {n m} (Z : ℕ → ℕ → ℕ → ℕ → ℝ) (c : (Fin n → Fin m) → ℝ) (i j : Fin n) : ℝ :=
  ∑ I, ∑ J, c I * c J * (Z (I i) (I j) (J i) (J j) * ∏ k, if k = i ∨ k = j then 1 else dl (I k) (J k))
lemma Qp_perm {m} (Z) (c d : (Fin 10 → Fin m) → ℝ) (σ : Pm) (h : ∀ I, d (fun k => I (σ k)) = sn σ * c I) (i j) : Qp Z c (σ i) (σ j) = Qp Z d i j := by
  let e : (Fin 10 → Fin m) ≃ (Fin 10 → Fin m) := σ.symm.arrowCongr (.refl _)
  have E I : e I = fun k => I (σ k) := rfl
  refine Fintype.sum_equiv e _ _ fun I => Fintype.sum_equiv e _ _ fun J => ?_
  --> I J : Fin 10 → Fin m
  --> ⊢ c I * c J * (Z ↑(I (σ i)) ↑(I (σ j)) ↑(J (σ i)) ↑(J (σ j)) * ∏ k, if k = σ i ∨ k = σ j then 1 else dl (I k) (J k)) = d (e I) * d (e J) * (Z ↑(e I i) ↑(e I j) ↑(e J i) ↑(e J j) * ∏ k, if k = i ∨ k = j then 1 else dl (e I k) (e J k))
  rw [E, E, h, h, mul_mul_mul_comm (sn σ), sn_sq, one_mul, ← Equiv.prod_comp σ]; /-> ⊢ c I * c J * (… * ∏ i_1, if σ i_1 = σ i ∨ σ i_1 = σ j then 1 else dl (I (σ i_1)) (J (σ i_1))) = c I * c J * (Z ↑((fun k => I (σ k)) i) ↑((fun k => I (σ k)) j) ↑((fun k => J (σ k)) i) ↑((fun k => J (σ k)) j) * ∏ k, if k = i ∨ k = j then 1 else dl ((fun k => I (σ k)) k) ((fun k => J (σ k)) k)) -/ simp only [σ.apply_eq_iff_eq]
def S4 (m : ℕ) (Z D : ℕ → ℕ → ℕ → ℕ → ℝ) : ℝ := ∑ p ∈ range m, ∑ q ∈ range m, ∑ r ∈ range m, ∑ s ∈ range m, Z p q r s * D p q r s
lemma Qp_01 {n m} (Z f) : ∑ s : Fin (n+2) → Bool, Qp (m := m) Z (comp f s) 0 (Fin.succ 0) = n.factorial * S4 m Z (De m n f) := by
  have D (I J : Fin n → Fin m) : ∏ k, dl (I k) (J k) = if I = J then 1 else 0 := by simp [dl, prod_boole, funext_iff]
  simp only [Qp, sum_cons, comp_cons, Fin.prod_univ_succ, Fin.cons_zero, Fin.cons_succ, Fin.succ_ne_zero, Fin.succ_inj, true_or, or_true, or_false, if_true, if_false, one_mul, D,
    mul_ite, mul_one, mul_zero, sum_ite_eq, mem_univ]
  --> ⊢ ∑ x, ∑ x_1, ∑ x_2, ∑ x_3, ∑ x_4, ∑ x_5, ∑ x_6, ∑ x_7, (comp ((an (↑x_4, x_1)) ((an (↑x_3, x)) f)) x_2 x_5 * comp ((an (↑x_7, x_1)) ((an (↑x_6, x)) f)) x_2 fun k => x_5 k) * Z ↑x_3 ↑x_4 ↑x_6 ↑x_7 = ↑n.factorial * S4 m Z (De m n f)
  simp only [S4, De, sum_range, mul_sum, mul_left_comm (n.factorial : ℝ), ← inn_comp]
  --> ⊢ … = ∑ x, ∑ x_1, ∑ x_2, ∑ x_3, ∑ x_4, ∑ x_5, ∑ x_6, ∑ i, Z ↑x ↑x_1 ↑x_2 ↑x_3 * (comp ((an (↑x_1, x_5)) ((an (↑x, x_4)) f)) x_6 i * comp ((an (↑x_3, x_5)) ((an (↑x_2, x_4)) f)) x_6 i)
  simp only [← Fintype.sum_prod_type']
  exact Fintype.sum_equiv ⟨fun ⟨a, b, s, p, q, I, r, t⟩ => ⟨p, q, r, t, a, b, s, I⟩, fun ⟨p, q, r, t, a, b, s, I⟩ => ⟨a, b, s, p, q, I, r, t⟩, fun _ => rfl, fun _ => rfl⟩ _ _ fun _ => mul_comm _ _
def s0 (k : Fin 10) : Bool := k.val < 5
def SP (F : Fin 10 → Fin 10 → ℝ) : ℝ := ∑ i, ∑ j, if i = j then 0 else F i j
lemma SP_cg {F G} (h : ∀ i j, i ≠ j → F i j = G i j) : SP F = SP G :=
  sum_congr rfl fun i _ => sum_congr rfl fun j _ => by split_ifs with e; exacts [rfl, h i j e]
lemma SP_one (F : Fin 10 → ℝ) : SP (fun i _ => F i) = 9 * ∑ i, F i := by
  rw [SP, mul_sum]; refine sum_congr rfl fun i _ => ?_; simp [sum_ite, filter_ne]
lemma SP_Iio {F} (h : ∀ i j, F i j = F j i) : SP F = 2 * ∑ i, ∑ j ∈ Iio i, F i j := by
  simp only [← filter_gt_eq_Iio, sum_filter, two_mul]; nth_rw 2 [sum_comm]; simp only [← sum_add_distrib]
  --> ⊢ SP F = ∑ x, ∑ x_1, ((if x_1 < x then F x x_1 else 0) + if x < x_1 then F x_1 x else 0)
  refine sum_congr rfl fun i _ => sum_congr rfl fun j _ => ?_
  --> i : Fin 10;  x✝¹ : i ∈ univ;  j : Fin 10;  x✝ : j ∈ univ
  --> ⊢ (if i = j then 0 else F i j) = (if j < i then F i j else 0) + if i < j then F j i else 0
  rw [h j i]; /-> ⊢ (if i = j then 0 else F i j) = (if j < i then F i j else 0) + if i < j then F i j else 0 -/ split_ifs <;> first | omega | ring
def Bal (m : ℕ) (f : Fk) : Prop := ∀ s, (∃ σ : Pm, s0 = fun k => s (σ k)) ∨ ∀ I : Fin 10 → Fin m, comp f s I = 0
lemma Qp_De {m f} (h : f ∈ As) (b : Bal m f) : ∃ κ : ℝ, 0 < κ ∧ ∀ Z, SP (Qp (m := m) Z (comp f s0)) = κ * S4 m Z (De m 8 f) := by
  have P Z s (σ : Pm) := Qp_perm (m := m) Z (comp f s) (comp f fun k => s (σ k)) σ fun I => as_perm h σ fun k => ((I k : ℕ), s k)
  --> P : ∀ (Z : ℕ → ℕ → ℕ → ℕ → ℝ) (s : Fin 10 → Bool) (σ : Pm) (i j : Fin 10), Qp Z (comp f s) (σ i) (σ j) = Qp Z (comp f fun k => s (σ k)) i j
  have A s : ∃ k : ℝ, 0 ≤ k ∧ (s = s0 → 0 < k) ∧ ∀ Z, SP (Qp (m := m) Z (comp f s)) = k * SP (Qp (m := m) Z (comp f s0)) := by
    by_cases e : ∃ σ : Pm, s0 = fun k => s (σ k)
    --> e : ∃ σ, s0 = fun k => s (σ k)
    · obtain ⟨σ, e⟩ := e
      --> σ : Pm;  e : s0 = fun k => s (σ k)
      refine ⟨1, zero_le_one, fun _ => one_pos, fun Z => ?_⟩
      --> Z : ℕ → ℕ → ℕ → ℕ → ℝ  ⊢ SP (Qp Z (comp f s)) = 1 * SP (Qp Z (comp f s0))
      rw [one_mul, e]; symm
      --> ⊢ SP (Qp Z (comp f fun k => s (σ k))) = SP (Qp Z (comp f s))
      exact Fintype.sum_equiv σ _ _ fun i => Fintype.sum_equiv σ _ _ fun j => by simp only [σ.apply_eq_iff_eq, P]
    --> e : ¬∃ σ, s0 = fun k => s (σ k)
    · exact ⟨0, le_rfl, fun k => (e ⟨1, k.symm⟩).elim, fun Z => by simp only [SP, Qp, (b s).resolve_left e, zero_mul, sum_const_zero, ite_self]⟩
  choose k k0 k1 hk using A
  --> k : (Fin 10 → Bool) → ℝ;  k0 : ∀ (s : Fin 10 → Bool), 0 ≤ k s
  --> k1 : ∀ (s : Fin 10 → Bool), s = s0 → 0 < k s
  --> hk : ∀ (s : Fin 10 → Bool) (Z : ℕ → ℕ → ℕ → ℕ → ℝ), SP (Qp Z (comp f s)) = k s * SP (Qp Z (comp f s0))
  have p : 0 < ∑ s, k s := sum_pos' (fun s _ => k0 s) ⟨s0, mem_univ _, k1 _ rfl⟩
  refine ⟨90 * (Nat.factorial 8) / ∑ s, k s, by positivity, fun Z => ?_⟩
  --> Z : ℕ → ℕ → ℕ → ℕ → ℝ
  --> ⊢ SP (Qp Z (comp f s0)) = (90 * ↑(Nat.factorial 8) / ∑ s, k s) * S4 m Z (De m 8 f)
  have B : SP (fun i j => ∑ s, Qp (m := m) Z (comp f s) i j) = SP (fun _ _ => Nat.factorial 8 * S4 m Z (De m 8 f)) := SP_cg fun i j e => by
    --> i j : Fin 10;  e : i ≠ j  ⊢ ∑ s, Qp Z (comp f s) i j = ↑(Nat.factorial 8) * S4 m Z (De m 8 f)
    obtain ⟨σ, rfl, rfl⟩ : ∃ σ : Pm, σ 0 = i ∧ σ (Fin.succ 0) = j := ⟨Equiv.swap 0 i * Equiv.swap 1 (Equiv.swap 0 i j), by revert i j; /-> ⊢ ∀ (i j : Fin 10), i ≠ j → (Equiv.swap 0 i * Equiv.swap 1 ((Equiv.swap 0 i) j)) 0 = i ∧ (Equiv.swap 0 i * Equiv.swap 1 ((Equiv.swap 0 i) j)) (Fin.succ 0) = j -/ decide⟩
    --> ⊢ ∑ s, Qp Z (comp f s) (σ 0) (σ (Fin.succ 0)) = ↑(Nat.factorial 8) * S4 m Z (De m 8 f)
    rw [← Qp_01]; /-> ⊢ ∑ s, Qp Z (comp f s) (σ 0) (σ (Fin.succ 0)) = ∑ s, Qp Z (comp f s) 0 (Fin.succ 0) -/ exact Fintype.sum_equiv (σ.symm.arrowCongr (.refl _)) _ _ fun s => P Z s σ _ _
  have C : SP (fun i j => ∑ s, Qp (m := m) Z (comp f s) i j) = ∑ s, SP (Qp (m := m) Z (comp f s)) := by
    simp only [SP]; rw [← sum3]; /-> ⊢ (∑ x, ∑ x_1, if x = x_1 then 0 else ∑ s, Qp Z (comp f s) x x_1) = ∑ i, ∑ j, ∑ k, if i = j then 0 else Qp Z (comp f k) i j -/ exact sum_congr rfl fun i _ => sum_congr rfl fun j _ => by split_ifs <;> simp only [sum_const_zero]
  rw [C, sum_congr rfl fun s _ => hk s Z, ← sum_mul, SP_one, sum_const, card_univ, Fintype.card_fin] at B
  --> B : (∑ i, k i) * SP (Qp Z (comp f s0)) = 9 * 10 • (↑(Nat.factorial 8) * S4 m Z (De m 8 f))
  rw [div_mul_eq_mul_div, eq_div_iff p.ne', mul_comm, B]; /-> ⊢ 9 * 10 • (↑(Nat.factorial 8) * S4 m Z (De m 8 f)) = 90 * ↑(Nat.factorial 8) * S4 m Z (De m 8 f) -/ ring
lemma HI.pair {n} {i j : Fin (n+2)} (e : i ≠ j) {F v} (h : HI v2 F v) (g : Fin (n+2) → Sw) :
    HI volume (fun x : Fin (n+2) → Space => F (x i, x j) * ∏ k, if k = i ∨ k = j then 1 else g k (x k)) (v * ∏ k, if k = i ∨ k = j then 1 else In (g k)) := by
  obtain ⟨j, rfl⟩ := Fin.exists_succAbove_eq e.symm
  --> j : Fin (n + 1);  e : i ≠ i.succAbove j
  --> ⊢ HI volume (fun x => F (x i, x (i.succAbove j)) * ∏ k, if k = i ∨ k = i.succAbove j then 1 else (g k) (x k)) (v * ∏ k, if k = i ∨ k = i.succAbove j then 1 else In (g k))
  have P (a : Fin (n+2) → ℝ) : (∏ k, if k = i ∨ k = i.succAbove j then 1 else a k) = ∏ k, a (i.succAbove (j.succAbove k)) := by
    rw [Fin.prod_univ_succAbove _ i, Fin.prod_univ_succAbove _ j]; /-> ⊢ (if i = i ∨ i = i.succAbove j then 1 else a i) * ((if i.succAbove j = i ∨ i.succAbove j = i.succAbove j then 1 else a (i.succAbove j)) * ∏ i_1, if i.succAbove (j.succAbove i_1) = i ∨ i.succAbove (j.succAbove i_1) = i.succAbove j then 1 else a (i.succAbove (j.succAbove i_1))) = … -/ simp
  simp only [P]
  --> ⊢ HI volume (fun x => F (x i, x (i.succAbove j)) * ∏ k, (g (i.succAbove (j.succAbove k))) (x (i.succAbove (j.succAbove k)))) (v * ∏ k, In (g (i.succAbove (j.succAbove k))))
  let E : (Fin (n+2) → Space) ≃ᵐ (Space × Space) × (Fin n → Space) := ((MeasurableEquiv.piFinSuccAbove (fun _ => Space) i).trans
    ((MeasurableEquiv.refl _).prodCongr (MeasurableEquiv.piFinSuccAbove (fun _ => Space) j))).trans MeasurableEquiv.prodAssoc.symm
  have M : MeasurePreserving E volume (v2.prod volume) := (measurePreserving_prodAssoc volume volume volume).symm.comp
    (((MeasurePreserving.id volume).prod (volume_preserving_piFinSuccAbove (fun _ => Space) j)).comp (volume_preserving_piFinSuccAbove (fun _ => Space) i))
  have I : Integrable (fun x : Fin n → Space => ∏ k, g (i.succAbove (j.succAbove k)) (x k)) := Integrable.fintype_prod fun k => (g _).integrable
  refine ⟨M.integrable_comp_of_integrable (h.1.mul_prod I), (M.integral_comp' fun z => F z.1 * ∏ k, g (i.succAbove (j.succAbove k)) (z.2 k)).trans ?_⟩
  --> ⊢ ∫ (y : (Space × Space) × (Fin n → Space)), F y.1 * ∏ k, (g (i.succAbove (j.succAbove k))) (y.2 k) ∂v2.prod volume = v * …
  rw [integral_prod_mul F (fun x : Fin n → Space => ∏ k, g (i.succAbove (j.succAbove k)) (x k)), h.2, integral_fintype_prod_volume_eq_prod]; /-> ⊢ v * ∏ i_1, ∫ (x : Space), (g (i.succAbove (j.succAbove i_1))) x = … -/ rfl
def ON (m : ℕ) (φ : ℕ → Sw) : Prop := ∀ p < m, ∀ q < m, ip (φ p) (φ q) = dl p q
def TW {m} (φ : Fin 10 → ℕ → Sw) (c : (Fin 10 → Fin m) → ℝ) (x : X) : ℝ := ∑ I, c I * ∏ k, φ k (I k) (x k)
def sl (φ a b : ℕ → Sw) (i j k : Fin 10) : ℕ → Sw := if k = i then a else if k = j then b else φ
lemma TW_int {m φ} (o : ON m φ) (c : (Fin 10 → Fin m) → ℝ) (a b a' b' : ℕ → Sw) (K : Space → Space → ℝ) {Z : ℕ → ℕ → ℕ → ℕ → ℝ}
    (h : ∀ p q r s, HI v2 (fun z => K z.1 z.2 * (ml (a p) (a' r) z.1 * ml (b q) (b' s) z.2)) (Z p q r s)) :
    HI volume (fun x : X => SP fun i j => K (x i) (x j) * (TW (sl φ a b i j) c x * TW (sl φ a' b' i j) c x)) (SP (Qp Z c)) := by
  refine HI.sum _ fun i _ => HI.sum _ fun j _ => ?_
  --> i : Fin 10;  x✝¹ : i ∈ univ;  j : Fin 10;  x✝ : j ∈ univ
  --> ⊢ HI volume (fun x => if i = j then 0 else (fun i j => …) i j) (if i = j then 0 else Qp Z c i j)
  by_cases e : i = j; /-> e : i = j -/ · simp [e, HI]
  --> e : ¬i = j
  simp only [e, if_false, TW, sum_mul_sum]; simp only [mul_sum]
  --> ⊢ HI volume (fun x => ∑ x_1, ∑ i_1, K (x i) (x j) * ((c x_1 * ∏ k, (sl φ a b i j k ↑(x_1 k)) (x k)) * (c i_1 * ∏ k, (sl φ a' b' i j k ↑(i_1 k)) (x k)))) (Qp Z c i j)
  refine HI.sum _ fun I _ => HI.sum _ fun J _ => ((HI.pair e (h (I i) (I j) (J i) (J j)) fun k => ml (φ (I k)) (φ (J k))).mul (c I * c J)).cg (fun x => ?_) ?_
  --> I : Fin 10 → Fin m;  x✝¹ : I ∈ univ;  J : Fin 10 → Fin m;  x✝ : J ∈ univ;  x : Fin (8 + 2) → Space
  --> ⊢ K (x i) (x j) * ((c I * ∏ k, (sl φ a b i j k ↑(I k)) (x k)) * (c J * ∏ k, (sl φ a' b' i j k ↑(J k)) (x k))) = c I * c J * (K (x i, x j).1 (x i, x j).2 * (((ml (a ↑(I i))) (a' ↑(J i))) (x i, x j).1 * ((ml (b ↑(I j))) (b' ↑(J j))) (x i, x j).2) * ∏ k, if k = i ∨ k = j then 1 else ((ml (φ ↑(I k))) (φ ↑(J k))) (x k))
  · rw [mul_mul_mul_comm, ← prod_mul_distrib]
    --> ⊢ K (x i) (x j) * (c I * c J * ∏ x_1, (sl φ a b i j x_1 ↑(I x_1)) (x x_1) * (sl φ a' b' i j x_1 ↑(J x_1)) (x x_1)) = …
    have A k : sl φ a b i j k (I k) (x k) * sl φ a' b' i j k (J k) (x k) = (if k = i then ml (a (I k)) (a' (J k)) (x k) else 1) *
        (if k = j then ml (b (I k)) (b' (J k)) (x k) else 1) * if k = i ∨ k = j then 1 else ml (φ (I k)) (φ (J k)) (x k) := by
      by_cases u : k = i; /-> u : k = i -/ · simp [sl, u, e]
      --> u : ¬k = i
      by_cases v : k = j <;> simp [sl, u, v, Ne.symm e]
    simp only [A, prod_mul_distrib, prod_ite_eq', mem_univ, if_true]; /-> ⊢ K (x i) (x j) * (c I * c J * (((ml (a ↑(I i))) (a' ↑(J i))) (x i) * ((ml (b ↑(I j))) (b' ↑(J j))) (x j) * ∏ x_1, if x_1 = i ∨ x_1 = j then 1 else ((ml (φ ↑(I x_1))) (φ ↑(J x_1))) (x x_1))) = c I * c J * (K (x i) (x j) * (((ml (a ↑(I i))) (a' ↑(J i))) (x i) * ((ml (b ↑(I j))) (b' ↑(J j))) (x j)) * …) -/ ring
  --> I : Fin 10 → Fin m;  x✝¹ : I ∈ univ;  J : Fin 10 → Fin m;  x✝ : J ∈ univ
  --> ⊢ c I * c J * (Z ↑(I i) ↑(I j) ↑(J i) ↑(J j) * ∏ k, if k = i ∨ k = j then 1 else dl (I k) (J k)) = c I * c J * (Z ↑(I i) ↑(I j) ↑(J i) ↑(J j) * ∏ k, if k = i ∨ k = j then 1 else In ((ml (φ ↑(I k))) (φ ↑(J k))))
  · simp only [← ip_In, fun k => o _ (I k).2 _ (J k).2, dl, Fin.val_inj]
abbrev dir (i : Fin 10) (c : Fin 3) : X := Pi.single i (ev c)
lemma prod_smooth (g : Fin 10 → Sw) : ContDiff ℝ (⊤ : ℕ∞) (fun x : X => ∏ k, g k (x k)) :=
  contDiff_prod fun k _ => ((g k).smooth _).comp (contDiff_apply ℝ Space k)
lemma TW_smooth {m} (φ) (c : (Fin 10 → Fin m) → ℝ) : ContDiff ℝ (⊤ : ℕ∞) (TW φ c) :=
  ContDiff.sum fun I _ => contDiff_const.mul (prod_smooth _)
lemma TW_der {m} (φ : ℕ → Sw) (c : (Fin 10 → Fin m) → ℝ) (i e x) :
    fderiv ℝ (TW (fun _ => φ) c) x (dir i e) = TW (fun k => if k = i then fun p => pd e (φ p) else φ) c x := by
  have : HasFDerivAt (TW (fun _ => φ) c) _ x := HasFDerivAt.fun_sum fun I _ =>
    (HasFDerivAt.finset_prod (g := fun k (x : X) => φ (I k) (x k)) fun k _ => ((φ (I k)).hasFDerivAt (x k)).comp x (hasFDerivAt_apply (𝕜 := ℝ) k x)).const_mul (c I)
  --> this : HasFDerivAt (TW (fun x => φ) c) (∑ i, c i • ∑ i_1, (∏ j ∈ univ.erase i_1, (φ ↑(i j)) (x j)) • fderiv ℝ (⇑(φ ↑(i i_1))) (x i_1) ∘SL ContinuousLinearMap.proj i_1) x
  rw [this.fderiv, ContinuousLinearMap.sum_apply]; refine sum_congr rfl fun I _ => ?_
  --> I : Fin 10 → Fin m;  x✝ : I ∈ univ
  --> ⊢ (c I • ∑ i, (∏ j ∈ univ.erase i, (φ ↑(I j)) (x j)) • fderiv ℝ (⇑(φ ↑(I i))) (x i) ∘SL ContinuousLinearMap.proj i) (dir i e) = c I * ∏ k, (… k ↑(I k)) (x k)
  rw [ContinuousLinearMap.smul_apply, ContinuousLinearMap.sum_apply, sum_eq_single i (fun k _ h => by simp [h]) (by simp), ← prod_erase_mul _ _ (mem_univ i)]
  --> ⊢ c I • (… • …) (dir i e) = c I * ((∏ x_1 ∈ univ.erase i, (… x_1 ↑(I x_1)) (x x_1)) * ((fun k => if k = i then fun p => (pd e) (φ p) else φ) i ↑(I i)) (x i))
  simp only [smul_eq_mul, ContinuousLinearMap.smul_apply]; congr 2
  --> ⊢ ∏ j ∈ univ.erase i, (φ ↑(I j)) (x j) = ∏ x_1 ∈ univ.erase i, ((if x_1 = i then fun p => (pd e) (φ p) else φ) ↑(I x_1)) (x x_1)
  · exact prod_congr rfl fun k h => by simp [ne_of_mem_erase h]
  --> ⊢ (fderiv ℝ (⇑(φ ↑(I i))) (x i) ∘SL ContinuousLinearMap.proj i) (dir i e) = ((if True then fun p => (pd e) (φ p) else φ) ↑(I i)) (x i)
  · simp [pd_apply]
abbrev Mol := molecule 10 5 nuclei
def Un (x : Space) : ℝ := (nuclei.map fun n => n.1 / ‖x - n.2‖).sum
lemma int_Un (f : Sw) : Integrable (fun x => Un x * f x) := by
  unfold Un; generalize nuclei = l; induction l with
  --> ⊢ Integrable (fun x => (List.map (fun n => n.1 / ‖x - n.2‖) []).sum * f x) volume
  | nil => simp
  --> n : ℝ × Space;  l : List (ℝ × Space)
  --> ih : Integrable (fun x => (List.map (fun n => n.1 / ‖x - n.2‖) l).sum * f x) volume
  --> ⊢ Integrable (fun x => (List.map (fun n => n.1 / ‖x - n.2‖) (n :: l)).sum * f x) volume
  | cons n l ih => exact (((int_nuc n.2 f).const_mul n.1).add ih).congr (.of_forall fun x => by simp; /-> x : Space  ⊢ n.1 * (‖x - n.2‖⁻¹ * f x) + (List.map (fun n => n.1 / ‖x - n.2‖) l).sum * f x = (n.1 / ‖x - n.2‖ + (List.map (fun n => n.1 / ‖x - n.2‖) l).sum) * f x -/ ring)
def NU : Sw →ₗ[ℝ] ℝ where
  toFun f := ∫ x, Un x * f x
  map_add' f g := by simp only [SchwartzMap.add_apply, mul_add]; /-> ⊢ ∫ (x : Space), Un x * f x + Un x * g x = (∫ (x : Space), Un x * f x) + ∫ (x : Space), Un x * g x -/ exact integral_add (int_Un f) (int_Un g)
  map_smul' c f := by simp only [SchwartzMap.smul_apply, smul_eq_mul, mul_left_comm _ c, integral_const_mul]; /-> ⊢ c * ∫ (a : Space), Un a * f a = (RingHom.id ℝ) c * ∫ (x : Space), Un x * f x -/ rfl
lemma HI.nu (f : Sw) : HI volume (fun x => Un x * f x) (NU f) := ⟨int_Un f, rfl⟩
def S2 (m : ℕ) (h γ : ℕ → ℕ → ℝ) : ℝ := ∑ p ∈ range m, ∑ r ∈ range m, h p r * γ p r
def EE (m : ℕ) (φ : ℕ → Sw) (γ : ℕ → ℕ → ℝ) (D : ℕ → ℕ → ℕ → ℕ → ℝ) : ℝ := S2 m (fun p r => kk (φ p) (φ r)) γ / 2 - S2 m (fun p r => NU (ml (φ p) (φ r))) γ
  + S4 m (fun p q r s => BK kC (ml (φ p) (φ r)) (ml (φ q) (φ s))) D / 2 + nuclearRepulsion nuclei
def SS (m : ℕ) (φ : ℕ → Sw) (D : ℕ → ℕ → ℕ → ℕ → ℝ) : ℝ := ∑ c, S4 m (fun p q r s => ip (pd c (φ p)) (φ r) * ip (φ q) (pd c (φ s))) D / 2
structure Nice (ψ : X → ℝ) : Prop where
  sm : ContDiff ℝ (⊤ : ℕ∞) ψ
  i0 : Integrable (fun x => ψ x ^ 2)
  iv : Integrable (fun x => Mol.potential x * ψ x ^ 2)
  ik : Integrable (kinetic Mol.mass ψ)
lemma HI.pr {f g : Space → ℝ} {a b} (h : HI volume f a) (k : HI volume g b) : HI v2 (fun z => f z.1 * g z.2) (a*b) :=
  ⟨h.1.mul_prod k.1, by rw [integral_prod_mul, h.2, k.2]⟩
lemma tensor {m φ f} (o : ON m φ) (h : f ∈ As) (b : Bal m f) {ψ} (e : ψ = TW (m := m) (fun _ => φ) (comp f s0)) : Nice ψ ∧ ∃ κ : ℝ, 0 < κ ∧
    ∫ x, ψ x ^ 2 = κ * inn m 10 f f ∧ (inn m 10 f f = 1 → Mol.energy ψ = κ * EE m φ (ga m 9 f) (De m 8 f)) ∧ momentumCorrelation ψ = κ * SS m φ (De m 8 f) := by
  obtain ⟨κ, k0, hk⟩ := Qp_De h b
  --> κ : ℝ;  k0 : 0 < κ;  hk : ∀ (Z : ℕ → ℕ → ℕ → ℕ → ℝ), SP (Qp Z (comp f s0)) = κ * S4 m Z (De m 8 f)
  have T := @TW_int m φ o (comp f s0); simp only [hk] at T
  --> T : ∀ (a b a' b' : ℕ → Sw) (K : Space → Space → ℝ) {Z : ℕ → ℕ → ℕ → ℕ → ℝ}, (∀ (p q r s : ℕ), HI v2 (fun z => K z.1 z.2 * (((ml (a p)) (a' r)) z.1 * ((ml (b q)) (b' s)) z.2)) (Z p q r s)) → HI volume (fun x => SP fun i j => K (x i) (x j) * (TW (sl φ a b i j) (comp f s0) x * TW (sl φ a' b' i j) (comp f s0) x)) (κ * S4 m Z (De m 8 f))
  have tr (g : ℕ → ℕ → ℝ) : S4 m (fun p q r s => g p r * In (ml (φ q) (φ s))) (De m 8 f) = 9 * S2 m g (ga m 9 f) := by
    rw [S4, S2, mul_sum]; refine sum_congr rfl fun p _ => ?_; rw [sum_comm, mul_sum]; refine sum_congr rfl fun r _ => ?_
    --> p : ℕ;  x✝¹ : p ∈ range m;  r : ℕ;  x✝ : r ∈ range m
    --> ⊢ ∑ x ∈ range m, ∑ s ∈ range m, g p r * In ((ml (φ x)) (φ s)) * De m 8 f p x r s = 9 * (g p r * ga m 9 f p r)
    have : ∀ q ∈ range m, ∑ s ∈ range m, g p r * In (ml (φ q) (φ s)) * De m 8 f p q r s = g p r * De m 8 f p q r q := fun q a => by
      --> q : ℕ;  a : q ∈ range m
      --> ⊢ ∑ s ∈ range m, g p r * In ((ml (φ q)) (φ s)) * De m 8 f p q r s = g p r * De m 8 f p q r q
      rw [sum_congr rfl fun s b => by rw [← ip_In, o q (mem_range.1 a) s (mem_range.1 b)]]; /-> ⊢ ∑ s ∈ range m, g p r * dl q s * De m 8 f p q r s = g p r * De m 8 f p q r q -/ simp [dl, mem_range.1 a]
    rw [sum_congr rfl this, ← mul_sum, mul_left_comm]; congr 1
    --> ⊢ ∑ i ∈ range m, De m 8 f p i r i = 9 * ga m 9 f p r
    simp only [De, ga]; rw [sum_comm, mul_sum]; refine sum_congr rfl fun s _ => ?_
    --> s : Bool;  x✝ : s ∈ univ
    --> ⊢ ∑ x ∈ range m, ∑ u, ((inn m 8) ((an (x, u)) ((an (p, s)) f))) ((an (x, u)) ((an (r, s)) f)) = 9 * ((inn m 9) ((an (p, s)) f)) ((an (r, s)) f)
    have := inn_tr (m := m) 8 (an (p, s) f) (an (r, s) f); rw [sum_mds] at this; rw [this]; norm_num
  have e0 i j : TW (m := m) (sl φ φ φ i j) (comp f s0) = ψ := by unfold sl; /-> ⊢ TW (fun k => if k = i then φ else if k = j then φ else φ) (comp f s0) = ψ -/ simp only [ite_self, e]
  have e1 c i j x : TW (m := m) (sl φ (fun p => pd c (φ p)) φ i j) (comp f s0) x = fderiv ℝ ψ x (dir i c) := by unfold sl; /-> ⊢ TW (fun k => if k = i then fun p => (pd c) (φ p) else if k = j then φ else φ) (comp f s0) x = (fderiv ℝ ψ x) (dir i c) -/ simp only [ite_self, e, TW_der]
  have e2 c {i j} (n : i ≠ j) x : TW (m := m) (sl φ φ (fun p => pd c (φ p)) i j) (comp f s0) x = fderiv ℝ ψ x (dir j c) := by
    rw [e, TW_der]; congr 1; ext1 k; /-> k : Fin 10  ⊢ sl φ φ (fun p => (pd c) (φ p)) i j k = if k = j then fun p => (pd c) (φ p) else φ -/ by_cases u : k = i <;> simp [sl, u, n]
  have T1 a b a' b' := T a b a' b' (fun _ _ => 1) fun p q r s => ((HI.sw (ml (a p) (a' r))).pr (HI.sw (ml (b q) (b' s)))).cg (fun _ => one_mul _) rfl
  --> T1 : ∀ (a b a' b' : ℕ → Sw), HI volume (fun x => SP fun i j => 1 * (TW (sl φ a b i j) (comp f s0) x * TW (sl φ a' b' i j) (comp f s0) x)) (κ * S4 m (fun p q r s => In ((ml (a p)) (a' r)) * In ((ml (b q)) (b' s))) (De m 8 f))
  have N := T1 φ φ φ φ
  --> N : HI volume (fun x => SP fun i j => 1 * (TW (sl φ φ φ i j) (comp f s0) x * TW (sl φ φ φ i j) (comp f s0) x)) (κ * S4 m (fun p q r s => In ((ml (φ p)) (φ r)) * In ((ml (φ q)) (φ s))) (De m 8 f))
  have K c := T1 (fun p => pd c (φ p)) φ (fun p => pd c (φ p)) φ
  --> K : ∀ (c : Fin 3), HI volume (fun x => SP fun i j => 1 * (TW (sl φ (fun p => (pd c) (φ p)) φ i j) (comp f s0) x * TW (sl φ (fun p => (pd c) (φ p)) φ i j) (comp f s0) x)) (κ * S4 m (fun p q r s => In ((ml ((pd c) (φ p))) ((pd c) (φ r))) * In ((ml (φ q)) (φ s))) (De m 8 f))
  have S c := T1 (fun p => pd c (φ p)) φ φ (fun p => pd c (φ p))
  --> S : ∀ (c : Fin 3), HI volume (fun x => SP fun i j => 1 * (TW (sl φ (fun p => (pd c) (φ p)) φ i j) (comp f s0) x * TW (sl φ φ (fun p => (pd c) (φ p)) i j) (comp f s0) x)) (κ * S4 m (fun p q r s => In ((ml ((pd c) (φ p))) (φ r)) * In ((ml (φ q)) ((pd c) (φ s)))) (De m 8 f))
  have U := T φ φ φ φ (fun x _ => Un x) fun p q r s => ((HI.nu (ml (φ p) (φ r))).pr (HI.sw (ml (φ q) (φ s)))).cg (fun _ => (mul_assoc _ _ _).symm) rfl
  --> U : HI volume (fun x => SP fun i j => Un (x i) * (TW (sl φ φ φ i j) (comp f s0) x * TW (sl φ φ φ i j) (comp f s0) x)) (κ * S4 m (fun p q r s => NU ((ml (φ p)) (φ r)) * In ((ml (φ q)) (φ s))) (De m 8 f))
  have V := T φ φ φ φ (fun x y => ker kC ‖x-y‖) fun p q r s => HI.bk kC _ _
  --> V : HI volume (fun x => SP fun i j => ker kC ‖x i - x j‖ * (TW (sl φ φ φ i j) (comp f s0) x * TW (sl φ φ φ i j) (comp f s0) x)) (κ * S4 m (fun p q r s => ((BK kC) ((ml (φ p)) (φ r))) ((ml (φ q)) (φ s))) (De m 8 f))
  simp only [e0, e1, tr, SP_one, one_mul, ker_kC] at N K S U V
  --> N : HI volume (fun x => 9 * ∑ i, ψ x * ψ x) (κ * (9 * S2 m (fun p r => In ((ml (φ p)) (φ r))) (ga m 9 f)))
  --> K : ∀ (c : Fin 3), HI volume (fun x => 9 * ∑ i, (fderiv ℝ ψ x) (dir i c) * (fderiv ℝ ψ x) (dir i c)) (κ * (9 * S2 m (fun p r => …) (ga m 9 f)))
  --> S : ∀ (c : Fin 3), HI volume (fun x => SP fun i j => (fderiv ℝ ψ x) (dir i c) * …) …
  --> U : HI volume (fun x => 9 * ∑ i, Un (x i) * (ψ x * ψ x)) (κ * (9 * S2 m (fun p r => NU ((ml (φ p)) (φ r))) (ga m 9 f)))
  --> V : HI volume (fun x => SP fun i j => 1 / ‖x i - x j‖ * (ψ x * ψ x)) …
  have n : S2 m (fun p r => In (ml (φ p) (φ r))) (ga m 9 f) = 10 * inn m 10 f f := by
    have := inn_tr (m := m) 9 f f; rw [sum_mds, show ((9:ℕ):ℝ)+1 = 10 by norm_num] at this
    --> this : ∑ p ∈ range m, ∑ s, ((inn m 9) ((an (p, s)) f)) ((an (p, s)) f) = 10 * ((inn m (9 + 1)) f) f
    rw [← this]; refine sum_congr rfl fun q a => ?_
    --> q : ℕ;  a : q ∈ range m
    --> ⊢ ∑ r ∈ range m, (fun p r => In ((ml (φ p)) (φ r))) q r * ga m 9 f q r = ∑ s, ((inn m 9) ((an (q, s)) f)) ((an (q, s)) f)
    rw [sum_congr rfl fun s b => by beta_reduce; rw [← ip_In, o q (mem_range.1 a) s (mem_range.1 b)]]; /-> ⊢ ∑ s ∈ range m, dl q s * ga m 9 f q s = ∑ s, ((inn m 9) ((an (q, s)) f)) ((an (q, s)) f) -/ simp [dl, mem_range.1 a, ga]
  have N' : HI volume (fun x => ψ x ^ 2) (κ * inn m 10 f f) := (N.mul (1/90)).cg (fun x => by simp; ring) (by rw [n]; /-> ⊢ κ * ((inn m 10) f) f = 1 / 90 * (κ * (9 * (10 * ((inn m 10) f) f))) -/ ring)
  have K' : HI volume (kinetic Mol.mass ψ) (κ * (S2 m (fun p r => kk (φ p) (φ r)) (ga m 9 f) / 2)) := ((HI.sum univ fun c _ => K c).mul (1/18)).cg
    (fun x => by simp only [kinetic, molecule, Fin.sum_univ_three, sum_add_distrib, ← sum_div, sq]; /-> x : X  ⊢ (long) -/ ring)
    (by simp only [S2, kk_eq, ip_In, Fin.sum_univ_three, add_mul, sum_add_distrib]; ring)
  have V' : HI volume (fun x => Mol.potential x * ψ x ^ 2) _ := (((V.mul (1/2)).sub (U.mul (1/9))).add (N'.mul (nuclearRepulsion nuclei))).cg (fun x => by
    --> x : X
    --> ⊢ Mol.potential x * ψ x ^ 2 = (1 / 2 * SP fun i j => 1 / ‖x i - x j‖ * (ψ x * ψ x)) - 1 / 9 * (9 * ∑ i, Un (x i) * (ψ x * ψ x)) + nuclearRepulsion nuclei * ψ x ^ 2
    rw [SP_Iio fun i j => by rw [norm_sub_rev]]; simp only [molecule, coulomb, Un, sum_sub_distrib, ← sum_mul]; ring) rfl
  --> V' : HI volume (fun x => Mol.potential x * ψ x ^ 2) (1 / 2 * (κ * S4 m (fun p q r s => ((BK kC) ((ml (φ p)) (φ r))) ((ml (φ q)) (φ s))) (De m 8 f)) - 1 / 9 * (κ * (9 * S2 m (fun p r => NU ((ml (φ p)) (φ r))) (ga m 9 f))) + nuclearRepulsion nuclei * (κ * ((inn m 10) f) f))
  refine ⟨⟨e ▸ TW_smooth _ _, N'.1, V'.1, K'.1⟩, κ, k0, N'.2, fun h1 => (K'.add V').2.trans (by rw [h1, EE]; /-> h1 : ((inn m 10) f) f = 1  ⊢ (long) -/ ring),
    ((HI.sum univ fun c _ => (S c).mul (1/2)).cg (fun x => ?_) ?_).2⟩
  --> x : X
  --> ⊢ ∑ i, ∑ j < i, ∑ k, (fderiv ℝ ψ x) (Pi.single i (EuclideanSpace.single k 1)) * (fderiv ℝ ψ x) (Pi.single j (EuclideanSpace.single k 1)) = ∑ i, 1 / 2 * SP fun i_1 j => (fderiv ℝ ψ x) (dir i_1 i) * TW (sl φ φ (fun p => (pd i) (φ p)) i_1 j) (comp f s0) x
  · rw [sum_congr rfl fun i _ => sum_comm, sum_comm]; refine sum_congr rfl fun c _ => ?_
    --> c : Fin 3;  x✝ : c ∈ univ
    --> ⊢ ∑ x_1, ∑ x_2 < x_1, (fderiv ℝ ψ x) (Pi.single x_1 (EuclideanSpace.single c 1)) * (fderiv ℝ ψ x) (Pi.single x_2 (EuclideanSpace.single c 1)) = 1 / 2 * SP fun i j => (fderiv ℝ ψ x) (dir i c) * TW (sl φ φ (fun p => (pd c) (φ p)) i j) (comp f s0) x
    rw [SP_cg fun i j n => by rw [e2 c n], SP_Iio fun i j => mul_comm _ _]; /-> ⊢ … = 1 / 2 * (2 * ∑ i, ∑ j < i, (fderiv ℝ ψ x) (dir i c) * (fderiv ℝ ψ x) (dir j c)) -/ ring
  --> ⊢ κ * SS m φ (De m 8 f) = ∑ i, 1 / 2 * (κ * S4 m (fun p q r s => In ((ml ((pd i) (φ p))) (φ r)) * In ((ml (φ q)) ((pd i) (φ s)))) (De m 8 f))
  · simp only [SS, ip_In, Fin.sum_univ_three]; ring
end Z
end

/-! ## T3 -/
noncomputable section
open MeasureTheory Finset Real Filter Topology
set_option maxHeartbeats 600000
open Numerics (psd boys)
namespace Z
lemma kin_eq (ψ : X → ℝ) (x) : kinetic Mol.mass ψ x = ∑ i, ∑ c, fderiv ℝ ψ x (dir i c) * fderiv ℝ ψ x (dir i c) / 2 := by simp [kinetic, molecule, sq]
/-- dominated convergence, packaged -/
def DC (F : ℕ → X → ℝ) (f : X → ℝ) : Prop := (∀ n, AEStronglyMeasurable (F n) volume) ∧ (∃ b : X → ℝ, Integrable b ∧ ∀ n x, |F n x| ≤ b x) ∧ ∀ x, Tendsto (F · x) atTop (𝓝 (f x))
lemma DC.lim {F f} (h : DC F f) : Tendsto (fun n => ∫ x, F n x) atTop (𝓝 (∫ x, f x)) := by
  obtain ⟨m, ⟨b, i, l⟩, t⟩ := h
  --> m : ∀ (n : ℕ), AEStronglyMeasurable (F n) volume
  --> t : ∀ (x : X), Tendsto (fun x_1 => F x_1 x) atTop (𝓝 (f x));  b : X → ℝ;  i : Integrable b volume
  --> l : ∀ (n : ℕ) (x : X), |F n x| ≤ b x
  exact tendsto_integral_of_dominated_convergence b m i (fun n => .of_forall (l n)) (.of_forall t)
lemma DC.add {F f G g} (h : DC F f) (k : DC G g) : DC (fun n x => F n x + G n x) (fun x => f x + g x) := by
  obtain ⟨m, ⟨b, i, l⟩, t⟩ := h; obtain ⟨m', ⟨b', i', l'⟩, t'⟩ := k
  --> m : ∀ (n : ℕ), AEStronglyMeasurable (F n) volume
  --> t : ∀ (x : X), Tendsto (fun x_1 => F x_1 x) atTop (𝓝 (f x));  b : X → ℝ;  i : Integrable b volume
  --> l : ∀ (n : ℕ) (x : X), |F n x| ≤ b x;  m' : ∀ (n : ℕ), AEStronglyMeasurable (G n) volume
  --> t' : ∀ (x : X), Tendsto (fun x_1 => G x_1 x) atTop (𝓝 (g x));  b' : X → ℝ;  i' : Integrable b' volume
  --> l' : ∀ (n : ℕ) (x : X), |G n x| ≤ b' x
  exact ⟨fun n => (m n).add (m' n), ⟨b + b', i.add i', fun n x => (abs_add_le _ _).trans (add_le_add (l n x) (l' n x))⟩, fun x => (t x).add (t' x)⟩
lemma DC.half {F f} (h : DC F f) : DC (fun n x => F n x / 2) (fun x => f x / 2) := by
  obtain ⟨m, ⟨b, i, l⟩, t⟩ := h
  --> m : ∀ (n : ℕ), AEStronglyMeasurable (F n) volume
  --> t : ∀ (x : X), Tendsto (fun x_1 => F x_1 x) atTop (𝓝 (f x));  b : X → ℝ;  i : Integrable b volume
  --> l : ∀ (n : ℕ) (x : X), |F n x| ≤ b x
  exact ⟨fun n => (m n).mul_const _, ⟨b, i, fun n x => by rw [abs_div, abs_two]; linarith [l n x, abs_nonneg (F n x)]⟩, fun x => (t x).div_const _⟩
lemma DC.sum {ι} (s : Finset ι) {F : ι → ℕ → X → ℝ} {f : ι → X → ℝ} (h : ∀ i, DC (F i) (f i)) : DC (fun n x => ∑ i ∈ s, F i n x) (fun x => ∑ i ∈ s, f i x) := by
  induction s using Finset.cons_induction with
  --> ⊢ DC (fun n x => ∑ i ∈ ∅, F i n x) fun x => ∑ i ∈ ∅, f i x
  | empty => simp only [sum_empty]; /-> ⊢ DC (fun n x => 0) fun x => 0 -/ exact ⟨fun _ => aestronglyMeasurable_const, ⟨0, integrable_zero _ _ _, by simp⟩, fun _ => tendsto_const_nhds⟩
  --> a : ι;  h✝ : a ∉ s;  ih : DC (fun n x => ∑ i ∈ s, F i n x) fun x => ∑ i ∈ s, f i x
  --> ⊢ DC (fun n x => ∑ i ∈ cons a s h✝, F i n x) fun x => ∑ i ∈ cons a s h✝, f i x
  | cons a s _ ih => simp only [Finset.sum_cons]; /-> ⊢ DC (fun n x => F a n x + ∑ i ∈ s, F i n x) fun x => f a x + ∑ i ∈ s, f i x -/ exact (h a).add ih
lemma conv {ψ} (h : Nice ψ) {G : ℕ → X → ℝ} {g : X → ℝ} (dG : ∀ n, Differentiable ℝ (G n)) (dg : Differentiable ℝ g) (C : ℝ)
    (b : ∀ x ∈ tsupport ψ, (∀ n, |G n x| ≤ C) ∧ Tendsto (G · x) atTop (𝓝 (g x)) ∧ ∀ i c, (∀ n, |fderiv ℝ (G n) x (dir i c)| ≤ C) ∧
      Tendsto (fun n => fderiv ℝ (G n) x (dir i c)) atTop (𝓝 (fderiv ℝ g x (dir i c)))) :
    Tendsto (fun n => ∫ x, (G n * ψ) x ^ 2) atTop (𝓝 (∫ x, (g * ψ) x ^ 2)) ∧ Tendsto (fun n => Mol.energy (G n * ψ)) atTop (𝓝 (Mol.energy (g * ψ))) ∧
    Tendsto (fun n => momentumCorrelation (G n * ψ)) atTop (𝓝 (momentumCorrelation (g * ψ))) := by
  have A {V : X → ℝ} (i : Integrable fun x => V x * ψ x ^ 2) : DC (fun n x => V x * (G n * ψ) x ^ 2) (fun x => V x * (g * ψ) x ^ 2) := by
    simp only [Pi.mul_apply, mul_pow, mul_left_comm (V _)]
    --> ⊢ DC (fun n x => G n x ^ 2 * (V x * ψ x ^ 2)) fun x => g x ^ 2 * (V x * ψ x ^ 2)
    refine ⟨fun n => ((dG n).continuous.pow 2).aestronglyMeasurable.mul i.1, ⟨_, i.abs.const_mul (C^2), fun n x => ?_⟩, fun x => ?_⟩ <;> by_cases e : x ∈ tsupport ψ
    --> n : ℕ;  x : X;  e : x ∈ tsupport ψ
    --> ⊢ |(fun n x => G n x ^ 2 * (V x * ψ x ^ 2)) n x| ≤ C ^ 2 * |V x * ψ x ^ 2|
    · rw [abs_mul, abs_pow]; gcongr; /-> ⊢ |G n x| ≤ C -/ exact (b x e).1 n
    --> n : ℕ;  x : X;  e : x ∉ tsupport ψ
    --> ⊢ |(fun n x => G n x ^ 2 * (V x * ψ x ^ 2)) n x| ≤ C ^ 2 * |V x * ψ x ^ 2|
    · simp [image_eq_zero_of_notMem_tsupport e]
    --> x : X;  e : x ∈ tsupport ψ
    --> ⊢ Tendsto (fun x_1 => … x_1 x) atTop (𝓝 ((fun x => g x ^ 2 * (V x * ψ x ^ 2)) x))
    · exact ((b x e).2.1.pow 2).mul_const _
    --> x : X;  e : x ∉ tsupport ψ
    --> ⊢ Tendsto (fun x_1 => … x_1 x) atTop (𝓝 ((fun x => g x ^ 2 * (V x * ψ x ^ 2)) x))
    · simp [image_eq_zero_of_notMem_tsupport e]
  have D {g} (d : Differentiable ℝ g) x v : fderiv ℝ (g * ψ) x v = g x * fderiv ℝ ψ x v + ψ x * fderiv ℝ g x v := by
    rw [fderiv_mul (d x) (h.sm.differentiable (by simp) x)]; /-> ⊢ (g x • fderiv ℝ ψ x + ψ x • fderiv ℝ g x) v = g x * (fderiv ℝ ψ x) v + ψ x * (fderiv ℝ g x) v -/ simp
  have E n x i c : fderiv ℝ (G n * ψ) x (dir i c) ^ 2 ≤ 2 * C^2 * (2 * kinetic Mol.mass ψ x + ψ x ^ 2) := by
    have p i c : 0 ≤ fderiv ℝ ψ x (dir i c) * fderiv ℝ ψ x (dir i c) / 2 := div_nonneg (mul_self_nonneg _) two_pos.le
    have k := (single_le_sum (fun c _ => p i c) (mem_univ c)).trans (single_le_sum (fun i _ => sum_nonneg fun c (_ : c ∈ univ) => p i c) (mem_univ i))
    --> k : (fderiv ℝ ψ x) (dir i c) * (fderiv ℝ ψ x) (dir i c) / 2 ≤ ∑ x_1, ∑ i, (fderiv ℝ ψ x) (dir x_1 i) * (fderiv ℝ ψ x) (dir x_1 i) / 2
    rw [← kin_eq] at k; rw [D (dG n)]
    --> k : (fderiv ℝ ψ x) (dir i c) * (fderiv ℝ ψ x) (dir i c) / 2 ≤ kinetic Mol.mass ψ x
    --> ⊢ (G n x * (fderiv ℝ ψ x) (dir i c) + ψ x * (fderiv ℝ (G n) x) (dir i c)) ^ 2 ≤ …
    by_cases e : x ∈ tsupport ψ
    --> e : x ∈ tsupport ψ
    · have u := pow_le_pow_left₀ (abs_nonneg _) ((b x e).1 n) 2
      --> u : |G n x| ^ 2 ≤ C ^ 2
      have v := pow_le_pow_left₀ (abs_nonneg _) (((b x e).2.2 i c).1 n) 2
      --> v : |(fderiv ℝ (G n) x) (dir i c)| ^ 2 ≤ C ^ 2
      rw [sq_abs] at u v
      --> u : G n x ^ 2 ≤ C ^ 2;  v : (fderiv ℝ (G n) x) (dir i c) ^ 2 ≤ C ^ 2
      linarith [sq_nonneg (G n x * fderiv ℝ ψ x (dir i c) - ψ x * fderiv ℝ (G n) x (dir i c)), mul_le_mul_of_nonneg_left k (sq_nonneg C),
        mul_le_mul_of_nonneg_left u (sq_nonneg (fderiv ℝ ψ x (dir i c))), mul_le_mul_of_nonneg_left v (sq_nonneg (ψ x))]
    --> e : x ∉ tsupport ψ
    · simp [image_eq_zero_of_notMem_tsupport e, fderiv_of_notMem_tsupport ℝ e, kin_eq]
  have F x i c : Tendsto (fun n => fderiv ℝ (G n * ψ) x (dir i c)) atTop (𝓝 (fderiv ℝ (g * ψ) x (dir i c))) := by
    simp only [D (dG _), D dg]; by_cases e : x ∈ tsupport ψ
    --> e : x ∈ tsupport ψ
    --> ⊢ Tendsto (fun n => G n x * (fderiv ℝ ψ x) (dir i c) + ψ x * (fderiv ℝ (G n) x) (dir i c)) atTop (𝓝 (g x * (fderiv ℝ ψ x) (dir i c) + ψ x * (fderiv ℝ g x) (dir i c)))
    · exact ((b x e).2.1.mul_const _).add (((b x e).2.2 i c).2.const_mul _)
    --> e : x ∉ tsupport ψ
    --> ⊢ Tendsto (fun n => G n x * (fderiv ℝ ψ x) (dir i c) + ψ x * (fderiv ℝ (G n) x) (dir i c)) atTop (𝓝 (g x * (fderiv ℝ ψ x) (dir i c) + ψ x * (fderiv ℝ g x) (dir i c)))
    · simp [image_eq_zero_of_notMem_tsupport e, fderiv_of_notMem_tsupport ℝ e]
  have B i j c : DC (fun n x => fderiv ℝ (G n * ψ) x (dir i c) * fderiv ℝ (G n * ψ) x (dir j c)) (fun x => fderiv ℝ (g * ψ) x (dir i c) * fderiv ℝ (g * ψ) x (dir j c)) :=
    ⟨fun n => ((measurable_fderiv_apply_const ℝ _ _).mul (measurable_fderiv_apply_const ℝ _ _)).aestronglyMeasurable,
      ⟨_, ((h.ik.const_mul 2).add h.i0).const_mul (2*C^2), fun n x => by
        --> i j : Fin 10;  c : Fin 3;  n : ℕ;  x : X
        --> ⊢ |(fun n x => (fderiv ℝ (G n * ψ) x) (dir i c) * (fderiv ℝ (G n * ψ) x) (dir j c)) n x| ≤ 2 * C ^ 2 * ((fun x => 2 * kinetic Mol.mass ψ x) + fun x => ψ x ^ 2) x
        have u := E n x i c; have v := E n x j c; simp only [Pi.add_apply]
        --> u : (fderiv ℝ (G n * ψ) x) (dir i c) ^ 2 ≤ 2 * C ^ 2 * (2 * kinetic Mol.mass ψ x + ψ x ^ 2)
        --> v : (fderiv ℝ (G n * ψ) x) (dir j c) ^ 2 ≤ 2 * C ^ 2 * (2 * kinetic Mol.mass ψ x + ψ x ^ 2)
        --> ⊢ |…| ≤ 2 * C ^ 2 * (2 * kinetic Mol.mass ψ x + ψ x ^ 2)
        generalize fderiv ℝ (G n * ψ) x (dir i c) = p at *; generalize fderiv ℝ (G n * ψ) x (dir j c) = q at *
        --> p : ℝ;  u : p ^ 2 ≤ 2 * C ^ 2 * (2 * kinetic Mol.mass ψ x + ψ x ^ 2);  q : ℝ
        --> v : q ^ 2 ≤ 2 * C ^ 2 * (2 * kinetic Mol.mass ψ x + ψ x ^ 2)
        --> ⊢ |p * q| ≤ 2 * C ^ 2 * (2 * kinetic Mol.mass ψ x + ψ x ^ 2)
        exact abs_le.2 ⟨by linarith [sq_nonneg (p+q)], by linarith [sq_nonneg (p-q)]⟩⟩, fun x => (F x i c).mul (F x j c)⟩
  refine ⟨by simpa using (A (V := fun _ => 1) (by simpa using h.i0)).lim, ?_, (DC.sum _ fun i => DC.sum _ fun j => DC.sum _ fun c => B i j c).lim⟩
  --> ⊢ Tendsto (fun n => Mol.energy (G n * ψ)) atTop (𝓝 (Mol.energy (g * ψ)))
  simp only [Particles.energy, kin_eq]
  --> ⊢ Tendsto (fun n => ∫ (x : Fin 10 → Space), ∑ i, ∑ c, (fderiv ℝ (G n * ψ) x) (dir i c) * (fderiv ℝ (G n * ψ) x) (dir i c) / 2 + Mol.potential x * (G n * ψ) x ^ 2) atTop (𝓝 (∫ (x : Fin 10 → Space), ∑ i, ∑ c, (fderiv ℝ (g * ψ) x) (dir i c) * (fderiv ℝ (g * ψ) x) (dir i c) / 2 + Mol.potential x * (g * ψ) x ^ 2))
  exact ((DC.sum _ fun i => DC.sum _ fun c => (B i i c).half).add (A h.iv)).lim
lemma cutoff (R : ℝ) (h : 0 < R) : ∃ χ : Sw, (∀ x, |χ x| ≤ 1) ∧ (∀ x : X, ‖x‖ ≤ R → ∏ k, χ (x k) = 1) ∧ HasCompactSupport χ ∧ tsupport (fun x : X => ∏ k, χ (x k)) ⊆ Metric.closedBall 0 (2*R) := by
  let b : ContDiffBump (0 : Space) := ⟨R, 2*R, h, by linarith⟩
  refine ⟨b.hasCompactSupport.toSchwartzMap b.contDiff, fun x => (abs_of_nonneg b.nonneg).trans_le b.le_one,
    fun x k => prod_eq_one fun i _ => b.one_of_mem_closedBall (by simpa using (norm_le_pi_norm x i).trans k), b.hasCompactSupport, closure_minimal (fun x k => ?_) Metric.isClosed_closedBall⟩
  --> x : X;  k : x ∈ Function.support fun x => ∏ k, (⋯.toSchwartzMap ⋯) (x k)
  --> ⊢ x ∈ Metric.closedBall 0 (2 * R)
  rw [mem_closedBall_zero_iff, pi_norm_le_iff_of_nonneg (by positivity)]; intro i
  --> i : Fin 10  ⊢ ‖x i‖ ≤ 2 * R
  by_contra e; /-> e : ¬‖x i‖ ≤ 2 * R  ⊢ False -/ exact k (prod_eq_zero (mem_univ i) (b.zero_of_le_dist (by simpa using (not_le.1 e).le)))
lemma energy_smul (c : ℝ) (ψ : X → ℝ) : Mol.energy (c • ψ) = c^2 * Mol.energy ψ := by
  simp only [Particles.energy, ← integral_const_mul, kin_eq, fderiv_const_smul_field]; congr 1; ext x
  --> x : Fin 10 → Space
  --> ⊢ ∑ x_1, ∑ x_2, ((c • fderiv ℝ ψ) x) (dir x_1 x_2) * ((c • fderiv ℝ ψ) x) (dir x_1 x_2) / 2 + Mol.potential x * (c • ψ) x ^ 2 = c ^ 2 * (∑ i, ∑ c, (fderiv ℝ ψ x) (dir i c) * (fderiv ℝ ψ x) (dir i c) / 2 + Mol.potential x * ψ x ^ 2)
  simp only [mul_add, mul_sum, Pi.smul_apply, ContinuousLinearMap.smul_apply, smul_eq_mul]; congr 1
  --> ⊢ ∑ x_1, ∑ x_2, c * (fderiv ℝ ψ x) (dir x_1 x_2) * (c * (fderiv ℝ ψ x) (dir x_1 x_2)) / 2 = ∑ x_1, ∑ i, c ^ 2 * ((fderiv ℝ ψ x) (dir x_1 i) * (fderiv ℝ ψ x) (dir x_1 i) / 2)
  · exact sum_congr rfl fun _ _ => sum_congr rfl fun _ _ => by ring
  --> ⊢ Mol.potential x * (c * ψ x) ^ 2 = c ^ 2 * (Mol.potential x * ψ x ^ 2)
  · ring
lemma upper {m φ f} (o : ON m φ) (h : f ∈ As) (b : Bal m f) (h1 : inn m 10 f f = 1) {E} (e : EE m φ (ga m 9 f) (De m 8 f) < E) : ∃ ψ, Mol.IsState ψ ∧ Mol.energy ψ ≤ E := by
  obtain ⟨ψ, hψ⟩ : ∃ ψ, ψ = TW (m := m) (fun _ => φ) (comp f s0) := ⟨_, rfl⟩
  obtain ⟨n, κ, k0, a, c, -⟩ := tensor o h b hψ
  --> n : Nice ψ;  κ : ℝ;  k0 : 0 < κ;  a : ∫ (x : X), ψ x ^ 2 = κ * ((inn m 10) f) f
  --> c : ((inn m 10) f) f = 1 → Mol.energy ψ = κ * EE m φ (ga m 9 f) (De m 8 f)
  have P : Pauli 5 ψ := fun i j ne s x => by
    --> i j : Fin 10;  ne : i ≠ j;  s : ↑i < 5 ↔ ↑j < 5;  x : Fin 10 → Space
    --> ⊢ ψ (x ∘ ⇑(Equiv.swap i j)) = -ψ x
    rw [hψ, TW, TW, ← sum_neg_distrib]; symm
    --> ⊢ ∑ x_1, -(comp f s0 x_1 * ∏ k, (φ ↑(x_1 k)) (x k)) = ∑ I, comp f s0 I * ∏ k, (φ ↑(I k)) ((x ∘ ⇑(Equiv.swap i j)) k)
    refine Fintype.sum_equiv ((Equiv.swap i j).symm.arrowCongr (.refl _)) _ _ fun I => ?_
    --> I : Fin 10 → Fin m
    --> ⊢ -(comp f s0 I * ∏ k, (φ ↑(I k)) (x k)) = comp f s0 (((Equiv.symm (Equiv.swap i j)).arrowCongr (Equiv.refl (Fin m))) I) * ∏ k, (φ ↑(((Equiv.symm (Equiv.swap i j)).arrowCongr (Equiv.refl (Fin m))) I k)) ((x ∘ ⇑(Equiv.swap i j)) k)
    have S k : s0 (Equiv.swap i j k) = s0 k := by rw [Equiv.swap_apply_def]; /-> ⊢ s0 (if k = i then j else if k = j then i else k) = s0 k -/ split_ifs <;> simp_all only [s0]
    have := as_perm h (Equiv.swap i j) fun k => ((I k : ℕ), s0 k)
    --> this : f (List.ofFn fun k => (↑(I ((Equiv.swap i j) k)), s0 ((Equiv.swap i j) k))) = sn (Equiv.swap i j) * f (List.ofFn fun k => (↑(I k), s0 k))
    simp only [S, sn_swap ne] at this
    --> this : f (List.ofFn fun k => (↑(I ((Equiv.swap i j) k)), s0 k)) = -1 * f (List.ofFn fun k => (↑(I k), s0 k))
    rw [← Equiv.prod_comp (Equiv.swap i j), ← neg_mul, ← neg_one_mul]; /-> ⊢ -1 * comp f s0 I * ∏ i_1, (φ ↑(I ((Equiv.swap i j) i_1))) (x ((Equiv.swap i j) i_1)) = … -/ exact congrArg (· * _) this.symm
  clear hψ
  obtain ⟨χ, c1, c2, -, c3⟩ := cutoff 1 one_pos
  --> χ : Sw;  c1 : ∀ (x : Space), |χ x| ≤ 1;  c2 : ∀ (x : X), ‖x‖ ≤ 1 → ∏ k, χ (x k) = 1
  --> c3 : (tsupport fun x => ∏ k, χ (x k)) ⊆ Metric.closedBall 0 (2 * 1)
  have sm := prod_smooth fun _ => χ
  --> sm : ContDiff ℝ ↑⊤ fun x => ∏ k, χ (x k)
  have sy (σ : Pm) (x : X) : ∏ k, χ ((x ∘ σ) k) = ∏ k, χ (x k) := Equiv.prod_comp σ fun k => χ (x k)
  have bd (x : X) : |∏ k, χ (x k)| ≤ 1 := by rw [abs_prod]; /-> ⊢ ∏ x_1, |χ (x x_1)| ≤ 1 -/ exact prod_le_one (fun _ _ => abs_nonneg _) fun _ _ => c1 _
  obtain ⟨w, hw⟩ : ∃ w : X → ℝ, ∀ x : X, ∏ k, χ (x k) = w x := ⟨_, fun _ => rfl⟩
  simp only [hw] at c2 c3 sm sy bd
  --> c2 : ∀ (x : X), ‖x‖ ≤ 1 → w x = 1;  c3 : (tsupport fun x => w x) ⊆ Metric.closedBall 0 (2 * 1)
  --> sm : ContDiff ℝ ↑⊤ fun x => w x;  sy : ∀ (σ : Pm) (x : X), w (x ∘ ⇑σ) = w x
  --> bd : ∀ (x : X), |w x| ≤ 1
  have cs : HasCompactSupport w := (isCompact_closedBall _ _).of_isClosed_subset (isClosed_tsupport _) c3
  have cd := sm.continuous_fderiv (by simp)
  --> cd : Continuous (fderiv ℝ fun x => w x)
  obtain ⟨C, hC⟩ := (cs.fderiv ℝ).exists_bound_of_continuous cd
  --> C : ℝ;  hC : ∀ (x : X), ‖fderiv ℝ w x‖ ≤ C
  let t (n : ℕ) : ℝ := 1/(n+1)
  have t0 n : 0 < t n := by simp only [t]; /-> ⊢ 0 < 1 / (↑n + 1) -/ positivity
  have t1 n : t n ≤ 1 := div_le_one_of_le₀ (by simp) (by positivity)
  have tt : Tendsto t atTop (𝓝 0) := tendsto_one_div_add_atTop_nhds_zero_nat
  let G n (x : X) := w (t n • x)
  have sG n : ContDiff ℝ (⊤ : ℕ∞) (G n) := sm.comp (contDiff_const_smul _)
  have dG n x v : fderiv ℝ (G n) x v = t n * fderiv ℝ w (t n • x) v := by simp [G, fderiv_comp_smul]
  obtain ⟨A, B, -⟩ := conv n (G := G) (g := 1) (fun n => (sG n).differentiable (by simp)) (differentiable_const _) (max 1 C) fun x _ =>
    ⟨fun n => (bd _).trans (le_max_left _ _), by simpa [c2 0] using! (sm.continuous.tendsto _).comp (tt.smul_const x), fun i c => ⟨fun n => by
      --> x : X;  x✝ : x ∈ tsupport ψ;  i : Fin 10;  c : Fin 3;  n : ℕ
      --> ⊢ |(fderiv ℝ (G n) x) (dir i c)| ≤ max 1 C
      rw [dG, abs_mul, abs_of_pos (t0 n)]
      --> ⊢ t n * |(fderiv ℝ w (t n • x)) (dir i c)| ≤ max 1 C
      refine (mul_le_of_le_one_left (abs_nonneg _) (t1 n)).trans (le_max_of_le_right ?_)
      --> ⊢ |(fderiv ℝ w (t n • x)) (dir i c)| ≤ C
      simpa [Pi.norm_single] using (fderiv ℝ w _).le_of_opNorm_le (hC (t n • x)) (dir i c), by
      --> x : X;  x✝ : x ∈ tsupport ψ;  i : Fin 10;  c : Fin 3
      --> ⊢ Tendsto (fun n => (fderiv ℝ (G n) x) (dir i c)) atTop (𝓝 ((fderiv ℝ 1 x) (dir i c)))
      simpa [dG] using tt.mul (((cd.clm_apply (continuous_const (y := dir i c))).tendsto _).comp (tt.smul_const x))⟩⟩
  --> A : Tendsto (fun n => ∫ (x : X), (G n * ψ) x ^ 2) atTop (𝓝 (∫ (x : X), (1 * ψ) x ^ 2))
  --> B : Tendsto (fun n => Mol.energy (G n * ψ)) atTop (𝓝 (Mol.energy (1 * ψ)))
  rw [one_mul] at A B; rw [a, h1, mul_one] at A; rw [c h1] at B
  --> A : Tendsto (fun n => ∫ (x : X), (G n * ψ) x ^ 2) atTop (𝓝 κ)
  --> B : Tendsto (fun n => Mol.energy (G n * ψ)) atTop (𝓝 (κ * EE m φ (ga m 9 f) (De m 8 f)))
  obtain ⟨k, p, q⟩ := ((A.eventually (lt_mem_nhds k0)).and ((B.div A k0.ne').eventually (gt_mem_nhds (by rwa [mul_div_cancel_left₀ _ k0.ne'])))).exists
  --> k : ℕ;  p : 0 < ∫ (x : X), (G k * ψ) x ^ 2
  --> q : ((fun n => Mol.energy (G n * ψ)) / fun n => ∫ (x : X), (G n * ψ) x ^ 2) k < E
  refine ⟨(√(∫ x, (G k * ψ) x ^ 2))⁻¹ • (G k * ψ), ⟨ContDiff.const_smul (√(∫ x, (G k * ψ) x ^ 2))⁻¹ ((sG k).mul n.sm), ((cs.comp_smul (t0 k).ne').mul_right).smul_left (f := fun _ => _), fun i j ne s x => ?_, ?_⟩, ?_⟩
  --> i j : Fin 10;  ne : i ≠ j;  s : ↑i < 5 ↔ ↑j < 5;  x : Fin 10 → Space
  --> ⊢ ((√(∫ (x : X), (G k * ψ) x ^ 2))⁻¹ • (G k * ψ)) (x ∘ ⇑(Equiv.swap i j)) = -((√(∫ (x : X), (G k * ψ) x ^ 2))⁻¹ • (G k * ψ)) x
  · have : G k (x ∘ Equiv.swap i j) = G k x := sy (Equiv.swap i j) (t k • x)
    simp [this, P i j ne s x]
  --> ⊢ ∫ (x : Fin 10 → Space), ((√(∫ (x : X), (G k * ψ) x ^ 2))⁻¹ • (G k * ψ)) x ^ 2 = 1
  · simp only [Pi.smul_apply, smul_eq_mul, mul_pow, integral_const_mul, inv_pow, sq_sqrt p.le]; /-> ⊢ (∫ (x : X), (G k * ψ) x ^ 2)⁻¹ * ∫ (a : Fin 10 → Space), (G k * ψ) a ^ 2 = 1 -/ exact inv_mul_cancel₀ p.ne'
  --> ⊢ Mol.energy ((√(∫ (x : X), (G k * ψ) x ^ 2))⁻¹ • (G k * ψ)) ≤ E
  · rw [energy_smul, inv_pow, sq_sqrt p.le, inv_mul_eq_div]; /-> ⊢ Mol.energy (G k * ψ) / ∫ (x : X), (G k * ψ) x ^ 2 ≤ E -/ exact q.le

def EX : Submodule ℝ (X → ℝ) := Submodule.span ℝ (Set.range fun (l : X →L[ℝ] ℝ) x => exp (l x))
lemma EX_sm {p} (h : p ∈ EX) : ContDiff ℝ 1 p := by
  induction h using Submodule.span_induction with
  --> h : p ∈ Set.range fun l x => rexp (l x)
  | mem p h => obtain ⟨l, rfl⟩ := h; /-> l : X →L[ℝ] ℝ  ⊢ ContDiff ℝ 1 ((fun l x => rexp (l x)) l) -/ exact l.contDiff.exp
  --> ⊢ ContDiff ℝ 1 0
  | zero => exact contDiff_const
  --> hx✝ : x✝ ∈ Submodule.span ℝ (Set.range fun l x => rexp (l x))
  --> hy✝ : y✝ ∈ Submodule.span ℝ (Set.range fun l x => rexp (l x));  a : ContDiff ℝ 1 x✝
  --> b : ContDiff ℝ 1 y✝  ⊢ ContDiff ℝ 1 (x✝ + y✝)
  | add _ _ _ _ a b => exact a.add b
  --> c : ℝ;  hx✝ : x✝ ∈ Submodule.span ℝ (Set.range fun l x => rexp (l x));  a : ContDiff ℝ 1 x✝
  --> ⊢ ContDiff ℝ 1 (c • x✝)
  | smul c _ _ a => exact a.const_smul c
lemma weier {ψ : X → ℝ} (sm : ContDiff ℝ 1 ψ) (cs : HasCompactSupport ψ) (R : ℝ) {ε : ℝ} (e : 0 < ε) :
    ∃ p ∈ EX, ∀ x, ‖x‖ ≤ R → |p x - ψ x| ≤ ε ∧ ∀ v, ‖v‖ ≤ 1 → |fderiv ℝ p x v - fderiv ℝ ψ x v| ≤ ε := by
  obtain ⟨d1, p1, u1⟩ := Metric.uniformContinuous_iff.1 (cs.uniformContinuous_of_continuous sm.continuous) _ (half_pos e)
  --> d1 : ℝ;  p1 : d1 > 0;  u1 : ∀ ⦃a b : X⦄, dist a b < d1 → dist (ψ a) (ψ b) < ε / 2
  obtain ⟨d2, p2, u2⟩ := Metric.uniformContinuous_iff.1 ((cs.fderiv ℝ).uniformContinuous_of_continuous (sm.continuous_fderiv (by simp))) _ (half_pos e)
  --> d2 : ℝ;  p2 : d2 > 0;  u2 : ∀ ⦃a b : X⦄, dist a b < d2 → dist (fderiv ℝ ψ a) (fderiv ℝ ψ b) < ε / 2
  obtain ⟨η, sη, cη, nη, iη, bη⟩ : ∃ η : X → ℝ, ContDiff ℝ 1 η ∧ HasCompactSupport η ∧ (∀ y, 0 ≤ η y) ∧ ∫ y, η y = 1 ∧ ∀ y ∈ tsupport η, ‖y‖ < min d1 d2 := by
    have := lt_min p1 p2
    --> this : 0 < min d1 d2
    let b : ContDiffBump (0 : X) := ⟨min d1 d2 / 4, min d1 d2 / 2, by linarith, by linarith⟩
    exact ⟨b.normed volume, b.contDiff_normed (n := 1), b.hasCompactSupport_normed, b.nonneg_normed, b.integral_normed, fun y h => by
      --> y : X;  h : y ∈ tsupport (b.normed volume)
      rw [b.tsupport_normed_eq, mem_closedBall_zero_iff] at h; /-> h : ‖y‖ ≤ b.rOut -/ exact h.trans_lt (half_lt_self this)⟩
  have cd {f : X → ℝ} (s : ContDiff ℝ 1 f) v : Continuous fun y => fderiv ℝ f y v := (s.continuous_fderiv (by simp)).clm_apply continuous_const
  have I {w f : X → ℝ} (a : Continuous w) (b : HasCompactSupport w) (c : Continuous f) x : Integrable fun y => w y * f (x+y) :=
    (a.mul (c.comp (continuous_const_add x))).integrable_of_hasCompactSupport b.mul_right
  have I0 {f : X → ℝ} (c : Continuous f) x := I sη.continuous cη c x
  --> I0 : ∀ {f : X → ℝ}, Continuous f → ∀ (x : X), Integrable (fun y => η y * f (x + y)) volume
  have I1 {f : X → ℝ} (c : Continuous f) v x := I (cd sη v) (cη.fderiv_apply ℝ v) c x
  --> I1 : ∀ {f : X → ℝ}, Continuous f → ∀ (v x : X), Integrable (fun y => (fderiv ℝ η y) v * f (x + y)) volume
  have ibp {f : X → ℝ} (s : ContDiff ℝ 1 f) x v : ∫ y, η y * fderiv ℝ f (x+y) v = - ∫ y, fderiv ℝ η y v * f (x+y) := by
    have := integral_mul_fderiv_eq_neg_fderiv_mul_of_integrable (μ := volume) (f := η) (g := fun y => f (x+y)) (v := v)
    simp only [fderiv_comp_add_left] at this
    --> this : Integrable (fun x_1 => (fderiv ℝ η x_1) v * f (x + x_1)) volume → Integrable (fun x_1 => η x_1 * (fderiv ℝ f (x + x_1)) v) volume → Integrable (fun x_1 => η x_1 * f (x + x_1)) volume → (∀ x_1 ∈ tsupport fun y => f (x + y), DifferentiableAt ℝ η x_1) → (∀ x_1 ∈ tsupport η, DifferentiableAt ℝ (fun y => f (x + y)) x_1) → ∫ (x_1 : X), η x_1 * (fderiv ℝ f (x + x_1)) v = -∫ (x_1 : X), (fderiv ℝ η x_1) v * f (x + x_1)
    exact this (I1 s.continuous v x) (I0 (cd s v) x) (I0 s.continuous x) (fun y _ => sη.differentiable_one y) fun y _ => (s.differentiable_one.comp (differentiable_id.const_add x)) y
  have iN : Integrable fun y => ‖fderiv ℝ η y‖ := ((sη.continuous_fderiv (by simp)).integrable_of_hasCompactSupport (cη.fderiv ℝ)).norm
  have C0 : 0 ≤ ∫ y, ‖fderiv ℝ η y‖ := integral_nonneg fun _ => norm_nonneg _
  obtain ⟨δ, d0, hd⟩ := exists_pos_mul_lt (half_pos e) ((∫ y, ‖fderiv ℝ η y‖) + 1)
  --> δ : ℝ;  d0 : 0 < δ;  hd : ((∫ (y : X), ‖fderiv ℝ η y‖) + 1) * δ < ε / 2
  let A : Subalgebra ℝ (X → ℝ) := EX.toSubalgebra (Submodule.subset_span ⟨0, by ext; simp⟩) fun p q a b => by
    --> p q : X → ℝ;  a : p ∈ EX;  b : q ∈ EX  ⊢ p * q ∈ EX
    have := Submodule.mul_mem_mul a b; rw [EX, Submodule.span_mul_span] at this
    --> this : p * q ∈ Submodule.span ℝ ((Set.range fun l x => rexp (l x)) * Set.range fun l x => rexp (l x))
    refine Submodule.span_mono ?_ this; rintro _ ⟨_, ⟨k, rfl⟩, _, ⟨l, rfl⟩, rfl⟩; /-> k l : X →L[ℝ] ℝ  ⊢ (fun x1 x2 => x1 * x2) ((fun l x => rexp (l x)) k) ((fun l x => rexp (l x)) l) ∈ Set.range fun l x => rexp (l x) -/ exact ⟨k + l, by ext; /-> x✝ : X  ⊢ (fun l x => rexp (l x)) (k + l) x✝ = (fun x1 x2 => x1 * x2) ((fun l x => rexp (l x)) k) ((fun l x => rexp (l x)) l) x✝ -/ simp [exp_add]⟩
  obtain ⟨q, hq, aq⟩ := ContinuousMap.exists_mem_subalgebra_near_continuous_of_isCompact_of_separatesPoints (A := A.comap (ContinuousMap.coeFnAlgHom ℝ))
    (fun x y n => by
      --> x y : X;  n : x ≠ y
      --> ⊢ ∃ f ∈ (fun f => ⇑f) '' ↑(Subalgebra.comap (ContinuousMap.coeFnAlgHom ℝ) A), f x ≠ f y
      obtain ⟨l, h⟩ := SeparatingDual.exists_separating_of_ne (R := ℝ) n
      --> l : StrongDual ℝ X;  h : l x ≠ l y
      exact ⟨_, ⟨⟨fun x => exp (l x), by fun_prop⟩, (Submodule.subset_span ⟨l, rfl⟩ : _ ∈ EX), rfl⟩, by simpa using h⟩) ⟨ψ, sm.continuous⟩ (isCompact_closedBall (0 : X) (R + d1)) d0
  --> q : C(X, ℝ);  hq : q ∈ Subalgebra.comap (ContinuousMap.coeFnAlgHom ℝ) A
  --> aq : ∀ x ∈ Metric.closedBall 0 (R + d1), ‖q x - { toFun := ψ, continuous_toFun := ⋯ } x‖ < δ
  have M {q} (h : q ∈ EX) : ∃ p ∈ EX, ∀ x, p x = ∫ y, η y * q (x+y) ∧ ∀ v, fderiv ℝ p x v = ∫ y, η y * fderiv ℝ q (x+y) v := by
    induction h using Submodule.span_induction with
    | mem q h =>
      --> hq : q✝¹ ∈ Subalgebra.comap (ContinuousMap.coeFnAlgHom ℝ) A
      --> aq : ∀ x ∈ Metric.closedBall 0 (R + d1), ‖q✝¹ x - { toFun := ψ, continuous_toFun := ⋯ } x‖ < δ
      --> h : q ∈ Set.range fun l x => rexp (l x)
      refine ⟨(∫ y, η y * q y) • q, EX.smul_mem _ (Submodule.subset_span h), fun x => ?_⟩
      --> x : X
      --> ⊢ ((∫ (y : X), η y * q y) • q) x = ∫ (y : X), η y * q (x + y) ∧ ∀ (v : X), (fderiv ℝ ((∫ (y : X), η y * q y) • q) x) v = …
      obtain ⟨l, rfl⟩ := h
      --> hq : q✝ ∈ Subalgebra.comap (ContinuousMap.coeFnAlgHom ℝ) A
      --> aq : ∀ x ∈ Metric.closedBall 0 (R + d1), ‖q✝ x - { toFun := ψ, continuous_toFun := ⋯ } x‖ < δ
      --> l : X →L[ℝ] ℝ
      --> ⊢ ((∫ (y : X), η y * (fun l x => rexp (l x)) l y) • (fun l x => rexp (l x)) l) x = ∫ (y : X), η y * (fun l x => rexp (l x)) l (x + y) ∧ ∀ (v : X), (fderiv ℝ ((∫ (y : X), η y * (fun l x => rexp (l x)) l y) • (fun l x => rexp (l x)) l) x) v = ∫ (y : X), η y * (fderiv ℝ ((fun l x => rexp (l x)) l) (x + y)) v
      simp only [fderiv_const_smul_field, Pi.smul_apply, l.hasFDerivAt.exp.fderiv, ContinuousLinearMap.smul_apply, smul_eq_mul, ← integral_mul_const, map_add, exp_add]
      --> ⊢ ∫ (a : X), η a * rexp (l a) * rexp (l x) = ∫ (y : X), η y * (rexp (l x) * rexp (l y)) ∧ ∀ (v : X), ∫ (a : X), η a * rexp (l a) * (rexp (l x) * l v) = ∫ (y : X), η y * (rexp (l x) * rexp (l y) * l v)
      exact ⟨by congr 1; ext; ring, fun v => by congr 1; ext; /-> v : X  ⊢ η x✝ * rexp (l x✝) * (rexp (l x) * l v) = η x✝ * (rexp (l x) * rexp (l x✝) * l v) -/ ring⟩
    --> ⊢ ∃ p ∈ EX, ∀ (x : X), p x = ∫ (y : X), η y * 0 (x + y) ∧ ∀ (v : X), (fderiv ℝ p x) v = ∫ (y : X), η y * (fderiv ℝ 0 (x + y)) v
    | zero => exact ⟨0, EX.zero_mem, by simp⟩
    | add q r a b c d =>
      --> hq : q✝¹ ∈ Subalgebra.comap (ContinuousMap.coeFnAlgHom ℝ) A
      --> aq : ∀ x ∈ Metric.closedBall 0 (R + d1), ‖q✝¹ x - { toFun := ψ, continuous_toFun := ⋯ } x‖ < δ
      --> r : X → ℝ;  a : q ∈ Submodule.span ℝ (Set.range fun l x => rexp (l x))
      --> b : r ∈ Submodule.span ℝ (Set.range fun l x => rexp (l x))
      --> c : ∃ p ∈ EX, ∀ (x : X), p x = ∫ (y : X), η y * q (x + y) ∧ ∀ (v : X), (fderiv ℝ p x) v = ∫ (y : X), η y * (fderiv ℝ q (x + y)) v
      --> d : ∃ p ∈ EX, ∀ (x : X), p x = ∫ (y : X), η y * r (x + y) ∧ ∀ (v : X), (fderiv ℝ p x) v = ∫ (y : X), η y * (fderiv ℝ r (x + y)) v
      --> ⊢ ∃ p ∈ EX, ∀ (x : X), p x = ∫ (y : X), η y * (q + r) (x + y) ∧ ∀ (v : X), (fderiv ℝ p x) v = ∫ (y : X), η y * (fderiv ℝ (q + r) (x + y)) v
      obtain ⟨p, hp, c⟩ := c; obtain ⟨o, ho, d⟩ := d
      --> p : X → ℝ;  hp : p ∈ EX
      --> c : ∀ (x : X), p x = ∫ (y : X), η y * q (x + y) ∧ ∀ (v : X), (fderiv ℝ p x) v = ∫ (y : X), η y * (fderiv ℝ q (x + y)) v
      --> o : X → ℝ;  ho : o ∈ EX
      --> d : ∀ (x : X), o x = ∫ (y : X), η y * r (x + y) ∧ ∀ (v : X), (fderiv ℝ o x) v = …
      have a := EX_sm a; have b := EX_sm b
      --> a : ContDiff ℝ 1 q;  b : ContDiff ℝ 1 r
      refine ⟨p + o, EX.add_mem hp ho, fun x => ⟨?_, fun v => ?_⟩⟩
      --> x : X  ⊢ (p + o) x = ∫ (y : X), η y * (q + r) (x + y)
      · simp only [Pi.add_apply, mul_add, (c x).1, (d x).1]; /-> ⊢ (∫ (y : X), η y * q (x + y)) + ∫ (y : X), η y * r (x + y) = ∫ (y : X), η y * q (x + y) + η y * r (x + y) -/ exact (integral_add (I0 a.continuous x) (I0 b.continuous x)).symm
      --> x v : X  ⊢ (fderiv ℝ (p + o) x) v = ∫ (y : X), η y * (fderiv ℝ (q + r) (x + y)) v
      · simp only [fderiv_add ((EX_sm hp).differentiable_one _) ((EX_sm ho).differentiable_one _), fderiv_add (a.differentiable_one _) (b.differentiable_one _),
          ContinuousLinearMap.add_apply, mul_add, (c x).2, (d x).2]; /-> ⊢ (∫ (y : X), η y * (fderiv ℝ q (x + y)) v) + ∫ (y : X), η y * (fderiv ℝ r (x + y)) v = ∫ (y : X), η y * (fderiv ℝ q (x + y)) v + η y * (fderiv ℝ r (x + y)) v -/ exact (integral_add (I0 (cd a v) x) (I0 (cd b v) x)).symm
    | smul k q _ c =>
      --> hq : q✝¹ ∈ Subalgebra.comap (ContinuousMap.coeFnAlgHom ℝ) A
      --> aq : ∀ x ∈ Metric.closedBall 0 (R + d1), ‖q✝¹ x - { toFun := ψ, continuous_toFun := ⋯ } x‖ < δ;  k : ℝ
      --> hx✝ : q ∈ Submodule.span ℝ (Set.range fun l x => rexp (l x))
      --> c : ∃ p ∈ EX, ∀ (x : X), p x = ∫ (y : X), η y * q (x + y) ∧ ∀ (v : X), (fderiv ℝ p x) v = ∫ (y : X), η y * (fderiv ℝ q (x + y)) v
      --> ⊢ ∃ p ∈ EX, ∀ (x : X), p x = ∫ (y : X), η y * (k • q) (x + y) ∧ ∀ (v : X), (fderiv ℝ p x) v = ∫ (y : X), η y * (fderiv ℝ (k • q) (x + y)) v
      obtain ⟨p, hp, c⟩ := c
      --> p : X → ℝ;  hp : p ∈ EX
      --> c : ∀ (x : X), p x = ∫ (y : X), η y * q (x + y) ∧ ∀ (v : X), (fderiv ℝ p x) v = ∫ (y : X), η y * (fderiv ℝ q (x + y)) v
      exact ⟨k • p, EX.smul_mem _ hp, fun x => by simp [fderiv_const_smul_field, (c x).1, (c x).2, mul_left_comm _ k, integral_const_mul]⟩
  obtain ⟨p, hp, ep⟩ := M (q := q) hq
  --> p : X → ℝ;  hp : p ∈ EX
  --> ep : ∀ (x : X), p x = ∫ (y : X), η y * q (x + y) ∧ ∀ (v : X), (fderiv ℝ p x) v = ∫ (y : X), η y * (fderiv ℝ (⇑q) (x + y)) v
  have sq : ContDiff ℝ 1 q := EX_sm hq
  refine ⟨p, hp, fun x hx => ?_⟩
  --> x : X;  hx : ‖x‖ ≤ R
  have av {f : X → ℝ} (c : Continuous f) (a b : ℝ) (h : ∀ y ∈ tsupport η, |f (x+y) - a| ≤ b) : |(∫ y, η y * f (x+y)) - a| ≤ b := by
    have i := sη.continuous.integrable_of_hasCompactSupport (μ := volume) cη
    --> i : Integrable η volume
    have := norm_integral_le_of_norm_le (f := fun y => η y * f (x+y) - η y * a) (i.mul_const b) (.of_forall fun y => by
      --> y : X  ⊢ ‖η y * f (x + y) - η y * a‖ ≤ η y * b
      by_cases k : y ∈ tsupport η
      --> k : y ∈ tsupport η
      · rw [← mul_sub, norm_mul, norm_of_nonneg (nη y)]; /-> ⊢ η y * ‖f (x + y) - a‖ ≤ η y * b -/ exact mul_le_mul_of_nonneg_left (h y k) (nη y)
      --> k : y ∉ tsupport η
      · simp [image_eq_zero_of_notMem_tsupport k])
    --> this : ‖∫ (x_1 : X), η x_1 * f (x + x_1) - η x_1 * a‖ ≤ ∫ (x : X), η x * b
    rwa [integral_sub (I0 c x) (i.mul_const a), integral_mul_const, integral_mul_const, iη, one_mul, one_mul] at this
  have nq : ∀ y ∈ tsupport η, |q (x+y) - ψ (x+y)| ≤ δ := fun y k =>
    (aq _ (mem_closedBall_zero_iff.2 (norm_add_le_of_le hx ((bη y k).le.trans (min_le_left _ _))))).le
  refine ⟨(ep x).1 ▸ av q.continuous _ _ fun y k => ?_, fun v hv => ?_⟩
  --> y : X;  k : y ∈ tsupport η  ⊢ |q (x + y) - ψ x| ≤ ε
  · have : |ψ (x+y) - ψ x| < _ := u1 (a := x+y) (b := x) (by simpa using (bη y k).trans_le (min_le_left _ _))
    --> this : |ψ (x + y) - ψ x| < ε / 2
    nlinarith [abs_sub_le (q (x+y)) (ψ (x+y)) (ψ x), nq y k]
  --> v : X;  hv : ‖v‖ ≤ 1
  have a := av (cd sm v) (fderiv ℝ ψ x v) (ε/2) fun y k => by
    --> y : X;  k : y ∈ tsupport η  ⊢ |(fderiv ℝ ψ (x + y)) v - (fderiv ℝ ψ x) v| ≤ ε / 2
    have := u2 (a := x+y) (b := x) (by simpa using (bη y k).trans_le (min_le_right _ _)); rw [dist_eq_norm] at this
    --> this : ‖fderiv ℝ ψ (x + y) - fderiv ℝ ψ x‖ < ε / 2
    exact ((fderiv ℝ ψ (x+y) - fderiv ℝ ψ x).unit_le_opNorm v hv).trans this.le
  --> a : |(∫ (y : X), η y * (fderiv ℝ ψ (x + y)) v) - (fderiv ℝ ψ x) v| ≤ ε / 2
  have b := norm_integral_le_of_norm_le (f := fun y => fderiv ℝ η y v * q (x+y) - fderiv ℝ η y v * ψ (x+y)) (iN.mul_const δ) (.of_forall fun y => by
    --> y : X  ⊢ ‖(fderiv ℝ η y) v * q (x + y) - (fderiv ℝ η y) v * ψ (x + y)‖ ≤ ‖fderiv ℝ η y‖ * δ
    by_cases k : y ∈ tsupport η
    --> k : y ∈ tsupport η
    · rw [← mul_sub, norm_mul]; /-> ⊢ ‖(fderiv ℝ η y) v‖ * ‖q (x + y) - ψ (x + y)‖ ≤ ‖fderiv ℝ η y‖ * δ -/ exact mul_le_mul ((fderiv ℝ η y).unit_le_opNorm v hv) (nq y k) (norm_nonneg _) (norm_nonneg _)
    --> k : y ∉ tsupport η
    · simp [fderiv_of_notMem_tsupport ℝ k])
  --> b : ‖∫ (x_1 : X), (fderiv ℝ η x_1) v * q (x + x_1) - (fderiv ℝ η x_1) v * ψ (x + x_1)‖ ≤ ∫ (x : X), ‖fderiv ℝ η x‖ * δ
  rw [integral_sub (I1 q.continuous v x) (I1 sm.continuous v x), integral_mul_const, Real.norm_eq_abs] at b
  --> b : |(∫ (a : X), (fderiv ℝ η a) v * q (x + a)) - ∫ (a : X), (fderiv ℝ η a) v * ψ (x + a)| ≤ (∫ (a : X), ‖fderiv ℝ η a‖) * δ
  rw [(ep x).2, ibp sq]; rw [ibp sm] at a; rw [abs_le] at a b ⊢; constructor <;> linarith [a.1, a.2, b.1, b.2]
lemma ip_pos {f : Sw} (h : f ≠ 0) : 0 < ip f f := (ip_nonneg f).lt_of_ne fun e => h (by
  have := ((ml f f).continuous.ae_eq_iff_eq volume continuous_const).1 ((integral_eq_zero_iff_of_nonneg (fun x => mul_self_nonneg (f x)) (ml f f).integrable).1 e.symm)
  ext x; exact mul_self_eq_zero.1 (congrFun this x))
lemma on_ext {ι} (s : Finset ι) (g : ι → Sw) {n φ} (o : ON n φ) : ∃ m χ, n ≤ m ∧ (∀ p < n, χ p = φ p) ∧ ON m χ ∧ ∀ i ∈ s, ∃ c : ℕ → ℝ, g i = ∑ p ∈ range m, c p • χ p := by
  induction s using Finset.cons_induction with
  --> ⊢ ∃ m χ, n ≤ m ∧ (∀ p < n, χ p = φ p) ∧ ON m χ ∧ ∀ i ∈ ∅, ∃ c, g i = ∑ p ∈ range m, c p • χ p
  | empty => exact ⟨n, φ, le_rfl, by simp, o, by simp⟩
  | cons a s _ ih =>
    --> a : ι;  h✝ : a ∉ s
    --> ih : ∃ m χ, n ≤ m ∧ (∀ p < n, χ p = φ p) ∧ ON m χ ∧ ∀ i ∈ s, ∃ c, g i = ∑ p ∈ range m, c p • χ p
    --> ⊢ ∃ m χ, n ≤ m ∧ (∀ p < n, χ p = φ p) ∧ ON m χ ∧ ∀ i ∈ cons a s h✝, ∃ c, g i = ∑ p ∈ range m, c p • χ p
    obtain ⟨m, χ, l, e, o, h⟩ := ih
    --> m : ℕ;  χ : ℕ → Sw;  l : n ≤ m;  e : ∀ p < n, χ p = φ p;  o : ON m χ
    --> h : ∀ i ∈ s, ∃ c, g i = ∑ p ∈ range m, c p • χ p
    obtain ⟨v, hv⟩ : ∃ v, v = g a - ∑ p ∈ range m, ip (χ p) (g a) • χ p := ⟨_, rfl⟩
    simp only [forall_mem_cons]
    --> ⊢ ∃ m χ, n ≤ m ∧ (∀ p < n, χ p = φ p) ∧ ON m χ ∧ (∃ c, g a = ∑ p ∈ range m, c p • χ p) ∧ ∀ x ∈ s, ∃ c, g x = ∑ p ∈ range m, c p • χ p
    by_cases z : v = 0; /-> z : v = 0 -/ · exact ⟨m, χ, l, e, o, ⟨_, sub_eq_zero.1 (hv ▸ z)⟩, h⟩
    --> z : ¬v = 0
    have p := ip_pos z
    --> p : 0 < (ip v) v
    have k : ∀ q < m, ip (χ q) v = 0 := fun q a => by
      --> h✝ : a✝ ∉ s;  hv : v = g a✝ - ∑ p ∈ range m, (ip (χ p)) (g a✝) • χ p;  q : ℕ;  a : q < m
      --> ⊢ (ip (χ q)) v = 0
      rw [hv, map_sub, map_sum, sum_congr rfl fun p b => by rw [map_smul, o q a p (mem_range.1 b)]]; /-> ⊢ (ip (χ q)) (g a✝) - ∑ p ∈ range m, (ip (χ p)) (g a✝) • dl q p = 0 -/ simp [dl, a]
    have S (c : ℕ → ℝ) (t : ℝ) (w : Sw) : ∑ p ∈ range (m+1), (if p < m then c p else t) • (if p < m then χ p else w) = ∑ p ∈ range m, c p • χ p + t • w := by
      rw [sum_range_succ]; congr 1; /-> ⊢ (∑ x ∈ range m, (if x < m then c x else t) • if x < m then χ x else w) = ∑ p ∈ range m, c p • χ p -/ exacts [sum_congr rfl fun p a => by simp [mem_range.1 a], by simp]
    refine ⟨m+1, fun p => if p < m then χ p else (√(ip v v))⁻¹ • v, by omega, fun p a => by simp [a.trans_le l, e p a], fun q a r b => ?_,
      ⟨_, Eq.trans ?_ (S (fun p => ip (χ p) (g a)) √(ip v v) _).symm⟩, fun i b => ?_⟩
    --> h✝ : a✝ ∉ s;  hv : v = g a✝ - ∑ p ∈ range m, (ip (χ p)) (g a✝) • χ p;  q : ℕ;  a : q < m + 1;  r : ℕ
    --> b : r < m + 1
    --> ⊢ (ip ((fun p => if p < m then χ p else (√((ip v) v))⁻¹ • v) q)) ((fun p => if p < m then χ p else (√((ip v) v))⁻¹ • v) r) = dl q r
    · by_cases u : q < m <;> by_cases w : r < m <;> simp only [u, w, if_true, if_false, map_smul, LinearMap.smul_apply, smul_eq_mul]
      --> u : q < m;  w : r < m  ⊢ (ip (χ q)) (χ r) = dl q r
      · exact o q u r w
      --> u : q < m;  w : ¬r < m  ⊢ (√((ip v) v))⁻¹ * (ip (χ q)) v = dl q r
      · rw [k q u, dl, if_neg (by omega), mul_zero]
      --> u : ¬q < m;  w : r < m  ⊢ (√((ip v) v))⁻¹ * (ip v) (χ r) = dl q r
      · rw [ip_comm v (χ r), k r w, dl, if_neg (by omega), mul_zero]
      --> u : ¬q < m;  w : ¬r < m  ⊢ (√((ip v) v))⁻¹ * ((√((ip v) v))⁻¹ * (ip v) v) = dl q r
      · rw [dl, if_pos (by omega), ← mul_assoc, ← mul_inv, mul_self_sqrt p.le, inv_mul_cancel₀ p.ne']
    --> ⊢ g a = ∑ p ∈ range m, (ip (χ p)) (g a) • χ p + √((ip v) v) • (√((ip v) v))⁻¹ • v
    · rw [smul_inv_smul₀ (by positivity), hv]; /-> ⊢ g a = ∑ p ∈ range m, (ip (χ p)) (g a) • χ p + (g a - ∑ p ∈ range m, (ip (χ p)) (g a) • χ p) -/ abel
    --> i : ι;  b : i ∈ s
    --> ⊢ ∃ c, g i = ∑ p ∈ range (m + 1), c p • (fun p => if p < m then χ p else (√((ip v) v))⁻¹ • v) p
    · obtain ⟨c, hc⟩ := h i b; /-> c : ℕ → ℝ;  hc : g i = ∑ p ∈ range m, c p • χ p -/ exact ⟨_, Eq.trans (by simpa using hc) (S c 0 _).symm⟩
def Alt (F : X → ℝ) (x : X) : ℝ := ∑ σ : Pm, (sn σ * dl (s0 ∘ σ) s0) * F (x ∘ σ)
lemma alt_tensor {ι} (s : Finset ι) (a : ι → ℝ) (g : ι → Fin 10 → Sw) {n φ} (o : ON n φ) : ∃ m χ f, n ≤ m ∧ (∀ p < n, χ p = φ p) ∧ ON m χ ∧ f ∈ As ∧ Bal m f ∧
    Alt (fun x => ∑ t ∈ s, a t * ∏ k, g t k (x k)) = TW (m := m) (fun _ => χ) (comp f s0) := by
  obtain ⟨m, χ, l, e, o, h⟩ := on_ext (s ×ˢ univ) (fun t => g t.1 t.2) o
  --> m : ℕ;  χ : ℕ → Sw;  l : n ≤ m;  e : ∀ p < n, χ p = φ p;  o : ON m χ
  --> h : ∀ i ∈ s ×ˢ univ, ∃ c, g i.1 i.2 = ∑ p ∈ range m, c p • χ p
  choose! c hc using h
  --> c : ι × Fin 10 → ℕ → ℝ;  hc : ∀ i ∈ s ×ˢ univ, g i.1 i.2 = ∑ p ∈ range m, c i p • χ p
  let C (Y : Fin 10 → Md) : ℝ := dl (fun k => (Y k).2) s0 * ∑ t ∈ s, a t * ∏ k, c (t, k) (Y k).1
  let f : Fk := fun l => if l.length = 10 then ∑ σ : Pm, sn σ * C fun k => l.getD (σ k) default else 0
  have F z (I : Fin 10 → Fin m) : comp f z I = ∑ σ : Pm, sn σ * C fun k => (I (σ k), z (σ k)) := by
    simp only [comp, f, List.length_ofFn, if_true, List.getD_eq_getElem?_getD, List.getElem?_ofFn, Fin.is_lt, dite_true, Option.getD_some, Fin.eta]
  refine ⟨m, χ, f, l, e, o, fun k x y l => ?_, fun z => or_iff_not_imp_left.2 fun k I => ?_, funext fun x => ?_⟩
  --> k : List Md;  x y : Md;  l : List Md  ⊢ f (k ++ x :: y :: l) = -f (k ++ y :: x :: l)
  · simp only [f, List.length_append, List.length_cons]; split_ifs with q; swap; /-> q : ¬k.length + (l.length + 1 + 1) = 10  ⊢ 0 = -0 -/ · simp
    --> q : k.length + (l.length + 1 + 1) = 10
    --> ⊢ (∑ σ, sn σ * C fun k_1 => (k ++ x :: y :: l).getD (↑(σ k_1)) default) = -∑ σ, sn σ * C fun k_1 => (k ++ y :: x :: l).getD (↑(σ k_1)) default
    let i : Fin 10 := ⟨k.length, by omega⟩; let j : Fin 10 := ⟨k.length+1, by omega⟩
    have S (t : Fin 10) : (k ++ y :: x :: l).getD (Equiv.swap i j t) default = (k ++ x :: y :: l).getD t default := by
      rw [Equiv.swap_apply_def]; split_ifs with u v
      --> u : t = i  ⊢ (k ++ y :: x :: l).getD (↑j) default = (k ++ x :: y :: l).getD (↑t) default
      · simp [u, i, j]
      --> u : ¬t = i;  v : t = j  ⊢ (k ++ y :: x :: l).getD (↑i) default = (k ++ x :: y :: l).getD (↑t) default
      · simp [v, i, j]
      --> u : ¬t = i;  v : ¬t = j
      --> ⊢ (k ++ y :: x :: l).getD (↑t) default = (k ++ x :: y :: l).getD (↑t) default
      · simp only [i, j, Fin.ext_iff] at u v
        --> u : ¬↑t = k.length;  v : ¬↑t = k.length + 1
        simp only [List.getD_eq_getElem?_getD, List.getElem?_append, List.getElem?_cons]; /-> ⊢ (if ↑t < k.length then k[↑t]? else if ↑t - k.length = 0 then some y else if ↑t - k.length - 1 = 0 then some x else l[↑t - k.length - 1 - 1]?).getD default = (if ↑t < k.length then k[↑t]? else if ↑t - k.length = 0 then some x else if ↑t - k.length - 1 = 0 then some y else l[↑t - k.length - 1 - 1]?).getD default -/ split_ifs <;> first | omega | rfl
    rw [← sum_neg_distrib]; refine Fintype.sum_equiv (Equiv.mulLeft (Equiv.swap i j)) _ _ fun σ => ?_
    --> σ : Equiv.Perm (Fin 10)
    --> ⊢ (sn σ * …) = -(sn ((Equiv.mulLeft (Equiv.swap i j)) σ) * C fun k_1 => (k ++ y :: x :: l).getD (↑(((Equiv.mulLeft (Equiv.swap i j)) σ) k_1)) default)
    simp only [Equiv.coe_mulLeft, Equiv.Perm.mul_apply, S, sn_mul, sn_swap (show i ≠ j by simp [i, j])]; /-> ⊢ … = -(-1 * sn σ * C fun k_1 => (k ++ x :: y :: l).getD (↑(σ k_1)) default) -/ ring
  --> z : Fin 10 → Bool;  k : ¬∃ σ, s0 = fun k => z (σ k);  I : Fin 10 → Fin m  ⊢ comp f z I = 0
  · rw [F]; /-> ⊢ (∑ σ, sn σ * C fun k => (↑(I (σ k)), z (σ k))) = 0 -/ exact sum_eq_zero fun σ _ => by simp only [C, dl, if_neg fun u : _ = s0 => k ⟨σ, u.symm⟩, zero_mul, mul_zero]
  --> x : X  ⊢ Alt (fun x => ∑ t ∈ s, a t * ∏ k, (g t k) (x k)) x = TW (fun x => χ) (comp f s0) x
  · simp only [Alt, TW, F, sum_mul]; rw [sum_comm]; refine sum_congr rfl fun σ _ => ?_
    --> σ : Pm;  x✝ : σ ∈ univ
    --> ⊢ sn σ * dl (s0 ∘ ⇑σ) s0 * ∑ t ∈ s, a t * ∏ k, (g t k) ((x ∘ ⇑σ) k) = ∑ x_1, (sn σ * C fun k => (↑(x_1 (σ k)), s0 (σ k))) * ∏ x_2, (χ ↑(x_1 x_2)) (x x_2)
    simp only [C, mul_assoc, ← mul_sum]; refine congrArg _ (congrArg _ ?_)
    --> ⊢ … = ∑ i, (∑ x ∈ s, a x * ∏ x_1, c (x, x_1) ↑(i (σ x_1))) * ∏ x_1, (χ ↑(i x_1)) (x x_1)
    simp only [sum_mul]; rw [sum_comm]; refine sum_congr rfl fun t ht => ?_
    --> t : ι;  ht : t ∈ s
    --> ⊢ a t * ∏ k, (g t k) ((x ∘ ⇑σ) k) = ∑ x_1, (a t * ∏ x, c (t, x) ↑(x_1 (σ x))) * ∏ x_2, (χ ↑(x_1 x_2)) (x x_2)
    have G k : g t k = ∑ p : Fin m, c (t, k) p • χ p := (hc (t, k) (by simpa)).trans (sum_range _)
    simp only [G, SchwartzMap.sum_apply, SchwartzMap.smul_apply, smul_eq_mul, Fintype.prod_sum, mul_sum, prod_mul_distrib, mul_assoc]; symm
    --> ⊢ ∑ x_1, a t * ((∏ x, c (t, x) ↑(x_1 (σ x))) * ∏ x_2, (χ ↑(x_1 x_2)) (x x_2)) = ∑ i, a t * ((∏ x, c (t, x) ↑(i x)) * ∏ x_1, (χ ↑(i x_1)) ((x ∘ ⇑σ) x_1))
    exact Fintype.sum_equiv (σ.symm.arrowCongr (.refl _)) _ _ fun I => by rw [← Equiv.prod_comp σ fun k => χ (I k) (x k)]; /-> I : Fin 10 → Fin m  ⊢ a t * ((∏ x, c (t, x) ↑(I (σ x))) * ∏ i, (χ ↑(I (σ i))) (x (σ i))) = a t * ((∏ x, c (t, x) ↑(((Equiv.symm σ).arrowCongr (Equiv.refl (Fin m))) I x)) * ∏ x_1, (χ ↑(((Equiv.symm σ).arrowCongr (Equiv.refl (Fin m))) I x_1)) ((x ∘ ⇑σ) x_1)) -/ rfl
lemma pauli_perm {ψ : X → ℝ} (h : Pauli 5 ψ) (σ : Pm) (e : s0 ∘ σ = s0) (x : X) : sn σ * ψ (x ∘ σ) = ψ x := by
  induction hn : σ.support.card using Nat.strong_induction_on generalizing σ x with
  | _ n ih =>
    --> n : ℕ
    --> ih : ∀ m < n, ∀ (σ : Pm), s0 ∘ ⇑σ = s0 → ∀ (x : X), #(Equiv.Perm.support σ) = m → sn σ * ψ (x ∘ ⇑σ) = ψ x
    --> hn : #(Equiv.Perm.support σ) = n
    by_cases k : ∀ i, σ i = i; /-> k : ∀ (i : Fin 10), σ i = i -/ · obtain rfl : σ = 1 := Equiv.ext k; /-> ⊢ sn 1 * ψ (x ∘ ⇑1) = ψ x -/ simp [sn_one]
    --> k : ¬∀ (i : Fin 10), σ i = i
    obtain ⟨i, hi⟩ := not_forall.1 k
    --> i : Fin 10;  hi : ¬σ i = i
    have s j : s0 (σ j) = s0 j := congrFun e j
    have S k : s0 (Equiv.swap i (σ i) k) = s0 k := by rw [Equiv.swap_apply_def]; /-> ⊢ s0 (if k = i then σ i else if k = σ i then i else k) = s0 k -/ split_ifs with a b <;> simp only [*]
    have := ih _ (hn ▸ Equiv.Perm.card_support_swap_mul hi) (Equiv.swap i (σ i) * σ) (funext fun j => (S (σ j)).trans (s j)) (x ∘ Equiv.swap i (σ i)) rfl
    --> this : sn (Equiv.swap i (σ i) * σ) * ψ ((x ∘ ⇑(Equiv.swap i (σ i))) ∘ ⇑(Equiv.swap i (σ i) * σ)) = ψ (x ∘ ⇑(Equiv.swap i (σ i)))
    rw [h i (σ i) (Ne.symm hi) (by simpa [s0] using (s i).symm), sn_mul, sn_swap (Ne.symm hi)] at this
    --> this : -1 * sn σ * ψ ((x ∘ ⇑(Equiv.swap i (σ i))) ∘ ⇑(Equiv.swap i (σ i) * σ)) = -ψ x
    simpa [Function.comp_def] using this
lemma nice_prod (χ : Sw) : Nice fun x : X => ∏ k, χ (x k) := by
  have I (g : Fin 10 → Sw) : Integrable fun x : X => (∏ k, g k (x k)) * ∏ k, g k (x k) := by
    simp only [← prod_mul_distrib]; /-> ⊢ Integrable (fun x => ∏ x_1, (g x_1) (x x_1) * (g x_1) (x x_1)) volume -/ exact Integrable.fintype_prod fun k => (ml (g k) (g k)).integrable
  have J {K : Space → Space → ℝ} {v} (h : HI v2 (fun z => K z.1 z.2 * (ml χ χ z.1 * ml χ χ z.2)) v) {i j} (e : i ≠ j) :
      Integrable fun x : X => K (x i) (x j) * (∏ k, χ (x k))^2 := ((HI.pair e h fun _ => ml χ χ).cg (fun x => by
    --> K : Space → Space → ℝ;  v : ℝ;  h : HI v2 (fun z => K z.1 z.2 * (((ml χ) χ) z.1 * ((ml χ) χ) z.2)) v
    --> i j : Fin 10;  e : i ≠ j;  x : Fin (8 + 2) → Space
    --> ⊢ K (x i) (x j) * (∏ k, χ (x k)) ^ 2 = K (x i, x j).1 (x i, x j).2 * (((ml χ) χ) (x i, x j).1 * ((ml χ) χ) (x i, x j).2) * ∏ k, if k = i ∨ k = j then 1 else ((ml χ) χ) (x k)
    have A k : χ (x k)^2 = (if k = i then ml χ χ (x k) else 1) * (if k = j then ml χ χ (x k) else 1) * if k = i ∨ k = j then 1 else ml χ χ (x k) := by
      by_cases u : k = i; · simp [sq, u, e]
      --> u : ¬k = i
      by_cases v : k = j <;> simp [sq, u, v, Ne.symm e]
    simp only [← prod_pow, A, prod_mul_distrib, prod_ite_eq', mem_univ, if_true]; ring) rfl).1
  have i0 := I fun _ => χ; simp only [← sq] at i0
  --> i0 : Integrable (fun x => (∏ k, χ (x k)) ^ 2) volume
  refine ⟨prod_smooth _, i0, ?_, ?_⟩
  --> ⊢ Integrable (fun x => Mol.potential x * (∏ k, χ (x k)) ^ 2) volume
  · simp only [molecule, coulomb, add_mul, sum_mul, sub_mul]
    --> ⊢ Integrable (fun x => ∑ x_1, (∑ i < x_1, 1 / ‖x x_1 - x i‖ * (∏ k, χ (x k)) ^ 2 - (List.map (fun n => n.1 / ‖x x_1 - n.2‖) nuclei).sum * (∏ k, χ (x k)) ^ 2) + nuclearRepulsion nuclei * (∏ k, χ (x k)) ^ 2) volume
    refine (integrable_finset_sum _ fun i _ => (integrable_finset_sum _ fun j h => ?_).sub ?_).add (i0.const_mul _)
    --> i : Fin 10;  x✝ : i ∈ univ;  j : Fin 10;  h : j ∈ Iio i
    --> ⊢ Integrable (fun a => 1 / ‖a i - a j‖ * (∏ k, χ (a k)) ^ 2) volume
    · simpa only [ker_kC] using J (K := fun x y => ker kC ‖x-y‖) (HI.bk kC _ _) (mem_Iio.1 h).ne'
    --> i : Fin 10;  x✝ : i ∈ univ
    --> ⊢ Integrable (fun x => (List.map (fun n => n.1 / ‖x i - n.2‖) nuclei).sum * (∏ k, χ (x k)) ^ 2) volume
    · obtain ⟨j, e⟩ := exists_ne i
      --> j : Fin 10;  e : j ≠ i
      exact J (K := fun x _ => Un x) (((HI.nu (ml χ χ)).pr (HI.sw (ml χ χ))).cg (fun _ => (mul_assoc _ _ _).symm) rfl) e.symm
  --> ⊢ Integrable (kinetic Mol.mass fun x => ∏ k, χ (x k)) volume
  · have e : (fun x : X => ∏ k, χ (x k)) = TW (m := 1) (fun _ _ => χ) fun _ => 1 := by ext x; /-> x : X  ⊢ ∏ k, χ (x k) = TW (fun x x_1 => χ) (fun x => 1) x -/ simp [TW]
    rw [funext (kin_eq _), e]; simp only [TW_der]; simp only [TW, Fintype.sum_unique, one_mul]
    --> ⊢ Integrable (fun x => ∑ x_1, ∑ x_2, ((∏ x_3, ((if x_3 = x_1 then fun p => (pd x_2) χ else fun x => χ) ↑(default x_3)) (x x_3)) * ∏ x_3, ((if x_3 = x_1 then fun p => (pd x_2) χ else fun x => χ) ↑(default x_3)) (x x_3)) / 2) volume
    exact integrable_finset_sum _ fun i _ => integrable_finset_sum _ fun c _ => (I _).div_const 2
lemma lower {n φ} (o : ON n φ) {L t : ℝ} (H : ∀ m χ f, n ≤ m → (∀ p < n, χ p = φ p) → ON m χ → f ∈ As → Bal m f → inn m 10 f f = 1 → L ≤ EE m χ (ga m 9 f) (De m 8 f) + t * SS m χ (De m 8 f))
    {ψ} (s : Mol.IsState ψ) : L ≤ Mol.energy ψ + t * momentumCorrelation ψ := by
  obtain ⟨sm, cs, P, n1⟩ := s
  --> sm : ContDiff ℝ (↑⊤) ψ;  cs : HasCompactSupport ψ;  P : Mol.Allowed ψ
  --> n1 : ∫ (x : Fin 10 → Space), ψ x ^ 2 = 1
  have s1 : ContDiff ℝ 1 ψ := sm.of_le (by simp)
  obtain ⟨R, R0, hR⟩ := cs.exists_pos_le_norm
  --> R : ℝ;  R0 : 0 < R;  hR : ∀ (x : Fin 10 → Space), R ≤ ‖x‖ → ψ x = 0
  obtain ⟨χ, -, c2, c0, c3⟩ := cutoff R R0
  --> χ : Sw;  c2 : ∀ (x : X), ‖x‖ ≤ R → ∏ k, χ (x k) = 1;  c0 : HasCompactSupport ⇑χ
  --> c3 : (tsupport fun x => ∏ k, χ (x k)) ⊆ Metric.closedBall 0 (2 * R)
  have W := nice_prod χ
  --> W : Nice fun x => ∏ k, χ (x k)
  choose p hp ap using fun k : ℕ => weier s1 cs (2*R) (ε := 1/(k+1)) (by positivity)
  --> p : ℕ → X → ℝ;  hp : ∀ (k : ℕ), p k ∈ EX
  --> ap : ∀ (k : ℕ) (x : X), ‖x‖ ≤ 2 * R → |p k x - ψ x| ≤ 1 / (↑k + 1) ∧ ∀ (v : X), ‖v‖ ≤ 1 → |(fderiv ℝ (p k) x) v - (fderiv ℝ ψ x) v| ≤ 1 / (↑k + 1)
  let w (σ : Pm) := sn σ * dl (s0 ∘ σ) s0
  let π' (σ : Pm) : X →L[ℝ] X := .pi fun k => .proj (σ k)
  have nπ (σ : Pm) (x : X) : ‖x ∘ σ‖ ≤ ‖x‖ := (pi_norm_le_iff_of_nonneg (norm_nonneg _)).2 fun _ => norm_le_pi_norm x _
  have dA {F} (d : ContDiff ℝ 1 F) x : HasFDerivAt (Alt F) (∑ σ, w σ • (fderiv ℝ F (x ∘ σ)).comp (π' σ)) x :=
    HasFDerivAt.fun_sum fun σ _ => ((d.differentiable_one _).hasFDerivAt.comp x (π' σ).hasFDerivAt).const_mul _
  have dA' {F} (d : ContDiff ℝ 1 F) x v : fderiv ℝ (Alt F) x v = ∑ σ, w σ * fderiv ℝ F (x ∘ σ) (v ∘ σ) := by
    rw [(dA d x).fderiv, ContinuousLinearMap.sum_apply]; /-> ⊢ ∑ i, (w i • fderiv ℝ F (x ∘ ⇑i) ∘SL π' i) v = ∑ σ, w σ * (fderiv ℝ F (x ∘ ⇑σ)) (v ∘ ⇑σ) -/ exact sum_congr rfl fun _ _ => rfl
  obtain ⟨C0, h0⟩ := cs.exists_bound_of_continuous sm.continuous
  --> C0 : ℝ;  h0 : ∀ (x : Fin 10 → Space), ‖ψ x‖ ≤ C0
  obtain ⟨C1, h1⟩ := (cs.fderiv ℝ).exists_bound_of_continuous (s1.continuous_fderiv (by simp))
  --> C1 : ℝ;  h1 : ∀ (x : Fin 10 → Space), ‖fderiv ℝ ψ x‖ ≤ C1
  have K (a : ℕ → Pm → ℝ) (b : Pm → ℝ) (u : ∀ σ, |b σ| ≤ max C0 C1) (v : ∀ (k : ℕ) σ, |a k σ - b σ| ≤ 1/(k+1)) :
      (∀ k, |∑ σ, w σ * a k σ| ≤ ∑ σ, |w σ| * (max C0 C1 + 1)) ∧ Tendsto (fun k => ∑ σ, w σ * a k σ) atTop (𝓝 (∑ σ, w σ * b σ)) := by
    refine ⟨fun k => (abs_sum_le_sum_abs _ _).trans (sum_le_sum fun σ _ => ?_), tendsto_finset_sum _ fun σ _ => Tendsto.const_mul _ ?_⟩
    --> k : ℕ;  σ : Pm;  x✝ : σ ∈ univ  ⊢ |w σ * a k σ| ≤ |w σ| * (max C0 C1 + 1)
    · have : 1/((k:ℝ)+1) ≤ 1 := div_le_one_of_le₀ (by simp) (by positivity)
      rw [abs_mul]; gcongr; /-> ⊢ |a k σ| ≤ max C0 C1 + 1 -/ linarith [u σ, v k σ, abs_sub_abs_le_abs_sub (a k σ) (b σ)]
    --> σ : Pm;  x✝ : σ ∈ univ  ⊢ Tendsto (fun k => a k σ) atTop (𝓝 (b σ))
    · exact tendsto_iff_norm_sub_tendsto_zero.2 (squeeze_zero (fun _ => norm_nonneg _) (v · σ) tendsto_one_div_add_atTop_nhds_zero_nat)
  obtain ⟨A, B, C⟩ := conv W (G := fun k => Alt (p k)) (g := Alt ψ) (fun k x => (dA (EX_sm (hp k)) x).differentiableAt) (fun x => (dA s1 x).differentiableAt) (∑ σ, |w σ| * (max C0 C1 + 1)) fun x hx => by
    --> x : X;  hx : x ∈ tsupport fun x => ∏ k, χ (x k)
    --> ⊢ (∀ (n : ℕ), |Alt (p n) x| ≤ ∑ σ, |w σ| * (max C0 C1 + 1)) ∧ Tendsto (fun x_1 => Alt (p x_1) x) atTop (𝓝 (Alt ψ x)) ∧ ∀ (i : Fin 10) (c : Fin 3), (∀ (n : ℕ), |(fderiv ℝ (Alt (p n)) x) (dir i c)| ≤ ∑ σ, |w σ| * (max C0 C1 + 1)) ∧ Tendsto (fun n => (fderiv ℝ (Alt (p n)) x) (dir i c)) atTop (𝓝 ((fderiv ℝ (Alt ψ) x) (dir i c)))
    have b σ := (nπ σ x).trans (mem_closedBall_zero_iff.1 (c3 hx))
    --> b : ∀ (σ : Pm), ‖x ∘ ⇑σ‖ ≤ 2 * R
    have := K (fun k σ => p k (x ∘ σ)) (fun σ => ψ (x ∘ σ)) (fun _ => le_max_of_le_left (h0 _)) fun k σ => (ap k _ (b σ)).1
    --> this : (∀ (k : ℕ), |∑ σ, w σ * p k (x ∘ ⇑σ)| ≤ ∑ σ, |w σ| * (max C0 C1 + 1)) ∧ Tendsto (fun k => ∑ σ, w σ * p k (x ∘ ⇑σ)) atTop (𝓝 (∑ σ, w σ * ψ (x ∘ ⇑σ)))
    refine ⟨this.1, this.2, fun i c => ?_⟩
    --> i : Fin 10;  c : Fin 3
    have v σ := (nπ σ (dir i c)).trans (show _ ≤ 1 by simp [Pi.norm_single])
    --> v : ∀ (σ : Pm), ‖dir i c ∘ ⇑σ‖ ≤ 1
    simp only [dA' (EX_sm (hp _)), dA' s1]
    --> ⊢ (∀ (n : ℕ), |∑ σ, w σ * (fderiv ℝ (p n) (x ∘ ⇑σ)) (dir i c ∘ ⇑σ)| ≤ ∑ σ, |w σ| * (max C0 C1 + 1)) ∧ Tendsto (fun n => ∑ σ, w σ * (fderiv ℝ (p n) (x ∘ ⇑σ)) (dir i c ∘ ⇑σ)) atTop (𝓝 (∑ σ, w σ * (fderiv ℝ ψ (x ∘ ⇑σ)) (dir i c ∘ ⇑σ)))
    exact K _ _ (fun σ => le_max_of_le_right (((fderiv ℝ ψ _).unit_le_opNorm _ (v σ)).trans (h1 _))) fun k σ => (ap k _ (b σ)).2 _ (v σ)
  --> A : Tendsto (fun n => ∫ (x : X), (Alt (p n) * fun x => ∏ k, χ (x k)) x ^ 2) atTop (𝓝 (∫ (x : X), (Alt ψ * fun x => ∏ k, χ (x k)) x ^ 2))
  --> B : Tendsto (fun n => Mol.energy (Alt (p n) * fun x => ∏ k, χ (x k))) atTop (𝓝 (Mol.energy (Alt ψ * fun x => ∏ k, χ (x k))))
  --> C : Tendsto (fun n => momentumCorrelation (Alt (p n) * fun x => ∏ k, χ (x k))) atTop (𝓝 (momentumCorrelation (Alt ψ * fun x => ∏ k, χ (x k))))
  obtain ⟨g, g0, hg⟩ : ∃ g : ℝ, 0 < g ∧ Alt ψ * (fun x : X => ∏ k, χ (x k)) = g • ψ := by
    refine ⟨∑ σ : Pm, dl (s0 ∘ σ) s0, sum_pos' (fun _ _ => by unfold dl; positivity) ⟨1, mem_univ _, by simp⟩, funext fun x => ?_⟩
    --> x : X  ⊢ (Alt ψ * fun x => ∏ k, χ (x k)) x = ((∑ σ, dl (s0 ∘ ⇑σ) s0) • ψ) x
    have : ψ x * ∏ k, χ (x k) = ψ x := by rcases le_total ‖x‖ R with h | h; /-> h : ‖x‖ ≤ R -/ exacts [by rw [c2 x h, mul_one], by simp [hR x h]]
    simp only [Pi.mul_apply, Pi.smul_apply, smul_eq_mul, Alt, sum_mul]; refine sum_congr rfl fun σ _ => ?_
    --> σ : Pm;  x✝ : σ ∈ univ  ⊢ sn σ * dl (s0 ∘ ⇑σ) s0 * ψ (x ∘ ⇑σ) * ∏ k, χ (x k) = dl (s0 ∘ ⇑σ) s0 * ψ x
    unfold dl; split_ifs with e; swap; /-> e : ¬s0 ∘ ⇑σ = s0  ⊢ sn σ * 0 * ψ (x ∘ ⇑σ) * ∏ k, χ (x k) = 0 * ψ x -/ · ring
    --> e : s0 ∘ ⇑σ = s0  ⊢ sn σ * 1 * ψ (x ∘ ⇑σ) * ∏ k, χ (x k) = 1 * ψ x
    rw [mul_one, pauli_perm P σ e, this, one_mul]
  have Ss (c : ℝ) (ψ : X → ℝ) : momentumCorrelation (c • ψ) = c^2 * momentumCorrelation ψ := by
    simp only [momentumCorrelation, ← integral_const_mul, fderiv_const_smul_field, mul_sum, Pi.smul_apply, ContinuousLinearMap.smul_apply, smul_eq_mul, mul_mul_mul_comm c _ c, ← sq]
  have Ns (c : ℝ) (ψ : X → ℝ) : ∫ x, (c • ψ) x ^ 2 = c^2 * ∫ x, ψ x ^ 2 := by simp [mul_pow, integral_const_mul]
  rw [hg] at A B C; rw [Ns, n1, mul_one] at A; rw [energy_smul] at B; rw [Ss] at C
  --> C : Tendsto … atTop (𝓝 (g ^ 2 * momentumCorrelation ψ))
  --> B : Tendsto (fun n => Mol.energy (Alt (p n) * fun x => ∏ k, χ (x k))) atTop (𝓝 (g ^ 2 * Mol.energy ψ))
  --> A : Tendsto (fun n => ∫ (x : X), (Alt (p n) * fun x => ∏ k, χ (x k)) x ^ 2) atTop (𝓝 (g ^ 2))
  have g2 := pow_pos g0 2
  --> g2 : 0 < g ^ 2
  have := le_of_tendsto_of_tendsto (A.mul_const L) (B.add (C.const_mul t)) ((A.eventually (lt_mem_nhds g2)).mono fun k pos => by
    --> k : ℕ;  pos : 0 < ∫ (x : X), (Alt (p k) * fun x => ∏ k, χ (x k)) x ^ 2
    --> ⊢ (fun x => (∫ (x_1 : X), (Alt (p x) * fun x => ∏ k, χ (x k)) x_1 ^ 2) * L) k ≤ (fun x => Mol.energy (Alt (p x) * fun x => ∏ k, χ (x k)) + t * momentumCorrelation (Alt (p x) * fun x => ∏ k, χ (x k))) k
    obtain ⟨c, hc⟩ := Finsupp.mem_span_range_iff_exists_finsupp.1 (hp k)
    --> c : (X →L[ℝ] ℝ) →₀ ℝ;  hc : (c.sum fun i a => a • fun x => rexp (i x)) = p k
    have ex (l : X →L[ℝ] ℝ) (i : Fin 10) : ∃ g : Sw, ∀ y, g y = exp (l (Pi.single i y)) * χ y :=
      ⟨(c0.mul_left (f := fun y => exp (l (Pi.single i y)))).toSchwartzMap ((l.comp (.single ℝ (fun _ => Space) i)).contDiff.exp.mul (χ.smooth _)), fun _ => rfl⟩
    choose u hu using ex
    --> u : (X →L[ℝ] ℝ) → Fin 10 → Sw
    --> hu : ∀ (l : X →L[ℝ] ℝ) (i : Fin 10) (y : Space), (u l i) y = rexp (l (Pi.single i y)) * χ y
    obtain ⟨m, φ', f, l, e, o', af, bf, T⟩ := alt_tensor c.support c u o
    --> m : ℕ;  φ' : ℕ → Sw;  f : Fk;  l : n ≤ m;  e : ∀ p < n, φ' p = φ p;  o' : ON m φ';  af : f ∈ As
    --> bf : Bal m f
    --> T : (Alt fun x => ∑ t ∈ c.support, c t * ∏ k, (u t k) (x k)) = TW (fun x => φ') (comp f s0)
    have T' : Alt (p k) * (fun x : X => ∏ k, χ (x k)) = TW (m := m) (fun _ => φ') (comp f s0) := by
      rw [← T, ← hc]; ext x; simp only [Pi.mul_apply, Alt, sum_mul]; refine sum_congr rfl fun σ _ => ?_
      --> x : X;  σ : Pm;  x✝ : σ ∈ univ
      --> ⊢ sn σ * dl (s0 ∘ ⇑σ) s0 * c.sum (fun i a => a • fun x => rexp (i x)) (x ∘ ⇑σ) * ∏ k, χ (x k) = sn σ * dl (s0 ∘ ⇑σ) s0 * ∑ t ∈ c.support, c t * ∏ k, (u t k) ((x ∘ ⇑σ) k)
      rw [mul_assoc, ← Equiv.prod_comp σ]; refine congrArg _ ?_
      --> ⊢ … * ∏ i, χ (x (σ i)) = …
      simp only [hu, prod_mul_distrib, ← exp_sum, ← map_sum, univ_sum_single, Finsupp.sum, Finset.sum_apply, sum_mul, Pi.smul_apply, smul_eq_mul, mul_assoc]; /-> ⊢ ∑ x_1 ∈ c.support, c x_1 * (rexp (x_1 (x ∘ ⇑σ)) * ∏ i, χ (x (σ i))) = ∑ x_1 ∈ c.support, c x_1 * (rexp (x_1 (x ∘ ⇑σ)) * ∏ x_2, χ ((x ∘ ⇑σ) x_2)) -/ rfl
    beta_reduce at pos ⊢; generalize Alt (p k) * (fun x : X => ∏ k, χ (x k)) = Φ at pos T' ⊢
    --> Φ : X → ℝ;  pos : 0 < ∫ (x : X), Φ x ^ 2;  T' : Φ = TW (fun x => φ') (comp f s0)
    --> ⊢ (∫ (x : X), Φ x ^ 2) * L ≤ Mol.energy Φ + t * momentumCorrelation Φ
    obtain ⟨-, κ, k0, a, -⟩ := tensor o' af bf T'
    --> κ : ℝ;  k0 : 0 < κ;  a : ∫ (x : X), Φ x ^ 2 = κ * ((inn m 10) f) f
    have q : 0 < inn m 10 f f := pos_of_mul_pos_right (a ▸ pos) k0.le
    obtain ⟨z, z0, hz⟩ : ∃ z : ℝ, 0 < z ∧ inn m 10 (z • f) (z • f) = 1 := ⟨(√(inn m 10 f f))⁻¹, by positivity, by
      --> ⊢ ((inn m 10) ((√(((inn m 10) f) f))⁻¹ • f)) ((√(((inn m 10) f) f))⁻¹ • f) = 1
      simp only [map_smul, LinearMap.smul_apply, smul_eq_mul]; /-> ⊢ (√(((inn m 10) f) f))⁻¹ * ((√(((inn m 10) f) f))⁻¹ * ((inn m 10) f) f) = 1 -/ rw [← mul_assoc, ← mul_inv, mul_self_sqrt q.le, inv_mul_cancel₀ q.ne']⟩
    obtain ⟨-, κ, k0, a, b, c⟩ := tensor (ψ := z • Φ) o' (As.smul_mem z af) (fun s => (bf s).imp_right fun h I => mul_eq_zero_of_right _ (h I))
      (by ext x; /-> x : X  ⊢ (z • Φ) x = TW (fun x => φ') (comp (z • f) s0) x -/ simp only [T', TW, comp, Pi.smul_apply, smul_eq_mul, mul_sum, mul_assoc])
    --> hc : (c✝.sum fun i a => a • fun x => rexp (i x)) = p k
    --> T : (Alt fun x => ∑ t ∈ c✝.support, c✝ t * ∏ k, (u t k) (x k)) = TW (fun x => φ') (comp f s0)
    --> k0✝ : 0 < κ✝;  a✝ : ∫ (x : X), Φ x ^ 2 = κ✝ * ((inn m 10) f) f
    --> a : ∫ (x : X), (z • Φ) x ^ 2 = κ * ((inn m 10) (z • f)) (z • f)
    --> b : ((inn m 10) (z • f)) (z • f) = 1 → Mol.energy (z • Φ) = κ * EE m φ' (ga m 9 (z • f)) (De m 8 (z • f))
    --> c : momentumCorrelation (z • Φ) = κ * SS m φ' (De m 8 (z • f))
    have := mul_le_mul_of_nonneg_left (H m φ' _ l e o' (As.smul_mem z af) (fun s => (bf s).imp_right fun h I => mul_eq_zero_of_right _ (h I)) hz) k0.le
    --> this : κ * L ≤ κ * (EE m φ' (ga m 9 (z • f)) (De m 8 (z • f)) + t * SS m φ' (De m 8 (z • f)))
    replace b := b hz; rw [Ns, hz] at a; rw [energy_smul] at b; rw [Ss] at c
    --> a : z ^ 2 * ∫ (x : X), Φ x ^ 2 = κ * 1
    --> c : z ^ 2 * momentumCorrelation Φ = κ * SS m φ' (De m 8 (z • f))
    --> b : z ^ 2 * Mol.energy Φ = κ * EE m φ' (ga m 9 (z • f)) (De m 8 (z • f))
    exact le_of_mul_le_mul_left (by linear_combination this + L * a - b - t * c) (pow_pos z0 2))
  --> this : g ^ 2 * L ≤ g ^ 2 * Mol.energy ψ + t * (g ^ 2 * momentumCorrelation ψ)
  exact le_of_mul_le_mul_left (by linarith) g2
lemma final {E L1 L2 a b lo hi : ℝ} (a0 : 0 < a) (b0 : 0 < b) (u : ∃ ψ, Mol.IsState ψ ∧ Mol.energy ψ ≤ E)
    (h1 : ∀ ψ, Mol.IsState ψ → L1 ≤ Mol.energy ψ + a * momentumCorrelation ψ) (h2 : ∀ ψ, Mol.IsState ψ → L2 ≤ Mol.energy ψ + -b * momentumCorrelation ψ)
    (l : a * lo < L1 - E) (h : E - L2 < b * hi) : Claim lo ∧ ¬ Claim hi := by
  obtain ⟨ψ, s, e⟩ := u
  --> ψ : (Fin 10 → Space) → ℝ;  s : Mol.IsState ψ;  e : Mol.energy ψ ≤ E
  have bb : BddBelow (Mol.energy '' {ψ | Mol.IsState ψ}) := ⟨(b*L1+a*L2)/(a+b), by
    --> ⊢ (b * L1 + a * L2) / (a + b) ∈ lowerBounds (Mol.energy '' {ψ | Mol.IsState ψ})
    rintro _ ⟨ψ, s, rfl⟩; rw [div_le_iff₀ (by positivity)]; /-> s✝ : Mol.IsState ψ✝;  e : Mol.energy ψ✝ ≤ E;  s : ψ ∈ {ψ | Mol.IsState ψ}  ⊢ b * L1 + a * L2 ≤ Mol.energy ψ * (a + b) -/ nlinarith [h1 ψ s, h2 ψ s]⟩
  have g : Mol.groundEnergy ≤ E := (csInf_le bb ⟨ψ, s, rfl⟩).trans e
  let S := {a | ∃ ε > 0, ∀ ψ, Mol.IsState ψ → Mol.energy ψ ≤ Mol.groundEnergy + ε → a ≤ momentumCorrelation ψ}
  have m : lo ∈ S := ⟨L1 - E - a*lo, by linarith, fun ψ s k => le_of_mul_le_mul_left (by linarith [h1 ψ s]) a0⟩
  have ub : ∀ x ∈ S, x ≤ (E - L2)/b := by
    rintro x ⟨ε, e0, k⟩; rw [le_div_iff₀ b0]; refine le_of_forall_pos_le_add fun δ d0 => ?_
    --> x ε : ℝ;  e0 : ε > 0
    --> k : ∀ (ψ : (Fin 10 → Space) → ℝ), Mol.IsState ψ → Mol.energy ψ ≤ Mol.groundEnergy + ε → x ≤ momentumCorrelation ψ
    --> δ : ℝ;  d0 : 0 < δ  ⊢ x * b ≤ E - L2 + δ
    obtain ⟨_, ⟨ψ, s, rfl⟩, c⟩ := Real.lt_sInf_add_pos (s := Mol.energy '' {ψ | Mol.IsState ψ}) ⟨_, ψ, s, rfl⟩ (lt_min e0 d0)
    --> s✝ : Mol.IsState ψ✝;  e : Mol.energy ψ✝ ≤ E;  s : ψ ∈ {ψ | Mol.IsState ψ}
    --> c : Mol.energy ψ < sInf (Mol.energy '' {ψ | Mol.IsState ψ}) + min ε δ
    change _ < Mol.groundEnergy + _ at c
    --> c : Mol.energy ψ < Mol.groundEnergy + min ε δ
    nlinarith [k ψ s (by linarith [min_le_left ε δ]), h2 ψ s, min_le_right ε δ]
  exact ⟨le_csSup ⟨_, ub⟩ m, not_le.2 ((csSup_le ⟨_, m⟩ ub).trans_lt ((div_lt_iff₀' b0).2 h))⟩
end Z
end

/-! ## E1 -/
noncomputable section
open MeasureTheory Finset Real Filter Topology
set_option maxHeartbeats 600000
open Numerics (psd boys)
namespace Z
open Numerics
lemma fx_spec (x : ℝ) (k a : ℕ) (l : a ≤ x) (u : x ≤ a + 2^k + 0.3) : fx x k a ≤ x ∧ x ≤ fx x k a + 1.3 := by
  induction k generalizing a with
  --> u : x ≤ ↑a + 2 ^ 0 + 0.3  ⊢ ↑(fx x 0 a) ≤ x ∧ x ≤ ↑(fx x 0 a) + 1.3
  | zero => rw [fx, if_pos rfl]; /-> ⊢ ↑a ≤ x ∧ x ≤ ↑a + 1.3 -/ exact ⟨l, by linarith⟩
  | succ k ih =>
    --> ih : ∀ (a : ℕ), ↑a ≤ x → x ≤ ↑a + 2 ^ k + 0.3 → ↑(fx x k a) ≤ x ∧ x ≤ ↑(fx x k a) + 1.3
    --> u : x ≤ ↑a + 2 ^ (k + 1) + 0.3  ⊢ ↑(fx x (k + 1) a) ≤ x ∧ x ≤ ↑(fx x (k + 1) a) + 1.3
    rw [fx, if_neg (by omega), Nat.add_sub_cancel, p2]; split_ifs with h
    --> h : ↑(a + 2 ^ k) ≤ x  ⊢ ↑(fx x k (a + 2 ^ k)) ≤ x ∧ x ≤ ↑(fx x k (a + 2 ^ k)) + 1.3
    · exact ih _ h (by push_cast; /-> ⊢ x ≤ ↑a + 2 ^ k + 2 ^ k + 0.3 -/ linarith [pow_succ (2:ℝ) k])
    --> h : ¬↑(a + 2 ^ k) ≤ x  ⊢ ↑(fx x k a) ≤ x ∧ x ≤ ↑(fx x k a) + 1.3
    · exact ih _ l (by push_cast at h; /-> h : ¬↑a + 2 ^ k ≤ x  ⊢ x ≤ ↑a + 2 ^ k + 0.3 -/ linarith)
/-- `N` is `x ∈ [0,1]` in fixed point, with an error of `e` units -/
structure Uu (N : ℕ) (x e : ℝ) : Prop where
  a : 0 ≤ x
  b : x ≤ 1
  c : x * 2^64 - e ≤ N
  d : N ≤ x * 2^64 + e
lemma Uu.fix {x : ℝ} (a : 0 ≤ x) (b : x ≤ 1) : Uu (fix x) x 1 := by
  obtain ⟨c, d⟩ := fx_spec (x * 18446744073709551616 + 0.3) 64 0 (by push_cast; positivity) (by push_cast; /-> ⊢ x * 18446744073709551616 + 0.3 ≤ 0 + 2 ^ 64 + 0.3 -/ linarith)
  --> c : ↑(fx (x * 18446744073709551616 + 0.3) 64 0) ≤ x * 18446744073709551616 + 0.3
  --> d : x * 18446744073709551616 + 0.3 ≤ ↑(fx (x * 18446744073709551616 + 0.3) 64 0) + 1.3
  refine ⟨a, b, ?_, ?_⟩ <;> unfold Numerics.fix <;> linarith
lemma mh_spec (a b : ℕ) : (mh a b : ℝ) * 2^64 ≤ a * b ∧ (a : ℝ) * b ≤ (mh a b + 3) * 2^64 := by
  have : mh a b * 2^64 ≤ a * b ∧ a * b ≤ (mh a b + 3) * 2^64 := by
    have e : a * b = a / 4294967296 * (b / 4294967296) * 2^64 + (a / 4294967296 * (b % 4294967296) + a % 4294967296 * (b / 4294967296)) * 2^32 + a % 4294967296 * (b % 4294967296) := by
      conv_lhs => rw [← Nat.div_add_mod a 4294967296, ← Nat.div_add_mod b 4294967296]
      --> ⊢ (4294967296 * (a / 4294967296) + a % 4294967296) * (4294967296 * (b / 4294967296) + b % 4294967296) = …
      ring
    have := Nat.mul_le_mul (Nat.mod_lt a (show 0 < 4294967296 by omega)).le (Nat.mod_lt b (show 0 < 4294967296 by omega)).le
    --> this : a % 4294967296 * (b % 4294967296) ≤ 4294967296 * 4294967296
    rw [mh, e]
    generalize a / 4294967296 * (b / 4294967296) = p, a / 4294967296 * (b % 4294967296) = q, a % 4294967296 * (b / 4294967296) = r, a % 4294967296 * (b % 4294967296) = s at this
    --> p q r s : ℕ;  this : s ≤ 4294967296 * 4294967296
    --> ⊢ (p + q / 4294967296 + r / 4294967296) * 2 ^ 64 ≤ p * 2 ^ 64 + (q + r) * 2 ^ 32 + s ∧ p * 2 ^ 64 + (q + r) * 2 ^ 32 + s ≤ (p + q / 4294967296 + r / 4294967296 + 3) * 2 ^ 64
    omega
  exact_mod_cast this
lemma Uu.mono {N x e y f} (h : Uu N x e) (a : y = x) (b : e ≤ f) : Uu N y f := a ▸ ⟨h.a, h.b, by linarith [h.c], by linarith [h.d]⟩
lemma Uu.mul {N M x y e f} (h : Uu N x e) (k : Uu M y f) (l : e * f ≤ 2^64) : Uu (mh N M) (x*y) (e + x*f + 4) := by
  obtain ⟨a, b, c, d⟩ := h; obtain ⟨a', b', c', d'⟩ := k; obtain ⟨u, v⟩ := mh_spec N M
  --> a : 0 ≤ x;  b : x ≤ 1;  c : x * 2 ^ 64 - e ≤ ↑N;  d : ↑N ≤ x * 2 ^ 64 + e;  a' : 0 ≤ y;  b' : y ≤ 1
  --> c' : y * 2 ^ 64 - f ≤ ↑M;  d' : ↑M ≤ y * 2 ^ 64 + f;  u : ↑(mh N M) * 2 ^ 64 ≤ ↑N * ↑M
  --> v : ↑N * ↑M ≤ (↑(mh N M) + 3) * 2 ^ 64
  have e0 : 0 ≤ e := by linarith
  have : |(N - x*2^64) * (M - y*2^64)| ≤ e * f := by rw [abs_mul]; /-> ⊢ |↑N - x * 2 ^ 64| * |↑M - y * 2 ^ 64| ≤ e * f -/ gcongr <;> rw [abs_le] <;> constructor <;> linarith
  obtain ⟨p, q⟩ := abs_le.1 this
  --> p : -(e * f) ≤ (↑N - x * 2 ^ 64) * (↑M - y * 2 ^ 64)
  --> q : (↑N - x * 2 ^ 64) * (↑M - y * 2 ^ 64) ≤ e * f
  have := mul_le_mul_of_nonneg_left b' e0
  --> this : e * y ≤ e * 1
  exact ⟨by positivity, mul_le_one₀ b a' b', by linarith [mul_le_mul_of_nonneg_left c a', mul_le_mul_of_nonneg_left c' a],
    by linarith [mul_le_mul_of_nonneg_left d a', mul_le_mul_of_nonneg_left d' a]⟩
lemma Uu.mul' {N M x y e f} (h : Uu N x e) (k : Uu M y f) (l : e * f ≤ 2^64) : Uu (mh N M) (x*y) (e + f + 4) :=
  (h.mul k l).mono rfl (by nlinarith [h.b, k.c, k.d])
lemma Uu.add {N M x y e f} (h : Uu N x e) (k : Uu M y f) (l : x + y ≤ 1) : Uu (N + M) (x+y) (e + f) :=
  ⟨add_nonneg h.a k.a, l, by push_cast; linarith [h.c, k.c], by push_cast; /-> ⊢ ↑N + ↑M ≤ (x + y) * 2 ^ 64 + (e + f) -/ linarith [h.d, k.d]⟩
/-- the same without a range -/
def Uv (N : ℕ) (x e : ℝ) : Prop := |N - x * 2^64| ≤ e
lemma Uu.v {N x e} (h : Uu N x e) : Uv N x e := abs_le.2 ⟨by linarith [h.c], by linarith [h.d]⟩
lemma Uv.u {N x e} (h : Uv N x e) (a : 0 ≤ x) (b : x ≤ 1) : Uu N x e := ⟨a, b, by linarith [(abs_le.1 h).1], by linarith [(abs_le.1 h).2]⟩
lemma Uv.add {N M x y e f} (h : Uv N x e) (k : Uv M y f) : Uv (N + M) (x+y) (e + f) := by
  unfold Uv at *; rw [abs_le] at *; push_cast; /-> h : -e ≤ ↑N - x * 2 ^ 64 ∧ ↑N - x * 2 ^ 64 ≤ e;  k : -f ≤ ↑M - y * 2 ^ 64 ∧ ↑M - y * 2 ^ 64 ≤ f  ⊢ -(e + f) ≤ ↑N + ↑M - (x + y) * 2 ^ 64 ∧ ↑N + ↑M - (x + y) * 2 ^ 64 ≤ e + f -/ constructor <;> linarith [h.1, h.2, k.1, k.2]
lemma Uv.hor {C T V c t v e} (h : Uv C c 1) (k : Uu T t 0) (l : Uv V v e) : Uv (C + mh T V) (c + t*v) (e+4) := by
  obtain ⟨u, w⟩ := mh_spec T V
  --> u : ↑(mh T V) * 2 ^ 64 ≤ ↑T * ↑V;  w : ↑T * ↑V ≤ (↑(mh T V) + 3) * 2 ^ 64
  rw [show (T:ℝ) = t*2^64 by linarith [k.c, k.d]] at u w
  --> u : ↑(mh T V) * 2 ^ 64 ≤ t * 2 ^ 64 * ↑V;  w : t * 2 ^ 64 * ↑V ≤ (↑(mh T V) + 3) * 2 ^ 64
  have : |t * (V - v*2^64)| ≤ e := by rw [abs_mul, abs_of_nonneg k.a]; /-> ⊢ t * |↑V - v * 2 ^ 64| ≤ e -/ exact (mul_le_of_le_one_left (abs_nonneg _) k.b).trans l
  unfold Uv at *; rw [abs_le] at *; push_cast; /-> h : -1 ≤ ↑C - c * 2 ^ 64 ∧ ↑C - c * 2 ^ 64 ≤ 1;  l : -e ≤ ↑V - v * 2 ^ 64 ∧ ↑V - v * 2 ^ 64 ≤ e;  this : -e ≤ t * (↑V - v * 2 ^ 64) ∧ t * (↑V - v * 2 ^ 64) ≤ e  ⊢ -(e + 4) ≤ ↑C + ↑(mh T V) - (c + t * v) * 2 ^ 64 ∧ ↑C + ↑(mh T V) - (c + t * v) * 2 ^ 64 ≤ e + 4 -/ constructor <;> linarith [h.1, h.2, this.1, this.2]
lemma tay_pt {x h t : ℝ} (x0 : 0 ≤ x) (h0 : 0 ≤ h) (t0 : 0 ≤ t) (t1 : t ≤ 1) (c : h ≤ 1/256 ∨ 512*h ≤ x) :
    |exp (-x) - ∑ i ∈ range 6, exp (-(x+t*h)) * h^i / i.factorial * t^i| ≤ 1200 / 2^64 := by
  have y0 : 0 ≤ t*h := by positivity
  have y1 : t*h ≤ h := by nlinarith
  have e : exp (-x) - ∑ i ∈ range 6, exp (-(x+t*h)) * h^i / i.factorial * t^i = exp (-(x+t*h)) * (exp (t*h) - ∑ i ∈ range 6, (t*h)^i / i.factorial) := by
    rw [mul_sub, ← exp_add, mul_sum]; congr 1; /-> ⊢ rexp (-x) = rexp (-(x + t * h) + t * h) -/ exacts [by congr 1; ring, sum_congr rfl fun _ _ => by ring]
  have p := sub_nonneg.2 (sum_le_exp_of_nonneg y0 6)
  --> p : 0 ≤ rexp (t * h) - ∑ i ∈ range 6, (t * h) ^ i / ↑i.factorial
  have X : exp (-x) * x^6 ≤ 720 := by
    have := pow_div_factorial_le_exp x x0 6; rw [exp_neg, inv_mul_le_iff₀ (exp_pos _)]; norm_num [Nat.factorial] at this; /-> this : x ^ 6 / 720 ≤ rexp x  ⊢ x ^ 6 ≤ rexp x * 720 -/ linarith
  have H : exp (-x) * h^6 ≤ 720 / 2^54 := by
    rcases c with c | c
    --> c : h ≤ 1 / 256
    · exact (mul_le_mul (exp_le_one_iff.2 (by linarith)) (pow_le_pow_left₀ h0 c 6) (by positivity) zero_le_one).trans (by norm_num)
    --> c : 512 * h ≤ x
    · have := mul_le_mul_of_nonneg_left (pow_le_pow_left₀ (by positivity) c 6) (exp_pos (-x)).le; /-> this : rexp (-x) * (512 * h) ^ 6 ≤ rexp (-x) * x ^ 6 -/ linarith
  rw [abs_of_nonneg (by rw [e]; /-> ⊢ 0 ≤ rexp (-(x + t * h)) * (rexp (t * h) - ∑ i ∈ range 6, (t * h) ^ i / ↑i.factorial) -/ positivity)]
  --> ⊢ rexp (-x) - ∑ i ∈ range 6, rexp (-(x + t * h)) * h ^ i / ↑i.factorial * t ^ i ≤ 1200 / 2 ^ 64
  rcases le_or_gt h 1 with k | k
  --> k : h ≤ 1
  · have := exp_bound' y0 (y1.trans k) (n := 6) (by omega)
    --> this : rexp (t * h) ≤ ∑ m ∈ range 6, (t * h) ^ m / ↑m.factorial + (t * h) ^ 6 * (↑6 + 1) / (↑(Nat.factorial 6) * ↑6)
    rw [e]; refine (mul_le_mul (exp_le_exp.2 (show _ ≤ -x by linarith)) (show _ ≤ h^6 * (7/4320) from ?_) p (exp_pos _).le).trans (by linarith)
    --> ⊢ rexp (t * h) - ∑ i ∈ range 6, (t * h) ^ i / ↑i.factorial ≤ h ^ 6 * (7 / 4320)
    rw [show Nat.factorial 6 = 720 from rfl] at this; push_cast at this; /-> this : rexp (t * h) ≤ ∑ m ∈ range 6, (t * h) ^ m / ↑m.factorial + (t * h) ^ 6 * (6 + 1) / (720 * 6) -/ linarith [pow_le_pow_left₀ y0 y1 6]
  --> k : 1 < h
  · have c := c.resolve_left (by linarith)
    --> c : 512 * h ≤ x
    refine (sub_le_self _ (by positivity)).trans ?_
    --> ⊢ rexp (-x) ≤ 1200 / 2 ^ 64
    have := pow_div_factorial_le_exp x x0 9
    --> this : x ^ 9 / ↑(Nat.factorial 9) ≤ rexp x
    have := pow_le_pow_left₀ (by norm_num) (show (512:ℝ) ≤ x by linarith) 9
    --> this : 512 ^ 9 ≤ x ^ 9
    rw [exp_neg, inv_le_comm₀ (exp_pos _) (by norm_num)]; norm_num [Nat.factorial] at *; /-> c : h ≤ 1 / 256 ∨ 512 * h ≤ x;  e : rexp (-x) - ∑ x_1 ∈ range 6, rexp (-(t * h) + -x) * h ^ x_1 / ↑x_1.factorial * t ^ x_1 = rexp (-(t * h) + -x) * …;  p : ∑ i ∈ range 6, (t * h) ^ i / ↑i.factorial ≤ rexp (t * h);  H : rexp (-x) * h ^ 6 ≤ 45 / 1125899906842624;  this✝ : x ^ 9 / 362880 ≤ rexp x;  this : 2417851639229258349412352 ≤ x ^ 9  ⊢ 1152921504606846976 / 75 ≤ rexp x -/ linarith
lemma tay_co {x h : ℝ} (h0 : 0 ≤ h) (l : h ≤ x) (i : ℕ) : exp (-x) * h^i / i.factorial ≤ 1 := by
  rw [mul_div_assoc, exp_neg, inv_mul_le_one₀ (exp_pos _)]; /-> ⊢ h ^ i / ↑i.factorial ≤ rexp x -/ exact (pow_div_factorial_le_exp h h0 i).trans (exp_le_exp.2 l)
lemma exp_lip {x y : ℝ} (a : 0 ≤ x) (b : 0 ≤ y) : |exp (-x) - exp (-y)| ≤ |x - y| := by
  have A {x y : ℝ} (a : 0 ≤ x) : exp (-x) - exp (-y) ≤ |x - y| := by
    have := mul_le_mul_of_nonneg_left (add_one_le_exp (x-y)) (exp_pos (-x)).le
    rw [← exp_add, show -x + (x-y) = -y by ring] at this
    nlinarith [exp_pos (-x), exp_le_one_iff.2 (show -x ≤ 0 by linarith), neg_abs_le (x-y), abs_nonneg (x-y)]
  exact abs_sub_le_iff.2 ⟨A a, abs_sub_comm x y ▸ A b⟩
lemma table_ok (G : ℕ → ℝ → ℝ) (tay : ℕ → ℕ → ℕ) (et : ∀ j k, tay j k = fix (G (k%6) (((k/6+1 : ℕ) : ℝ) * (p2 j / 256)) * (p2 j / 256)^(k%6) / (k%6).factorial))
    (g0 : ∀ i x, 0 ≤ G i x) (g1 : ∀ {x h : ℝ}, 0 ≤ h → h ≤ x → ∀ i, G i x * h^i / i.factorial ≤ 1)
    (g2 : ∀ {x h t : ℝ}, 0 ≤ x → 0 ≤ h → 0 ≤ t → t ≤ 1 → (h ≤ 1/256 ∨ 512*h ≤ x) → |G 0 x - ∑ i ∈ range 6, G i (x+t*h) * h^i / i.factorial * t^i| ≤ 1200 / 2^64)
    (g3 : ∀ {x y : ℝ}, 0 ≤ x → 0 ≤ y → |G 0 x - G 0 y| ≤ |x - y|) {X x} (e : ℕ) (h : Uu X x 31) {j i T : ℕ} (hj : j = e - lev X e)
    (hi : i = X * p2 (lev X e) / 9007199254740992) (hT : T = (9007199254740991 - X * p2 (lev X e) % 9007199254740992) * 2048) :
    Uu (tay j (i*6) + mh T (tay j (i*6+1) + mh T (tay j (i*6+2) + mh T (tay j (i*6+3) + mh T (tay j (i*6+4) + mh T (tay j (i*6+5)))))))
      (G 0 (8 * 2^e * x)) (256 * 2^e + 1230) := by
  have L : lev X e ≤ e ∧ (lev X e = e ∨ 4611686018427387904 ≤ X * p2 (lev X e)) := by
    simp only [lev]; split_ifs with k; /-> k : 4611686018427387904 ≤ X * p2 (min e (clz X))  ⊢ min e (clz X) ≤ e ∧ (min e (clz X) = e ∨ 4611686018427387904 ≤ X * p2 (min e (clz X))) -/ exacts [⟨min_le_left _ _, .inr k⟩, ⟨le_rfl, .inl rfl⟩]
  generalize lev X e = z at *
  --> z : ℕ;  hj : j = e - z;  hi : i = X * p2 z / 9007199254740992
  --> hT : T = (9007199254740991 - X * p2 z % 9007199254740992) * 2048
  --> L : z ≤ e ∧ (z = e ∨ 4611686018427387904 ≤ X * p2 z)
  have ee : e = j + z := by omega
  have c : j = 0 ∨ 512 ≤ i := by omega
  have T1 : (T:ℝ) ≤ 2^64 := by exact_mod_cast (show T ≤ 2^64 by omega)
  have Y : ((X:ℝ) * 2^z + 1) * 2048 + T = (i+1) * 2^64 := by exact_mod_cast (show (X * p2 z + 1) * 2048 + T = (i+1) * 2^64 by omega)
  clear hi hT L hj
  obtain ⟨t, ht⟩ : ∃ t : ℝ, (T:ℝ) = t * 2^64 := ⟨T / 2^64, by simp⟩
  have U : Uu T t 0 := ⟨by linarith [T.cast_nonneg (α := ℝ)], by linarith, by linarith, by linarith⟩
  obtain ⟨H, hH⟩ : ∃ H : ℝ, H = 2^j/256 := ⟨_, rfl⟩
  have H0 : 0 ≤ H := by rw [hH]; /-> ⊢ 0 ≤ 2 ^ j / 256 -/ positivity
  have i0 := i.cast_nonneg (α := ℝ)
  --> i0 : 0 ≤ ↑i
  have C k (a : k < 6) : Uv (tay j (i*6+k)) (G k ((i+1)*H) * H^k / k.factorial) 1 := by
    rw [et, show (i*6+k)%6 = k by omega, show (i*6+k)/6 = i by omega, p2]; push_cast; rw [← hH]
    --> ⊢ Uv (fix (G k ((↑i + 1) * H) * H ^ k / ↑k.factorial)) (G k ((↑i + 1) * H) * H ^ k / ↑k.factorial) 1
    exact (Uu.fix (by have := g0 k ((i+1)*H); positivity) (g1 H0 (by nlinarith) k)).v
  have R := (C 0 (by omega)).hor U ((C 1 (by omega)).hor U ((C 2 (by omega)).hor U ((C 3 (by omega)).hor U ((C 4 (by omega)).hor U (C 5 (by omega))))))
  have x0 : 0 ≤ (i+1-t)*H := mul_nonneg (by linarith [U.b]) H0
  have x1 : 0 ≤ 8*2^e*x := by have := h.a; /-> this : 0 ≤ x -/ positivity
  have A := g2 x0 H0 U.a U.b (c.imp (fun k => by simp [hH, k]) fun k => mul_le_mul_of_nonneg_right (by have : (512:ℝ) ≤ i := (mod_cast k); linarith [U.b]) H0)
  --> A : |G 0 ((↑i + 1 - t) * H) - ∑ i_1 ∈ range 6, G i_1 ((↑i + 1 - t) * H + t * H) * H ^ i_1 / ↑i_1.factorial * t ^ i_1| ≤ 1200 / 2 ^ 64
  rw [show (i+1-t)*H + t*H = (i+1)*H by ring] at A
  --> A : |G 0 ((↑i + 1 - t) * H) - ∑ i_1 ∈ range 6, G i_1 ((↑i + 1) * H) * H ^ i_1 / ↑i_1.factorial * t ^ i_1| ≤ 1200 / 2 ^ 64
  have B := (g3 x0 x1).trans (show _ ≤ 256*2^e/2^64 by
    have z1 : (2:ℝ)^j ≤ 2^e := pow_le_pow_right₀ one_le_two (by omega)
    have p : (0:ℝ) ≤ 2^e := by positivity
    have : (i+1-t)*H = (X*2^e + 2^j) * 8 / 2^64 := by rw [hH, ee]; rw [ht] at Y; /-> Y : (↑X * 2 ^ z + 1) * 2048 + t * 2 ^ 64 = (↑i + 1) * 2 ^ 64  ⊢ (↑i + 1 - t) * (2 ^ j / 256) = (↑X * 2 ^ (j + z) + 2 ^ j) * 8 / 2 ^ 64 -/ linear_combination (-(2:ℝ)^j/256/2^64) * Y
    rw [this, abs_le]; /-> ⊢ -(256 * 2 ^ e / 2 ^ 64) ≤ (↑X * 2 ^ e + 2 ^ j) * 8 / 2 ^ 64 - 8 * 2 ^ e * x ∧ (↑X * 2 ^ e + 2 ^ j) * 8 / 2 ^ 64 - 8 * 2 ^ e * x ≤ 256 * 2 ^ e / 2 ^ 64 -/ constructor <;> linarith [mul_le_mul_of_nonneg_left h.c p, mul_le_mul_of_nonneg_left h.d p])
  --> B : |G 0 ((↑i + 1 - t) * H) - G 0 (8 * 2 ^ e * x)| ≤ 256 * 2 ^ e / 2 ^ 64
  refine Uv.u ?_ (g0 _ _) (by simpa using g1 le_rfl x1 0)
  --> ⊢ Uv … (G 0 (8 * 2 ^ e * x)) (256 * 2 ^ e + 1230)
  simp only [sum_range_succ, sum_range_zero] at A; rw [add_zero] at R
  --> A : |G 0 ((↑i + 1 - t) * H) - (0 + G 0 ((↑i + 1) * H) * H ^ 0 / ↑(Nat.factorial 0) * t ^ 0 + G 1 ((↑i + 1) * H) * H ^ 1 / ↑(Nat.factorial 1) * t ^ 1 + G 2 ((↑i + 1) * H) * H ^ 2 / ↑(Nat.factorial 2) * t ^ 2 + G 3 ((↑i + 1) * H) * H ^ 3 / ↑(Nat.factorial 3) * t ^ 3 + G 4 ((↑i + 1) * H) * H ^ 4 / ↑(Nat.factorial 4) * t ^ 4 + G 5 ((↑i + 1) * H) * H ^ 5 / ↑(Nat.factorial 5) * t ^ 5)| ≤ 1200 / 2 ^ 64
  unfold Uv at R ⊢; rw [abs_le] at A B R ⊢; constructor <;> linarith [A.1, A.2, B.1, B.2, R.1, R.2]
lemma gE_ok {X x} (e : ℕ) (h : Uu X x 31) : Uu (gE X e) (exp (-(8 * 2^e * x))) (256 * 2^e + 1230) := by
  simp only [gE, horE]
  exact table_ok (fun _ x => exp (-x)) tayE (fun _ _ => rfl) (fun _ _ => (exp_pos _).le) tay_co tay_pt exp_lip e h rfl rfl rfl
lemma gF_ok {X x} (e : ℕ) (h : Uu X x 31) : Uu (gF X e) (boys 0 (8 * 2^e * x)) (256 * 2^e + 1230) := by
  have B i x : HI (volume.restrict (Set.Ioc 0 1)) (fun u : ℝ => exp (-(x*u^2)) * (u^2)^i) (boys i x) :=
    ⟨Continuous.integrableOn_Ioc (by fun_prop), by rw [boys, intervalIntegral.integral_of_le zero_le_one]; congr 1; ext u; /-> h : Uu X x✝ 31;  i : ℕ;  u : ℝ  ⊢ (fun u => rexp (-(x * u ^ 2)) * (u ^ 2) ^ i) u = u ^ (2 * i) * rexp (-x * u ^ 2) -/ ring_nf⟩
  have A {f v b} (h : HI (volume.restrict (Set.Ioc (0:ℝ) 1)) f v) (k : ∀ u : ℝ, u^2 ≤ 1 → |f u| ≤ b) : |v| ≤ b := by
    simpa [h.2] using norm_setIntegral_le_of_norm_le_const (μ := volume) (s := Set.Ioc (0:ℝ) 1) (f := f) (by simp) fun u a => k u (pow_le_one₀ a.1.le a.2)
  simp only [gF, horF]
  refine table_ok boys tayF (fun _ _ => rfl) boys_nonneg (fun {x h} a b i => ?_) (fun {x h t} a b c d l => ?_) (fun {x y} a b => ?_) e h rfl rfl rfl
  --> h✝ : Uu X x✝ 31;  h : ℝ;  a : 0 ≤ h;  b : h ≤ x;  i : ℕ  ⊢ boys i x * h ^ i / ↑i.factorial ≤ 1
  · refine (le_abs_self _).trans (A (((B i x).mul (h^i/i.factorial)).cg (fun _ => rfl) (by ring)) fun u _ => ?_)
    --> h✝ : Uu X x✝¹ 31;  u : ℝ;  x✝ : u ^ 2 ≤ 1
    --> ⊢ |h ^ i / ↑i.factorial * (rexp (-(x * u ^ 2)) * (u ^ 2) ^ i)| ≤ 1
    rw [abs_of_nonneg (by positivity)]; /-> ⊢ h ^ i / ↑i.factorial * (rexp (-(x * u ^ 2)) * (u ^ 2) ^ i) ≤ 1 -/ exact le_of_eq_of_le (by ring) (tay_co (x := x*u^2) (h := h*u^2) (by positivity) (by gcongr) i)
  --> h✝ : Uu X x✝ 31;  h t : ℝ;  a : 0 ≤ x;  b : 0 ≤ h;  c : 0 ≤ t;  d : t ≤ 1
  --> l : h ≤ 1 / 256 ∨ 512 * h ≤ x
  --> ⊢ |boys 0 x - ∑ i ∈ range 6, boys i (x + t * h) * h ^ i / ↑i.factorial * t ^ i| ≤ 1200 / 2 ^ 64
  · refine A (f := fun u => exp (-(x*u^2)) - ∑ i ∈ range 6, exp (-(x*u^2+t*(h*u^2))) * (h*u^2)^i / i.factorial * t^i)
      (((B 0 x).cg (by simp) rfl).sub (HI.sum _ fun i _ => ((B i (x+t*h)).mul (h^i/i.factorial*t^i)).cg (fun u => by ring_nf) (by ring)))
      fun u k => tay_pt (by positivity) (by positivity) c d (l.imp (fun _ => by nlinarith) fun _ => by nlinarith [sq_nonneg u])
  --> h : Uu X x✝ 31;  y : ℝ;  a : 0 ≤ x;  b : 0 ≤ y  ⊢ |boys 0 x - boys 0 y| ≤ |x - y|
  · refine A ((B 0 x).sub (B 0 y)) fun u k => ?_
    --> u : ℝ;  k : u ^ 2 ≤ 1
    --> ⊢ |rexp (-(x * u ^ 2)) * (u ^ 2) ^ 0 - rexp (-(y * u ^ 2)) * (u ^ 2) ^ 0| ≤ |x - y|
    simp only [pow_zero, mul_one]; refine (exp_lip (by positivity) (by positivity)).trans ?_
    --> ⊢ |x * u ^ 2 - y * u ^ 2| ≤ |x - y|
    rw [← sub_mul, abs_mul, abs_sq]; /-> ⊢ |x - y| * u ^ 2 ≤ |x - y| -/ exact mul_le_of_le_one_right (abs_nonneg _) k
/-- fixed point coordinates of a point in the ball of diameter `L` around `O` -/
def Pos (u : ℕ → ℕ) (O : Space) (L : ℝ) (P : Space) : Prop := ‖P - O‖^2 ≤ L^2/4 ∧ ∀ c : Fin 3, u c = fix ((P c - O c) / L + 1/2)
lemma Pos.dist {u v O L P Q} (l : 0 < L) (h : Pos u O L P) (k : Pos v O L Q) : Uu (sqd (u 0) (v 0) + sqd (u 1) (v 1) + sqd (u 2) (v 2)) (‖P-Q‖^2 / L^2) 24 := by
  have n {u P} (h : Pos u O L P) : ‖P - O‖ ≤ L/2 := by nlinarith [h.1]
  have A {u P} (h : Pos u O L P) (c : Fin 3) : Uu (u c) ((P c - O c) / L + 1/2) 1 := by
    have : |(P c - O c)/L| ≤ 1/2 := by rw [abs_div, abs_of_pos l, div_le_iff₀ l]; /-> ⊢ |P.ofLp c - O.ofLp c| ≤ 1 / 2 * L -/ exact ((PiLp.norm_apply_le (P-O) c).trans (n h)).trans_eq (by ring)
    rw [h.2, abs_le] at *; /-> this : -(1 / 2) ≤ (P.ofLp c - O.ofLp c) / L ∧ (P.ofLp c - O.ofLp c) / L ≤ 1 / 2  ⊢ Uu (fix ((P.ofLp c - O.ofLp c) / L + 1 / 2)) ((P.ofLp c - O.ofLp c) / L + 1 / 2) 1 -/ exact .fix (by linarith [this.1]) (by linarith [this.2])
  have B (c : Fin 3) : Uv (sqd (u c) (v c)) ((P c - Q c)^2/L^2) 8 := by
    have D {a b x y} (h : Uu a x 1) (k : Uu b y 1) : Uu (a - b + (b - a)) |x - y| 2 := by
      obtain ⟨_, _, _, _⟩ := h; obtain ⟨_, _, _, _⟩ := k
      --> h : Pos u O L P;  k : Pos v O L Q;  a✝¹ : 0 ≤ x;  b✝¹ : x ≤ 1;  c✝¹ : x * 2 ^ 64 - 1 ≤ ↑a
      --> d✝¹ : ↑a ≤ x * 2 ^ 64 + 1;  a✝ : 0 ≤ y;  b✝ : y ≤ 1;  c✝ : y * 2 ^ 64 - 1 ≤ ↑b
      --> d✝ : ↑b ≤ y * 2 ^ 64 + 1
      rcases le_total a b with e | e <;> have e' := (Nat.cast_le (α := ℝ)).2 e <;> rcases abs_cases (x-y) with ⟨_, _⟩ | ⟨_, _⟩ <;> constructor <;>
        (try simp only [Nat.sub_eq_zero_of_le e, zero_add, add_zero, Nat.cast_sub e]) <;> linarith
    have := D (A h c) (A k c)
    --> this : Uu (u ↑c - v ↑c + (v ↑c - u ↑c)) |(P.ofLp c - O.ofLp c) / L + 1 / 2 - ((Q.ofLp c - O.ofLp c) / L + 1 / 2)| 2
    exact ((this.mul' this (by norm_num)).mono (by rw [abs_mul_abs_self]; ring) (by norm_num)).v
  refine Uv.u ?_ (by positivity) (div_le_one_of_le₀ (pow_le_pow_left₀ (norm_nonneg _) ?_ 2) (by positivity))
  --> ⊢ Uv (sqd (u 0) (v 0) + sqd (u 1) (v 1) + sqd (u 2) (v 2)) (‖P - Q‖ ^ 2 / L ^ 2) 24
  · convert! ((B 0).add (B 1)).add (B 2) using 1; /-> ⊢ ‖P - Q‖ ^ 2 / L ^ 2 = (P.ofLp 0 - Q.ofLp 0) ^ 2 / L ^ 2 + (P.ofLp 1 - Q.ofLp 1) ^ 2 / L ^ 2 + (P.ofLp 2 - Q.ofLp 2) ^ 2 / L ^ 2 -/ exacts [by simp [nsq, add_div], by norm_num]
  --> ⊢ ‖P - Q‖ ≤ L
  · have := norm_sub_le (P-O) (Q-O); rw [sub_sub_sub_cancel_right] at this; /-> this : ‖P - Q‖ ≤ ‖P - O‖ + ‖Q - O‖ -/ linarith [n h, n k]
lemma arg_ok {S s τ L} {e : ℕ} (l : 0 < L) (t : 0 < τ) (h : Uu S (s/L^2) 24) (b : L^2/τ/8/(p2 e) ≤ 1) :
    Uu (gF (mh (fix (L^2/τ/8/(p2 e))) S) e) (boys 0 (s/τ)) (256 * p2 e + 1230) ∧ Uu (gE (mh (fix (L^2/τ/8/(p2 e))) S) e) (exp (-(s/τ))) (256 * p2 e + 1230) := by
  have U := ((Uu.fix (by positivity) b).mul' h (by norm_num)).mono rfl (f := 31) (by norm_num)
  --> U : Uu (mh (fix (L ^ 2 / τ / 8 / ↑(p2 e))) S) (L ^ 2 / τ / 8 / ↑(p2 e) * (s / L ^ 2)) 31
  have p : (p2 e : ℝ) = 2^e := by simp [p2]
  have : s/τ = 8*2^e*(L^2/τ/8/(p2 e)*(s/L^2)) := by rw [p]; /-> ⊢ s / τ = 8 * 2 ^ e * (L ^ 2 / τ / 8 / 2 ^ e * (s / L ^ 2)) -/ field_simp
  exact ⟨(gF_ok e U).mono (by rw [this]) (by rw [p]), (gE_ok e U).mono (by rw [this]) (by rw [p])⟩
/-- `N` is `y ∈ [-s,s]` in offset fixed point -/
structure Ap (N : ℕ) (y s e : ℝ) : Prop where
  p : 0 < s
  b : |y/s| ≤ 1
  c : |N - (y/s+1) * 2^63| ≤ e
lemma Ap.mono {N y s e y' s' e'} (h : Ap N y s e) (a : y' = y) (b : s' = s) (c : e ≤ e') : Ap N y' s' e' := a ▸ b ▸ ⟨h.p, h.b, h.c.trans c⟩
lemma Ap.dec {N y s e} (h : Ap N y s e) : |y - dec N * s| ≤ e / 2^63 * s := by
  have p := h.p
  --> p : 0 < s
  have : y - Numerics.dec N * s = -(N - (y/s+1) * 2^63) / 2^63 * s := by unfold Numerics.dec; field_simp; /-> ⊢ (y * 9223372036854775808 - (↑N - 9223372036854775808) * s) * 2 ^ 63 = -(9223372036854775808 * (↑N * s - (y + s) * 2 ^ 63)) -/ ring
  rw [this, abs_mul, abs_div, abs_neg, abs_of_pos p, abs_of_pos (a := (2:ℝ)^63) (by norm_num)]; gcongr; /-> ⊢ |↑N - (y / s + 1) * 2 ^ 63| ≤ e -/ exact h.c
lemma Ap.fix {y s} (p : 0 < s) (b : |y| ≤ s) : Ap (fix ((y/s+1)/2)) y s 1 := by
  have a : |y/s| ≤ 1 := by rwa [abs_div, abs_of_pos p, div_le_one p]
  have U := Uu.fix (x := (y/s+1)/2) (by linarith [(abs_le.1 a).1]) (by linarith [(abs_le.1 a).2])
  --> U : Uu (Numerics.fix ((y / s + 1) / 2)) ((y / s + 1) / 2) 1
  exact ⟨p, a, abs_le.2 ⟨by linarith [U.c], by linarith [U.d]⟩⟩
lemma Uu.ap {N x e y s} (h : Uu N x e) (p : 0 < s) (k : y = x * s) : Ap (9223372036854775808 + N / 2) y s (e/2+1) := by
  have a : ((N/2 : ℕ) : ℝ) * 2 ≤ N ∧ (N:ℝ) ≤ (N/2 : ℕ) * 2 + 1 := by exact_mod_cast (by omega : N/2*2 ≤ N ∧ N ≤ N/2*2+1)
  refine ⟨p, ?_, ?_⟩ <;> rw [k, mul_div_cancel_right₀ _ p.ne', abs_le] <;> push_cast <;> constructor <;> linarith [h.a, h.b, h.c, h.d, a.1, a.2]
lemma sm_eq (c v) : sm c v = mh c (if c % 2 = 0 then v else 18446744073709551615 - v) := by simp only [sm, mh]
lemma sm_ok {N : ℕ} {w y e : ℝ} (hw : |w| ≤ 1) (hy : |y| ≤ 1) (h : |N - (y+1)*2^63| ≤ e) (l : e ≤ 2^40) : |sm (enc w) N - (w*y + |w|) * 2^63| ≤ |w| * e + 7 := by
  have F := Uu.fix (abs_nonneg w) hw
  --> F : Uu (fix |w|) |w| 1
  obtain ⟨c, hc, U⟩ : ∃ c, (if |w| < 0.0000000000000000001 then 0 else fix |w| / 2 * 2) = c * 2 ∧ Uu (c*2) |w| 2 ∧ (c ≠ 0 → Uu (c*2+1) |w| 2) := by
    split_ifs with k
    --> k : |w| < 1e-19  ⊢ ∃ c, 0 = c * 2 ∧ Uu (c * 2) |w| 2 ∧ (c ≠ 0 → Uu (c * 2 + 1) |w| 2)
    · exact ⟨0, rfl, ⟨F.a, F.b, by push_cast; linarith, by push_cast; positivity⟩, by simp⟩
    --> k : ¬|w| < 1e-19  ⊢ ∃ c, fix |w| / 2 * 2 = c * 2 ∧ Uu (c * 2) |w| 2 ∧ (c ≠ 0 → Uu (c * 2 + 1) |w| 2)
    · generalize fix |w| = N at F
      --> h : |↑N✝ - (y + 1) * 2 ^ 63| ≤ e;  F : Uu N |w| 1
      --> ⊢ ∃ c, N / 2 * 2 = c * 2 ∧ Uu (c * 2) |w| 2 ∧ (c ≠ 0 → Uu (c * 2 + 1) |w| 2)
      have a : ((N/2 : ℕ) : ℝ) * 2 ≤ N ∧ (N:ℝ) ≤ (N/2 : ℕ) * 2 + 1 := by exact_mod_cast (by omega : N/2*2 ≤ N ∧ N ≤ N/2*2+1)
      refine ⟨_, rfl, ⟨F.a, F.b, ?_, ?_⟩, fun _ => ⟨F.a, F.b, ?_, ?_⟩⟩ <;> push_cast <;> linarith [F.c, F.d, a.1, a.2]
  have e0 := mul_nonneg F.a ((abs_nonneg _).trans h)
  --> e0 : 0 ≤ |w| * e
  have wy : |w*y| ≤ |w| := by rw [abs_mul]; /-> ⊢ |w| * |y| ≤ |w| -/ exact mul_le_of_le_one_right F.a hy
  rw [abs_le] at hy h wy ⊢; obtain ⟨_, _⟩ := hy; obtain ⟨_, _⟩ := h
  --> wy : -|w| ≤ w * y ∧ w * y ≤ |w|;  left✝¹ : -1 ≤ y;  right✝¹ : y ≤ 1
  --> left✝ : -e ≤ ↑N - (y + 1) * 2 ^ 63;  right✝ : ↑N - (y + 1) * 2 ^ 63 ≤ e
  --> ⊢ -(|w| * e + 7) ≤ … ∧ ↑(sm (enc w) N) - (w * y + |w|) * 2 ^ 63 ≤ |w| * e + 7
  simp only [enc, hc]; split_ifs with z n
  --> z : c * 2 = 0
  --> ⊢ -(|w| * e + 7) ≤ ↑(sm 0 N) - (w * y + |w|) * 2 ^ 63 ∧ ↑(sm 0 N) - (w * y + |w|) * 2 ^ 63 ≤ |w| * e + 7
  · have := U.1.c; rw [z] at this; simp only [sm, mh, Nat.zero_div, Nat.zero_mod, zero_mul, add_zero]; push_cast at this ⊢; /-> this : |w| * 2 ^ 64 - 2 ≤ 0  ⊢ -(|w| * e + 7) ≤ 0 - (w * y + |w|) * 2 ^ 63 ∧ 0 - (w * y + |w|) * 2 ^ 63 ≤ |w| * e + 7 -/ constructor <;> linarith [wy.1, wy.2]
  --> z : ¬c * 2 = 0;  n : w < 0
  --> ⊢ -(|w| * e + 7) ≤ ↑(sm (c * 2 + 1) N) - (w * y + |w|) * 2 ^ 63 ∧ ↑(sm (c * 2 + 1) N) - (w * y + |w|) * 2 ^ 63 ≤ |w| * e + 7
  · have V : Uu (18446744073709551615 - N) ((1-y)/2) (e+1) := by
      rcases le_total N 18446744073709551615 with k | k
      --> k : N ≤ 18446744073709551615
      · refine ⟨by linarith, by linarith, ?_, ?_⟩ <;> rw [Nat.cast_sub k] <;> push_cast <;> linarith
      --> k : 18446744073709551615 ≤ N
      · have : (18446744073709551615:ℝ) ≤ N := mod_cast k
        rw [Nat.sub_eq_zero_of_le k]; /-> ⊢ Uu 0 ((1 - y) / 2) (e + 1) -/ constructor <;> push_cast <;> linarith
    obtain ⟨_, _, _, _⟩ := (U.2 (by omega)).mul V (by linarith)
    --> a✝ : 0 ≤ |w| * ((1 - y) / 2);  b✝ : |w| * ((1 - y) / 2) ≤ 1
    --> c✝ : |w| * ((1 - y) / 2) * 2 ^ 64 - (2 + |w| * (e + 1) + 4) ≤ ↑(mh (c * 2 + 1) (18446744073709551615 - N))
    --> d✝ : ↑(mh (c * 2 + 1) (18446744073709551615 - N)) ≤ |w| * ((1 - y) / 2) * 2 ^ 64 + (2 + |w| * (e + 1) + 4)
    rw [sm_eq, if_neg (by omega)]; rw [abs_of_neg n] at *; constructor <;> linarith
  --> z : ¬c * 2 = 0;  n : ¬w < 0
  --> ⊢ -(|w| * e + 7) ≤ ↑(sm (c * 2) N) - (w * y + |w|) * 2 ^ 63 ∧ ↑(sm (c * 2) N) - (w * y + |w|) * 2 ^ 63 ≤ |w| * e + 7
  · obtain ⟨_, _, _, _⟩ := U.1.mul (show Uu N ((y+1)/2) e by constructor <;> linarith) (by linarith)
    --> a✝ : 0 ≤ |w| * ((y + 1) / 2);  b✝ : |w| * ((y + 1) / 2) ≤ 1
    --> c✝ : |w| * ((y + 1) / 2) * 2 ^ 64 - (2 + |w| * e + 4) ≤ ↑(mh (c * 2) N)
    --> d✝ : ↑(mh (c * 2) N) ≤ |w| * ((y + 1) / 2) * 2 ^ 64 + (2 + |w| * e + 4)
    rw [sm_eq, if_pos (by omega)]; rw [abs_of_nonneg (not_lt.1 n)] at *; constructor <;> linarith
lemma sm_zero (v) : sm 0 v = 0 := by simp [sm, mh]
lemma sm_skip (c v) : (if c = 0 then 0 else sm c v) = sm c v := by split_ifs with h <;> simp [h, sm_zero]
/-- a row of coefficients in fixed point -/
structure Row (n : ℕ) (w : ℕ → ℝ) (ν : ℝ) (pad : ℕ) (W : ℕ → ℕ) : Prop where
  a : ν = ∑ d ∈ range n, |w d| + tiny
  b : pad = fix (tiny / ν / 2)
  c : ∀ d < n, W d = enc (w d / ν)
lemma Row.pos {n w ν pad W} (h : Row n w ν pad W) : 0 < ν := by rw [h.a, tiny]; /-> ⊢ 0 < ∑ d ∈ range n, |w d| + 1e-24 -/ positivity
lemma Row.dot {n w ν pad W} (h : Row n w ν pad W) {V : ℕ → ℕ} {y t c : ℕ → ℝ} {s e} (p : 0 < s) (k : ∀ d < n, Ap (V d) (y d) (t d) e)
    (q : ∀ d < n, c d * t d = w d * s) (e0 : 0 ≤ e) (l : e ≤ 2^40) : Ap (pad + ∑ d ∈ range n, sm (W d) (V d)) (∑ d ∈ range n, c d * y d) (ν * s) (e + 7*n+1) := by
  have v := h.pos
  --> v : 0 < ν
  have t0 : 0 < tiny / ν := by rw [tiny]; /-> ⊢ 0 < 1e-24 / ν -/ positivity
  have S : ∑ d ∈ range n, |w d / ν| = 1 - tiny/ν := by simp only [abs_div, abs_of_pos v, ← sum_div]; field_simp; /-> ⊢ ∑ i ∈ range n, |w i| = ν - tiny -/ linarith [h.a]
  have S0 : 0 ≤ ∑ d ∈ range n, |w d / ν| := by positivity
  have E : (∑ d ∈ range n, c d * y d) / (ν*s) = ∑ d ∈ range n, w d / ν * (y d / t d) := by
    rw [sum_div]; refine sum_congr rfl fun d a => ?_
    --> d : ℕ;  a : d ∈ range n  ⊢ c d * y d / (ν * s) = w d / ν * (y d / t d)
    have := (k d (mem_range.1 a)).p; field_simp; /-> this : 0 < t d  ⊢ c d * y d * t d = y d * s * w d -/ linear_combination y d * q d (mem_range.1 a)
  refine ⟨by positivity, ?_, ?_⟩ <;> rw [E]
  --> ⊢ |∑ d ∈ range n, w d / ν * (y d / t d)| ≤ 1
  · refine (abs_sum_le_sum_abs _ _).trans ((sum_le_sum (g := fun d => |w d / ν|) fun d a => ?_).trans (by linarith))
    --> d : ℕ;  a : d ∈ range n  ⊢ |w d / ν * (y d / t d)| ≤ |w d / ν|
    rw [abs_mul]; /-> ⊢ |w d / ν| * |y d / t d| ≤ |w d / ν| -/ exact mul_le_of_le_one_right (abs_nonneg _) (k d (mem_range.1 a)).b
  --> ⊢ |↑… - (∑ d ∈ range n, w d / ν * (y d / t d) + 1) * 2 ^ 63| ≤ e + 7 * ↑n + 1
  have A := (abs_sum_le_sum_abs _ _).trans (sum_le_sum fun d (a : d ∈ range n) => h.c d (mem_range.1 a) ▸ sm_ok (w := w d / ν)
    ((single_le_sum (f := fun d => |w d / ν|) (fun _ _ => abs_nonneg _) a).trans (by linarith)) (k d (mem_range.1 a)).b (k d (mem_range.1 a)).c l)
  --> A : |∑ i ∈ range n, (↑(sm (W i) (V i)) - (w i / ν * (y i / t i) + |w i / ν|) * 2 ^ 63)| ≤ ∑ i ∈ range n, (|w i / ν| * e + 7)
  simp only [sum_sub_distrib, sum_add_distrib, ← sum_mul, S, sum_const, card_range, nsmul_eq_mul] at A
  --> A : |∑ x ∈ range n, ↑(sm (W x) (V x)) - (∑ x ∈ range n, w x / ν * (y x / t x) + (1 - tiny / ν)) * 2 ^ 63| ≤ (1 - tiny / ν) * e + ↑n * 7
  have P := h.b ▸ Uu.fix (x := tiny/ν/2) (by linarith) (by linarith)
  --> P : Uu pad (tiny / ν / 2) 1
  have := mul_nonneg t0.le e0
  --> this : 0 ≤ tiny / ν * e
  rw [abs_le] at A ⊢; push_cast; /-> A : -((1 - tiny / ν) * e + ↑n * 7) ≤ … ∧ ∑ x ∈ range n, ↑(sm (W x) (V x)) - (∑ x ∈ range n, w x / ν * (y x / t x) + (1 - tiny / ν)) * 2 ^ 63 ≤ (1 - tiny / ν) * e + ↑n * 7  ⊢ -(e + 7 * ↑n + 1) ≤ ↑pad + ∑ x ∈ range n, ↑(sm (W x) (V x)) - … ∧ ↑pad + ∑ x ∈ range n, ↑(sm (W x) (V x)) - (∑ d ∈ range n, w d / ν * (y d / t d) + 1) * 2 ^ 63 ≤ e + 7 * ↑n + 1 -/ constructor <;> linarith [A.1, A.2, P.c, P.d]
lemma dm1 {n d : ℕ} (i : ℕ) (h : d < n) : (i*n+d)/n = i := by rw [Nat.add_comm, Nat.add_mul_div_right _ _ (by omega), Nat.div_eq_of_lt h, zero_add]
lemma dm2 {n d : ℕ} (i : ℕ) (h : d < n) : (i*n+d)%n = d := Nat.mul_add_mod_of_lt h
end Z
end

/-! ## B1 -/
noncomputable section
open MeasureTheory Finset Real Filter Topology
set_option maxHeartbeats 600000
open Numerics (psd boys)
namespace Z
open Numerics
def p3 (f : ℕ → ℝ) : Space := WithLp.toLp 2 fun c => f c
@[simp] lemma p3_apply (f c) : p3 f c = f c := rfl
lemma p3_d (f g) : ‖p3 f - p3 g‖^2 = ∑ c ∈ range 3, (f c - g c)^2 := by simp [nsq, sum_range_succ]
lemma gau_eq : gau = m0 := rfl
lemma kd_eq (a b) : kd a b = dl a b := rfl
lemma m0_split (τ d) : m0 τ d = m0 τ 0 * exp (-(d/τ)) := by simp [m0, neg_div]; /-> ⊢ rexp (-(d / τ)) / (π * τ * √(π * τ)) = (√(π * τ))⁻¹ * (τ⁻¹ * π⁻¹) * rexp (-(d / τ)) -/ ring
lemma sym_mm {α} {F G : ℕ → ℕ → α} {a b} (h : ∀ a b, G a b = G b a) (k : F (max a b) (min a b) = G (max a b) (min a b)) : F (max a b) (min a b) = G a b := by
  rw [k]; /-> ⊢ G (max a b) (min a b) = G a b -/ rcases le_total a b with e | e <;> simp [e, h a b]
lemma sum_dm {M} [AddCommMonoid M] (a b : ℕ) (f : ℕ → M) : ∑ k ∈ range (a*b), f k = ∑ i ∈ range a, ∑ j ∈ range b, f (i*b+j) := by
  induction a with
  | zero => simp
  | succ a ih => rw [Nat.succ_mul, sum_range_add, ih, sum_range_succ]
def Qf (n : ℕ) (G : ℕ → ℕ → ℝ) (x y : ℕ → ℝ) : ℝ := ∑ i ∈ range n, ∑ j ∈ range n, x i * G i j * y j
lemma Qf_comb (n r : ℕ) (G) (a b : ℕ → ℝ) (L M : ℕ → ℕ → ℝ) :
    Qf n G (fun i => ∑ k ∈ range r, a k * L k i) (fun i => ∑ k ∈ range r, b k * M k i) = Qf r (fun k l => Qf n G (L k) (M l)) a b := by
  simp only [Qf, sum_mul]; simp only [mul_sum, sum_mul]; rw [sum4]; /-> ⊢ ∑ k ∈ range r, ∑ l ∈ range r, ∑ i ∈ range n, ∑ j ∈ range n, a k * L k i * G i j * (b l * M l j) = ∑ x ∈ range r, ∑ x_1 ∈ range r, ∑ x_2 ∈ range n, ∑ i ∈ range n, a x * (L x x_2 * G x_2 i * M x_1 i) * b x_1 -/ exact sc2 fun _ _ _ _ => sc2 fun _ _ _ _ => by ring
lemma Qf_cg {n G H} (h : ∀ i < n, ∀ j < n, G i j = H i j) (x y) : Qf n G x y = Qf n H x y := sc2 fun i a j b => by rw [h i (mem_range.1 a) j (mem_range.1 b)]
lemma Qf_add (n G H x y) : Qf n (fun i j => G i j + H i j) x y = Qf n G x y + Qf n H x y := by simp only [Qf, mul_add, add_mul, sum_add_distrib]
lemma Qf_sub (n G H x y) : Qf n (fun i j => G i j - H i j) x y = Qf n G x y - Qf n H x y := by simp only [Qf, mul_sub, sub_mul, sum_sub_distrib]
lemma Qf_mul (n c G x y) : Qf n (fun i j => c * G i j) x y = c * Qf n G x y := by simp only [Qf, mul_sum]; exact sc2 fun _ _ _ _ => by ring
lemma Qf_div (n c G x y) : Qf n (fun i j => G i j / c) x y = Qf n G x y / c := by simp only [div_eq_inv_mul, Qf_mul]
lemma Qf_tr (n G x y) : Qf n G x y = Qf n (fun i j => G j i) y x := by rw [Qf, sum_comm]; exact sc2 fun _ _ _ _ => by ring
lemma Qf_diag (n) (d : ℕ → ℝ) (x) : Qf n (fun i j => if i = j then d i else 0) x x = ∑ i ∈ range n, d i * x i ^ 2 :=
  sum_congr rfl fun i a => by simp [mem_range.1 a]; ring
lemma Qf_gram (n r : ℕ) (A B : ℕ → ℕ → ℝ) (x y) : Qf n (fun i j => ∑ k ∈ range r, A k i * B k j) x y = ∑ k ∈ range r, (∑ i ∈ range n, A k i * x i) * ∑ j ∈ range n, B k j * y j := by
  simp only [sum_mul_sum]; simp only [Qf, mul_sum, sum_mul]; rw [sum3]; /-> ⊢ ∑ k ∈ range r, ∑ i ∈ range n, ∑ j ∈ range n, x i * (A k i * B k j) * y j = ∑ x_1 ∈ range r, ∑ i ∈ range n, ∑ j ∈ range n, A x_1 i * x i * (B x_1 j * y j) -/ exact sum_congr rfl fun _ _ => sc2 fun _ _ _ _ => by ring
lemma Qf_in (n G x y) : ∑ i ∈ range n, x i * ∑ j ∈ range n, G i j * y j = Qf n G x y := by simp only [Qf, mul_sum, mul_assoc]
lemma Qf_err {n} {G H : ℕ → ℕ → ℝ} {ε : ℝ} (ν w : ℕ → ℝ) (e : 0 ≤ ε) (p : ∀ i < n, 0 < w i) (h : ∀ i < n, ∀ j < n, |G i j - H i j| ≤ ε * (ν i * ν j)) (x) :
    Qf n G x x ≤ Qf n (fun i j => H i j + if i = j then ε * (∑ k ∈ range n, w k) * ν i ^ 2 / w i else 0) x x := by
  rw [Qf_add, Qf_diag, ← sub_le_iff_le_add', ← Qf_sub]
  --> ⊢ Qf n (fun i j => G i j - H i j) x x ≤ ∑ i ∈ range n, (ε * ∑ k ∈ range n, w k) * ν i ^ 2 / w i * x i ^ 2
  calc _ ≤ ε * (∑ i ∈ range n, ν i * |x i|)^2 := by
        rw [sq, sum_mul_sum]; simp only [mul_sum]; refine sum_le_sum fun i a => sum_le_sum fun j b => (le_abs_self _).trans ?_
        --> i : ℕ;  a : i ∈ range n;  j : ℕ;  b : j ∈ range n
        --> ⊢ |x i * (fun i j => G i j - H i j) i j * x j| ≤ ε * (ν i * |x i| * (ν j * |x j|))
        rw [abs_mul, abs_mul]; /-> ⊢ |x i| * |(fun i j => G i j - H i j) i j| * |x j| ≤ ε * (ν i * |x i| * (ν j * |x j|)) -/ linarith [mul_le_mul_of_nonneg_left (h i (mem_range.1 a) j (mem_range.1 b)) (mul_nonneg (abs_nonneg (x i)) (abs_nonneg (x j)))]
    _ ≤ ε * ((∑ k ∈ range n, w k) * ∑ i ∈ range n, (ν i * x i)^2 / w i) := mul_le_mul_of_nonneg_left
        (sum_sq_le_sum_mul_sum_of_sq_le_mul _ (fun i a => (p i (mem_range.1 a)).le) (fun i a => div_nonneg (sq_nonneg _) (p i (mem_range.1 a)).le)
          fun i a => by rw [mul_div_cancel₀ _ (p i (mem_range.1 a)).ne', mul_pow, mul_pow, sq_abs]) e
    _ = _ := by rw [← mul_assoc, mul_sum]; /-> ⊢ ∑ i ∈ range n, (ε * ∑ k ∈ range n, w k) * ((ν i * x i) ^ 2 / w i) = … -/ exact sum_congr rfl fun _ _ => by ring
def ch (a : ℕ) : Sw := nn a • N (ta a) (p3 (bx a))
def orb (s p : ℕ) : Sw := ∑ a ∈ range 214, CC s p a • ch a
def UU : Sw := ∑ j ∈ range 256, uq j • N (1 / ue j) (p3 (ux j))
lemma grid (g : ℕ → ℝ) {r} (a : g 0 ≤ r) {n} (b : r < g n) : ∃ i < n, g i ≤ r ∧ r < g (i+1) := by
  induction n with
  | zero => linarith
  | succ n ih =>
    rcases le_or_gt (g n) r with h | h; · exact ⟨n, by omega, h, b⟩
    obtain ⟨i, l, k⟩ := ih h; exact ⟨i, by omega, k⟩
def NA (A : Space) (f : Sw) : ℝ := ∫ x, 1/‖x-A‖ * f x
lemma nuclei_eq : nuclei = (List.range 7).map fun i => (chg i, p3 (nuc i)) := by
  have A (x y z : ℝ) (f) (h : ∀ c, f c = sel c x y z) : !₂[x, y, z] = p3 f := by ext c; /-> c : Fin 3  ⊢ !₂[x, y, z].ofLp c = (p3 f).ofLp c -/ fin_cases c <;> simp [h, sel]
  simp only [nuclei, show List.range 7 = [0,1,2,3,4,5,6] from rfl, List.map, List.cons.injEq, Prod.mk.injEq, and_true]
  --> ⊢ (1 = chg 0 ∧ !₂[-67e-3, -3.563, -4.252] = p3 (nuc 0)) ∧ (1 = chg 1 ∧ !₂[-67e-3, -2.826, -2.977] = p3 (nuc 1)) ∧ (1 = chg 2 ∧ !₂[67e-3, 3.563, -4.252] = p3 (nuc 2)) ∧ (1 = chg 3 ∧ !₂[67e-3, 2.826, -2.977] = p3 (nuc 3)) ∧ (4 = chg 4 ∧ !₂[0, 0, 2.414] = p3 (nuc 4)) ∧ (1 = chg 5 ∧ !₂[-0.178, 2.411, 2.401] = p3 (nuc 5)) ∧ 1 = chg 6 ∧ !₂[0.178, -2.411, 2.401] = p3 (nuc 6)
  refine ⟨⟨rfl, ?_⟩, ⟨rfl, ?_⟩, ⟨rfl, ?_⟩, ⟨rfl, ?_⟩, ⟨rfl, ?_⟩, ⟨rfl, ?_⟩, rfl, ?_⟩ <;> exact A _ _ _ _ fun _ => rfl
lemma NU_eq (f) : NU f = ∑ i ∈ range 7, chg i * NA (p3 (nuc i)) f :=
  ((HI.sum (range 7) fun i _ => HI.mul ⟨int_nuc (p3 (nuc i)) f, rfl⟩ (chg i)).cg (g := fun x => Un x * f x)
    (fun x => by simp [Un, nuclei_eq, List.range_succ, sum_range_succ]; ring) rfl).2
lemma Vnn_eq : nuclearRepulsion nuclei = Vnn := by
  simp only [Vnn, ← p3_d, sqrt_sq (norm_nonneg _)]
  --> ⊢ nuclearRepulsion nuclei = ∑ x ∈ range 7, ∑ x_1 ∈ range x, chg x_1 * chg x / ‖p3 (nuc x_1) - p3 (nuc x)‖
  simp [nuclei_eq, List.range_succ, sum_range_succ, nuclearRepulsion]; ring
lemma NA_N {τ} (h : 0 < τ) (c : ℝ) (A P) : NA A (c • N τ P) = c * MB 0 τ (‖P-A‖^2) := by
  rw [NA, ← integral_add_right_eq_self _ A, ← KF_kC, ← ((ker_N kC_nn h (P-A)).mul c).2]; congr 1; ext x
  --> x : Space  ⊢ 1 / ‖x + A - A‖ * (c • N τ P) (x + A) = (fun x => c * (ker kC ‖x‖ * (N τ (P - A)) x)) x
  simp only [ker_kC, add_sub_cancel_right, SchwartzMap.smul_apply, N_apply h, sub_sub_eq_add_sub, smul_eq_mul]; /-> ⊢ 1 / ‖x‖ * (c * m0 τ (‖x + A - P‖ ^ 2)) = c * (1 / ‖x‖ * m0 τ (‖x + A - P‖ ^ 2)) -/ ring
def Wt (r : ℝ) : ℝ := wN r / (1 + r * wN r)
def Ph : Sw := ∑ k ∈ range 4, ∑ j ∈ range 8, (wK k * wq k j) • N (1 / we k j) (p3 (wx k j))
def kRR (i : ℕ) : ℝ := if i = 0 then 0 else if i = 1 then 1 else if i < 6 then kR i else 0
def wG (k : ℕ) : Sw := ∑ j ∈ range 8, wq k j • N (wS k j) (p3 (wx k j))
def wD (k : ℕ) (x : X) : Sw := ∑ i, (1:ℝ) • N (wT k) (x i) - wG k
section
variable (hF : Facts)
include hF
lemma nx_ge : 214 ≤ nx := hF.ex.1
lemma ta_pos {a} (h : a < nx) : 0 < ta a := one_div_pos.2 (hF.ex.2 a h)
lemma pt_pos {a b} (h : a < nx) (k : b < nx) : 0 < pt a b := by have := ta_pos hF h; have := ta_pos hF k; unfold pt; /-> this✝ : 0 < ta a;  this : 0 < ta b  ⊢ 0 < ta a * ta b / (ta a + ta b) -/ positivity
lemma ch_ml {a b} (h : a < nx) (k : b < nx) : ml (ch a) (ch b) = Sg a b • N (pt a b) (p3 (pp a b)) := by
  simp only [ch, map_smul, LinearMap.smul_apply, N_mul (ta_pos hF h) (ta_pos hF k), smul_smul, p3_d, Sg, gau_eq, bd, pt]; congr 1; /-> ⊢ nn b * (nn a * m0 (ta a + ta b) (∑ c ∈ range 3, (bx a c - bx b c) ^ 2)) = nn a * nn b * m0 (ta a + ta b) (∑ c ∈ range 3, (bx a c - bx b c) ^ 2) -/ · ring
  --> ⊢ N (ta a * ta b / (ta a + ta b)) (mid (ta a) (ta b) (p3 (bx a)) (p3 (bx b))) = N (ta a * ta b / (ta a + ta b)) (p3 (pp a b))
  congr 1; ext c; simp [mid, pp]; /-> c : Fin 3  ⊢ (ta a + ta b)⁻¹ * (ta b * bx a ↑c) + (ta a + ta b)⁻¹ * (ta a * bx b ↑c) = (ta b * bx a ↑c + ta a * bx b ↑c) / (ta a + ta b) -/ ring
lemma ch_ip {a b} (h : a < nx) (k : b < nx) : ip (ch a) (ch b) = Sg a b := by rw [ip_In, ch_ml hF h k, map_smul, In_N (pt_pos hF h k)]; /-> ⊢ Sg a b • 1 = Sg a b -/ simp
lemma ch_kk {a b} (h : a < nx) (k : b < nx) : kk (ch a) (ch b) = Kg a b := by
  simp only [ch, map_smul, LinearMap.smul_apply, kk_eq, ip_pd_pd (ta_pos hF h) (ta_pos hF k), p3_d, Kg, Sg, gau_eq, bd]
  --> ⊢ nn b • nn a • ∑ x, ((2 * if True then 1 else 0) / (ta a + ta b) - 4 * ((p3 (bx a)).ofLp x - (p3 (bx b)).ofLp x) * ((p3 (bx a)).ofLp x - (p3 (bx b)).ofLp x) / (ta a + ta b) ^ 2) * m0 (ta a + ta b) (∑ c ∈ range 3, (bx a c - bx b c) ^ 2) = (6 / (ta a + ta b) - (4 * ∑ c ∈ range 3, (bx a c - bx b c) ^ 2) / (ta a + ta b) ^ 2) * (nn a * nn b * m0 (ta a + ta b) (∑ c ∈ range 3, (bx a c - bx b c) ^ 2))
  simp [Fin.sum_univ_three, sum_range_succ]; ring
lemma orb_on {s} (hs : s < 2) : ON 214 (orb s) := by
  have l := nx_ge hF
  --> l : 214 ≤ nx
  obtain ⟨ψ, hψ⟩ : ∃ ψ : ℕ → Sw, ∀ p, ψ p = ∑ a ∈ range 214, C0 s p a • ch a := ⟨_, fun _ => rfl⟩
  obtain ⟨w, hw⟩ : ∃ w : ℕ → Sw, ∀ p, w p = ∑ a ∈ range 214, GW s p a • ch a := ⟨_, fun _ => rfl⟩
  have R p k : GW s p k = GI s p k - ∑ q ∈ range p, GW s q (214+p) / GW s q (214+q) * GW s q k := by rw [GW]
  have A p : w p = ψ p - ∑ q ∈ range p, (GW s q (214+p) / GW s q (214+q)) • w q := by
    simp only [hw, hψ, smul_sum]; rw [sum_comm, ← sum_sub_distrib]; refine sum_congr rfl fun a h => ?_
    --> a : ℕ;  h : a ∈ range 214
    --> ⊢ GW s p a • ch a = C0 s p a • ch a - ∑ x ∈ range p, (GW s x (214 + p) / GW s x (214 + x)) • GW s x a • ch a
    rw [R p a, GI, if_pos (mem_range.1 h), sub_smul, sum_smul]; /-> ⊢ C0 s p a • ch a - ∑ i ∈ range p, (GW s i (214 + p) / GW s i (214 + i) * GW s i a) • ch a = … -/ simp only [smul_smul]
  have B p r : ip (w p) (ψ r) = GW s p (214+r) := by
    induction p using Nat.strong_induction_on with
    | _ p ih =>
      --> ih : ∀ m < p, (ip (w m)) (ψ r) = GW s m (214 + r)
      rw [A, R p, map_sub, LinearMap.sub_apply, map_sum, LinearMap.sum_apply]; refine congrArg₂ _ ?_ (sum_congr rfl fun q h => by simp [ih q (mem_range.1 h)])
      --> ⊢ (ip (ψ p)) (ψ r) = GI s p (214 + r)
      rw [GI, if_neg (by omega), Nat.add_sub_cancel_left, hψ, hψ, bil_sum, sum_comm]; simp only [CS, mul_sum]
      --> ⊢ ∑ y ∈ range 214, ∑ x ∈ range 214, C0 s p x * (ip (ch x)) (ch y) * C0 s r y = ∑ b ∈ range 214, ∑ i ∈ range 214, C0 s r b * (C0 s p i * Sg i b)
      exact sc2 fun a h b k => by rw [ch_ip hF ((mem_range.1 k).trans_le l) ((mem_range.1 h).trans_le l)]; /-> a : ℕ;  h : a ∈ range 214;  b : ℕ;  k : b ∈ range 214  ⊢ C0 s p b * Sg b a * C0 s r a = C0 s r a * (C0 s p b * Sg b a) -/ ring
  have C p (hp : p < 214) : (∀ q < p, ip (w q) (w p) = 0) ∧ ip (w p) (w p) = GW s p (214+p) := by
    induction p using Nat.strong_induction_on with
    | _ p ih =>
      --> ih : ∀ m < p, m < 214 → (∀ q < m, (ip (w q)) (w m) = 0) ∧ (ip (w m)) (w m) = GW s m (214 + m)
      have O q (h : q < p) : ip (w q) (w p) = 0 := by
        rw [A p, map_sub, B, map_sum, sum_eq_single_of_mem q (mem_range.2 h), map_smul, (ih q h (by omega)).2, smul_eq_mul, div_mul_cancel₀ _ (hF.gs s hs q (by omega)).ne', sub_self]
        --> ⊢ ∀ b ∈ range p, b ≠ q → (ip (w q)) ((GW s b (214 + p) / GW s b (214 + b)) • w b) = 0
        intro r k n; rw [mem_range] at k; rw [map_smul]; rcases n.lt_or_gt with e | e
        --> r : ℕ;  k : r < p;  n : r ≠ q;  e : r < q
        --> ⊢ (GW s r (214 + p) / GW s r (214 + r)) • (ip (w q)) (w r) = 0
        · rw [ip_comm, (ih q h (by omega)).1 r e, smul_zero]
        --> r : ℕ;  k : r < p;  n : r ≠ q;  e : q < r
        --> ⊢ (GW s r (214 + p) / GW s r (214 + r)) • (ip (w q)) (w r) = 0
        · rw [(ih r k (by omega)).1 q e, smul_zero]
      refine ⟨O, ?_⟩; nth_rw 2 [A p]
      --> ⊢ (ip (w p)) (ψ p - ∑ q ∈ range p, (GW s q (214 + p) / GW s q (214 + q)) • w q) = GW s p (214 + p)
      rw [map_sub, B, map_sum, sum_eq_zero fun q h => by rw [map_smul, ip_comm, O q (mem_range.1 h), smul_zero], sub_zero]
  have E p : orb s p = (√(GW s p (214+p)))⁻¹ • w p := by simp only [orb, hw, CC, smul_sum, smul_smul, div_eq_inv_mul]
  intro p a q b; simp only [E, map_smul, LinearMap.smul_apply, smul_eq_mul, dl]
  --> p : ℕ;  a : p < 214;  q : ℕ;  b : q < 214
  --> ⊢ (√(GW s q (214 + q)))⁻¹ * ((√(GW s p (214 + p)))⁻¹ * (ip (w p)) (w q)) = if p = q then 1 else 0
  rcases lt_trichotomy p q with e | rfl | e
  --> e : p < q
  · simp [(C q b).1 p e, e.ne]
  --> b : p < 214
  --> ⊢ (√(GW s p (214 + p)))⁻¹ * ((√(GW s p (214 + p)))⁻¹ * (ip (w p)) (w p)) = if p = p then 1 else 0
  · have := hF.gs s hs p a; /-> this : 0 < GW s p (214 + p) -/ rw [(C p a).2, if_pos rfl, ← mul_assoc, ← mul_inv, mul_self_sqrt this.le, inv_mul_cancel₀ this.ne']
  --> e : q < p
  · rw [ip_comm]; /-> ⊢ (√(GW s q (214 + q)))⁻¹ * ((√(GW s p (214 + p)))⁻¹ * (ip (w q)) (w p)) = if p = q then 1 else 0 -/ simp [(C p a).1 q e, e.ne']
lemma ue_pos {j} (h : j < 256) : 0 < ue j := by
  unfold ue; split_ifs
  --> h✝ : j < 224  ⊢ 0 < re (nty (j / 32)) (j % 32)
  · exact ((hF.rad _ (by unfold nty; split_ifs <;> omega)).1 _ (by omega)).2
  --> h✝ : ¬j < 224  ⊢ 0 < we ((j - 224) / 8) ((j - 224) % 8)
  · exact ((hF.wpos.2 _ (by omega)).2 _ (by omega)).1
lemma NA_le {t} (ht : t < 2) (A) (u : Sw) : NA A (ml u u) ≤ ip (∑ k ∈ range 32, rq t k • N (1 / re t k) A) (ml u u) + rc t * ip u u + 4 * rh t * kk u u := by
  obtain ⟨p, a, b, c⟩ := hF.rad t ht
  --> p : ∀ k < 32, 0 ≤ rq t k ∧ 0 < re t k;  a : rg 0 ≤ rh t;  b : 1 ≤ rc t * rg 60000
  --> c : ∀ i < 60000, 1 ≤ rg i * rA t i ∧ 1 ≤ rg (i + 1) * (rA t i - rB t i * (rg (i + 1) ^ 2 - rg i ^ 2))
  have g i : 0 < rg i := exp_pos _
  have h0 : 0 < rh t := (g 0).trans_le a
  have c0 : 0 < rc t := pos_of_mul_pos_left (one_pos.trans_le b) (g _).le
  have w0 : ∀ k ∈ range 32, 0 ≤ Numerics.rw t k := fun k h => mul_nonneg (p k (mem_range.1 h)).1 (m0_pos (one_div_pos.2 (p k (mem_range.1 h)).2) _).le
  have E x : (∑ k ∈ range 32, rq t k • N (1 / re t k) A) x = ∑ k ∈ range 32, Numerics.rw t k * exp (-(re t k * ‖x-A‖^2)) := by
    rw [SchwartzMap.sum_apply]; refine sum_congr rfl fun k h => ?_
    --> k : ℕ;  h : k ∈ range 32  ⊢ (rq t k • N (1 / re t k) A) x = rw t k * rexp (-(re t k * ‖x - A‖ ^ 2))
    rw [SchwartzMap.smul_apply, N_apply (one_div_pos.2 (p k (mem_range.1 h)).2), m0_split, Numerics.rw, gau_eq]; /-> ⊢ rq t k • (m0 (1 / re t k) 0 * rexp (-(‖x - A‖ ^ 2 / (1 / re t k)))) = rq t k * m0 (1 / re t k) 0 * rexp (-(re t k * ‖x - A‖ ^ 2)) -/ simp [mul_assoc, mul_comm (re t k)]
  have P (r : ℝ) : 0 ≤ ∑ k ∈ range 32, Numerics.rw t k * exp (-(re t k * r^2)) := sum_nonneg fun k h => mul_nonneg (w0 k h) (exp_pos _).le
  refine hardy A u _ h0.le ⟨int_nuc A (ml u u), rfl⟩ (fun x => by rw [E]; linarith [P ‖x-A‖]) fun x hx => ?_
  --> x : Space;  hx : x ≠ A
  --> ⊢ 1 / ‖x - A‖ ≤ (∑ k ∈ range 32, rq t k • N (1 / re t k) A) x + rc t + rh t / ‖x - A‖ ^ 2
  have r0 : 0 < ‖x-A‖ := norm_sub_pos_iff.2 hx
  rw [E]; generalize ‖x-A‖ = r at r0
  --> r : ℝ;  r0 : 0 < r  ⊢ 1 / r ≤ ∑ k ∈ range 32, rw t k * rexp (-(re t k * r ^ 2)) + rc t + rh t / r ^ 2
  have q : 0 ≤ rh t / r^2 := by positivity
  rcases le_total r (rg 0) with l | l
  --> l : r ≤ rg 0
  · have : 1/r ≤ rh t / r^2 := by rw [div_le_div_iff₀ r0 (by positivity)]; /-> ⊢ 1 * r ^ 2 ≤ rh t * r -/ nlinarith
    linarith [P r]
  --> l : rg 0 ≤ r
  rcases le_or_gt (rg 60000) r with m | m
  --> m : rg 60000 ≤ r
  · have : 1/r ≤ rc t := by rw [div_le_iff₀ r0]; /-> ⊢ 1 ≤ rc t * r -/ nlinarith
    linarith [P r]
  --> m : r < rg 60000
  obtain ⟨i, hi, l, m⟩ := grid rg l m
  --> i : ℕ;  hi : i < 60000;  l : rg i ≤ r;  m : r < rg (i + 1)
  obtain ⟨c1, c2⟩ := c i hi
  --> c1 : 1 ≤ rg i * rA t i;  c2 : 1 ≤ rg (i + 1) * (rA t i - rB t i * (rg (i + 1) ^ 2 - rg i ^ 2))
  have gi := g i
  --> gi : 0 < rg i
  have B0 : 0 ≤ rB t i := add_nonneg (sum_nonneg fun k h => mul_nonneg (mul_nonneg (w0 k h) (exp_pos _).le) (p k (mem_range.1 h)).2.le) (by positivity)
  calc _ ≤ rA t i - rB t i * (r^2 - rg i^2) := by
        rw [div_le_iff₀ r0]; refine le_of_mul_le_mul_left ?_ (show 0 < rg (i+1) - rg i by linarith)
        --> ⊢ (rg (i + 1) - rg i) * 1 ≤ (rg (i + 1) - rg i) * ((rA t i - rB t i * (r ^ 2 - rg i ^ 2)) * r)
        have u := sub_nonneg.2 l; have v := sub_nonneg.2 m.le; have := g (i+1)
        --> u : 0 ≤ r - rg i;  v : 0 ≤ rg (i + 1) - r;  this : 0 < rg (i + 1)
        have : 0 ≤ rB t i * (r - rg i) * (rg (i+1) - r) * ((rg (i+1) - r) + (r - rg i)) * (r + rg i + rg (i+1)) := by positivity
        linear_combination this + mul_le_mul_of_nonneg_left c1 v + mul_le_mul_of_nonneg_left c2 u
    _ ≤ _ := by
      have T := sum_le_sum fun k (h : k ∈ range 32) => show Numerics.rw t k * exp (-(re t k * rg i^2)) - Numerics.rw t k * exp (-(re t k * rg i^2)) * re t k * (r^2 - rg i^2) ≤ Numerics.rw t k * exp (-(re t k * r^2)) by
        rw [show -(re t k * r^2) = -(re t k * rg i^2) + -(re t k * (r^2 - rg i^2)) by ring, exp_add]
        --> ⊢ … ≤ rw t k * (rexp (-(re t k * rg i ^ 2)) * rexp (-(re t k * (r ^ 2 - rg i ^ 2))))
        linarith [mul_le_mul_of_nonneg_left (add_one_le_exp (-(re t k * (r^2 - rg i^2)))) (mul_nonneg (w0 k h) (exp_pos (-(re t k * rg i^2))).le)]
      --> T : ∑ i_1 ∈ range 32, (rw t i_1 * rexp (-(re t i_1 * rg i ^ 2)) - rw t i_1 * rexp (-(re t i_1 * rg i ^ 2)) * re t i_1 * (r ^ 2 - rg i ^ 2)) ≤ ∑ i ∈ range 32, rw t i * rexp (-(re t i * r ^ 2))
      rw [sum_sub_distrib, ← sum_mul] at T
      --> T : ∑ x ∈ range 32, rw t x * rexp (-(re t x * rg i ^ 2)) - (∑ i_1 ∈ range 32, …) * (r ^ 2 - rg i ^ 2) ≤ …
      have : rh t / r^2 = rh t / rg i^2 - rh t / rg i^4 * (r^2 - rg i^2) + rh t * (r^2 - rg i^2)^2 / (r^2 * rg i^4) := by field_simp; /-> ⊢ rg i ^ 4 = r ^ 2 * (rg i ^ 2 - (r ^ 2 - rg i ^ 2)) + (r ^ 2 - rg i ^ 2) ^ 2 -/ ring
      have : 0 ≤ rh t * (r^2 - rg i^2)^2 / (r^2 * rg i^4) := by positivity
      rw [rA, rB]; /-> ⊢ ∑ k ∈ range 32, rw t k * rexp (-(re t k * rg i ^ 2)) + rc t + rh t / rg i ^ 2 - (∑ k ∈ range 32, rw t k * rexp (-(re t k * rg i ^ 2)) * re t k + rh t / rg i ^ 4) * (r ^ 2 - rg i ^ 2) ≤ … -/ linarith
lemma NU_le (u : Sw) : NU (ml u u) ≤ ip UU (ml u u) + ip Ph (ml u u) + Uc0 * ip u u + 4 * Ueta * kk u u := by
  have : UU + Ph = ∑ i ∈ range 7, chg i • ∑ k ∈ range 32, rq (nty i) k • N (1 / re (nty i) k) (p3 (nuc i)) := by
    rw [UU, sum_range_add _ (7*32) (4*8), sum_dm, sum_dm, add_assoc, Ph, ← sum_add_distrib, sum_eq_zero (s := range 4), add_zero]
    --> ⊢ ∑ i ∈ range 7, ∑ j ∈ range 32, uq (i * 32 + j) • N (1 / ue (i * 32 + j)) (p3 (ux (i * 32 + j))) = …
    · refine sum_congr rfl fun i a => ?_; rw [smul_sum]; refine sum_congr rfl fun k b => ?_; rw [mem_range] at a b
      --> i : ℕ;  a : i < 7;  k : ℕ;  b : k < 32
      --> ⊢ uq (i * 32 + k) • N (1 / ue (i * 32 + k)) (p3 (ux (i * 32 + k))) = chg i • …
      unfold uq ue ux; simp only [show i*32+k < 224 by omega, if_true, dm1 i b, dm2 i b, smul_smul]
    --> ⊢ ∀ x ∈ range 4, ∑ j ∈ range 8, uq (7 * 32 + (x * 8 + j)) • N (1 / ue (7 * 32 + (x * 8 + j))) (p3 (ux (7 * 32 + (x * 8 + j)))) + ∑ j ∈ range 8, (wK x * wq x j) • N (1 / we x j) (p3 (wx x j)) = 0
    · intro i a; rw [← sum_add_distrib]; refine sum_eq_zero fun k b => ?_; rw [mem_range] at a b
      --> i : ℕ;  a : i < 4;  k : ℕ;  b : k < 8
      --> ⊢ uq (7 * 32 + (i * 8 + k)) • N (1 / ue (7 * 32 + (i * 8 + k))) (p3 (ux (7 * 32 + (i * 8 + k)))) + (wK i * wq i k) • N (1 / we i k) (p3 (wx i k)) = 0
      unfold uq ue ux; simp only [show ¬ 7*32+(i*8+k) < 224 by omega, show 7*32+(i*8+k) < 256 by omega, show 7*32+(i*8+k) - 224 = i*8+k by omega, if_true, if_false, dm1 i b, dm2 i b, neg_smul, neg_add_cancel]
  rw [← LinearMap.add_apply, ← map_add, this, NU_eq, map_sum, LinearMap.sum_apply, Uc0, Ueta, mul_sum, sum_mul, sum_mul, ← sum_add_distrib, ← sum_add_distrib]
  --> ⊢ ∑ i ∈ range 7, chg i * NA (p3 (nuc i)) ((ml u) u) ≤ ∑ x ∈ range 7, ((ip (chg x • ∑ k ∈ range 32, rq (nty x) k • N (1 / re (nty x) k) (p3 (nuc x)))) ((ml u) u) + chg x * rc (nty x) * (ip u) u + 4 * (chg x * rh (nty x)) * (kk u) u)
  refine sum_le_sum fun i _ => (mul_le_mul_of_nonneg_left (NA_le hF (t := nty i) (by unfold nty; split_ifs <;> omega) _ u) (by unfold chg; positivity)).trans_eq ?_
  --> i : ℕ;  x✝ : i ∈ range 7
  --> ⊢ chg i * ((ip (∑ k ∈ range 32, rq (nty i) k • N (1 / re (nty i) k) (p3 (nuc i)))) ((ml u) u) + rc (nty i) * (ip u) u + 4 * rh (nty i) * (kk u) u) = (ip (chg i • ∑ k ∈ range 32, rq (nty i) k • N (1 / re (nty i) k) (p3 (nuc i)))) ((ml u) u) + chg i * rc (nty i) * (ip u) u + 4 * (chg i * rh (nty i)) * (kk u) u
  rw [map_smul, LinearMap.smul_apply, smul_eq_mul]; /-> ⊢ … = chg i * (ip (∑ k ∈ range 32, …)) ((ml u) u) + chg i * rc (nty i) * (ip u) u + 4 * (chg i * rh (nty i)) * (kk u) u -/ ring
lemma wN_ge {r} (h : 0 ≤ r) : 0 < kR 2 ∧ kR 2 ≤ wN r ∧ ∀ s, r ≤ s → wN r ≤ wN s := by
  have := hF.wpos.1 3 (by omega); have := hF.wpos.1 4 (by omega); have := hF.wpos.1 5 (by omega)
  --> this✝¹ : 0 < kR 3;  this✝ : 0 < kR 4;  this : 0 < kR 5
  exact ⟨hF.wpos.1 2 (by omega), by simp only [wN, add_assoc]; exact le_add_of_nonneg_right (by positivity), fun s k => by unfold wN; /-> s : ℝ;  k : r ≤ s  ⊢ kR 2 + kR 3 * r + kR 4 * r ^ 2 + kR 5 * r ^ 4 ≤ kR 2 + kR 3 * s + kR 4 * s ^ 2 + kR 5 * s ^ 4 -/ gcongr⟩
lemma Wt_ge {r} (h : 0 ≤ r) : ∑ k ∈ range 4, wc k * exp (-(wa k * r^2)) ≤ Wt r := by
  obtain ⟨k0, n0, mo⟩ := wN_ge hF h
  --> k0 : 0 < kR 2;  n0 : kR 2 ≤ wN r;  mo : ∀ (s : ℝ), r ≤ s → wN r ≤ wN s
  have n := k0.trans_le n0
  --> n : 0 < wN r
  have P : ∀ k ∈ range 4, 0 ≤ wc k ∧ 0 < wa k := fun k a => by
    --> k : ℕ;  a : k ∈ range 4  ⊢ 0 ≤ wc k ∧ 0 < wa k
    obtain ⟨a, b⟩ := hF.wpos.2 k (mem_range.1 a); obtain ⟨b, c⟩ := b 0 (by omega); /-> a : 0 ≤ wc k;  b✝ : ∀ j < 8, 0 < we k j ∧ we k j < 2 * wa k;  b : 0 < we k 0;  c : we k 0 < 2 * wa k -/ exact ⟨a, by linarith⟩
  have g i : 0 ≤ wg i := mul_nonneg (by norm_num) (sub_nonneg.2 (one_le_exp (by positivity)))
  rw [Wt, le_div_iff₀ (by positivity)]
  --> ⊢ (∑ k ∈ range 4, wc k * rexp (-(wa k * r ^ 2))) * (1 + r * wN r) ≤ wN r
  rcases le_or_gt (wg 500000) r with m | m
  --> m : wg 500000 ≤ r
  · have g0 : 0 < wg 500000 := mul_pos (by norm_num) (sub_pos.2 (one_lt_exp_iff.2 (by positivity)))
    have r0 := g0.trans_le m
    --> r0 : 0 < r
    have C0 : 0 ≤ ∑ k ∈ range 4, wc k / wa k := sum_nonneg fun k a => div_nonneg (P k a).1 (P k a).2.le
    have A : ∑ k ∈ range 4, wc k * exp (-(wa k * r^2)) ≤ (∑ k ∈ range 4, wc k / wa k) / r^2 := by
      rw [sum_div]; refine sum_le_sum fun k a => ?_; obtain ⟨_, _⟩ := P k a
      --> k : ℕ;  a : k ∈ range 4;  left✝ : 0 ≤ wc k;  right✝ : 0 < wa k
      --> ⊢ wc k * rexp (-(wa k * r ^ 2)) ≤ wc k / wa k / r ^ 2
      rw [div_div, exp_neg, ← div_eq_mul_inv]; gcongr; /-> ⊢ wa k * r ^ 2 ≤ rexp (wa k * r ^ 2) -/ linarith [add_one_le_exp (wa k * r^2)]
    have B : (∑ k ∈ range 4, wc k / wa k) * (1 / wN r / r + 1) ≤ r := le_trans (by gcongr) (hF.wrad.2.trans m)
    refine (mul_le_mul_of_nonneg_right A (by positivity)).trans (le_of_eq_of_le ?_ ((mul_le_mul_of_nonneg_right B (div_pos n r0).le).trans_eq ?_)) <;> field_simp
  --> m : r < wg 500000
  obtain ⟨i, hi, l, m⟩ := grid wg (by simpa [wg] using h) m
  --> i : ℕ;  hi : i < 500000;  l : wg i ≤ r;  m : r < wg (i + 1)
  refine le_trans (mul_le_mul (sum_le_sum fun k a => ?_) ?_ (by positivity) (sum_nonneg fun k a => mul_nonneg (P k a).1 (exp_pos _).le)) ((hF.wrad.1 i hi).trans ((wN_ge hF (g i)).2.2 r l))
  --> k : ℕ;  a : k ∈ range 4  ⊢ wc k * rexp (-(wa k * r ^ 2)) ≤ wc k * rexp (-(wa k * wg i ^ 2))
  · obtain ⟨_, _⟩ := P k a; have := g i; /-> left✝ : 0 ≤ wc k;  right✝ : 0 < wa k;  this : 0 ≤ wg i -/ gcongr
  --> ⊢ 1 + r * wN r ≤ 1 + wg (i + 1) * wN (wg (i + 1))
  · have := mo _ m.le; have := g (i+1); /-> this✝ : wN r ≤ wN (wg (i + 1));  this : 0 ≤ wg (i + 1) -/ gcongr
lemma W_pos (x : X) : wK 0 * ip (wD 0 x) (wD 0 x) / 2 ≤ SP fun i j => Wt ‖x i - x j‖ / 2 - Ph (x i) / 9 + Wconst / 90 := by
  have A k (hk : k ∈ range 4) : ∑ i, ∑ j ∈ range 8, (wK k * wq k j) * N (1 / we k j) (p3 (wx k j)) (x i) + (if k = 0 then wK k * ip (wD k x) (wD k x) / 2 else 0) ≤ SP (fun i j => wc k * exp (-(wa k * ‖x i - x j‖^2))) / 2
      + (5 * wc k + wK k / 2 * ∑ i ∈ range 8, ∑ j ∈ range 8, wq k i * gau (wS k i + wS k j) (∑ c ∈ range 3, (wx k i c - wx k j c)^2) * wq k j) := by
    obtain ⟨c0, b⟩ := hF.wpos.2 k (mem_range.1 hk)
    --> c0 : 0 ≤ wc k;  b : ∀ j < 8, 0 < we k j ∧ we k j < 2 * wa k
    have a0 : 0 < wa k := by obtain ⟨b, c⟩ := b 0 (by omega); /-> b : 0 < we k 0;  c : we k 0 < 2 * wa k -/ linarith
    have T : 0 < wT k := by unfold wT; /-> ⊢ 0 < 1 / (2 * wa k) -/ positivity
    have S : ∀ j ∈ range 8, 0 < wS k j := fun j h => sub_pos.2 (one_div_lt_one_div_of_lt (b j (mem_range.1 h)).1 (b j (mem_range.1 h)).2)
    have M := m0_pos (add_pos T T) 0
    --> M : 0 < m0 (wT k + wT k) 0
    obtain ⟨f, hf⟩ : ∃ f, f = ∑ i, (1:ℝ) • N (wT k) (x i) := ⟨_, rfl⟩
    obtain ⟨g, hg⟩ : ∃ g, g = ∑ j ∈ range 8, wq k j • N (wS k j) (p3 (wx k j)) := ⟨_, rfl⟩
    have P := mul_nonneg (show 0 ≤ wK k from div_nonneg c0 M.le) (ip_nonneg (f - g))
    --> P : 0 ≤ wK k * (ip (f - g)) (f - g)
    simp only [map_sub, LinearMap.sub_apply, ip_comm g f] at P
    --> P : 0 ≤ wK k * ((ip f) f - (ip f) g - ((ip f) g - (ip g) g))
    have e1 : wK k * ip f f = SP (fun i j => wc k * exp (-(wa k * ‖x i - x j‖^2))) + ∑ i : Fin 10, ∑ j : Fin 10, if i = j then wc k else 0 := by
      simp only [hf, bil_sum, SP, mul_sum, ← sum_add_distrib]; refine sc2 fun i _ j _ => ?_
      --> i : Fin 10;  x✝¹ : i ∈ univ;  j : Fin 10;  x✝ : j ∈ univ
      --> ⊢ wK k * (1 * (ip (N (wT k) (x i))) (N (wT k) (x j)) * 1) = (if i = j then 0 else …) + if i = j then wc k else 0
      rw [ip_N T T, m0_split, wK, gau_eq, show ‖x i - x j‖^2 / (wT k + wT k) = wa k * ‖x i - x j‖^2 by unfold wT; field_simp; /-> ⊢ ‖x i - x j‖ ^ 2 * 2 = ‖x i - x j‖ ^ 2 * (1 + 1) -/ ring]
      --> ⊢ wc k / m0 (wT k + wT k) 0 * (1 * (m0 (wT k + wT k) 0 * rexp (-(wa k * ‖x i - x j‖ ^ 2))) * 1) = …
      split_ifs with e
      --> e : i = j
      --> ⊢ wc k / m0 (wT k + wT k) 0 * (1 * (m0 (wT k + wT k) 0 * rexp (-(wa k * ‖x i - x j‖ ^ 2))) * 1) = 0 + wc k
      · simp [e, M.ne']
      --> e : ¬i = j
      --> ⊢ wc k / m0 (wT k + wT k) 0 * (1 * (m0 (wT k + wT k) 0 * rexp (-(wa k * ‖x i - x j‖ ^ 2))) * 1) = wc k * rexp (-(wa k * ‖x i - x j‖ ^ 2)) + 0
      · generalize m0 (wT k + wT k) 0 = z at M; field_simp; /-> z : ℝ;  M : 0 < z  ⊢ wc k * rexp (-(wa k * ‖x i - x j‖ ^ 2)) = wc k * rexp (-(wa k * ‖x i - x j‖ ^ 2)) + 0 -/ ring
    have e2 : ∑ i, ∑ j ∈ range 8, (wK k * wq k j) * N (1 / we k j) (p3 (wx k j)) (x i) = wK k * ip f g := by
      simp only [hf, hg, bil_sum, mul_sum]; refine sc2 fun i _ j h => ?_
      --> i : Fin 10;  x✝ : i ∈ univ;  j : ℕ;  h : j ∈ range 8
      --> ⊢ … = wK k * (1 * (ip (N (wT k) (x i))) (N (wS k j) (p3 (wx k j))) * wq k j)
      rw [ip_N T (S j h), N_apply (one_div_pos.2 (b j (mem_range.1 h)).1), wS, add_sub_cancel]; /-> ⊢ wK k * wq k j * m0 (1 / we k j) (‖x i - p3 (wx k j)‖ ^ 2) = wK k * (1 * m0 (1 / we k j) (‖x i - p3 (wx k j)‖ ^ 2) * wq k j) -/ ring
    have e3 : ∑ i ∈ range 8, ∑ j ∈ range 8, wq k i * gau (wS k i + wS k j) (∑ c ∈ range 3, (wx k i c - wx k j c)^2) * wq k j = ip g g := by
      rw [hg, bil_sum]; /-> ⊢ … = ∑ i ∈ range 8, ∑ j ∈ range 8, wq k i * (ip (N (wS k i) (p3 (wx k i)))) (N (wS k j) (p3 (wx k j))) * wq k j -/ exact sc2 fun i a j b => by rw [ip_N (S i a) (S j b), p3_d, gau_eq]
    simp only [sum_ite_eq, mem_univ, if_true, sum_const, card_univ, Fintype.card_fin, nsmul_eq_mul, Nat.cast_ofNat] at e1
    --> e1 : wK k * (ip f) f = (SP fun i j => wc k * rexp (-(wa k * ‖x i - x j‖ ^ 2))) + 10 * wc k
    rw [e2, e3, wD, wG, ← hf, ← hg]; simp only [map_sub, LinearMap.sub_apply, ip_comm g f]; /-> ⊢ (wK k * (ip f) g + if k = 0 then wK k * ((ip f) f - (ip f) g - ((ip f) g - (ip g) g)) / 2 else 0) ≤ … + (5 * wc k + wK k / 2 * (ip g) g) -/ split_ifs <;> linarith
  have B := sum_le_sum A; rw [sum_add_distrib, sum_add_distrib, sum_ite_eq', if_pos (by simp), ← Wconst, ← sum_div, sum_comm] at B
  --> B : ∑ y, ∑ x_1 ∈ range 4, ∑ j ∈ range 8, wK x_1 * wq x_1 j * (N (1 / we x_1 j) (p3 (wx x_1 j))) (x y) + wK 0 * (ip (wD 0 x)) (wD 0 x) / 2 ≤ (∑ i ∈ range 4, SP fun i_1 j => wc i * rexp (-(wa i * ‖x i_1 - x j‖ ^ 2))) / 2 + Wconst
  have C : ∑ k ∈ range 4, SP (fun i j => wc k * exp (-(wa k * ‖x i - x j‖^2))) ≤ SP fun i j => Wt ‖x i - x j‖ := by
    simp only [SP]; rw [← sum3]; refine sum_le_sum fun i _ => sum_le_sum fun j _ => ?_
    --> i : Fin 10;  x✝¹ : i ∈ univ;  j : Fin 10;  x✝ : j ∈ univ
    --> ⊢ (∑ k ∈ range 4, if i = j then 0 else …) ≤ if i = j then 0 else Wt ‖x i - x j‖
    split_ifs; /-> h✝ : i = j  ⊢ ∑ x ∈ range 4, 0 ≤ 0 -/ exacts [by simp, Wt_ge hF (norm_nonneg _)]
  have D : (SP fun i j => Wt ‖x i - x j‖ / 2 - Ph (x i) / 9 + Wconst / 90) = (SP fun i j => Wt ‖x i - x j‖) / 2 - SP fun i _ => Ph (x i) / 9 - Wconst / 90 := by
    simp only [SP, sum_div, ← sum_sub_distrib]; /-> ⊢ (∑ x_1, ∑ x_2, if x_1 = x_2 then 0 else Wt ‖x x_1 - x x_2‖ / 2 - Ph (x x_1) / 9 + Wconst / 90) = ∑ x_1, ∑ x_2, ((if x_1 = x_2 then 0 else Wt ‖x x_1 - x x_2‖) / 2 - if x_1 = x_2 then 0 else Ph (x x_1) / 9 - Wconst / 90) -/ exact sc2 fun i _ j _ => by split_ifs <;> ring
  --> D : (SP fun i j => Wt ‖x i - x j‖ / 2 - Ph (x i) / 9 + Wconst / 90) = (SP fun i j => Wt ‖x i - x j‖) / 2 - SP fun i x_1 => Ph (x i) / 9 - Wconst / 90
  rw [D, SP_one, sum_sub_distrib, ← sum_div]
  --> ⊢ wK 0 * (ip (wD 0 x)) (wD 0 x) / 2 ≤ (SP fun i j => Wt ‖x i - x j‖) / 2 - 9 * ((∑ i, Ph (x i)) / 9 - ∑ x, Wconst / 90)
  simp only [Ph, SchwartzMap.sum_apply, SchwartzMap.smul_apply, smul_eq_mul, sum_const, card_univ, Fintype.card_fin, nsmul_eq_mul, Nat.cast_ofNat]; /-> ⊢ wK 0 * (ip (wD 0 x)) (wD 0 x) / 2 ≤ (SP fun i j => Wt ‖x i - x j‖) / 2 - 9 * ((∑ i, ∑ x_1 ∈ range 4, ∑ x_2 ∈ range 8, wK x_1 * wq x_1 x_2 * (N (1 / we x_1 x_2) (p3 (wx x_1 x_2))) (x i)) / 9 - 10 * (Wconst / 90)) -/ linarith
end
end Z
end

/-! ## A1 -/
noncomputable section
open MeasureTheory Finset Real Filter Topology
set_option maxHeartbeats 600000
open Numerics (psd boys)
namespace Z
open Numerics
lemma neg_bound {w a q r : ℝ} (a0 : 0 < a) (h : r ≤ q) : min w 0 * exp (-(a*r)) ≤ w * exp (-(a*q)) :=
  (mul_le_mul_of_nonpos_left (exp_le_exp.2 (by nlinarith)) (min_le_right _ _)).trans (mul_le_mul_of_nonneg_right (min_le_left _ _) (exp_pos _).le)
lemma cf1_nn (w a d h) : 0 ≤ cf1 w a d h := by unfold cf1; /-> ⊢ 0 ≤ if w < 0 then if 1.001 < a * h ^ 2 then rexp (-(a * max (|d| - h) 0 ^ 2)) else rexp (a * h ^ 2 / 4 - a * d ^ 2) else if a * (2 * |d| + h) * h ≤ 0.999 then rexp (-(a * d ^ 2) - max ((a * (2 * |d| + h) * h) ^ 2 - a * h ^ 2) 0 / 4) else 0 -/ positivity
lemma cf1_le {w a d h t : ℝ} (a0 : 0 < a) (h0 : 0 ≤ h) (t0 : 0 ≤ t) (t1 : t ≤ 1) : w * ((1-t) * cf1 w a d h + t * cf1 w a (d+h) h) ≤ w * exp (-(a*(d+t*h)^2)) := by
  have s0 := sub_nonneg.2 t1
  --> s0 : 0 ≤ 1 - t
  have q : t*(1-t) ≤ 1/4 := by linarith [sq_nonneg (t-1/2)]
  unfold cf1; by_cases n : w < 0 <;> simp only [n, if_true, if_false]
  --> n : w < 0
  --> ⊢ w * (((1 - t) * if 1.001 < a * h ^ 2 then rexp (-(a * max (|d| - h) 0 ^ 2)) else rexp (a * h ^ 2 / 4 - a * d ^ 2)) + t * if 1.001 < a * h ^ 2 then rexp (-(a * max (|d + h| - h) 0 ^ 2)) else rexp (a * h ^ 2 / 4 - a * (d + h) ^ 2)) ≤ w * rexp (-(a * (d + t * h) ^ 2))
  · refine mul_le_mul_of_nonpos_left ?_ n.le; split_ifs
    --> h✝ : 1.001 < a * h ^ 2
    --> ⊢ rexp (-(a * (d + t * h) ^ 2)) ≤ (1 - t) * rexp (-(a * max (|d| - h) 0 ^ 2)) + t * …
    · have A {e} (b : |e - (d+t*h)| ≤ h) : exp (-(a*(d+t*h)^2)) ≤ exp (-(a * max (|e| - h) 0 ^ 2)) := by
        rw [← sq_abs (d+t*h)]; gcongr; /-> ⊢ max (|e| - h) 0 ≤ |d + t * h| -/ exact max_le (by linarith [abs_sub_abs_le_abs_sub e (d+t*h)]) (abs_nonneg _)
      linarith [mul_le_mul_of_nonneg_left (A (e := d) (by rw [abs_le]; constructor <;> nlinarith)) s0, mul_le_mul_of_nonneg_left (A (e := d+h) (by rw [abs_le]; constructor <;> nlinarith)) t0]
    --> h✝ : ¬1.001 < a * h ^ 2
    --> ⊢ rexp (-(a * (d + t * h) ^ 2)) ≤ (1 - t) * rexp (a * h ^ 2 / 4 - a * d ^ 2) + t * …
    · refine le_trans (exp_le_exp.2 ?_) (convexOn_exp.2 (Set.mem_univ _) (Set.mem_univ _) s0 t0 (by ring))
      --> ⊢ -(a * (d + t * h) ^ 2) ≤ (1 - t) • (a * h ^ 2 / 4 - a * d ^ 2) + t • (a * h ^ 2 / 4 - a * (d + h) ^ 2)
      simp only [smul_eq_mul]; /-> ⊢ -(a * (d + t * h) ^ 2) ≤ (1 - t) * (a * h ^ 2 / 4 - a * d ^ 2) + t * (a * h ^ 2 / 4 - a * (d + h) ^ 2) -/ linarith [mul_le_mul_of_nonneg_left q (show 0 ≤ a*h^2 by positivity)]
  --> n : ¬w < 0
  --> ⊢ w * (((1 - t) * if a * (2 * |d| + h) * h ≤ 0.999 then rexp (-(a * d ^ 2) - max ((a * (2 * |d| + h) * h) ^ 2 - a * h ^ 2) 0 / 4) else 0) + t * if a * (2 * |d + h| + h) * h ≤ 0.999 then rexp (-(a * (d + h) ^ 2) - max ((a * (2 * |d + h| + h) * h) ^ 2 - a * h ^ 2) 0 / 4) else 0) ≤ w * rexp (-(a * (d + t * h) ^ 2))
  refine mul_le_mul_of_nonneg_left ?_ (not_lt.1 n)
  --> ⊢ … ≤ rexp (-(a * (d + t * h) ^ 2))
  obtain ⟨D, hD⟩ : ∃ D, D = a*(2*d+h)*h := ⟨_, rfl⟩
  have B : |D| ≤ a*(2*|d|+h)*h ∧ |D| ≤ a*(2*|d+h|+h)*h := by
    rw [hD, abs_mul, abs_mul, abs_of_pos a0, abs_of_nonneg h0]; constructor <;> refine mul_le_mul_of_nonneg_right (mul_le_mul_of_nonneg_left (abs_le.2 ⟨?_, ?_⟩) a0.le) h0 <;>
      linarith [le_abs_self d, neg_abs_le d, le_abs_self (d+h), neg_abs_le (d+h)]
  by_cases k : |D| ≤ 1; swap; /-> k : ¬|D| ≤ 1 -/ · rw [if_neg (by linarith [B.1]), if_neg (by linarith [B.2])]; /-> ⊢ (1 - t) * 0 + t * 0 ≤ rexp (-(a * (d + t * h) ^ 2)) -/ simp [(exp_pos _).le]
  --> k : |D| ≤ 1
  obtain ⟨E, hE⟩ : ∃ E, E = -(a*(d+t*h)^2) - t*(1-t)*D^2 := ⟨_, rfl⟩
  have A {e b y} (l : |D| ≤ b) (hy : |y| ≤ 1) (eq : -(a*e^2) = E + y + t*(1-t)*(D^2 - a*h^2)) : (if b ≤ 0.999 then exp (-(a*e^2) - max (b^2 - a*h^2) 0 / 4) else 0) ≤ exp E * (1+y+y^2) := by
    refine le_trans ?_ (mul_le_mul_of_nonneg_left (show exp y ≤ _ by linarith [(abs_le.1 (abs_exp_sub_one_sub_id_le hy)).2]) (exp_pos E).le)
    --> ⊢ (if b ≤ 0.999 then rexp (-(a * e ^ 2) - max (b ^ 2 - a * h ^ 2) 0 / 4) else 0) ≤ rexp E * rexp y
    split_ifs; swap; /-> h✝ : ¬b ≤ 0.999  ⊢ 0 ≤ rexp E * rexp y -/ · positivity
    --> h✝ : b ≤ 0.999  ⊢ rexp (-(a * e ^ 2) - max (b ^ 2 - a * h ^ 2) 0 / 4) ≤ rexp E * rexp y
    rw [← exp_add, exp_le_exp]
    --> ⊢ -(a * e ^ 2) - max (b ^ 2 - a * h ^ 2) 0 / 4 ≤ E + y
    have : D^2 - a*h^2 ≤ max (b^2 - a*h^2) 0 := le_max_of_le_left (by linarith [sq_le_sq' (abs_le.1 l).1 (abs_le.1 l).2])
    linarith [mul_le_mul_of_nonneg_left this (mul_nonneg t0 s0), mul_le_mul_of_nonneg_right q (le_max_right (b^2 - a*h^2) 0)]
  have u := A (e := d) (y := t*D) B.1 (by rw [abs_mul, abs_of_nonneg t0]; nlinarith) (by rw [hE, hD]; /-> ⊢ -(a * d ^ 2) = -(a * (d + t * h) ^ 2) - t * (1 - t) * (a * (2 * d + h) * h) ^ 2 + t * (a * (2 * d + h) * h) + t * (1 - t) * ((a * (2 * d + h) * h) ^ 2 - a * h ^ 2) -/ ring)
  --> u : (if a * (2 * |d| + h) * h ≤ 0.999 then rexp (-(a * d ^ 2) - max ((a * (2 * |d| + h) * h) ^ 2 - a * h ^ 2) 0 / 4) else 0) ≤ rexp E * (1 + t * D + (t * D) ^ 2)
  have v := A (e := d+h) (y := -((1-t)*D)) B.2 (by rw [abs_neg, abs_mul, abs_of_nonneg s0]; nlinarith) (by rw [hE, hD]; /-> ⊢ -(a * (d + h) ^ 2) = -(a * (d + t * h) ^ 2) - t * (1 - t) * (a * (2 * d + h) * h) ^ 2 + -((1 - t) * (a * (2 * d + h) * h)) + t * (1 - t) * ((a * (2 * d + h) * h) ^ 2 - a * h ^ 2) -/ ring)
  --> v : (if a * (2 * |d + h| + h) * h ≤ 0.999 then rexp (-(a * (d + h) ^ 2) - max ((a * (2 * |d + h| + h) * h) ^ 2 - a * h ^ 2) 0 / 4) else 0) ≤ rexp E * (1 + -((1 - t) * D) + (-((1 - t) * D)) ^ 2)
  rw [show -(a*(d+t*h)^2) = E + t*(1-t)*D^2 by rw [hE]; ring, exp_add]
  --> ⊢ … ≤ rexp E * rexp (t * (1 - t) * D ^ 2)
  linear_combination mul_le_mul_of_nonneg_left u s0 + mul_le_mul_of_nonneg_left v t0 + mul_le_mul_of_nonneg_left (add_one_le_exp (t*(1-t)*D^2)) (exp_pos E).le
lemma cf1_grid {X x h : ℝ} (b : |X-x| ≤ h) (n : ℕ) (w a o m : ℕ → ℝ) (a0 : ∀ j, 0 < a j) (m0 : ∀ j, 0 ≤ m j) :
    ∃ i ∈ range 9, ∑ j ∈ range n, m j * (w j * cf1 (w j) (a j) (x - h + (i:ℕ) * (h/4) - o j) (h/4)) ≤ ∑ j ∈ range n, m j * (w j * exp (-(a j * (X - o j)^2))) := by
  have h0 := (abs_nonneg _).trans b; obtain ⟨l, u⟩ := abs_le.1 b
  --> h0 : 0 ≤ h;  l : -h ≤ X - x;  u : X - x ≤ h
  obtain ⟨i, hi, t, t0, t1, e⟩ : ∃ i : ℕ, i < 8 ∧ ∃ t : ℝ, 0 ≤ t ∧ t ≤ 1 ∧ X = x - h + i * (h/4) + t * (h/4) := by
    rcases u.eq_or_lt with u | u; /-> u : X - x = h -/ · exact ⟨7, by omega, 1, zero_le_one, le_rfl, by push_cast; /-> ⊢ X = x - h + 7 * (h / 4) + 1 * (h / 4) -/ linarith⟩
    --> u : X - x < h
    obtain ⟨i, hi, p, q⟩ := grid (fun i => x - h + i * (h/4)) (r := X) (by push_cast; linarith) (n := 8) (by push_cast; /-> ⊢ X < x - h + 8 * (h / 4) -/ linarith)
    --> i : ℕ;  hi : i < 8;  p : x - h + ↑i * (h / 4) ≤ X;  q : X < x - h + ↑(i + 1) * (h / 4)
    push_cast at q; have : 0 < h := by linarith
    --> q : X < x - h + (↑i + 1) * (h / 4)
    exact ⟨i, hi, (X - (x - h + i*(h/4))) / (h/4), div_nonneg (by linarith) (by linarith), div_le_one_of_le₀ (by linarith) (by linarith), by field_simp; /-> ⊢ X * 4 = (x - h) * 4 + h * ↑i + (X * 4 - ((x - h) * 4 + h * ↑i)) -/ ring⟩
  by_contra! c
  --> c : ∀ i ∈ range 9, ∑ j ∈ range n, m j * (w j * rexp (-(a j * (X - o j) ^ 2))) < ∑ j ∈ range n, m j * (w j * cf1 (w j) (a j) (x - h + ↑i * (h / 4) - o j) (h / 4))
  --> ⊢ False
  have p := c i (mem_range.2 (by omega)); have q := c (i+1) (mem_range.2 (by omega))
  --> p : ∑ j ∈ range n, m j * (w j * rexp (-(a j * (X - o j) ^ 2))) < ∑ j ∈ range n, m j * (w j * cf1 (w j) (a j) (x - h + ↑i * (h / 4) - o j) (h / 4))
  --> q : ∑ j ∈ range n, m j * (w j * rexp (-(a j * (X - o j) ^ 2))) < ∑ j ∈ range n, m j * (w j * cf1 (w j) (a j) (x - h + ↑(i + 1) * (h / 4) - o j) (h / 4))
  have G {p q r : ℝ} (_ : r < p) (_ : r < q) (_ : (1-t)*p+t*q ≤ r) : False := by rcases le_total p q with _ | _ <;> nlinarith
  refine G p q ?_; simp only [mul_sum, ← sum_add_distrib]; refine sum_le_sum fun j _ => ?_
  --> j : ℕ;  x✝ : j ∈ range n
  --> ⊢ (1 - t) * (m j * (w j * cf1 (w j) (a j) (x - h + ↑i * (h / 4) - o j) (h / 4))) + t * (m j * (w j * cf1 (w j) (a j) (x - h + ↑(i + 1) * (h / 4) - o j) (h / 4))) ≤ m j * (w j * rexp (-(a j * (X - o j) ^ 2)))
  rw [show X - o j = x - h + i*(h/4) - o j + t*(h/4) by linarith, show x - h + (i+1:ℕ)*(h/4) - o j = x - h + i*(h/4) - o j + h/4 by push_cast; /-> ⊢ x - h + (↑i + 1) * (h / 4) - o j = x - h + ↑i * (h / 4) - o j + h / 4 -/ ring]
  --> ⊢ … + t * (m j * (w j * cf1 (w j) (a j) (x - h + ↑i * (h / 4) - o j + h / 4) (h / 4))) ≤ m j * (w j * rexp (-(a j * (x - h + ↑i * (h / 4) - o j + t * (h / 4)) ^ 2)))
  exact le_of_eq_of_le (by ring) (mul_le_mul_of_nonneg_left (cf1_le (a0 j) (by linarith) t0 t1) (m0 j))
def cT (s k : ℕ) (x y z : ℝ) : ℝ := cw s k * exp (-(oe (s/2) k * ((x - ox (s/2) k 0)^2 + (y - ox (s/2) k 1)^2 + (z - ox (s/2) k 2)^2)))
lemma cover_ok (hF : Facts) {s} (hs : s < 4) (X Y W : ℝ) : 0 ≤ fam (s/2) (s%2) + ∑ k ∈ range nk, cT s k X Y W := by
  have a0 := (hF.oe.2 (s/2) (by omega)).2
  --> a0 : ∀ k < nk, 0 < oe (s / 2) k
  have far {k} (hk : k < nk) (h : cra s k ≤ |Y - ox (s/2) k 1| ∨ cra s k ≤ |W - ox (s/2) k 2| ∨ cra s k ≤ |X - ox (s/2) k 0|) : cfar s k ≤ cT s k X Y W := by
    refine neg_bound (a0 k hk) ?_
    --> ⊢ cra s k ^ 2 ≤ (X - ox (s / 2) k 0) ^ 2 + (Y - ox (s / 2) k 1) ^ 2 + (W - ox (s / 2) k 2) ^ 2
    rcases h with h | h | h <;> have := pow_le_pow_left₀ (hF.cra s hs k hk) h 2 <;> rw [sq_abs] at this <;>
      linarith [sq_nonneg (X - ox (s/2) k 0), sq_nonneg (Y - ox (s/2) k 1), sq_nonneg (W - ox (s/2) k 2)]
  have box {x y z h} (a : |X-x| ≤ h) (b : |Y-y| ≤ h) (c : |W-z| ≤ h) (e : cbox s x y z h = 0) : 0 ≤ fam (s/2) (s%2) + ∑ k ∈ range nk, cT s k X Y W := by
    have G (n : ℕ) (ix : ℕ → ℕ) (p : ∀ k ∈ range nk, (∑ j ∈ range n, if ix j = k then 1 else 0) = cmode s k x y z h)
        (q : ∀ a ∈ range 9, ∀ b ∈ range 9, ∀ c ∈ range 9, 0 < (fam (s/2) (s%2) + ∑ k ∈ range nk, if cmode s k x y z h = 0 then cfar s k else 0) + ∑ j ∈ range n, cw s (ix j)
          * cf1 (cw s (ix j)) (oe (s/2) (ix j)) (x - h + (a:ℕ) * (h/4) - ox (s/2) (ix j) 0) (h/4) * cf1 (cw s (ix j)) (oe (s/2) (ix j)) (y - h + (b:ℕ) * (h/4) - ox (s/2) (ix j) 1) (h/4)
          * cf1 (cw s (ix j)) (oe (s/2) (ix j)) (z - h + (c:ℕ) * (h/4) - ox (s/2) (ix j) 2) (h/4)) (l : ∀ j, ix j < nk) : 0 ≤ fam (s/2) (s%2) + ∑ k ∈ range nk, cT s k X Y W := by
      have S {X x} (b : |X-x| ≤ h) c m := cf1_grid b n (fun j => cw s (ix j)) (fun j => oe (s/2) (ix j)) (fun j => ox (s/2) (ix j) c) m fun j => a0 _ (l j)
      --> S : ∀ {X x : ℝ}, |X - x| ≤ h → ∀ (c : ℕ) (m : ℕ → ℝ), (∀ (j : ℕ), 0 ≤ m j) → ∃ i ∈ range 9, ∑ j ∈ range n, m j * (cw s (ix j) * cf1 (cw s (ix j)) (oe (s / 2) (ix j)) (x - h + ↑i * (h / 4) - ox (s / 2) (ix j) c) (h / 4)) ≤ ∑ j ∈ range n, m j * (cw s (ix j) * rexp (-(oe (s / 2) (ix j) * (X - ox (s / 2) (ix j) c) ^ 2)))
      let E (X : ℝ) c j := exp (-(oe (s/2) (ix j) * (X - ox (s/2) (ix j) c)^2))
      let F (x : ℝ) (i : ℕ) c j := cf1 (cw s (ix j)) (oe (s/2) (ix j)) (x - h + i * (h/4) - ox (s/2) (ix j) c) (h/4)
      obtain ⟨i, hi, A⟩ := S a 0 (fun j => E Y 1 j * E W 2 j) fun _ => (mul_pos (exp_pos _) (exp_pos _)).le
      --> i : ℕ;  hi : i ∈ range 9
      --> A : ∑ j ∈ range n, E Y 1 j * E W 2 j * (cw s (ix j) * cf1 (cw s (ix j)) (oe (s / 2) (ix j)) (x - h + ↑i * (h / 4) - ox (s / 2) (ix j) 0) (h / 4)) ≤ ∑ j ∈ range n, E Y 1 j * E W 2 j * (cw s (ix j) * rexp (-(oe (s / 2) (ix j) * (X - ox (s / 2) (ix j) 0) ^ 2)))
      obtain ⟨k, hk, B⟩ := S b 1 (fun j => F x i 0 j * E W 2 j) fun _ => mul_nonneg (cf1_nn ..) (exp_pos _).le
      --> k : ℕ;  hk : k ∈ range 9
      --> B : ∑ j ∈ range n, F x i 0 j * E W 2 j * (cw s (ix j) * cf1 (cw s (ix j)) (oe (s / 2) (ix j)) (y - h + ↑k * (h / 4) - ox (s / 2) (ix j) 1) (h / 4)) ≤ ∑ j ∈ range n, F x i 0 j * E W 2 j * (cw s (ix j) * rexp (-(oe (s / 2) (ix j) * (Y - ox (s / 2) (ix j) 1) ^ 2)))
      obtain ⟨r, hr, C⟩ := S c 2 (fun j => F x i 0 j * F y k 1 j) fun _ => mul_nonneg (cf1_nn ..) (cf1_nn ..)
      --> r : ℕ;  hr : r ∈ range 9
      --> C : ∑ j ∈ range n, F x i 0 j * F y k 1 j * (cw s (ix j) * cf1 (cw s (ix j)) (oe (s / 2) (ix j)) (z - h + ↑r * (h / 4) - ox (s / 2) (ix j) 2) (h / 4)) ≤ ∑ j ∈ range n, F x i 0 j * F y k 1 j * (cw s (ix j) * rexp (-(oe (s / 2) (ix j) * (W - ox (s / 2) (ix j) 2) ^ 2)))
      refine (q i hi k hk r hr).le.trans ((add_le_add le_rfl (le_of_eq_of_le ?_ (((C.trans_eq ?_).trans ((B.trans_eq ?_).trans A)).trans_eq (c := ∑ j ∈ range n, cT s (ix j) X Y W) ?_))).trans ?_)
      iterate 4 exact sum_congr rfl fun _ _ => by simp only [E, F, cT, mul_add (oe _ _), neg_add, exp_add]; ring
      --> ⊢ (fam (s / 2) (s % 2) + ∑ k ∈ range nk, if cmode s k x y z h = 0 then cfar s k else 0) + ∑ j ∈ range n, cT s (ix j) X Y W ≤ …
      have : ∑ j ∈ range n, cT s (ix j) X Y W = ∑ k ∈ range nk, cmode s k x y z h * cT s k X Y W := by
        rw [sum_congr rfl (f := fun k => cmode s k x y z h * cT s k X Y W) fun k u => by rw [← p k u, Nat.cast_sum, sum_mul], sum_comm]; /-> ⊢ ∑ j ∈ range n, cT s (ix j) X Y W = ∑ y ∈ range n, ∑ x ∈ range nk, ↑(if ix y = x then 1 else 0) * cT s x X Y W -/ exact sum_congr rfl fun j _ => by simp [l j]
      rw [this, add_assoc, ← sum_add_distrib]; refine add_le_add le_rfl (sum_le_sum fun k hk => ?_)
      --> hk✝ : k✝ ∈ range 9
      --> B : ∑ j ∈ range n, F x i 0 j * E W 2 j * (cw s (ix j) * cf1 (cw s (ix j)) (oe (s / 2) (ix j)) (y - h + ↑k✝ * (h / 4) - ox (s / 2) (ix j) 1) (h / 4)) ≤ …
      --> C : ∑ j ∈ range n, F x i 0 j * F y k✝ 1 j * … ≤ ∑ j ∈ range n, F x i 0 j * F y k✝ 1 j * …
      --> hk : k ∈ range nk
      --> ⊢ (if cmode s k x y z h = 0 then cfar s k else 0) + ↑(cmode s k x y z h) * cT s k X Y W ≤ cT s k X Y W
      have T {X x} (b : |X-x| ≤ h) o : |x - o| - h ≤ |X - o| := by linarith [abs_sub_le x X o, abs_sub_comm X x]
      by_cases u : h + cra s k < |y - ox (s/2) k 1| ∨ h + cra s k < |z - ox (s/2) k 2| ∨ h + cra s k < |x - ox (s/2) k 0|; swap; /-> u : ¬(h + cra s k < |y - ox (s / 2) k 1| ∨ h + cra s k < |z - ox (s / 2) k 2| ∨ h + cra s k < |x - ox (s / 2) k 0|) -/ · simp [cmode, u]
      --> u : h + cra s k < |y - ox (s / 2) k 1| ∨ h + cra s k < |z - ox (s / 2) k 2| ∨ h + cra s k < |x - ox (s / 2) k 0|
      simpa [cmode, u] using far (mem_range.1 hk) (u.imp (fun _ => by linarith [T b (ox (s/2) k 1)]) (.imp (fun _ => by linarith [T c (ox (s/2) k 2)]) fun _ => by linarith [T a (ox (s/2) k 0)]))
    obtain ⟨p, q⟩ := Nat.add_eq_zero_iff.1 e
    --> p : (∑ k ∈ range nk, if (∑ j ∈ range (∑ k ∈ range nk, (fun k => cmode s k x y z h) k), if (fun j => (∑ k ∈ range nk, if (fun k => if (fun k => cmode s k x y z h) k = 0 then nk else ∑ l ∈ range k, (fun k => cmode s k x y z h) l) k = j then k else 0) % nk) j = k then 1 else 0) = (fun k => cmode s k x y z h) k then 0 else 1) = 0
    have I {P : Prop} [Decidable P] (h : (if P then 0 else 1) = 0) : P := by split_ifs at h; assumption
    exact G _ _ (fun k u => I (sum_eq_zero_iff.1 p k u)) (fun a u b v c w => I (sum_eq_zero_iff.1 (sum_eq_zero_iff.1 (sum_eq_zero_iff.1 q a u) b v) c w)) fun _ => Nat.mod_lt _ (by have := hF.oe.1; /-> this : 256 ≤ nk  ⊢ 0 < nk -/ omega)
  have cov d : ∀ x y z h, cover s d x y z h = 0 → |X-x| ≤ h → |Y-y| ≤ h → |W-z| ≤ h → 0 ≤ fam (s/2) (s%2) + ∑ k ∈ range nk, cT s k X Y W := by
    induction d using Nat.strong_induction_on with
    | _ d ih =>
      --> ih : ∀ m < d, ∀ (x y z h : ℝ), cover s m x y z h = 0 → |X - x| ≤ h → |Y - y| ≤ h → |W - z| ≤ h → 0 ≤ fam (s / 2) (s % 2) + ∑ k ∈ range nk, cT s k X Y W
      intro x y z h e a b c
      --> x y z h : ℝ;  e : cover s d x y z h = 0;  a : |X - x| ≤ h;  b : |Y - y| ≤ h;  c : |W - z| ≤ h
      by_cases p : cbig s x y z h = 0 ∧ cbox s x y z h = 0; /-> p : cbig s x y z h = 0 ∧ cbox s x y z h = 0 -/ · exact box a b c p.2
      --> p : ¬(cbig s x y z h = 0 ∧ cbox s x y z h = 0)
      rw [cover, if_neg p] at e; split_ifs at e with d0
      --> d0 : ¬d = 0
      --> e : ∑ i ∈ range 8, cover s (d - 1) (cstep i x h) (cstep (i / 2) y h) (cstep (i / 4) z h) (h / 2) = 0
      have S {X x} (b : |X-x| ≤ h) : ∃ j < 2, ∀ i, i % 2 = j → |X - cstep i x h| ≤ h/2 := by
        obtain ⟨_, _⟩ := abs_le.1 b
        --> left✝ : -h ≤ X - x;  right✝ : X - x ≤ h
        rcases le_total X x with l | l
        --> l : X ≤ x
        · exact ⟨0, by omega, fun i e => by rw [cstep, if_pos e, abs_le]; /-> i : ℕ;  e : i % 2 = 0  ⊢ -(h / 2) ≤ X - (x - h / 2) ∧ X - (x - h / 2) ≤ h / 2 -/ constructor <;> linarith⟩
        --> l : x ≤ X
        · exact ⟨1, by omega, fun i e => by rw [cstep, if_neg (by omega), abs_le]; /-> i : ℕ;  e : i % 2 = 1  ⊢ -(h / 2) ≤ X - (x + h / 2) ∧ X - (x + h / 2) ≤ h / 2 -/ constructor <;> linarith⟩
      obtain ⟨i, _, a⟩ := S a; obtain ⟨j, _, b⟩ := S b; obtain ⟨k, _, c⟩ := S c
      --> i : ℕ;  left✝² : i < 2;  a : ∀ (i_1 : ℕ), i_1 % 2 = i → |X - cstep i_1 x h| ≤ h / 2;  j : ℕ
      --> left✝¹ : j < 2;  b : ∀ (i : ℕ), i % 2 = j → |Y - cstep i y h| ≤ h / 2;  k : ℕ;  left✝ : k < 2
      --> c : ∀ (i : ℕ), i % 2 = k → |W - cstep i z h| ≤ h / 2
      exact ih (d-1) (by omega) _ _ _ _ (sum_eq_zero_iff.1 e (i+2*j+4*k) (mem_range.2 (by omega))) (a _ (by omega)) (b _ (by omega)) (c _ (by omega))
  obtain ⟨a, b, c⟩ := hF.cover s hs
  --> a : ∀ k < nk, ∀ c < 3, cra s k + |ox (s / 2) k c| ≤ 1024
  --> b : 0 ≤ fam (s / 2) (s % 2) + ∑ k ∈ range nk, cfar s k;  c : cover s 26 0 0 0 1024 = 0
  by_cases e : |X-0| ≤ 1024 ∧ |Y-0| ≤ 1024 ∧ |W-0| ≤ 1024; /-> e : |X - 0| ≤ 1024 ∧ |Y - 0| ≤ 1024 ∧ |W - 0| ≤ 1024 -/ · exact cov _ _ _ _ _ c e.1 e.2.1 e.2.2
  --> e : ¬(|X - 0| ≤ 1024 ∧ |Y - 0| ≤ 1024 ∧ |W - 0| ≤ 1024)
  refine b.trans (add_le_add le_rfl (sum_le_sum fun k hk => far (mem_range.1 hk) ?_))
  --> k : ℕ;  hk : k ∈ range nk
  --> ⊢ cra s k ≤ |Y - ox (s / 2) k 1| ∨ cra s k ≤ |W - ox (s / 2) k 2| ∨ cra s k ≤ |X - ox (s / 2) k 0|
  have S {X} c (hc : c < 3) (h : |X - ox (s/2) k c| < cra s k) : |X-0| ≤ 1024 := by
    have := abs_sub_le X (ox (s/2) k c) 0; rw [sub_zero (ox _ _ _)] at this; /-> this : |X - 0| ≤ |X - ox (s / 2) k c| + |ox (s / 2) k c| -/ linarith [a k (mem_range.1 hk) c hc]
  by_contra n; simp only [not_or, not_le] at n; /-> n : |Y - ox (s / 2) k 1| < cra s k ∧ |W - ox (s / 2) k 2| < cra s k ∧ |X - ox (s / 2) k 0| < cra s k  ⊢ False -/ exact e ⟨S 0 (by omega) n.2.2, S 1 (by omega) n.1, S 2 (by omega) n.2.1⟩
lemma apriori (hF : Facts) {f} (hf : f < 2) (v : Sw) : ip UU (ml v v) ≤ fam f 0 * ip v v + fam f 1 / 2 * kk v v +
    fam f 2 / 2 * ∑ k ∈ range nk, (ip (os f k • N (1 / oe f k) (p3 (ox f k))) v)^2 := by
  obtain ⟨k0, a0⟩ := hF.oe.2 f hf
  --> k0 : 0 ≤ fam f 2;  a0 : ∀ k < nk, 0 < oe f k
  have t0 : ∀ k ∈ range nk, 0 < 1 / oe f k := fun k h => one_div_pos.2 (a0 k (mem_range.1 h))
  have P s (hs : s < 2) (w : ℕ → ℝ) (e : ∀ k, cw (f*2+s) k = w k * gau (1 / oe f k) 0) (F : Sw) (p : ∀ x, 0 ≤ F x) :
      0 ≤ fam f s * In F + ∑ k ∈ range nk, w k * ip (N (1 / oe f k) (p3 (ox f k))) F := by
    have := In_mono (f := 0) (g := fam f s • F + ∑ k ∈ range nk, w k • ml (N (1 / oe f k) (p3 (ox f k))) F) fun x => by
      --> x : Space  ⊢ 0 x ≤ (fam f s • F + ∑ k ∈ range nk, w k • (ml (N (1 / oe f k) (p3 (ox f k)))) F) x
      refine (mul_nonneg (cover_ok hF (s := f*2+s) (by omega) (x 0) (x 1) (x 2)) (p x)).trans_eq ?_
      --> ⊢ (fam ((f * 2 + s) / 2) ((f * 2 + s) % 2) + ∑ k ∈ range nk, cT (f * 2 + s) k (x.ofLp 0) (x.ofLp 1) (x.ofLp 2)) * F x = …
      simp only [SchwartzMap.add_apply, SchwartzMap.sum_apply, SchwartzMap.smul_apply, ml_apply, smul_eq_mul, cT, e, dm1 f hs, dm2 f hs, add_mul (fam _ _), sum_mul]
      --> ⊢ fam f s * F x + ∑ i ∈ range nk, w i * gau (1 / oe f i) 0 * rexp (-(oe f i * ((x.ofLp 0 - ox f i 0) ^ 2 + (x.ofLp 1 - ox f i 1) ^ 2 + (x.ofLp 2 - ox f i 2) ^ 2))) * F x = fam f s * F x + ∑ i ∈ range nk, w i * ((N (1 / oe f i) (p3 (ox f i))) x * F x)
      congr 1; refine sum_congr rfl fun k h => ?_
      --> k : ℕ;  h : k ∈ range nk
      --> ⊢ w k * gau (1 / oe f k) 0 * rexp (-(oe f k * ((x.ofLp 0 - ox f k 0) ^ 2 + (x.ofLp 1 - ox f k 1) ^ 2 + (x.ofLp 2 - ox f k 2) ^ 2))) * F x = w k * ((N (1 / oe f k) (p3 (ox f k))) x * F x)
      rw [N_apply (t0 k h), m0_split, nsq, gau_eq]; /-> ⊢ w k * m0 (1 / oe f k) 0 * … * F x = w k * (m0 (1 / oe f k) 0 * rexp (-(((x - p3 (ox f k)).ofLp 0 ^ 2 + (x - p3 (ox f k)).ofLp 1 ^ 2 + (x - p3 (ox f k)).ofLp 2 ^ 2) / (1 / oe f k))) * F x) -/ simp [mul_assoc, mul_comm (oe f k)]
    --> this : In 0 ≤ In (fam f s • F + ∑ k ∈ range nk, w k • (ml (N (1 / oe f k) (p3 (ox f k)))) F)
    simpa [ip_In] using this
  have A := P 0 (by omega) (fun k => ow f k - if k < 256 then uq k else 0) (fun k => by simp [cw]) (ml v v) fun x => mul_self_nonneg (v x)
  --> A : 0 ≤ fam f 0 * In ((ml v) v) + ∑ k ∈ range nk, (ow f k - if k < 256 then uq k else 0) * (ip (N (1 / oe f k) (p3 (ox f k)))) ((ml v) v)
  have B := P 1 (by omega) (fun k => -(ow f k / oe f k)) (fun k => by simp [cw, dm1 f one_lt_two]) (∑ c, ml (pd c v) (pd c v))
    fun x => by rw [SchwartzMap.sum_apply]; /-> x : Space  ⊢ 0 ≤ ∑ i, ((ml ((pd i) v)) ((pd i) v)) x -/ exact sum_nonneg fun c _ => mul_self_nonneg (pd c v x)
  --> B : 0 ≤ fam f 1 * In (∑ c, (ml ((pd c) v)) ((pd c) v)) + ∑ k ∈ range nk, -(ow f k / oe f k) * (ip (N (1 / oe f k) (p3 (ox f k)))) (∑ c, (ml ((pd c) v)) ((pd c) v))
  have C := sum_le_sum fun k (h : k ∈ range nk) => show ow f k * ip (N (1 / oe f k) (p3 (ox f k))) (ml v v) + -(ow f k / oe f k) * ip (N (1 / oe f k) (p3 (ox f k))) (∑ c, ml (pd c v) (pd c v)) / 2
      ≤ fam f 2 / 2 * (ip (os f k • N (1 / oe f k) (p3 (ox f k))) v)^2 by
    have := mul_le_mul_of_nonneg_left (poinc (t0 k h) (p3 (ox f k)) v) (show 0 ≤ ow f k by unfold ow; /-> ⊢ 0 ≤ os f k ^ 2 * fam f 2 / 2 -/ positivity)
    --> this : ow f k * (ip (N (1 / oe f k) (p3 (ox f k)))) ((ml v) v) ≤ ow f k * ((ip (N (1 / oe f k) (p3 (ox f k)))) v ^ 2 + 1 / oe f k / 2 * (ip (N (1 / oe f k) (p3 (ox f k)))) (∑ c, (ml ((pd c) v)) ((pd c) v)))
    simp only [map_smul, LinearMap.smul_apply, smul_eq_mul, ow] at this ⊢; /-> this : os f k ^ 2 * fam f 2 / 2 * … ≤ os f k ^ 2 * fam f 2 / 2 * …  ⊢ os f k ^ 2 * fam f 2 / 2 * … + -(os f k ^ 2 * fam f 2 / 2 / oe f k) * … / 2 ≤ fam f 2 / 2 * (os f k * (ip (N (1 / oe f k) (p3 (ox f k)))) v) ^ 2 -/ linear_combination this
  --> C : ∑ i ∈ range nk, (ow f i * (ip (N (1 / oe f i) (p3 (ox f i)))) ((ml v) v) + -(ow f i / oe f i) * (ip (N (1 / oe f i) (p3 (ox f i)))) (∑ c, (ml ((pd c) v)) ((pd c) v)) / 2) ≤ ∑ i ∈ range nk, fam f 2 / 2 * (ip (os f i • N (1 / oe f i) (p3 (ox f i)))) v ^ 2
  have D : ∑ k ∈ range nk, (if k < 256 then uq k else 0) * ip (N (1 / oe f k) (p3 (ox f k))) (ml v v) = ip UU (ml v v) := by
    rw [← sum_subset (range_mono hF.oe.1) fun k _ h => by rw [if_neg (mt mem_range.2 h), zero_mul], UU, map_sum, LinearMap.sum_apply]
    --> ⊢ ∑ x ∈ range 256, (if x < 256 then uq x else 0) * (ip (N (1 / oe f x) (p3 (ox f x)))) ((ml v) v) = ∑ d ∈ range 256, (ip (uq d • N (1 / ue d) (p3 (ux d)))) ((ml v) v)
    exact sum_congr rfl fun k h => by unfold oe ox; /-> k : ℕ;  h : k ∈ range 256  ⊢ (if k < 256 then uq k else 0) * (ip (N (1 / if k < 256 then ue k else ozd f k) (p3 fun c => if k < 256 then ux k c else oxd f k c))) ((ml v) v) = (ip (uq k • N (1 / ue k) (p3 (ux k)))) ((ml v) v) -/ simp [mem_range.1 h]
  rw [sum_add_distrib, ← sum_div, ← mul_sum] at C; simp only [sub_mul, sum_sub_distrib, D, ← ip_In] at A
  --> C : ∑ x ∈ range nk, ow f x * (ip (N (1 / oe f x) (p3 (ox f x)))) ((ml v) v) + (∑ i ∈ range nk, …) / 2 ≤ fam f 2 / 2 * ∑ i ∈ range nk, …
  --> A : 0 ≤ fam f 0 * (ip v) v + (∑ x ∈ range nk, ow f x * (ip (N (1 / oe f x) (p3 (ox f x)))) ((ml v) v) - (ip UU) ((ml v) v))
  simp only [map_sum In, ← ip_In, ← kk_eq] at B; /-> B : 0 ≤ fam f 1 * (kk v) v + … -/ linarith
end Z
end

/-! ## O1 -/
noncomputable section
open MeasureTheory Finset Real Filter Topology
set_option maxHeartbeats 400000
set_option maxRecDepth 3000
set_option allowUnsafeReducibility true
attribute [local irreducible] Finset.range Finset.sum
open Numerics (psd boys)
namespace Z
open Numerics
def DG (m : ℕ) (l : ℕ → ℝ) (t : ℝ) (G : ℕ → ℕ → ℝ) : Prop := ∀ a : ℕ → ℝ, 2 * ∑ i ∈ range m, a i * l i ≤ t + Qf m G a a
lemma psd_one {n X} (h : psd n fun k l => kd k l - X k l) (x) : Qf n X x x ≤ ∑ k ∈ range n, x k ^ 2 := by
  have : 0 ≤ Qf n (fun k l => (if k = l then 1 else 0) - X k l) x x := h x
  rw [Qf_sub, Qf_diag] at this; /-> this : 0 ≤ ∑ i ∈ range n, 1 * x i ^ 2 - Qf n X x x -/ simpa using this
def lo (L : ℕ → ℕ → ℝ) (k a : ℕ) : ℝ := if a ≤ k then L k a else 0
lemma sum_lo {n k} (h : k < n) (L) (x : ℕ → ℝ) : ∑ a ∈ range (k+1), L k a * x a = ∑ a ∈ range n, lo L k a * x a := by
  rw [← sum_subset (range_mono (Nat.succ_le_of_lt h)) fun a _ e => by rw [lo, if_neg (by simpa [Nat.lt_succ_iff] using e), zero_mul]]
  --> ⊢ ∑ a ∈ range (k + 1), L k a * x a = ∑ x_1 ∈ range k.succ, lo L k x_1 * x x_1
  exact sum_congr rfl fun a e => by rw [lo, if_pos (by simpa [Nat.lt_succ_iff] using e)]
lemma Qf_lo {n k l} (h : k < n) (e : l < n) (L G) : ∑ a ∈ range (k+1), L k a * ∑ b ∈ range (l+1), G a b * L l b = Qf n G (lo L k) (lo L l) := by
  rw [sum_lo h, ← Qf_in]; /-> ⊢ ∑ a ∈ range n, lo L k a * ∑ b ∈ range (l + 1), G a b * L l b = ∑ i ∈ range n, lo L k i * ∑ j ∈ range n, G i j * lo L l j -/ simp only [mul_comm (G _ _), sum_lo e]
lemma lin_comb (n r : ℕ) (a l : ℕ → ℝ) (L : ℕ → ℕ → ℝ) : ∑ i ∈ range n, (∑ k ∈ range r, a k * L k i) * l i = ∑ k ∈ range r, a k * ∑ i ∈ range n, L k i * l i := by
  simp only [sum_mul, mul_sum, mul_assoc]; exact sum_comm
lemma DG.bessel {m l t G} (h : DG m l t G) (L : ℕ → ℕ → ℝ) {X : ℕ → ℕ → ℝ} (p : psd m fun k l => kd k l - X k l) (e : ∀ k < m, ∀ l < m, Qf m G (L k) (L l) = X k l) :
    ∑ k ∈ range m, (∑ i ∈ range m, L k i * l i)^2 ≤ t := by
  have a := h fun i => ∑ k ∈ range m, (∑ i ∈ range m, L k i * l i) * L k i
  --> a : 2 * ∑ i ∈ range m, (∑ k ∈ range m, (∑ i ∈ range m, L k i * l i) * L k i) * l i ≤ t + Qf m G (fun i => ∑ k ∈ range m, (∑ i ∈ range m, L k i * l i) * L k i) fun i => ∑ k ∈ range m, (∑ i ∈ range m, L k i * l i) * L k i
  have b := psd_one p fun k => ∑ i ∈ range m, L k i * l i
  --> b : (Qf m X (fun k => ∑ i ∈ range m, L k i * l i) fun k => ∑ i ∈ range m, L k i * l i) ≤ ∑ k ∈ range m, (∑ i ∈ range m, L k i * l i) ^ 2
  rw [Qf_comb, Qf_cg e, lin_comb] at a; simp only [← sq] at a; /-> a : 2 * ∑ x ∈ range m, (∑ i ∈ range m, L x i * l i) ^ 2 ≤ t + Qf m X (fun k => ∑ i ∈ range m, L k i * l i) fun k => ∑ i ∈ range m, L k i * l i -/ linarith
lemma ex_proj (B : Sw →ₗ[ℝ] Sw →ₗ[ℝ] ℝ) (p : ∀ w, w ≠ 0 → B w w ≠ 0) (g : ℕ → Sw) (n u) : ∃ (x : ℕ → ℝ) (v : Sw), u = ∑ a ∈ range n, x a • g a + v ∧ ∀ a < n, B (g a) v = 0 := by
  induction n generalizing u with
  --> ⊢ ∃ x v, u = ∑ a ∈ range 0, x a • g a + v ∧ ∀ a < 0, (B (g a)) v = 0
  | zero => exact ⟨0, u, by simp, by simp⟩
  | succ n ih =>
    --> ih : ∀ (u : Sw), ∃ x v, u = ∑ a ∈ range n, x a • g a + v ∧ ∀ a < n, (B (g a)) v = 0
    --> ⊢ ∃ x v, u = ∑ a ∈ range (n + 1), x a • g a + v ∧ ∀ a < n + 1, (B (g a)) v = 0
    obtain ⟨x, v, rfl, a⟩ := ih u; obtain ⟨y, w, e, b⟩ := ih (g n)
    --> x : ℕ → ℝ;  v : Sw;  a : ∀ a < n, (B (g a)) v = 0;  y : ℕ → ℝ;  w : Sw
    --> e : g n = ∑ a ∈ range n, y a • g a + w;  b : ∀ a < n, (B (g a)) w = 0
    --> ⊢ ∃ x_1 v_1, ∑ a ∈ range n, x a • g a + v = ∑ a ∈ range (n + 1), x_1 a • g a + v_1 ∧ ∀ a < n + 1, (B (g a)) v_1 = 0
    have O {v} (h : ∀ a < n, B (g a) v = 0) : B (g n) v = B w v := by
      rw [e, map_add, LinearMap.add_apply, map_sum, LinearMap.sum_apply, sum_eq_zero fun i k => by simp [h i (mem_range.1 k)], zero_add]
    obtain ⟨c, hc⟩ : ∃ c, B w v = c * B w w := by
      by_cases z : w = 0; /-> z : w = 0 -/ exacts [⟨0, by simp [z]⟩, ⟨_, (div_mul_cancel₀ _ (p w z)).symm⟩]
    refine ⟨fun i => if i = n then c else x i - c * y i, v - c • w, ?_, fun i h => ?_⟩
    --> ⊢ ∑ a ∈ range n, x a • g a + v = ∑ a ∈ range (n + 1), (fun i => if i = n then c else x i - c * y i) a • g a + (v - c • w)
    · rw [sum_range_succ, sum_congr rfl (f := fun i => (if i = n then c else x i - c * y i) • g i) fun i k => by rw [if_neg (mem_range.1 k).ne]]
      --> ⊢ ∑ a ∈ range n, x a • g a + v = ∑ i ∈ range n, (x i - c * y i) • g i + … n • g n + (v - c • w)
      simp only [if_true, sub_smul, mul_smul, sum_sub_distrib, ← smul_sum]; rw [e]; /-> ⊢ ∑ a ∈ range n, x a • g a + v = ∑ x_1 ∈ range n, x x_1 • g x_1 - c • ∑ x ∈ range n, y x • g x + c • (∑ a ∈ range n, y a • g a + w) + (v - c • w) -/ module
    --> i : ℕ;  h : i < n + 1  ⊢ (B (g i)) (v - c • w) = 0
    · rcases Nat.lt_succ_iff_lt_or_eq.1 h with k | rfl
      --> k : i < n
      · simp [a i k, b i k]
      --> ih : ∀ (u : Sw), ∃ x v, u = ∑ a ∈ range i, x a • g a + v ∧ ∀ a < i, (B (g a)) v = 0
      --> a : ∀ a < i, (B (g a)) v = 0;  e : g i = ∑ a ∈ range i, y a • g a + w;  b : ∀ a < i, (B (g a)) w = 0
      --> O : ∀ {v : Sw}, (∀ a < i, (B (g a)) v = 0) → (B (g i)) v = (B w) v;  h : i < i + 1
      · simp [O a, O b, hc]
def hd (r m : ℕ) : Sw := dN r m • DN (dTy r m) (dTa r m) (p3 (dX r m))
def hu (i : ℕ) : Sw := if i % 2 = 0 then ch (i/2) else ml UU (ch (i/2))
def yv (t p : ℕ) (u : Sw) : ℝ := ip (orb 0 p) (if t < 3 then pd (f3 t) u else u)
lemma hd_ch {r a} (h : a < nx) : hd r a = ch a := by unfold hd dX; /-> ⊢ dN r a • DN (dTy r a) (dTa r a) (p3 fun c => if r = 2 ∨ a < nx then bx (dPr a) c else ox r (a - nx) c) = ch a -/ simp [dN, dTy, dTa, dPr, DN, h, h.not_ge, ch]
lemma mb0_eq {t} (h : 0 < t) (d) : mb0 t d = MB 0 t d := by
  unfold mb0; split_ifs with k; swap; /-> k : ¬1e-7 < d  ⊢ mb 0 t d = MB 0 t d -/ · rfl
  --> k : 1e-7 < d  ⊢ erf √(d / t) / √d = MB 0 t d
  have d0 : 0 < d := by linarith
  have := intervalIntegral.mul_integral_comp_mul_left (a := 0) (b := 1) (c := √(d/t)) (f := fun t => exp (-t^2))
  --> this : √(d / t) * ∫ (x : ℝ) in 0..1, rexp (-(√(d / t) * x) ^ 2) = ∫ (x : ℝ) in √(d / t) * 0..√(d / t) * 1, rexp (-x ^ 2)
  simp only [mul_zero, mul_one, mul_pow, sq_sqrt (div_pos d0 h).le] at this
  --> this : √(d / t) * ∫ (x : ℝ) in 0..1, rexp (-(d / t * x ^ 2)) = ∫ (x : ℝ) in 0..√(d / t), rexp (-x ^ 2)
  simp only [Numerics.erf, ← this, MB, boys, mul_zero, pow_zero, one_mul, neg_mul]; rw [sqrt_div d0.le, sqrt_mul pi_pos.le]; /-> ⊢ 2 / √π * (√d / √t * ∫ (x : ℝ) in 0..1, rexp (-(d / t * x ^ 2))) / √d = 2 / (√π * √t) / 1 * ∫ (t_1 : ℝ) in 0..1, rexp (-(d / t * t_1 ^ 2)) -/ field_simp
section
variable (hF : Facts)
include hF
lemma group {f g} (hf : f < 2) (hg : g < 3) (h : ℕ → Sw) (h1 : ∀ a < nx, h a = ch a) (h2 : ∀ m < gSz g, ∀ a < nx, ip (h (nx+m)) (ch a) = gB f g m a)
    (h3 : ∀ (α : ℕ → ℝ) v, 2 * ip (∑ m ∈ range (nx + gSz g), α m • h m) v ≤ kk v v + Qf (nx + gSz g) (gG f g) α α)
    {v} (o : ∀ a < nx, kk (ch a) v / 2 + fam f 3 * ip (ch a) v = 0) : DG (gSz g) (fun m => ip (h (nx+m)) v) (kk v v) (gR f g) := by
  intro α
  --> α : ℕ → ℝ
  --> ⊢ 2 * ∑ i ∈ range (gSz g), α i * (fun m => (ip (h (nx + m))) v) i ≤ (kk v) v + Qf (gSz g) (gR f g) α α
  have sy m k : gG f g m k = gG f g k m := by
    by_cases e : m = k; /-> e : m = k -/ · rw [e]
    --> e : ¬m = k
    simp only [gG, max_comm m, min_comm m, max_comm (uIx m), min_comm (uIx m), e, Ne.symm e, if_false]
  have A (ξ : ℕ → ℝ) : 2 * ∑ i ∈ range (gSz g), α i * ip (h (nx+i)) v ≤ kk v v + Qf (gSz g) (fun m k => gG f g (nx+m) (nx+k)) α α
      + 2 * ∑ a ∈ range nx, ξ a * ∑ m ∈ range (gSz g), gX f g m a * α m + Qf nx (gZ f g) ξ ξ := by
    obtain ⟨x, hx⟩ : ∃ x, x = ∑ a ∈ range nx, ξ a • ch a := ⟨_, rfl⟩
    obtain ⟨y, hy⟩ : ∃ x, x = ∑ a ∈ range (gSz g), α a • h (nx+a) := ⟨_, rfl⟩
    obtain ⟨β, b1, b2⟩ : ∃ β : ℕ → ℝ, (∀ a ∈ range nx, β a = fam f 3 * ξ a) ∧ ∀ m, β (nx+m) = α m :=
      ⟨fun m => if m < nx then fam f 3 * ξ m else α (m-nx), fun a e => if_pos (mem_range.1 e), by simp⟩
    have H := h3 β (v - (1/2:ℝ) • x)
    --> H : 2 * (ip (∑ m ∈ range (nx + gSz g), β m • h m)) (v - (1 / 2) • x) ≤ (kk (v - (1 / 2) • x)) (v - (1 / 2) • x) + Qf (nx + gSz g) (gG f g) β β
    have e1 : ∑ m ∈ range (nx + gSz g), β m • h m = fam f 3 • x + y := by
      rw [sum_range_add, hx, hy, smul_sum]; simp only [b2]; congr 1; /-> ⊢ ∑ x ∈ range nx, β x • h x = ∑ x ∈ range nx, fam f 3 • ξ x • ch x -/ exact sum_congr rfl fun a e => by rw [b1 a e, h1 a (mem_range.1 e), mul_smul]
    have e2 : kk x v / 2 + fam f 3 * ip x v = 0 := by
      simp only [hx, map_sum, LinearMap.sum_apply, map_smul, LinearMap.smul_apply, smul_eq_mul, sum_div, mul_sum, ← sum_add_distrib]
      --> ⊢ ∑ x ∈ range nx, (ξ x * (kk (ch x)) v / 2 + fam f 3 * (ξ x * (ip (ch x)) v)) = 0
      exact sum_eq_zero fun a e => by linear_combination ξ a * o a (mem_range.1 e)
    have e3 : ip y v = ∑ i ∈ range (gSz g), α i * ip (h (nx+i)) v := by simp [hy]
    have e4 : Qf nx (gZ f g) ξ ξ = kk x x / 4 + fam f 3 * ip x x + Qf nx (gG f g) β β := by
      simp only [hx, bil_sum, Qf, sum_div, mul_sum, ← sum_add_distrib]
      --> ⊢ ∑ i ∈ range nx, ∑ j ∈ range nx, ξ i * gZ f g i j * ξ j = ∑ x ∈ range nx, ∑ x_1 ∈ range nx, (ξ x * (kk (ch x)) (ch x_1) * ξ x_1 / 4 + fam f 3 * (ξ x * (ip (ch x)) (ch x_1) * ξ x_1) + β x * gG f g x x_1 * β x_1)
      exact sc2 fun a e b k => by rw [b1 a e, b1 b k, ch_kk hF (mem_range.1 e) (mem_range.1 k), ch_ip hF (mem_range.1 e) (mem_range.1 k), gZ]; /-> a : ℕ;  e : a ∈ range nx;  b : ℕ;  k : b ∈ range nx  ⊢ ξ a * (Kg a b / 4 + fam f 3 * Sg a b + fam f 3 ^ 2 * gG f g a b) * ξ b = ξ a * Kg a b * ξ b / 4 + fam f 3 * (ξ a * Sg a b * ξ b) + fam f 3 * ξ a * gG f g a b * (fam f 3 * ξ b) -/ ring
    have e5 : 2 * ∑ a ∈ range nx, ξ a * ∑ m ∈ range (gSz g), gX f g m a * α m = ip y x + ∑ m ∈ range (gSz g), ∑ a ∈ range nx, α m * gG f g (nx+m) a * β a
        + ∑ a ∈ range nx, ∑ m ∈ range (gSz g), β a * gG f g a (nx+m) * α m := by
      simp only [hx, hy, bil_sum, mul_sum, sum_comm (s := range nx) (t := range (gSz g)), ← sum_add_distrib]
      --> ⊢ ∑ x ∈ range (gSz g), ∑ i ∈ range nx, 2 * (ξ i * (gX f g x i * α x)) = ∑ x ∈ range (gSz g), ∑ x_1 ∈ range nx, (α x * (ip (h (nx + x))) (ch x_1) * ξ x_1 + α x * gG f g (nx + x) x_1 * β x_1 + β x_1 * gG f g x_1 (nx + x) * α x)
      exact sc2 fun m e a k => by rw [b1 a k, h2 m (mem_range.1 e) a (mem_range.1 k), gX, if_pos (mem_range.1 e), sy a]; /-> m : ℕ;  e : m ∈ range (gSz g);  a : ℕ;  k : a ∈ range nx  ⊢ 2 * (ξ a * ((gB f g m a / 2 + fam f 3 * gG f g (nx + m) a) * α m)) = α m * gB f g m a * ξ a + α m * gG f g (nx + m) a * (fam f 3 * ξ a) + fam f 3 * ξ a * gG f g (nx + m) a * α m -/ ring
    rw [e1] at H; rw [e4, e5, ← e3]
    --> H : 2 * (ip (fam f 3 • x + y)) (v - (1 / 2) • x) ≤ …
    --> ⊢ 2 * (ip y) v ≤ … + ((ip y) x + ∑ m ∈ range (gSz g), ∑ a ∈ range nx, α m * gG f g (nx + m) a * β a + ∑ a ∈ range nx, ∑ m ∈ range (gSz g), β a * gG f g a (nx + m) * α m) + ((kk x) x / 4 + fam f 3 * (ip x) x + Qf nx (gG f g) β β)
    simp only [Qf, sum_range_add, sum_add_distrib, b2, map_add, map_sub, map_smul, LinearMap.add_apply, LinearMap.sub_apply, LinearMap.smul_apply, smul_eq_mul, kk_comm v x] at H ⊢
    --> ⊢ 2 * (ip y) v ≤ (kk v) v + ∑ x ∈ range (gSz g), ∑ x_1 ∈ range (gSz g), α x * gG f g (nx + x) (nx + x_1) * α x_1 + … + ((kk x) x / 4 + fam f 3 * (ip x) x + ∑ i ∈ range nx, ∑ j ∈ range nx, β i * gG f g i j * β j)
    linarith
  obtain ⟨c, hc⟩ : ∃ c : ℕ → ℝ, ∀ k, ∑ m ∈ range (gSz g), gY f g m k * α m = c k := ⟨_, fun _ => rfl⟩
  have B := A fun a => ∑ k ∈ range nx, -c k * lo (Cg f) k a
  --> B : 2 * ∑ i ∈ range (gSz g), α i * (ip (h (nx + i))) v ≤ (kk v) v + Qf (gSz g) (fun m k => gG f g (nx + m) (nx + k)) α α + 2 * ∑ a ∈ range nx, (∑ k ∈ range nx, -c k * lo (Cg f) k a) * ∑ m ∈ range (gSz g), gX f g m a * α m + Qf nx (gZ f g) (fun a => ∑ k ∈ range nx, -c k * lo (Cg f) k a) fun a => ∑ k ∈ range nx, -c k * lo (Cg f) k a
  have C := psd_one (hF.cg f hf g hg) fun k => -c k
  --> C : (Qf nx (fun k l => ∑ a ∈ range (k + 1), Cg f k a * gZC f g l a) (fun k => -c k) fun k => -c k) ≤ ∑ k ∈ range nx, (-c k) ^ 2
  rw [Qf_cg fun k a l b => by simp only [gZC]; exact Qf_lo a b (Cg f) (gZ f g)] at C
  --> C : (Qf nx (fun k l => Qf nx (gZ f g) (lo (Cg f) k) (lo (Cg f) l)) (fun k => -c k) fun k => -c k) ≤ ∑ k ∈ range nx, (-c k) ^ 2
  have D : ∀ k ∈ range nx, -c k * ∑ a ∈ range nx, lo (Cg f) k a * ∑ m ∈ range (gSz g), gX f g m a * α m = -c k ^ 2 := fun k e => by
    --> k : ℕ;  e : k ∈ range nx
    --> ⊢ -c k * ∑ a ∈ range nx, lo (Cg f) k a * ∑ m ∈ range (gSz g), gX f g m a * α m = -c k ^ 2
    rw [← sum_lo (mem_range.1 e), ← lin_comb, sq, ← neg_mul]; congr 1; rw [← hc]; /-> ⊢ ∑ i ∈ range (gSz g), (∑ k_1 ∈ range (k + 1), Cg f k k_1 * gX f g i k_1) * α i = ∑ m ∈ range (gSz g), gY f g m k * α m -/ exact sum_congr rfl fun m h => by simp only [gY, if_pos (mem_range.1 h), mul_comm (Cg _ _ _)]
  rw [Qf_comb, lin_comb, sum_congr rfl D, sum_neg_distrib] at B
  --> B : … ≤ … + 2 * -∑ x ∈ range nx, c x ^ 2 + Qf nx (fun k l => Qf nx (gZ f g) (lo (Cg f) k) (lo (Cg f) l)) (fun k => -c k) fun k => -c k
  rw [Qf_cg (G := gR f g) (H := gRes f g) fun m a k b => sym_mm (fun m k => by simp only [gRes, sy (nx+m), mul_comm (gY f g m _)]) (if_pos ⟨by omega, by omega⟩)]
  --> ⊢ 2 * ∑ i ∈ range (gSz g), α i * (fun m => (ip (h (nx + m))) v) i ≤ (kk v) v + Qf (gSz g) (gRes f g) α α
  unfold gRes; rw [Qf_sub, Qf_gram]; simp only [hc, ← sq, neg_sq] at C ⊢; /-> C : … ≤ ∑ x ∈ range nx, c x ^ 2  ⊢ 2 * ∑ x ∈ range (gSz g), α x * (ip (h (nx + x))) v ≤ (kk v) v + (Qf (gSz g) (fun m k => gG f g (nx + m) (nx + k)) α α - ∑ x ∈ range nx, c x ^ 2) -/ linarith
lemma dTa_pos {r m} (hr : r < 3) (h : m < nx + dSz r) : 0 < dTa r m := by
  have := nx_ge hF
  --> this : 214 ≤ nx
  unfold dTa; split_ifs with e
  --> e : r = 2 ∨ m < nx  ⊢ 0 < ta (dPr m)
  · exact ta_pos hF (by unfold dPr; /-> ⊢ (if m < nx then m else (m - nx) % 214) < nx -/ split_ifs <;> omega)
  --> e : ¬(r = 2 ∨ m < nx)  ⊢ 0 < 1 / oe r (m - nx)
  · rw [dSz, if_neg (by omega)] at h; /-> h : m < nx + nk -/ exact one_div_pos.2 ((hF.oe.2 r (by omega)).2 _ (by omega))
lemma hd_ip {r m a} (hr : r < 3) (h : m < dSz r) (k : a < nx) : ip (hd r (nx+m)) (ch a) = dB r m a := by
  rw [← hd_ch (r := r) k]; simp only [hd, map_smul, LinearMap.smul_apply, smul_eq_mul]
  --> ⊢ dN r a * (dN r (nx + m) * (ip (DN (dTy r (nx + m)) (dTa r (nx + m)) (p3 (dX r (nx + m))))) (DN (dTy r a) (dTa r a) (p3 (dX r a)))) = dB r m a
  rw [ip_DN (dTa_pos hF hr (by omega)) (dTa_pos hF hr (by omega)), p3_d, show dTy r a = 3 by simp [dTy, k.not_ge], show dTa r a = ta a by simp [dTa, dPr, k], show dN r a = nn a by simp [dN, dPr, k]]
  simp only [DF, dB, dD, dCo, gau_eq, p3_apply, f3, lt_irrefl, if_false]; split_ifs <;> ring
lemma hd_dual {r} (hr : r < 3) (α : ℕ → ℝ) (v) : 2 * ip (∑ m ∈ range (nx + dSz r), α m • hd r m) v ≤ kk v v + Qf (nx + dSz r) (fun m k => dG r (max m k) (min m k)) α α := by
  simp only [hd, smul_smul]
  --> ⊢ 2 * (ip (∑ m ∈ range (nx + dSz r), (α m * dN r m) • DN (dTy r m) (dTa r m) (p3 (dX r m)))) v ≤ …
  refine (dual_DN _ _ _ _ _ (fun m h => dTa_pos hF hr (mem_range.1 h)) v).trans_eq (congrArg _ (sc2 fun m a k b => ?_))
  --> m : ℕ;  a : m ∈ range (nx + dSz r);  k : ℕ;  b : k ∈ range (nx + dSz r)
  --> ⊢ α m * dN r m * (DF (dTy r m) (dTy r k) ((p3 (dX r m)).ofLp (f3 (dTy r m)) - (p3 (dX r k)).ofLp (f3 (dTy r m))) ((p3 (dX r m)).ofLp (f3 (dTy r k)) - (p3 (dX r k)).ofLp (f3 (dTy r k))) (MB 0 (dTa r m + dTa r k) (‖p3 (dX r m) - p3 (dX r k)‖ ^ 2)) (MB 1 (dTa r m + dTa r k) (‖p3 (dX r m) - p3 (dX r k)‖ ^ 2)) (MB 2 (dTa r m + dTa r k) (‖p3 (dX r m) - p3 (dX r k)‖ ^ 2)) / (4 * π)) * (α k * dN r k) = α m * … m k * α k
  rw [mem_range] at a b; beta_reduce
  --> a : m < nx + dSz r;  b : k < nx + dSz r  ⊢ … = α m * dG r (max m k) (min m k) * α k
  rw [sym_mm (F := dG r) (G := dG0 r) (fun m k => by
    --> a : m✝ < nx + dSz r;  b : k✝ < nx + dSz r  ⊢ dG0 r m k = dG0 r k m
    have : dD r m k = dD r k m := sum_congr rfl fun _ _ => by ring
    simp only [dG0, this, add_comm (dTa r m), dCo, eq_comm (a := dTy r m)]; split_ifs <;> ring) (if_pos ⟨by omega, by omega⟩)]
  --> ⊢ … = α m * dG0 r m k * α k
  simp only [dG0, DF, p3_d, dD, dCo, p3_apply, f3, mb0_eq (add_pos (dTa_pos hF hr a) (dTa_pos hF hr b)), show mb = MB from rfl]; ring
lemma ch_UU {a b} (h : a < nx) (k : b < nx) : ip UU (ml (ch a) (ch b)) = Ug a b := by
  refine (sym_mm (F := Uh) (G := fun a b => ip UU (ml (ch a) (ch b))) (fun a b => by rw [ml_comm]) ?_).symm
  --> ⊢ Uh (max a b) (min a b) = (ip UU) ((ml (ch (max a b))) (ch (min a b)))
  have h' : max a b < nx := by omega
  have k' : min a b < nx := by omega
  simp only [Uh, if_pos (min_le_max (a := a) (b := b)), ch_ml hF h' k', map_smul, UU, map_sum, LinearMap.sum_apply, LinearMap.smul_apply, smul_eq_mul]
  --> ⊢ (Sg (max a b) (min a b) * ∑ j ∈ range 256, if uq j = 0 then 0 else uq j * gau (1 / ue j + pt (max a b) (min a b)) (∑ c ∈ range 3, (ux j c - pp (max a b) (min a b) c) ^ 2)) = Sg (max a b) (min a b) * ∑ x ∈ range 256, uq x * (ip (N (1 / ue x) (p3 (ux x)))) (N (pt (max a b) (min a b)) (p3 (pp (max a b) (min a b))))
  congr 1; refine sum_congr rfl fun j e => ?_
  --> j : ℕ;  e : j ∈ range 256  ⊢ (if uq j = 0 then 0 else …) = uq j * (ip (N (1 / ue j) (p3 (ux j)))) …
  rw [ip_N (one_div_pos.2 (ue_pos hF (mem_range.1 e))) (pt_pos hF h' k'), p3_d, gau_eq]; /-> ⊢ (if uq j = 0 then 0 else uq j * m0 (1 / ue j + pt (max a b) (min a b)) …) = uq j * m0 (1 / ue j + pt (max a b) (min a b)) (∑ c ∈ range 3, (ux j c - pp (max a b) (min a b) c) ^ 2) -/ split_ifs with z <;> simp [z]
lemma hu_sum {i} (h : i/2 < nx) : hu i = ∑ j ∈ range 257, uCo i j • N (1 / uce (ucl (i/2*257+j))) (p3 (uP (i/2*257+j))) := by
  have e0 := hF.ex.2 _ h
  --> e0 : 0 < ex (i / 2)
  unfold hu uCo; split_ifs with e
  --> e : i % 2 = 0
  --> ⊢ ch (i / 2) = ∑ x ∈ range 257, (if x = 256 then nn (i / 2) else 0) • N (1 / uce (ucl (i / 2 * 257 + x))) (p3 (uP (i / 2 * 257 + x)))
  · rw [sum_eq_single_of_mem 256 (by simp) fun j _ n => by simp [n], (hF.ucl.2 _ h 256 (by omega)).2.1, ch]
    --> ⊢ nn (i / 2) • N (ta (i / 2)) (p3 (bx (i / 2))) = (if 256 = 256 then nn (i / 2) else 0) • N (1 / (ex (i / 2) + ue 256)) (p3 (uP (i / 2 * 257 + 256)))
    unfold uP; simp only [dm1 _ (show 256 < 257 by omega), dm2 _ (show 256 < 257 by omega), show ue 256 = 0 by simp [ue]]; /-> ⊢ … = (if True then nn (i / 2) else 0) • N (1 / (ex (i / 2) + 0)) (p3 fun c => (ex (i / 2) * bx (i / 2) c + 0 * ux 256 c) / (ex (i / 2) + 0)) -/ simp [ta, e0.ne']
  --> e : ¬i % 2 = 0
  --> ⊢ (ml UU) (ch (i / 2)) = ∑ x ∈ range 257, (if x < 256 then uq x * nn (i / 2) * gau (1 / ue x + ta (i / 2)) (∑ c ∈ range 3, (ux x c - bx (i / 2) c) ^ 2) else 0) • N (1 / uce (ucl (i / 2 * 257 + x))) (p3 (uP (i / 2 * 257 + x)))
  · rw [sum_range_succ, if_neg (by omega), zero_smul, add_zero, UU, map_sum, LinearMap.sum_apply]; refine sum_congr rfl fun j k => ?_
    --> j : ℕ;  k : j ∈ range 256
    --> ⊢ (ml (uq j • N (1 / ue j) (p3 (ux j)))) (ch (i / 2)) = (if j < 256 then uq j * nn (i / 2) * gau (1 / ue j + ta (i / 2)) (∑ c ∈ range 3, (ux j c - bx (i / 2) c) ^ 2) else 0) • N (1 / uce (ucl (i / 2 * 257 + j))) (p3 (uP (i / 2 * 257 + j)))
    rw [mem_range] at k; have u0 := ue_pos hF k; have k' : j < 257 := by omega
    --> k : j < 256;  u0 : 0 < ue j
    simp only [ch, map_smul, LinearMap.smul_apply, N_mul (one_div_pos.2 u0) (ta_pos hF h), smul_smul, if_pos k, p3_d, gau_eq, (hF.ucl.2 _ h j k').2.1]
    --> ⊢ (nn (i / 2) * (uq j * m0 (1 / ue j + ta (i / 2)) …)) • N (1 / ue j * ta (i / 2) / (1 / ue j + ta (i / 2))) (mid (1 / ue j) (ta (i / 2)) (p3 (ux j)) (p3 (bx (i / 2)))) = (uq j * nn (i / 2) * m0 (1 / ue j + ta (i / 2)) (∑ c ∈ range 3, (ux j c - bx (i / 2) c) ^ 2)) • N (1 / (ex (i / 2) + ue j)) (p3 (uP (i / 2 * 257 + j)))
    congr 1; /-> ⊢ nn (i / 2) * … = uq j * nn (i / 2) * … -/ · ring
    --> ⊢ N (1 / ue j * ta (i / 2) / (1 / ue j + ta (i / 2))) (mid (1 / ue j) (ta (i / 2)) (p3 (ux j)) (p3 (bx (i / 2)))) = N (1 / (ex (i / 2) + ue j)) (p3 (uP (i / 2 * 257 + j)))
    congr 1; /-> ⊢ 1 / ue j * ta (i / 2) / (1 / ue j + ta (i / 2)) = 1 / (ex (i / 2) + ue j) -/ · rw [ta]; /-> ⊢ 1 / ue j * (1 / ex (i / 2)) / (1 / ue j + 1 / ex (i / 2)) = 1 / (ex (i / 2) + ue j) -/ field_simp
    --> ⊢ mid (1 / ue j) (ta (i / 2)) (p3 (ux j)) (p3 (bx (i / 2))) = p3 (uP (i / 2 * 257 + j))
    ext c; simp only [p3_apply, uP, dm1 _ k', dm2 _ k']; simp [mid, ta]; field_simp; /-> c : Fin 3  ⊢ ue j * ux j ↑c + ex (i / 2) * bx (i / 2) ↑c = ex (i / 2) * bx (i / 2) ↑c + ue j * ux j ↑c -/ ring
lemma uce_pos {a j} (h : a < nx) (k : j < 257) : 0 < 1 / uce (ucl (a*257+j)) := by
  rw [(hF.ucl.2 _ h j k).2.1]; refine one_div_pos.2 (add_pos_of_pos_of_nonneg (hF.ex.2 _ h) ?_)
  --> ⊢ 0 ≤ ue j
  rcases Nat.lt_succ_iff_lt_or_eq.1 k with k | rfl; /-> k : j < 256 -/ exacts [(ue_pos hF k).le, by simp [ue]]
lemma uKer_ok {a j b l} (ha : a < nx) (hj : j < 257) (hb : b < nx) (hl : l < 257) : Ap (uKer (a*257+j) (b*257+l))
    (BK kC (N (1 / uce (ucl (a*257+j))) (p3 (uP (a*257+j)))) (N (1 / uce (ucl (b*257+l))) (p3 (uP (b*257+l))))) (ucs (ucl (a*257+j)) * ucs (ucl (b*257+l))) 500004 := by
  have t1 := uce_pos hF ha hj; have t2 := uce_pos hF hb hl
  --> t1 : 0 < 1 / uce (ucl (a * 257 + j));  t2 : 0 < 1 / uce (ucl (b * 257 + l))
  obtain ⟨c1, -, p1⟩ := hF.ucl.2 a ha j hj; obtain ⟨c2, -, p2'⟩ := hF.ucl.2 b hb l hl
  --> c1 : ucl (a * 257 + j) < nuC;  p1 : ∑ c ∈ range 3, (uP (a * 257 + j) c - eng c) ^ 2 ≤ eng 3 ^ 2 / 4
  --> c2 : ucl (b * 257 + l) < nuC;  p2' : ∑ c ∈ range 3, (uP (b * 257 + l) c - eng c) ^ 2 ≤ eng 3 ^ 2 / 4
  generalize a*257+j = k at *; generalize b*257+l = m at *
  --> k : ℕ;  t1 : 0 < 1 / uce (ucl k);  c1 : ucl k < nuC
  --> p1 : ∑ c ∈ range 3, (uP k c - eng c) ^ 2 ≤ eng 3 ^ 2 / 4;  m : ℕ;  t2 : 0 < 1 / uce (ucl m)
  --> c2 : ucl m < nuC;  p2' : ∑ c ∈ range 3, (uP m c - eng c) ^ 2 ≤ eng 3 ^ 2 / 4
  --> ⊢ Ap (uKer k m) (((BK kC) (N (1 / uce (ucl k)) (p3 (uP k)))) (N (1 / uce (ucl m)) (p3 (uP m)))) (ucs (ucl k) * ucs (ucl m)) 500004
  have P {k} (h : ∑ c ∈ range 3, (uP k c - eng c)^2 ≤ eng 3 ^ 2 / 4) : Pos (fun c => uF (k*3+c)) (p3 eng) (eng 3) (p3 (uP k)) :=
    ⟨by rwa [p3_d], fun c => by simp only [uF, dm1 k c.2, dm2 k c.2, p3_apply]⟩
  obtain ⟨s1, h⟩ := hF.uamp _ c1; have s2 := (hF.uamp _ c2).1; obtain ⟨u, v⟩ := h _ c2
  --> s1 : 0 < ucs (ucl k)
  --> h : ∀ d < nuC, uArg (ucl k) d ≤ 1 ∧ uAmp (ucl k) d * max 1 ((256 * ↑(p2 (min (ucx (ucl k)) (ucx d))) + 1230) / 1000000) ≤ 1
  --> s2 : 0 < ucs (ucl m);  u : uArg (ucl k) (ucl m) ≤ 1
  --> v : uAmp (ucl k) (ucl m) * max 1 ((256 * ↑(p2 (min (ucx (ucl k)) (ucx (ucl m)))) + 1230) / 1000000) ≤ 1
  have A := (arg_ok hF.ucl.1 (add_pos t1 t2) ((P p1).dist hF.ucl.1 (P p2')) u).1
  --> A : Uu (gF (mh (fix (eng 3 ^ 2 / (1 / uce (ucl k) + 1 / uce (ucl m)) / 8 / ↑(p2 (min (ucx (ucl k)) (ucx (ucl m)))))) (sqd (uF (k * 3 + 0)) (uF (m * 3 + 0)) + sqd (uF (k * 3 + 1)) (uF (m * 3 + 1)) + sqd (uF (k * 3 + 2)) (uF (m * 3 + 2)))) (min (ucx (ucl k)) (ucx (ucl m)))) (boys 0 (‖p3 (uP k) - p3 (uP m)‖ ^ 2 / (1 / uce (ucl k) + 1 / uce (ucl m)))) (256 * ↑(p2 (min (ucx (ucl k)) (ucx (ucl m)))) + 1230)
  have a0 : 0 ≤ uAmp (ucl k) (ucl m) := by unfold uAmp; /-> ⊢ 0 ≤ 2 / √(π * (1 / uce (ucl k) + 1 / uce (ucl m))) / (ucs (ucl k) * ucs (ucl m)) -/ positivity
  rw [mul_max_of_nonneg _ _ a0, max_le_iff, mul_one] at v
  --> v : uAmp (ucl k) (ucl m) ≤ 1 ∧ uAmp (ucl k) (ucl m) * … ≤ 1
  have B := (Uu.fix a0 v.1).mul A (by have := hF.ucx _ c1; have : (p2 (min (ucx (ucl k)) (ucx (ucl m))) : ℝ) ≤ 2^40 := (by rw [p2]; push_cast; exact pow_le_pow_right₀ one_le_two (by omega)); /-> ⊢ 1 * (256 * ↑(p2 (min (ucx (ucl k)) (ucx (ucl m)))) + 1230) ≤ 2 ^ 64 -/ linarith)
  have e1 c d : uT1 c d = fix (uArg c d) := sym_mm (F := uH1) (G := fun c d => fix (uArg c d)) (fun c d => by simp only [uArg, add_comm (1 / uce c), min_comm (ucx c)]) (if_pos min_le_max)
  have e2 c d : uT2 c d = fix (uAmp c d) := sym_mm (F := uH2) (G := fun c d => fix (uAmp c d)) (fun c d => by simp only [uAmp, add_comm (1 / uce c), mul_comm (ucs c)]) (if_pos min_le_max)
  simp only [uKer, e1, e2, uArg]
  --> ⊢ Ap (9223372036854775808 + mh (fix (uAmp (ucl k) (ucl m))) (gF (mh (fix (eng 3 ^ 2 / (1 / uce (ucl k) + 1 / uce (ucl m)) / 8 / ↑(p2 (min (ucx (ucl k)) (ucx (ucl m)))))) (sqd (uF (k * 3 + 0)) (uF (m * 3 + 0)) + sqd (uF (k * 3 + 1)) (uF (m * 3 + 1)) + sqd (uF (k * 3 + 2)) (uF (m * 3 + 2)))) (min (ucx (ucl k)) (ucx (ucl m)))) / 2) … (ucs (ucl k) * ucs (ucl m)) 500004
  refine (B.ap (mul_pos s1 s2) ?_).mono rfl rfl (by linarith [v.2])
  --> ⊢ … (N (1 / uce (ucl m)) (p3 (uP m))) = uAmp (ucl k) (ucl m) * boys 0 (‖p3 (uP k) - p3 (uP m)‖ ^ 2 / (1 / uce (ucl k) + 1 / uce (ucl m))) * (ucs (ucl k) * ucs (ucl m))
  rw [BK_N kC_nn t1 t2, KF_kC, MB, uAmp, pow_zero, div_one, mul_right_comm, div_mul_cancel₀ _ (mul_pos s1 s2).ne']
lemma hu_dual (f) (α : ℕ → ℝ) (v) : 2 * ip (∑ m ∈ range (nx + (214+nx)), α m • hu (uIx m)) v ≤ kk v v + Qf (nx + (214+nx)) (gG f 1) α α := by
  have := nx_ge hF
  --> this : 214 ≤ nx
  have ix {m} (h : m < nx + (214+nx)) : uIx m / 2 < nx := by unfold uIx; /-> ⊢ (if m < nx then 2 * m else if m < nx + 214 then 2 * (m - nx) else 2 * (m - nx - 214) + 1) / 2 < nx -/ split_ifs <;> omega
  have R i : Row 257 (ur_w i) (ur_nu i) (ur_pad i) fun d => ur_f (i*257+d) := ⟨rfl, rfl, fun d h => by rw [ur_f, dm1 i h, dm2 i h]⟩
  have E {i j} (a : i/2 < nx) (b : j/2 < nx) (l : j ≤ i) : |BK kC (hu i) (hu j) - uG i j| ≤ 0.000000000000055 * (ur_nu i * ur_nu j) := by
    have := ((R i).dot (c := uCo i) (R j).pos (fun d k => (R j).dot (c := uCo j) (hF.uamp _ (hF.ucl.2 _ a d k).1).1 (fun e l => uKer_ok hF a k b l)
      (fun _ _ => by rw [ur_w]; ring) (by norm_num) (by norm_num)) (fun _ _ => by rw [ur_w]; ring) (by norm_num) (by norm_num)).dec
    rw [hu_sum hF a, map_sum, LinearMap.sum_apply]; simp only [map_smul, LinearMap.smul_apply, smul_eq_mul]
    --> ⊢ |∑ x ∈ range 257, uCo i x * ((BK kC) (N (1 / uce (ucl (i / 2 * 257 + x))) (p3 (uP (i / 2 * 257 + x))))) (hu j) - uG i j| ≤ 55e-15 * (ur_nu i * ur_nu j)
    simp only [hu_sum hF b, map_sum, map_smul, smul_eq_mul, uG, if_pos l, uIn, sm_skip]
    --> ⊢ |∑ x ∈ range 257, uCo i x * ∑ x_1 ∈ range 257, uCo j x_1 * … (N (1 / uce (ucl (j / 2 * 257 + x_1))) (p3 (uP (j / 2 * 257 + x_1)))) - dec (ur_pad i + ∑ x ∈ range 257, sm (ur_f (i * 257 + x)) (ur_pad j + ∑ x_1 ∈ range 257, sm (ur_f (j * 257 + x_1)) (uKer (i / 2 * 257 + x) (j / 2 * 257 + x_1)))) * (ur_nu i * ur_nu j)| ≤ 55e-15 * (ur_nu i * ur_nu j)
    exact this.trans (mul_le_mul_of_nonneg_right (by norm_num) (mul_pos (R i).pos (R j).pos).le)
  refine (dual_GS (GS.sum_mem fun m h => GS.smul_mem _ ?_) v).trans (add_le_add le_rfl ?_)
  --> m : ℕ;  h : m ∈ range (nx + (214 + nx))  ⊢ hu (uIx m) ∈ GS
  · have h := ix (mem_range.1 h); rw [hu_sum hF h]; /-> h : uIx m / 2 < nx  ⊢ ∑ j ∈ range 257, uCo (uIx m) j • N (1 / uce (ucl (uIx m / 2 * 257 + j))) (p3 (uP (uIx m / 2 * 257 + j))) ∈ GS -/ exact GS.sum_mem fun j k => GS.smul_mem _ (N_GS (uce_pos hF h (mem_range.1 k)) _)
  --> ⊢ ((BK kC) (∑ i ∈ range (nx + (214 + nx)), α i • hu (uIx i))) (∑ i ∈ range (nx + (214 + nx)), α i • hu (uIx i)) / (4 * π) ≤ Qf (nx + (214 + nx)) (gG f 1) α α
  unfold gG; simp only [if_true, Qf_div]; gcongr; rw [bil_sum]
  --> ⊢ ∑ i ∈ range (nx + (214 + nx)), ∑ j ∈ range (nx + (214 + nx)), α i * ((BK kC) (hu (uIx i))) (hu (uIx j)) * α j ≤ Qf (nx + (214 + nx)) (fun i j => uG (max (uIx i) (uIx j)) (min (uIx i) (uIx j)) + if i = j then 55e-15 * ↑(nx + (214 + nx)) * ur_nu (uIx i) ^ 2 else 0) α α
  refine (Qf_err (H := fun m k => uG (max (uIx m) (uIx k)) (min (uIx m) (uIx k))) (ε := 0.000000000000055) (fun m => ur_nu (uIx m)) (fun _ => 1) (by norm_num) (by simp) (fun m a k b => ?_) α).trans_eq (by simp)
  --> m : ℕ;  a : m < nx + (214 + nx);  k : ℕ;  b : k < nx + (214 + nx)
  --> ⊢ |((BK kC) (hu (uIx m))) (hu (uIx k)) - uG (max (uIx m) (uIx k)) (min (uIx m) (uIx k))| ≤ 55e-15 * (ur_nu (uIx m) * ur_nu (uIx k))
  rcases le_total (uIx k) (uIx m) with l | l
  --> l : uIx k ≤ uIx m
  · rw [max_eq_left l, min_eq_right l]; /-> ⊢ |((BK kC) (hu (uIx m))) (hu (uIx k)) - uG (uIx m) (uIx k)| ≤ 55e-15 * (ur_nu (uIx m) * ur_nu (uIx k)) -/ exact E (ix a) (ix b) l
  --> l : uIx m ≤ uIx k
  · rw [max_eq_right l, min_eq_left l, BK_comm, mul_comm (ur_nu _)]; /-> ⊢ |((BK kC) (hu (uIx k))) (hu (uIx m)) - uG (uIx k) (uIx m)| ≤ 55e-15 * (ur_nu (uIx k) * ur_nu (uIx m)) -/ exact E (ix b) (ix a) l
lemma family {f} (hf : f < 2) (g0 : 0 < fam f 3) (u : Sw) : ∃ (Y : ℕ → ℝ) (t : ℝ),
    (∀ g < 2, Qf (gSz g) (fun i j => gN f g (max i j) (min i j)) (fun i => Y (gOf g + i)) (fun i => Y (gOf g + i)) ≤ t) ∧
    (∀ t < 4, ∀ p, ∑ i ∈ range nY, Ey t p i * Y i = yv t p u) ∧ ∀ θ, fam f 0 ≤ θ * fam f 3 →
    Qf nx (fun a b => θ/2 * Kg a b + θ * fam f 3 * Sg a b - Ug a b) Y Y - 2 * ∑ a ∈ range nx, Y a * Y (nY + a) + (θ - fam f 1 - fam f 2) / 2 * t
      ≤ θ/2 * kk u u + θ * fam f 3 * ip u u - ip UU (ml u u) := by
  have nl := nx_ge hF
  --> nl : 214 ≤ nx
  have ny : nY = nx + 856 := rfl
  obtain ⟨x, v, e, o⟩ := ex_proj ((1/2:ℝ) • kk + fam f 3 • ip) (fun w n => by have := ip_pos n; have := kk_nonneg w; simp; positivity) ch nx u
  --> x : ℕ → ℝ;  v : Sw;  e : u = ∑ a ∈ range nx, x a • ch a + v
  --> o : ∀ a < nx, (((1 / 2) • kk + fam f 3 • ip) (ch a)) v = 0
  replace o : ∀ a < nx, kk (ch a) v / 2 + fam f 3 * ip (ch a) v = 0 := fun a h => by have := o a h; simp at this; /-> a : ℕ;  h : a < nx;  this : 2⁻¹ * (kk (ch a)) v + fam f 3 * (ip (ch a)) v = 0  ⊢ (kk (ch a)) v / 2 + fam f 3 * (ip (ch a)) v = 0 -/ linarith
  obtain ⟨Y, y0, y1, y2⟩ : ∃ Y : ℕ → ℝ, (∀ a ∈ range nx, Y a = x a) ∧ (∀ m < 856, Y (nx+m) = ip (hd 2 (nx+m)) v) ∧ ∀ a, Y (nY+a) = ip (ml UU (ch a)) v :=
    ⟨fun i => if i < nx then x i else if i < nY then ip (hd 2 i) v else ip (ml UU (ch (i - nY))) v, fun a h => if_pos (mem_range.1 h), fun m h => (if_neg (by omega)).trans (if_pos (by omega)), fun a => by
      --> a : ℕ
      --> ⊢ (fun i => if i < nx then x i else if i < nY then (ip (hd 2 i)) v else (ip ((ml UU) (ch (i - nY)))) v) (nY + a) = (ip ((ml UU) (ch a))) v
      beta_reduce; /-> ⊢ (if nY + a < nx then x (nY + a) else if nY + a < nY then (ip (hd 2 (nY + a))) v else (ip ((ml UU) (ch (nY + a - nY)))) v) = (ip ((ml UU) (ch a))) v -/ rw [if_neg (by omega), if_neg (by omega), Nat.add_sub_cancel_left]⟩
  replace e : u = ∑ a ∈ range nx, Y a • ch a + v := by rw [e]; congr 1; /-> ⊢ ∑ a ∈ range nx, x a • ch a = ∑ a ∈ range nx, Y a • ch a -/ exact sum_congr rfl fun a h => by rw [y0 a h]
  have hD {t a} (h : a < 214) w : ip (hd 2 (nx+(t*214+a))) w = ip (ch a) (if t < 3 then pd (f3 t) w else w) := by
    unfold hd dX; simp only [dN, dTy, dTa, dPr, true_or, if_true, true_and, Nat.le_add_right, Nat.add_sub_cancel_left, dm1 t h, dm2 t h, show ¬ nx+(t*214+a) < nx by omega, if_false, DN, ch]
    --> ⊢ (ip (nn a • if t < 3 then -(pd (f3 t)) (N (ta a) (p3 fun c => bx a c)) else N (ta a) (p3 fun c => bx a c))) w = (ip (nn a • N (ta a) (p3 (bx a)))) …
    split_ifs <;> simp [ip_pd]
  have U3 a b : ip (ml UU a) b = ip UU (ml a b) := by simp only [ip_eq, ml_apply, mul_assoc]
  have hU m : hu (uIx (nx+m)) = if m < 214 then ch m else ml UU (ch (m-214)) := by
    rw [uIx, if_neg (by omega), hu]; /-> ⊢ (if (if nx + m < nx + 214 then 2 * (nx + m - nx) else 2 * (nx + m - nx - 214) + 1) % 2 = 0 then ch ((if nx + m < nx + 214 then 2 * (nx + m - nx) else 2 * (nx + m - nx - 214) + 1) / 2) else (ml UU) (ch ((if nx + m < nx + 214 then 2 * (nx + m - nx) else 2 * (nx + m - nx - 214) + 1) / 2))) = … -/ by_cases h : m < 214 <;> simp [h, Nat.mul_add_div]
  refine ⟨Y, kk v v, fun g hg => ?_, fun t ht p => ?_, fun θ hθ => ?_⟩
  --> g : ℕ;  hg : g < 2
  --> ⊢ (Qf (gSz g) (fun i j => gN f g (max i j) (min i j)) (fun i => Y (gOf g + i)) fun i => Y (gOf g + i)) ≤ (kk v) v
  · have D : DG (gSz g) (fun i => Y (gOf g + i)) (kk v v) (gR f g) := fun α => by
      --> α : ℕ → ℝ
      --> ⊢ 2 * ∑ i ∈ range (gSz g), α i * (fun i => Y (gOf g + i)) i ≤ (kk v) v + Qf (gSz g) (gR f g) α α
      interval_cases g
      --> hg : 0 < 2
      --> ⊢ 2 * ∑ i ∈ range (gSz 0), α i * (fun i => Y (gOf 0 + i)) i ≤ (kk v) v + Qf (gSz 0) (gR f 0) α α
      · refine le_of_eq_of_le ?_ (group hF hf (g := 0) (by omega) (hd 2) (fun _ => hd_ch) (fun m a _ b => hd_ip hF (by omega) a b) (hd_dual hF (r := 2) (by omega)) o α)
        --> ⊢ … = 2 * ∑ i ∈ range (gSz 0), α i * (fun m => (ip (hd 2 (nx + m))) v) i
        exact congrArg _ (sum_congr rfl fun m h => congrArg _ (y1 m (mem_range.1 h)))
      --> hg : 1 < 2
      --> ⊢ 2 * ∑ i ∈ range (gSz 1), α i * (fun i => Y (gOf 1 + i)) i ≤ (kk v) v + Qf (gSz 1) (gR f 1) α α
      · refine le_of_eq_of_le ?_ (group hF hf (g := 1) (by omega) (fun m => hu (uIx m)) (fun a h => by simp [hu, uIx, h]) (fun m (a : m < 214+nx) c b => by
          --> m : ℕ;  a : m < 214 + nx;  c : ℕ;  b : c < nx  ⊢ (ip (hu (uIx (nx + m)))) (ch c) = gB f 1 m c
          simp only [hU, gB, if_true]; split_ifs; exacts [ch_ip hF (by omega) b, (U3 _ _).trans (ch_UU hF (by omega) b)]) (hu_dual hF f) o α)
        --> ⊢ … = 2 * ∑ i ∈ range (gSz 1), α i * (fun m => (ip (hu (uIx (nx + m)))) v) i
        refine congrArg _ (sum_congr rfl fun m h => congrArg _ ?_); beta_reduce; rw [hU, show gOf 1 = nx + 642 from rfl]; split_ifs with k
        --> m : ℕ;  h : m ∈ range (gSz 1);  k : m < 214  ⊢ Y (nx + 642 + m) = (ip (ch m)) v
        · rw [show nx+642+m = nx+(3*214+m) by omega, y1 _ (by omega), hD k, if_neg (by omega)]
        --> m : ℕ;  h : m ∈ range (gSz 1);  k : ¬m < 214  ⊢ Y (nx + 642 + m) = (ip ((ml UU) (ch (m - 214)))) v
        · rw [← y2]; /-> ⊢ Y (nx + 642 + m) = Y (nY + (m - 214)) -/ exact congrArg Y (by omega)
    refine le_of_eq_of_le ?_ (D.bessel (lo (gL f g)) (hF.gl f hf g hg) fun k a l b => (sym_mm (F := fun h k => ∑ a ∈ range (k+1), gL f g k a * gRL f g h a)
      (G := fun k l => Qf (gSz g) (gR f g) (lo (gL f g) k) (lo (gL f g) l)) (fun k l => ?_) ?_).symm)
    --> ⊢ … = ∑ k ∈ range (gSz g), (∑ i ∈ range (gSz g), lo (gL f g) k i * Y (gOf g + i)) ^ 2
    · simp only [sq, ← Qf_gram]; refine Qf_cg (fun i a j b => sym_mm (G := fun i j => ∑ k ∈ range (gSz g), lo (gL f g) k i * lo (gL f g) k j) (fun _ _ => sum_congr rfl fun _ _ => mul_comm _ _) ?_) _ _
      --> i : ℕ;  a : i < gSz g;  j : ℕ;  b : j < gSz g
      --> ⊢ gN f g (max i j) (min i j) = ∑ k ∈ range (gSz g), lo (gL f g) k (max i j) * lo (gL f g) k (min i j)
      rw [gN, if_pos ⟨by omega, by omega⟩]; /-> ⊢ (∑ k ∈ range (gSz g), if max i j ≤ k ∧ min i j ≤ k then gL f g k (max i j) * gL f g k (min i j) else 0) = … -/ exact sum_congr rfl fun k _ => (ite_zero_mul_ite_zero _ _ _ _).symm
    --> a : k✝ < gSz g;  b : l✝ < gSz g;  k l : ℕ
    --> ⊢ Qf (gSz g) (gR f g) (lo (gL f g) k) (lo (gL f g) l) = Qf (gSz g) (gR f g) (lo (gL f g) l) (lo (gL f g) k)
    · rw [Qf_tr]; /-> ⊢ Qf (gSz g) (fun i j => gR f g j i) (lo (gL f g) l) (lo (gL f g) k) = … -/ exact Qf_cg (fun i _ j _ => by rw [gR, gR, max_comm, min_comm]) _ _
    --> k : ℕ;  a : k < gSz g;  l : ℕ;  b : l < gSz g
    --> ⊢ ∑ a ∈ range (min k l + 1), gL f g (min k l) a * gRL f g (max k l) a = Qf (gSz g) (gR f g) (lo (gL f g) (max k l)) (lo (gL f g) (min k l))
    · rw [Qf_tr, ← Qf_lo (by omega) (by omega)]; refine sum_congr rfl fun i h => ?_; rw [mem_range] at h
      --> i : ℕ;  h : i < min k l + 1
      --> ⊢ gL f g (min k l) i * gRL f g (max k l) i = gL f g (min k l) i * ∑ b ∈ range (max k l + 1), gR f g b i * gL f g (max k l) b
      rw [gRL, if_pos ⟨by omega, by omega⟩]; /-> ⊢ gL f g (min k l) i * ∑ b ∈ range (max k l + 1), gR f g i b * gL f g (max k l) b = … -/ simp only [gR, max_comm i, min_comm i]
  --> t : ℕ;  ht : t < 4;  p : ℕ  ⊢ ∑ i ∈ range nY, Ey t p i * Y i = yv t p u
  · have B : ∀ a ∈ range 214, CC 0 p a * ip (ch a) (if t < 3 then pd (f3 t) u else u) = CC 0 p a * ∑ i ∈ range nx, dB 2 (t*214+a) i * Y i + CC 0 p a * Y (nx+(t*214+a)) := fun a h => by
      --> a : ℕ;  h : a ∈ range 214
      --> ⊢ CC 0 p a * (ip (ch a)) (if t < 3 then (pd (f3 t)) u else u) = CC 0 p a * ∑ i ∈ range nx, dB 2 (t * 214 + a) i * Y i + CC 0 p a * Y (nx + (t * 214 + a))
      rw [mem_range] at h; rw [← hD h, ← mul_add, y1 _ (by omega), e, map_add, map_sum]; congr 2
      --> h : a < 214
      --> ⊢ ∑ x ∈ range nx, (ip (hd 2 (nx + (t * 214 + a)))) (Y x • ch x) = ∑ i ∈ range nx, dB 2 (t * 214 + a) i * Y i
      exact sum_congr rfl fun i k => by rw [map_smul, hd_ip hF (r := 2) (by omega) (show _ < 856 by omega) (mem_range.1 k), smul_eq_mul, mul_comm]
    simp only [yv, orb, map_sum, LinearMap.sum_apply, map_smul, LinearMap.smul_apply, smul_eq_mul]
    --> ⊢ ∑ i ∈ range nY, Ey t p i * Y i = ∑ x ∈ range 214, CC 0 p x * (ip (ch x)) (if t < 3 then (pd (f3 t)) u else u)
    rw [sum_congr rfl B, sum_add_distrib, ← lin_comb, ny, sum_range_add _ nx (4*214), sum_dm]; refine congrArg₂ _ (sum_congr rfl fun i h => by rw [Ey, if_pos (mem_range.1 h)]) ?_
    --> ⊢ ∑ i ∈ range 4, ∑ j ∈ range 214, Ey t p (nx + (i * 214 + j)) * Y (nx + (i * 214 + j)) = ∑ x ∈ range 214, CC 0 p x * Y (nx + (t * 214 + x))
    rw [sum_eq_single_of_mem t (mem_range.2 ht) fun s _ n => sum_eq_zero fun a h => by rw [mem_range] at h; /-> s : ℕ;  x✝ : s ∈ range 4;  n : s ≠ t;  a : ℕ;  h : a < 214  ⊢ Ey t p (nx + (s * 214 + a)) * Y (nx + (s * 214 + a)) = 0 -/ rw [Ey, if_neg (by omega), if_neg (by omega), zero_mul]]
    --> ⊢ ∑ x ∈ range 214, Ey t p (nx + (t * 214 + x)) * Y (nx + (t * 214 + x)) = …
    exact sum_congr rfl fun a h => by rw [mem_range] at h; /-> a : ℕ;  h : a < 214  ⊢ Ey t p (nx + (t * 214 + a)) * Y (nx + (t * 214 + a)) = CC 0 p a * Y (nx + (t * 214 + a)) -/ rw [Ey, if_neg (by omega), if_pos (by omega), show nx+(t*214+a) - (nx+t*214) = a by omega]
  --> θ : ℝ;  hθ : fam f 0 ≤ θ * fam f 3  ⊢ … + (θ - fam f 1 - fam f 2) / 2 * (kk v) v ≤ …
  · have A := apriori hF hf v
    --> A : (ip UU) ((ml v) v) ≤ fam f 0 * (ip v) v + fam f 1 / 2 * (kk v) v + fam f 2 / 2 * ∑ k ∈ range nk, (ip (os f k • N (1 / oe f k) (p3 (ox f k)))) v ^ 2
    have sz : dSz f = nk := if_neg (by omega)
    have D := group hF hf (g := 2) (by omega) (hd f) (fun _ => hd_ch) (fun m a _ b => hd_ip hF (by omega) (sz ▸ a) b) (by have := hd_dual hF (r := f) (by omega); rwa [sz] at this) o
    --> D : DG (gSz 2) (fun m => (ip (hd f (nx + m))) v) ((kk v) v) (gR f 2)
    have H k : hd f (nx+k) = os f k • N (1 / oe f k) (p3 (ox f k)) := by unfold hd dX; /-> ⊢ dN f (nx + k) • DN (dTy f (nx + k)) (dTa f (nx + k)) (p3 fun c => if f = 2 ∨ nx + k < nx then bx (dPr (nx + k)) c else ox f (nx + k - nx) c) = … -/ simp [dN, dTy, dTa, DN, hf.ne]
    simp only [← H] at A
    --> A : (ip UU) ((ml v) v) ≤ … + fam f 2 / 2 * ∑ x ∈ range nk, (ip (hd f (nx + x))) v ^ 2
    have B := D fun k => ip (hd f (nx+k)) v
    --> B : 2 * ∑ i ∈ range (gSz 2), (ip (hd f (nx + i))) v * (fun m => (ip (hd f (nx + m))) v) i ≤ (kk v) v + Qf (gSz 2) (gR f 2) (fun k => (ip (hd f (nx + k))) v) fun k => (ip (hd f (nx + k))) v
    have C := psd_one (hF.poin f hf) fun k => ip (hd f (nx+k)) v
    --> C : (Qf nk (gR f 2) (fun k => (ip (hd f (nx + k))) v) fun k => (ip (hd f (nx + k))) v) ≤ ∑ k ∈ range nk, (ip (hd f (nx + k))) v ^ 2
    simp only [← sq, show gSz 2 = nk from rfl] at B
    --> B : 2 * ∑ x ∈ range nk, (ip (hd f (nx + x))) v ^ 2 ≤ (kk v) v + Qf nk (gR f 2) (fun k => (ip (hd f (nx + k))) v) fun k => (ip (hd f (nx + k))) v
    have E := mul_le_mul_of_nonneg_left (show ∑ k ∈ range nk, ip (hd f (nx+k)) v ^ 2 ≤ kk v v by linarith) (hF.oe.2 f hf).1
    --> E : fam f 2 * ∑ k ∈ range nk, (ip (hd f (nx + k))) v ^ 2 ≤ fam f 2 * (kk v) v
    obtain ⟨w, hw⟩ : ∃ w, w = ∑ a ∈ range nx, Y a • ch a := ⟨_, rfl⟩
    have e1 : Qf nx (fun a b => θ/2 * Kg a b + θ * fam f 3 * Sg a b - Ug a b) Y Y = θ/2 * kk w w + θ * fam f 3 * ip w w - (ml.compr₂ (ip UU)) w w := by
      simp only [hw, bil_sum, Qf, mul_sum, ← sum_add_distrib, ← sum_sub_distrib]; refine sc2 fun a h b k => ?_; rw [mem_range] at h k
      --> a : ℕ;  h : a < nx;  b : ℕ;  k : b < nx
      --> ⊢ Y a * (… - Ug a b) * Y b = θ / 2 * (Y a * (kk (ch a)) (ch b) * Y b) + θ * fam f 3 * (Y a * (ip (ch a)) (ch b) * Y b) - Y a * ((ml.compr₂ (ip UU)) (ch a)) (ch b) * Y b
      rw [LinearMap.compr₂_apply, ch_kk hF h k, ch_ip hF h k, ch_UU hF h k]; /-> ⊢ … = θ / 2 * (Y a * Kg a b * Y b) + θ * fam f 3 * (Y a * Sg a b * Y b) - Y a * Ug a b * Y b -/ ring
    have e2 : ∑ a ∈ range nx, Y a * Y (nY+a) = ip UU (ml w v) - θ/2 * kk w v - θ * fam f 3 * ip w v := by
      simp only [hw, map_sum, LinearMap.sum_apply, map_smul, LinearMap.smul_apply, smul_eq_mul, mul_sum, ← sum_sub_distrib, y2, U3]
      --> ⊢ ∑ x ∈ range nx, Y x * (ip UU) ((ml (ch x)) v) = ∑ x ∈ range nx, (Y x * (ip UU) ((ml (ch x)) v) - θ / 2 * (Y x * (kk (ch x)) v) - θ * fam f 3 * (Y x * (ip (ch x)) v))
      exact sum_congr rfl fun a h => by linear_combination θ * Y a * o a (mem_range.1 h)
    rw [e1, e2, e, ← hw]; simp only [map_add, LinearMap.add_apply, LinearMap.compr₂_apply, kk_comm v w, ip_comm v w, ml_comm v w]
    --> ⊢ θ / 2 * (kk w) w + θ * fam f 3 * (ip w) w - (ip UU) ((ml w) w) - 2 * ((ip UU) ((ml w) v) - θ / 2 * (kk w) v - θ * fam f 3 * (ip w) v) + … ≤ θ / 2 * ((kk w) w + (kk w) v + ((kk w) v + (kk v) v)) + θ * fam f 3 * ((ip w) w + (ip w) v + ((ip w) v + (ip v) v)) - ((ip UU) ((ml w) w) + (ip UU) ((ml w) v) + ((ip UU) ((ml w) v) + (ip UU) ((ml v) v)))
    linarith [mul_le_mul_of_nonneg_right hθ (ip_nonneg v)]
end
end Z
end

/-! ## S1 -/
noncomputable section
open MeasureTheory Finset Real Filter Topology
set_option maxHeartbeats 400000
set_option maxRecDepth 3000
set_option allowUnsafeReducibility true
attribute [local irreducible] Finset.range Finset.sum
open Numerics (psd boys)
namespace Z
open Numerics
abbrev Mx := ℕ → ℕ → ℝ
def tp : Mx →ₗ[ℝ] Mx := ⟨⟨fun X p r => X r p, fun _ _ => rfl⟩, fun _ _ => rfl⟩
@[simp] lemma tp_apply (X p r) : tp X p r = X r p := rfl
def em (n : ℕ) (X : Mx) : Mx := fun p r => if p < n ∧ r < n then X p r else 0
def gr (n : ℕ) (X Y : Mx) : Mx := fun p r => ∑ k ∈ range n, X k p * Y k r
def sw (n : ℕ) (N X : Mx) : Mx := fun p r => Qf n N (X · p) (X · r)
def mv (m : ℕ) (X : Mx) (x : ℕ → ℝ) (p : ℕ) : ℝ := ∑ r ∈ range m, X p r * x r
def QL (m : ℕ) (x y : ℕ → ℝ) : Mx →ₗ[ℝ] ℝ := ⟨⟨fun G => Qf m G x y, fun _ _ => Qf_add ..⟩, fun _ _ => Qf_mul ..⟩
lemma QL_eq (m x y G) : QL m x y G = Qf m G x y := rfl
lemma QL_gr (m n X Y x y) : QL m x y (gr n X Y) = ∑ k ∈ range n, mv m X x k * mv m Y y k := Qf_gram ..
lemma QL_sw (m n N X x y) : QL m x y (sw n N X) = Qf n N (mv m X x) (mv m X y) := by
  unfold mv; simp only [mul_comm (X _ _)]; /-> ⊢ (QL m x y) (sw n N X) = Qf n N (fun p => ∑ x_1 ∈ range m, x x_1 * X p x_1) fun p => ∑ x ∈ range m, y x * X p x -/ exact (Qf_comb ..).symm
lemma sum_g {a n} (h : a ≤ n) {f g : ℕ → ℝ} (e : ∀ p < n, f p = if p < a then g p else 0) : ∑ p ∈ range n, f p = ∑ p ∈ range a, g p := by
  rw [← sum_subset (range_mono h) fun p u v => by rw [e p (mem_range.1 u), if_neg (mt mem_range.2 v)]]
  --> ⊢ ∑ x ∈ range a, f x = ∑ p ∈ range a, g p
  exact sum_congr rfl fun p u => by rw [e p ((mem_range.1 u).trans_le h), if_pos (mem_range.1 u)]
lemma sum_g2 {a b n} (h : a ≤ n) (k : b ≤ n) {f g : ℕ → ℕ → ℝ} (e : ∀ p < n, ∀ q < n, f p q = if p < a ∧ q < b then g p q else 0) :
    ∑ p ∈ range n, ∑ q ∈ range n, f p q = ∑ p ∈ range a, ∑ q ∈ range b, g p q := sum_g h fun p u => by
  --> ⊢ ∑ q ∈ range n, f p q = if p < a then ∑ q ∈ range b, g p q else 0
  split_ifs with w; /-> w : p < a  ⊢ ∑ q ∈ range n, f p q = ∑ q ∈ range b, g p q -/ exacts [sum_g k fun q v => by simp [e p u q v, w], sum_eq_zero fun q v => by simp [e p u q (mem_range.1 v), w]]
lemma QL_em {n m} (h : n ≤ m) (X x y) : QL m x y (em n X) = Qf n X x y := sum_g2 h h fun p _ q _ => by unfold em; /-> ⊢ (x p * if p < n ∧ q < n then X p q else 0) * y q = if p < n ∧ q < n then x p * X p q * y q else 0 -/ split_ifs <;> simp
lemma QL_dl (m x y) : QL m x y dl = ∑ p ∈ range m, x p * y p := sum_congr rfl fun i a => by simp [dl, mem_range.1 a]
lemma S2_g {n} (a b : ℕ) (h : a ≤ n ∧ b ≤ n) {P : ℕ → ℕ → Prop} [∀ p q, Decidable (P p q)] (e : ∀ p < n, ∀ q < n, P p q ↔ p < a ∧ q < b) (Z γ : Mx) :
    S2 n (fun p q => if P p q then Z p q else 0) γ = ∑ p ∈ range a, ∑ q ∈ range b, Z p q * γ p q :=
  sum_g2 h.1 h.2 fun p u q v => by simp [e p u q v]
lemma S4_g {n} (a b c d : ℕ) (h : a ≤ n ∧ b ≤ n ∧ c ≤ n ∧ d ≤ n) {P : ℕ → ℕ → ℕ → ℕ → Prop} [∀ p q r s, Decidable (P p q r s)]
    (e : ∀ p < n, ∀ q < n, ∀ r < n, ∀ s < n, P p q r s ↔ (p < a ∧ q < b) ∧ r < c ∧ s < d) (Z D : ℕ → ℕ → Mx) :
    S4 n (fun p q r s => if P p q r s then Z p q r s else 0) D = ∑ p ∈ range a, ∑ q ∈ range b, ∑ r ∈ range c, ∑ s ∈ range d, Z p q r s * D p q r s :=
  sum_g2 h.1 h.2.1 fun p u q v => by
    --> ⊢ ∑ r ∈ range n, ∑ s ∈ range n, (fun p q r s => if P p q r s then Z p q r s else 0) p q r s * D p q r s = if p < a ∧ q < b then ∑ r ∈ range c, ∑ s ∈ range d, Z p q r s * D p q r s else 0
    split_ifs with w
    --> w : p < a ∧ q < b
    --> ⊢ ∑ r ∈ range n, ∑ s ∈ range n, (fun p q r s => if P p q r s then Z p q r s else 0) p q r s * D p q r s = ∑ r ∈ range c, ∑ s ∈ range d, Z p q r s * D p q r s
    · exact sum_g2 h.2.2.1 h.2.2.2 fun r x s y => by simp [e p u q v r x s y, w]
    --> w : ¬(p < a ∧ q < b)
    --> ⊢ ∑ r ∈ range n, ∑ s ∈ range n, (fun p q r s => if P p q r s then Z p q r s else 0) p q r s * D p q r s = 0
    · exact sum_eq_zero fun r x => sum_eq_zero fun s y => by simp [e p u q v r (mem_range.1 x) s (mem_range.1 y), w]
lemma S2_add (n) (X Y γ : Mx) : S2 n (fun p q => X p q + Y p q) γ = S2 n X γ + S2 n Y γ := by simp only [S2, add_mul, sum_add_distrib]
lemma S2_sub (n) (X Y γ : Mx) : S2 n (fun p q => X p q - Y p q) γ = S2 n X γ - S2 n Y γ := by simp only [S2, sub_mul, sum_sub_distrib]
lemma S2_mul (n c) (X γ : Mx) : S2 n (fun p q => c * X p q) γ = c * S2 n X γ := by simp only [S2, mul_sum, mul_assoc]
lemma S2_sum (n k) (X : ℕ → Mx) (γ) : S2 n (fun p q => ∑ i ∈ range k, X i p q) γ = ∑ i ∈ range k, S2 n (X i) γ := by simp only [S2, sum_mul]; /-> ⊢ ∑ x ∈ range n, ∑ x_1 ∈ range n, ∑ i ∈ range k, X i x x_1 * γ x x_1 = ∑ i ∈ range k, ∑ p ∈ range n, ∑ r ∈ range n, X i p r * γ p r -/ exact sum3 ..
lemma S4_add (n) (X Y D : ℕ → ℕ → Mx) : S4 n (fun p q r s => X p q r s + Y p q r s) D = S4 n X D + S4 n Y D := by simp only [S4, add_mul, sum_add_distrib]
lemma S4_sub (n) (X Y D : ℕ → ℕ → Mx) : S4 n (fun p q r s => X p q r s - Y p q r s) D = S4 n X D - S4 n Y D := by simp only [S4, sub_mul, sum_sub_distrib]
lemma S4_mul (n c) (X D : ℕ → ℕ → Mx) : S4 n (fun p q r s => c * X p q r s) D = c * S4 n X D := by simp only [S4, mul_sum, mul_assoc]
lemma S4_div (n c) (X D : ℕ → ℕ → Mx) : S4 n (fun p q r s => X p q r s / c) D = S4 n X D / c := by simp only [div_eq_inv_mul, S4_mul]
lemma S4_sum (n k) (X : ℕ → ℕ → ℕ → Mx) (D) : S4 n (fun p q r s => ∑ i ∈ range k, X i p q r s) D = ∑ i ∈ range k, S4 n (X i) D := by simp only [S4, sum_mul]; /-> ⊢ ∑ x ∈ range n, ∑ x_1 ∈ range n, ∑ x_2 ∈ range n, ∑ x_3 ∈ range n, ∑ i ∈ range k, X i x x_1 x_2 x_3 * D x x_1 x_2 x_3 = ∑ i ∈ range k, ∑ p ∈ range n, ∑ q ∈ range n, ∑ r ∈ range n, ∑ s ∈ range n, X i p q r s * D p q r s -/ exact sum5 ..
def TT (m : ℕ) (D : ℕ → ℕ → Mx) : Mx →ₗ[ℝ] Mx →ₗ[ℝ] ℝ := LinearMap.mk₂ ℝ (fun X Y => S4 m (fun p q r s => X p r * Y q s) D)
  (fun _ _ _ => by simp only [Pi.add_apply, add_mul, S4_add]) (fun _ _ _ => by simp only [Pi.smul_apply, smul_eq_mul, mul_assoc, S4_mul])
  (fun _ _ _ => by simp only [Pi.add_apply, mul_add, S4_add]) (fun c _ _ => by simp only [Pi.smul_apply, smul_eq_mul, mul_left_comm _ c, S4_mul])
lemma TT_eq (m D X Y) : TT m D X Y = S4 m (fun p q r s => X p r * Y q s) D := rfl
attribute [irreducible] TT
def dg (b : ℕ → ℝ) : Mx := fun p r => if p = r then b p else 0
section
variable {m : ℕ} {γ : Mx} {D : ℕ → ℕ → Mx} (R : RDM m γ D)
lemma TT_dg (X b E) {Y : Mx} (h : ∀ p r, b p * E p r = Y p r) : TT m D X (gr m (dg b) E) = TT m D X Y := by
  simp only [TT_eq]; /-> ⊢ S4 m (fun p q r s => X p r * gr m (dg b) E q s) D = S4 m (fun p q r s => X p r * Y q s) D -/ exact sc2 fun p _ q a => sc2 fun r _ s _ => by simp [gr, dg, mem_range.1 a, h]
include R
lemma RDM.sym (p q r s) : D p q r s = D r s p q := by obtain ⟨_, _, _, e⟩ := R.ens; /-> w✝² : Type;  w✝¹ : Finset w✝²;  w✝ : w✝² → ℕ → ℕ → ℝ;  e : ∀ (p q r t : ℕ), D p q r t = ∑ k ∈ w✝¹, w✝ k p q * w✝ k r t -/ simp only [e, mul_comm]
lemma RDM.comm (X Y) : TT m D X Y = TT m D Y X := by
  simp only [TT_eq, S4]; rw [sum_comm]; refine sc2 fun _ _ _ _ => ?_; rw [sum_comm]; /-> x✝² : x✝³ ∈ range m;  x✝ : x✝¹ ∈ range m  ⊢ ∑ y ∈ range m, ∑ x ∈ range m, X x✝¹ x * Y x✝³ y * D x✝¹ x✝³ x y = ∑ x ∈ range m, ∑ x_1 ∈ range m, Y x✝³ x * X x✝¹ x_1 * D x✝³ x✝¹ x x_1 -/ exact sc2 fun _ _ _ _ => by rw [R.swap]; /-> x✝⁶ : x✝⁷ ∈ range m;  x✝⁴ : x✝⁵ ∈ range m  ⊢ X x✝⁵ x✝¹ * Y x✝⁷ x✝³ * D x✝⁷ x✝⁵ x✝³ x✝¹ = Y x✝⁷ x✝³ * X x✝⁵ x✝¹ * D x✝⁷ x✝⁵ x✝³ x✝¹ -/ ring
lemma RDM.tp (X Y) : TT m D (tp X) (tp Y) = TT m D X Y := by
  simp only [TT_eq, S4]; rw [sum4]; /-> ⊢ ∑ k ∈ range m, ∑ l ∈ range m, ∑ i ∈ range m, ∑ j ∈ range m, Z.tp X i k * Z.tp Y j l * D i j k l = ∑ x ∈ range m, ∑ x_1 ∈ range m, ∑ x_2 ∈ range m, ∑ x_3 ∈ range m, X x x_2 * Y x_1 x_3 * D x x_1 x_2 x_3 -/ exact sc2 fun _ _ _ _ => sc2 fun _ _ _ _ => by rw [R.sym]; /-> x✝⁶ : x✝⁷ ∈ range m;  x✝⁴ : x✝⁵ ∈ range m;  x✝² : x✝³ ∈ range m;  x✝ : x✝¹ ∈ range m  ⊢ Z.tp X x✝³ x✝⁷ * Z.tp Y x✝¹ x✝⁵ * D x✝⁷ x✝⁵ x✝³ x✝¹ = X x✝⁷ x✝³ * Y x✝⁵ x✝¹ * D x✝⁷ x✝⁵ x✝³ x✝¹ -/ rfl
lemma RDM.mix {X Y} (a : Z.tp X = -X) (b : Z.tp Y = Y) : TT m D X Y = 0 := by have := R.tp X Y; rw [a, b, map_neg, LinearMap.neg_apply] at this; /-> this : -((TT m D) X) Y = ((TT m D) X) Y -/ linarith
lemma RDM.one (X) : TT m D X dl = 9 * S2 m X γ := by
  rw [TT_eq, S4, S2, mul_sum]; refine sum_congr rfl fun p _ => ?_; rw [sum_comm, mul_sum]; refine sum_congr rfl fun r _ => ?_
  --> p : ℕ;  x✝¹ : p ∈ range m;  r : ℕ;  x✝ : r ∈ range m
  --> ⊢ ∑ x ∈ range m, ∑ s ∈ range m, X p r * dl x s * D p x r s = 9 * (X p r * γ p r)
  rw [mul_left_comm, ← R.tr, mul_sum]; /-> ⊢ ∑ x ∈ range m, ∑ s ∈ range m, X p r * dl x s * D p x r s = ∑ i ∈ range m, X p r * D p i r i -/ exact sum_congr rfl fun q a => by simp [dl, mem_range.1 a]
lemma RDM.ten : S2 m dl γ = 10 := by rw [← R.tr1]; /-> ⊢ S2 m dl γ = ∑ p ∈ range m, γ p p -/ exact sum_congr rfl fun q a => by simp [dl, mem_range.1 a]
lemma RDM.sq (X) : 0 ≤ TT m D (Z.tp X) X + TT m D (gr m X X) dl / 9 := by
  have := R.G0 (s := range m ×ˢ range m) (Z := fun x y => X x.1 x.2 * X y.1 y.2) (fun x => (mul_self_nonneg (∑ i ∈ range m ×ˢ range m, x i * X i.1 i.2)).trans_eq
    (by rw [sum_mul_sum]; exact sc2 fun _ _ _ _ => by ring)) (·.1) (·.2) (fun _ => 1) (fun _ => 0) (fun i h => by simp at h; /-> i : ℕ × ℕ;  h : i.1 < m ∧ i.2 < m  ⊢ i.1 < m -/ exact h.1)
  --> this : 0 ≤ ∑ i ∈ range m ×ˢ range m, ∑ j ∈ range m ×ˢ range m, X i.1 i.2 * X j.1 j.2 * (1 * 1 * KG0 γ D i.1 i.2 j.1 j.2 + 1 * 0 * γ i.2 i.1 + 0 * 1 * γ j.1 j.2 + 0 * 0)
  simp only [sum_product, KG0, mul_zero, zero_mul, add_zero, one_mul, mul_add, sum_add_distrib] at this
  --> this : 0 ≤ ∑ x ∈ range m, ∑ x_1 ∈ range m, ∑ x_2 ∈ range m, ∑ x_3 ∈ range m, X x x_1 * X x_2 x_3 * (dl x x_2 * γ x_1 x_3) + ∑ x ∈ range m, ∑ x_1 ∈ range m, ∑ x_2 ∈ range m, ∑ x_3 ∈ range m, X x x_1 * X x_2 x_3 * D x_1 x_2 x x_3
  rw [R.one, mul_div_cancel_left₀ _ (by norm_num), TT_eq, add_comm]; refine this.trans_eq (congrArg₂ _ ?_ (sum3 ..).symm)
  --> ⊢ ∑ x ∈ range m, ∑ x_1 ∈ range m, ∑ x_2 ∈ range m, ∑ x_3 ∈ range m, X x x_1 * X x_2 x_3 * (dl x x_2 * γ x_1 x_3) = S2 m (gr m X X) γ
  simp only [S2, gr, sum_mul]; rw [sum3 (f := fun p r k => X k p * X k r * γ p r)]; refine sc2 fun p a q _ => ?_
  --> p : ℕ;  a : p ∈ range m;  q : ℕ;  x✝ : q ∈ range m
  --> ⊢ ∑ x ∈ range m, ∑ x_1 ∈ range m, X p q * X x x_1 * (dl p x * γ q x_1) = ∑ j ∈ range m, X p q * X p j * γ q j
  rw [sum_comm]; /-> ⊢ ∑ y ∈ range m, ∑ x ∈ range m, X p q * X x y * (dl p x * γ q y) = ∑ j ∈ range m, X p q * X p j * γ q j -/ simp [dl, mem_range.1 a]
lemma RDM.cs {X Y W : Mx} (h : ∀ x y, 2 * QL m x y Y ≤ QL m x x X + QL m y y W) (B E) : 2 * TT m D Y (gr m B E) ≤ TT m D X (gr m B B) + TT m D W (gr m E E) := by
  obtain ⟨ι, s, u, e⟩ := R.ens
  --> ι : Type;  s : Finset ι;  u : ι → ℕ → ℕ → ℝ
  --> e : ∀ (p q r t : ℕ), D p q r t = ∑ k ∈ s, u k p q * u k r t
  have A X B E : TT m D X (gr m B E) = ∑ k ∈ s, ∑ t ∈ range m, QL m (fun p => mv m B (u k p) t) (fun p => mv m E (u k p) t) X := by
    rw [TT_eq, S4]; simp only [e, mul_sum s]; rw [sum5]; refine sum_congr rfl fun k _ => ?_
    --> k : ι;  x✝ : k ∈ s
    --> ⊢ ∑ i ∈ range m, ∑ j ∈ range m, ∑ k_1 ∈ range m, ∑ l ∈ range m, X i k_1 * gr m B E j l * (u k i j * u k k_1 l) = …
    simp only [gr, mul_sum, sum_mul]; rw [sum5]; refine sc2 fun t _ p _ => ?_
    --> t : ℕ;  x✝¹ : t ∈ range m;  p : ℕ;  x✝ : p ∈ range m
    --> ⊢ ∑ j ∈ range m, ∑ k_1 ∈ range m, ∑ l ∈ range m, X p k_1 * (B t j * E t l) * (u k p j * u k k_1 l) = ∑ j ∈ range m, (fun p => mv m B (u k p) t) p * X p j * (fun p => mv m E (u k p) t) j
    rw [sum_comm]; refine sum_congr rfl fun r _ => ?_
    --> r : ℕ;  x✝ : r ∈ range m
    --> ⊢ ∑ x ∈ range m, ∑ l ∈ range m, X p r * (B t x * E t l) * (u k p x * u k r l) = (fun p => mv m B (u k p) t) p * X p r * (fun p => mv m E (u k p) t) r
    simp only [mv, sum_mul]; simp only [mul_sum]; /-> ⊢ … = ∑ x ∈ range m, ∑ i ∈ range m, B t x * u k p x * X p r * (E t i * u k r i) -/ exact sc2 fun _ _ _ _ => by ring
  simp only [A, mul_sum, ← sum_add_distrib]; /-> ⊢ ∑ x ∈ s, ∑ i ∈ range m, 2 * (QL m (fun p => mv m B (u x p) i) fun p => mv m E (u x p) i) Y ≤ ∑ x ∈ s, ∑ x_1 ∈ range m, ((QL m (fun p => mv m B (u x p) x_1) fun p => mv m B (u x p) x_1) X + (QL m (fun p => mv m E (u x p) x_1) fun p => mv m E (u x p) x_1) W) -/ exact sum_le_sum fun _ _ => sum_le_sum fun _ _ => h _ _
lemma RDM.pos {X Y : Mx} (h : ∀ x, 0 ≤ QL m x x X) (P : ℕ → Prop) [DecidablePred P] (e : ∀ p r, Y p r = if p = r ∧ P p then 1 else 0) : 0 ≤ TT m D X Y := by
  have := R.cs (X := X) (Y := 0) (W := 0) (fun x _ => by simpa using h x) (dg fun p => if P p then 1 else 0) 0
  --> this : 2 * ((TT m D) 0) (gr m (dg fun p => if P p then 1 else 0) 0) ≤ ((TT m D) X) (gr m (dg fun p => if P p then 1 else 0) (dg fun p => if P p then 1 else 0)) + ((TT m D) 0) (gr m 0 0)
  rw [TT_dg X (Y := Y) _ _ fun p r => by by_cases a : P p <;> simp [e, dg, a]] at this; /-> this : 2 * ((TT m D) 0) (gr m (dg fun p => if P p then 1 else 0) 0) ≤ ((TT m D) X) Y + ((TT m D) 0) (gr m 0 0) -/ simpa using this
lemma RDM.rr (ρ : Mx) {e : ℝ} (h : 0 < e) (l : 5 ≤ m) : TT m D (Z.tp ρ) ρ ≤ TT m D (gr m ρ ρ + (1/e-1) • gr 5 ρ ρ) (dl + (e-1) • pj 5) := by
  obtain ⟨b, b0, b2⟩ : ∃ b : ℕ → ℝ, (∀ p, b p ≠ 0) ∧ ∀ p, b p * b p = if p < 5 then e else 1 :=
    ⟨fun p => √(if p < 5 then e else 1), fun _ => by positivity, fun _ => mul_self_sqrt (by positivity)⟩
  let E : Mx := fun p r => ρ p r / b p
  have := R.cs (X := gr m E E) (Y := gr m E (dg b)) (W := gr m (dg b) (dg b)) (fun x y => by
    --> x y : ℕ → ℝ
    --> ⊢ 2 * (QL m x y) (gr m E (dg b)) ≤ (QL m x x) (gr m E E) + (QL m y y) (gr m (dg b) (dg b))
    simp only [QL_gr, mul_sum, ← sum_add_distrib]; exact sum_le_sum fun k _ => by linarith [sq_nonneg (mv m E x k - mv m (dg b) y k)]) (dg b) E
  --> this : 2 * ((TT m D) (gr m E (dg b))) (gr m (dg b) E) ≤ ((TT m D) (gr m E E)) (gr m (dg b) (dg b)) + ((TT m D) (gr m (dg b) (dg b))) (gr m E E)
  have A X := TT_dg (m := m) (D := D) X b E (Y := ρ) fun p r => mul_div_cancel₀ _ (b0 p)
  --> A : ∀ (X : Mx), ((TT m D) X) (gr m (dg b) E) = ((TT m D) X) ρ
  have B : gr m E E = gr m ρ ρ + (1/e-1) • gr 5 ρ ρ := by
    ext p r; simp only [gr, Pi.add_apply, Pi.smul_apply, smul_eq_mul, E, div_mul_div_comm, b2]
    --> p r : ℕ
    --> ⊢ (∑ x ∈ range m, ρ x p * ρ x r / if x < 5 then e else 1) = ∑ k ∈ range m, ρ k p * ρ k r + (1 / e - 1) * ∑ k ∈ range 5, ρ k p * ρ k r
    rw [← sub_eq_iff_eq_add', ← sum_sub_distrib, mul_sum]; /-> ⊢ ∑ x ∈ range m, ((ρ x p * ρ x r / if x < 5 then e else 1) - ρ x p * ρ x r) = ∑ i ∈ range 5, (1 / e - 1) * (ρ i p * ρ i r) -/ exact sum_g l fun k _ => by split_ifs <;> ring
  rw [A, R.comm, ← R.tp, show Z.tp (gr m E (dg b)) = gr m (dg b) E by ext; simp [gr, mul_comm], A, R.comm (gr m (dg b) _),
    TT_dg _ _ _ (Y := dl + (e-1) • pj 5) fun p r => by by_cases a : p = r <;> simp [dg, dl, pj, a, b2]; split_ifs <;> ring, B] at this
  --> this : 2 * ((TT m D) (Z.tp ρ)) ρ ≤ ((TT m D) (gr m ρ ρ + (1 / e - 1) • gr 5 ρ ρ)) (dl + (e - 1) • pj 5) + ((TT m D) (gr m ρ ρ + (1 / e - 1) • gr 5 ρ ρ)) (dl + (e - 1) • pj 5)
  linarith
end
def dA (χ : ℕ → Sw) (c : ℕ) : Mx := fun p r => ip (χ p) (pd (f3 c) (χ r))
def hB : Sw →ₗ[ℝ] Sw →ₗ[ℝ] ℝ := ((1 - 8*Ueta)/2) • kk - ml.compr₂ (ip UU) - Uc0 • ip
def cost (m : ℕ) (A : Mx) (s c : ℕ) : Mx := ∑ k ∈ range 3, sbe s k • gr m (A - em 214 (sdd s k c)) (A - em 214 (sdd s k c))
  + sbo s • gr 5 (A - em 214 (sdd s 0 c)) (A - em 214 (sdd s 0 c)) + (if s = 0 then 4.5 * par 1 else 0) • sw nA (sraw 4 c) (A - em 214 (sdd 0 2 c))
def ro (s k c : ℕ) (u : Sw) (p : ℕ) : ℝ := yv c p u - ∑ q ∈ range 214, sdd s k c p q * yv 3 q u
lemma sum_off {o a n} (h : o + a ≤ n) (f : ℕ → ℝ) : ∑ i ∈ range n, (if o ≤ i ∧ i < o + a then f i else 0) = ∑ i ∈ range a, f (o+i) := by
  rw [← sum_filter, show (range n).filter (fun i => o ≤ i ∧ i < o + a) = Ico o (o+a) by ext; simp; omega, sum_Ico_eq_sum_range, Nat.add_sub_cancel_left]
lemma onebody (hF : Facts) {s} (hs : s < 4) (u : Sw) : Qf 214 (sH s) (yv 3 · u) (yv 3 · u) + ∑ c ∈ range 3, (∑ k ∈ range 3, sbe s k * (∑ p ∈ range 214, (ro s k c u p ^ 2 - yv c p u ^ 2))
    + sbo s * ∑ p ∈ range 5, ro s 0 c u p * ro s 0 c u p + (if s = 0 then 4.5 * par 1 else 0) * Qf nA (sraw 4 c) (ro 0 2 c u) (ro 0 2 c u))
    ≤ sth s / 2 * kk u u + sth s * fam (sfa s) 3 * ip u u - ip UU (ml u u) := by
  obtain ⟨g0, g1, t0, P⟩ := hF.one s hs
  --> g0 : 0 < fam (sfa s) 3;  g1 : fam (sfa s) 0 ≤ sth s * fam (sfa s) 3;  t0 : ∀ g < 2, 0 ≤ stau s g
  --> P : psd (nY + nx) fun i j => sM s i j
  obtain ⟨Y, t, a, b, c⟩ := family hF (f := sfa s) (by unfold sfa; split_ifs <;> omega) g0 u
  --> Y : ℕ → ℝ;  t : ℝ
  --> a : ∀ g < 2, (Qf (gSz g) (fun i j => gN (sfa s) g (max i j) (min i j)) (fun i => Y (gOf g + i)) fun i => Y (gOf g + i)) ≤ t
  --> b : ∀ t < 4, ∀ (p : ℕ), ∑ i ∈ range nY, Ey t p i * Y i = yv t p u
  --> c : ∀ (θ : ℝ), fam (sfa s) 0 ≤ θ * fam (sfa s) 3 → Qf nx (fun a b => θ / 2 * Kg a b + θ * fam (sfa s) 3 * Sg a b - Ug a b) Y Y - 2 * ∑ a ∈ range nx, Y a * Y (nY + a) + (θ - fam (sfa s) 1 - fam (sfa s) 2) / 2 * t ≤ θ / 2 * (kk u) u + θ * fam (sfa s) 3 * (ip u) u - (ip UU) ((ml u) u)
  replace P : 0 ≤ Qf _ (fun i j => sM s i j) Y Y := P Y
  --> P : 0 ≤ Qf (nY + nx) (fun i j => sM s i j) Y Y
  simp only [sM, sum_range_succ _ 1, sum_range_one, Qf_add, Qf_sub, Qf_mul] at P
  have e1 {n} (h : n ≤ nY + nx) (X : Mx) : Qf (nY+nx) (fun i j => if i < n ∧ j < n then X i j else 0) Y Y = Qf n X Y Y := QL_em h X Y Y
  have e2 : Qf (nY+nx) (fun i j => if i < nx ∧ nY ≤ j then kd i (j-nY) else 0) Y Y = ∑ a ∈ range nx, Y a * Y (nY+a) := sum_g (by omega) fun i _ => by
    --> i : ℕ;  x✝ : i < nY + nx
    --> ⊢ ∑ j ∈ range (nY + nx), Y i * (fun i j => if i < nx ∧ nY ≤ j then kd i (j - nY) else 0) i j * Y j = if i < nx then Y i * Y (nY + i) else 0
    split_ifs with h; swap; /-> h : ¬i < nx  ⊢ ∑ j ∈ range (nY + nx), Y i * (fun i j => if i < nx ∧ nY ≤ j then kd i (j - nY) else 0) i j * Y j = 0 -/ · simp [h]
    --> h : i < nx  ⊢ … = Y i * Y (nY + i)
    rw [sum_eq_single_of_mem (nY+i) (mem_range.2 (by omega)) fun j _ n => by simp only [kd]; split_ifs <;> first | omega | ring]; /-> ⊢ Y i * (fun i j => if i < nx ∧ nY ≤ j then kd i (j - nY) else 0) i (nY + i) * Y (nY + i) = Y i * Y (nY + i) -/ simp [h, kd]
  have e3 {o n} (h : o + n ≤ nY + nx) (X : Mx) : Qf (nY+nx) (fun i j => if (o ≤ i ∧ i < o+n) ∧ o ≤ j ∧ j < o+n then X (i-o) (j-o) else 0) Y Y = Qf n X (fun i => Y (o+i)) (fun i => Y (o+i)) := by
    have := sum_off h fun i => ∑ j ∈ range (nY+nx), if o ≤ j ∧ j < o+n then Y i * X (i-o) (j-o) * Y j else 0
    --> this : (∑ i ∈ range (nY + nx), if o ≤ i ∧ i < o + n then ∑ j ∈ range (nY + nx), if o ≤ j ∧ j < o + n then Y i * X (i - o) (j - o) * Y j else 0 else 0) = ∑ i ∈ range n, ∑ j ∈ range (nY + nx), if o ≤ j ∧ j < o + n then Y (o + i) * X (o + i - o) (j - o) * Y j else 0
    refine Eq.trans (sum_congr rfl fun i _ => ?_) (this.trans (by simp only [sum_off h, Nat.add_sub_cancel_left, Qf]))
    --> i : ℕ;  x✝ : i ∈ range (nY + nx)
    --> ⊢ ∑ j ∈ range (nY + nx), Y i * … i j * Y j = if o ≤ i ∧ i < o + n then ∑ j ∈ range (nY + nx), if o ≤ j ∧ j < o + n then Y i * X (i - o) (j - o) * Y j else 0 else 0
    split_ifs with k <;> simp [k]
  have ny : nY = nx + 856 := rfl
  have : gOf 0 = nx ∧ gOf 1 = nx + 642 ∧ gSz 0 = 856 ∧ gSz 1 = 214 + nx := ⟨if_pos rfl, if_neg (by omega), if_pos rfl, rfl⟩
  rw [e1 (by omega), e1 (by omega), e2, e3 (by omega), e3 (by omega)] at P
  --> P : 0 ≤ Qf nx (sMx s) Y Y - 2 * ∑ a ∈ range nx, Y a * Y (nY + a) + ((stau s 0 * Qf (gSz 0) (sMn (sfa s) 0) (fun i => Y (gOf 0 + i)) fun i => Y (gOf 0 + i)) + stau s 1 * Qf (gSz 1) (sMn (sfa s) 1) (fun i => Y (gOf 1 + i)) fun i => Y (gOf 1 + i)) + Qf nY (sM2 s) Y Y
  have r s k {c} (h : c ∈ range 3) p : ∑ i ∈ range nY, sEr s k c p i * Y i = ro s k c u p := by
    simp only [sEr, sub_mul, sum_sub_distrib, lin_comb, b c (by simp at h; omega), b 3 (by omega), ro]
  have Q3 (X : ℕ → Mx) : Qf nY (fun i j => ∑ c ∈ range 3, X c i j) Y Y = ∑ c ∈ range 3, Qf nY (X c) Y Y := by simp only [sum_range_succ _ 2, sum_range_succ _ 1, sum_range_one, Qf_add]
  have m1 : Qf nY (sM1 s) Y Y = - Qf 214 (sH s) (yv 3 · u) (yv 3 · u) - ∑ c ∈ range 3, ∑ k ∈ range 3, sbe s k * (∑ p ∈ range 214, (ro s k c u p ^ 2 - yv c p u ^ 2)) := by
    rw [Qf_cg (H := fun i j => ∑ p ∈ range 214, Ey 3 p i * sE2 s j p) fun i _ j _ => by
      --> i : ℕ;  x✝¹ : i < nY;  j : ℕ;  x✝ : j < nY  ⊢ sM1 s i j = ∑ p ∈ range 214, Ey 3 p i * sE2 s j p
      rw [sM1]; split_ifs; exacts [rfl, (sum_eq_zero fun p _ => by rw [Ey, if_neg (by omega), if_neg (by omega), zero_mul]).symm], Qf_gram]
    --> ⊢ ∑ k ∈ range 214, (∑ i ∈ range nY, Ey 3 k i * Y i) * ∑ j ∈ range nY, sE2 s j k * Y j = …
    have A k c : ∑ p ∈ range 214, (ro s k c u p ^ 2 - yv c p u ^ 2) = Qf 214 (fun p q => ∑ r ∈ range 214, sdd s k c r p * sdd s k c r q) (yv 3 · u) (yv 3 · u) - 2 * Qf 214 (fun p q => sdd s k c q p) (yv 3 · u) (yv c · u) := by
      rw [Qf_gram, Qf_tr, ← Qf_in, mul_sum, ← sum_sub_distrib]; /-> ⊢ … = ∑ x ∈ range 214, ((∑ i ∈ range 214, sdd s k c x i * yv 3 i u) * ∑ j ∈ range 214, sdd s k c x j * yv 3 j u - 2 * (yv c x u * ∑ j ∈ range 214, sdd s k c x j * yv 3 j u)) -/ exact sum_congr rfl fun p _ => by rw [ro]; /-> p : ℕ;  x✝ : p ∈ range 214  ⊢ (yv c p u - ∑ q ∈ range 214, sdd s k c p q * yv 3 q u) ^ 2 - yv c p u ^ 2 = (∑ i ∈ range 214, sdd s k c p i * yv 3 i u) * ∑ j ∈ range 214, sdd s k c p j * yv 3 j u - 2 * (yv c p u * ∑ j ∈ range 214, sdd s k c p j * yv 3 j u) -/ ring
    simp only [A, sE2, sum_range_succ _ 3, sum_range_succ _ 2, sum_range_succ _ 1, sum_range_one, add_mul, sum_add_distrib, lin_comb, b 0 (by omega), b 1 (by omega), b 2 (by omega), b 3 (by omega), mul_add, Qf_in]
    unfold sF; simp only [sum_range_succ _ 2, sum_range_succ _ 1, sum_range_one, Nat.reduceLT, lt_irrefl, if_true, if_false, Nat.ofNat_pos, Nat.one_lt_ofNat, neg_eq_neg_one_mul (_ + _), Qf_add, Qf_sub, Qf_mul]; ring
  have m2 : Qf nY (fun i j => ∑ c ∈ range 3, ∑ p ∈ range 5, sE0 s c p i * sE0 s c p j) Y Y = ∑ c ∈ range 3, ∑ p ∈ range 5, ro s 0 c u p * ro s 0 c u p := by
    rw [Q3]; /-> ⊢ ∑ c ∈ range 3, Qf nY (fun i j => …) Y Y = … -/ exact sum_congr rfl fun c h => by simp only [Qf_gram, sE0, r _ _ h]
  have m3 : Qf nY (fun i j => if s = 0 then 4.5 * par 1 * ∑ c ∈ range 3, ∑ p ∈ range nA, sE3 c i p * sE4 c j p else 0) Y Y = (if s = 0 then 4.5 * par 1 else 0) * ∑ c ∈ range 3, Qf nA (sraw 4 c) (ro 0 2 c u) (ro 0 2 c u) := by
    split_ifs; swap; /-> h✝ : ¬s = 0  ⊢ Qf nY (fun i j => 0) Y Y = 0 * ∑ c ∈ range 3, Qf nA (sraw 4 c) (ro 0 2 c u) (ro 0 2 c u) -/ · simp [Qf]
    --> h✝ : s = 0  ⊢ Qf nY (fun i j => …) Y Y = 4.5 * par 1 * …
    rw [Qf_mul, Q3]; /-> ⊢ 4.5 * par 1 * ∑ c ∈ range 3, Qf nY (fun i j => …) Y Y = … -/ exact congrArg _ (sum_congr rfl fun c h => by rw [Qf_gram]; /-> c : ℕ;  h : c ∈ range 3  ⊢ ∑ k ∈ range nA, (∑ i ∈ range nY, sE3 c i k * Y i) * ∑ j ∈ range nY, sE4 c j k * Y j = … -/ simp only [sE4, sE3, lin_comb, r _ _ h, Qf_in])
  unfold sM2 at P; simp only [Qf_sub, Qf_mul] at P; rw [m1, m2, m3] at P
  --> P : 0 ≤ … + ((-Qf 214 (sH s) (fun x => yv 3 x u) fun x => yv 3 x u) - ∑ c ∈ range 3, ∑ k ∈ range 3, sbe s k * ∑ p ∈ range 214, (ro s k c u p ^ 2 - yv c p u ^ 2) - sbo s * ∑ c ∈ range 3, ∑ p ∈ range 5, ro s 0 c u p * ro s 0 c u p - (if s = 0 then 4.5 * par 1 else 0) * ∑ c ∈ range 3, Qf nA (sraw 4 c) (ro 0 2 c u) (ro 0 2 c u))
  have u0 := mul_le_mul_of_nonneg_left (a 0 (by omega)) (t0 0 (by omega))
  --> u0 : (stau s 0 * Qf (gSz 0) (fun i j => gN (sfa s) 0 (max i j) (min i j)) (fun i => Y (gOf 0 + i)) fun i => Y (gOf 0 + i)) ≤ stau s 0 * t
  have u1 := mul_le_mul_of_nonneg_left (a 1 (by omega)) (t0 1 (by omega))
  --> u1 : (stau s 1 * Qf (gSz 1) (fun i j => gN (sfa s) 1 (max i j) (min i j)) (fun i => Y (gOf 1 + i)) fun i => Y (gOf 1 + i)) ≤ stau s 1 * t
  have ts : (sth s - fam (sfa s) 1 - fam (sfa s) 2) / 2 = stau s 0 + stau s 1 := by simp [stau]; /-> ⊢ … = (sth s - fam (sfa s) 1 - fam (sfa s) 2) / 2 * (1 - fam (sfa s) 4) + (sth s - fam (sfa s) 1 - fam (sfa s) 2) / 2 * fam (sfa s) 4 -/ ring
  have c := c _ g1; rw [ts] at c; unfold sMx sMn at P
  --> P : 0 ≤ Qf nx (fun a b => sth s / 2 * Kg a b + sth s * fam (sfa s) 3 * Sg a b - Ug a b) Y Y - … + ((stau s 0 * Qf (gSz 0) (fun i j => gN (sfa s) 0 (max i j) (min i j)) (fun i => Y (gOf 0 + i)) fun i => Y (gOf 0 + i)) + stau s 1 * Qf (gSz 1) (fun i j => gN (sfa s) 1 (max i j) (min i j)) (fun i => Y (gOf 1 + i)) fun i => Y (gOf 1 + i)) + …
  --> c : Qf nx (fun a b => sth s / 2 * Kg a b + sth s * fam (sfa s) 3 * Sg a b - Ug a b) Y Y - … + (stau s 0 + stau s 1) * t ≤ sth s / 2 * (kk u) u + sth s * fam (sfa s) 3 * (ip u) u - (ip UU) ((ml u) u)
  simp only [sum_add_distrib, ← mul_sum]; /-> ⊢ … + (∑ x ∈ range 3, ∑ k ∈ range 3, sbe s k * ∑ p ∈ range 214, (ro s k x u p ^ 2 - yv x p u ^ 2) + sbo s * ∑ i ∈ range 3, ∑ p ∈ range 5, ro s 0 i u p * ro s 0 i u p + (if s = 0 then 4.5 * par 1 else 0) * ∑ i ∈ range 3, Qf nA (sraw 4 i) (ro 0 2 i u) (ro 0 2 i u)) ≤ … -/ linarith
lemma bessel {m χ} (o : ON m χ) (w : Sw) : ∑ p ∈ range m, ip (χ p) w ^ 2 ≤ ip w w := by
  have := ip_nonneg (∑ p ∈ range m, ip (χ p) w • χ p - w)
  --> this : 0 ≤ (ip (∑ p ∈ range m, (ip (χ p)) w • χ p - w)) (∑ p ∈ range m, (ip (χ p)) w • χ p - w)
  simp only [map_sub, LinearMap.sub_apply, bil_sum, ip_comm w (∑ _ ∈ _, _)] at this
  --> this : 0 ≤ ∑ i ∈ range m, ∑ j ∈ range m, (ip (χ i)) w * (ip (χ i)) (χ j) * (ip (χ j)) w - (ip (∑ p ∈ range m, (ip (χ p)) w • χ p)) w - ((ip (∑ p ∈ range m, (ip (χ p)) w • χ p)) w - (ip w) w)
  rw [sc2 fun p a q b => by rw [o p (mem_range.1 a) q (mem_range.1 b)]] at this
  --> this : 0 ≤ ∑ i ∈ range m, ∑ j ∈ range m, (ip (χ i)) w * dl i j * (ip (χ j)) w - … - …
  change 0 ≤ QL m _ _ dl - _ - _ at this
  --> this : 0 ≤ (QL m (fun i => (ip (χ i)) w) fun j => (ip (χ j)) w) dl - … - …
  simp only [QL_dl, map_sum, LinearMap.sum_apply, map_smul, LinearMap.smul_apply, smul_eq_mul, ← sq] at this; /-> this : 0 ≤ ∑ x ∈ range m, (ip (χ x)) w ^ 2 - ∑ x ∈ range m, (ip (χ x)) w ^ 2 - (∑ x ∈ range m, (ip (χ x)) w ^ 2 - (ip w) w) -/ linarith
section
variable (hF : Facts) {m : ℕ} {χ : ℕ → Sw} (l : 214 ≤ m) (e : ∀ p < 214, χ p = orb 0 p) (o : ON m χ) {γ : Mx} {D : ℕ → ℕ → Mx} (R : RDM m γ D)
include hF l e o
lemma onemat {s} (hs : s < 4) (x) : 0 ≤ QL m x x ((fun p r => hB (χ p) (χ r)) - ∑ c ∈ range 3, cost m (dA χ c) s c - em 214 (sH s) - sen s • dl) := by
  obtain ⟨u, hu⟩ : ∃ u, u = ∑ p ∈ range m, x p • χ p := ⟨_, rfl⟩
  have O := onebody hF hs u
  --> O : (Qf 214 (sH s) (fun x => yv 3 x u) fun x => yv 3 x u) + ∑ c ∈ range 3, (∑ k ∈ range 3, sbe s k * ∑ p ∈ range 214, (ro s k c u p ^ 2 - yv c p u ^ 2) + sbo s * ∑ p ∈ range 5, ro s 0 c u p * ro s 0 c u p + (if s = 0 then 4.5 * par 1 else 0) * Qf nA (sraw 4 c) (ro 0 2 c u) (ro 0 2 c u)) ≤ sth s / 2 * (kk u) u + sth s * fam (sfa s) 3 * (ip u) u - (ip UU) ((ml u) u)
  have a (B : Sw →ₗ[ℝ] Sw →ₗ[ℝ] ℝ) : QL m x x (fun p r => B (χ p) (χ r)) = B u u := by rw [hu, bil_sum]; /-> ⊢ ((QL m x x) fun p r => (B (χ p)) (χ r)) = ∑ i ∈ range m, ∑ j ∈ range m, x i * (B (χ i)) (χ j) * x j -/ rfl
  have b : QL m x x dl = ip u u := (Qf_cg o x x).symm.trans (a ip)
  have y {p} (h : p ∈ range 214) : yv 3 p u = x p := by
    rw [mem_range] at h; rw [yv, if_neg (by omega), ← e p h, hu, map_sum, sum_congr rfl fun q b => by rw [map_smul, o p (by omega) q (mem_range.1 b)]]; /-> h : p < 214  ⊢ ∑ q ∈ range m, x q • dl p q = x p -/ simp [dl, h.trans_le l]
  have M s k {c} (hc : c < 3) p : mv m (dA χ c - em 214 (sdd s k c)) x p = if p < 214 then ro s k c u p else ip (χ p) (pd (f3 c) u) := by
    have : ip (χ p) (pd (f3 c) u) = ∑ r ∈ range m, dA χ c p r * x r := by simp [hu, dA, mul_comm]
    simp only [mv, Pi.sub_apply, sub_mul, sum_sub_distrib, ← this]; split_ifs with h; swap; /-> h : ¬p < 214  ⊢ (ip (χ p)) ((pd (f3 c)) u) - ∑ x_1 ∈ range m, em 214 (sdd s k c) p x_1 * x x_1 = (ip (χ p)) ((pd (f3 c)) u) -/ · simp [em, h]
    --> h : p < 214
    --> ⊢ (ip (χ p)) ((pd (f3 c)) u) - ∑ x_1 ∈ range m, em 214 (sdd s k c) p x_1 * x x_1 = ro s k c u p
    rw [ro, yv, if_pos hc, e p h]; refine congrArg _ (sum_g l fun q _ => ?_)
    --> q : ℕ;  x✝ : q < m  ⊢ em 214 (sdd s k c) p q * x q = if q < 214 then sdd s k c p q * yv 3 q u else 0
    by_cases k : q < 214; /-> k : q < 214  ⊢ em 214 (sdd s k✝ c) p q * x q = if q < 214 then sdd s k✝ c p q * yv 3 q u else 0 -/ exacts [by simp [em, h, k, y (mem_range.2 k)], by simp [em, k]]
  have C := sum_le_sum fun c (hc : c ∈ range 3) => show QL m x x (cost m (dA χ c) s c) ≤ (∑ k ∈ range 3, sbe s k) * ip (pd (f3 c) u) (pd (f3 c) u) + (∑ k ∈ range 3, sbe s k * (∑ p ∈ range 214, (ro s k c u p ^ 2 - yv c p u ^ 2))
      + sbo s * ∑ p ∈ range 5, ro s 0 c u p * ro s 0 c u p + (if s = 0 then 4.5 * par 1 else 0) * Qf nA (sraw 4 c) (ro 0 2 c u) (ro 0 2 c u)) by
    rw [mem_range] at hc; have nl := hF.par.2.1
    --> hc : c < 3;  nl : nA ≤ 214
    simp only [cost, map_add, map_sum, map_smul, QL_gr, QL_sw, smul_eq_mul, ← add_assoc]; rw [sum_mul, ← sum_add_distrib]
    refine add_le_add_three (sum_le_sum fun k _ => ?_) (le_of_eq (congrArg _ (sum_congr rfl fun p h => ?_))) (le_of_eq (congrArg _ (sc2 fun p h q k => ?_)))
    --> k : ℕ;  x✝ : k ∈ range 3
    --> ⊢ sbe s k * ∑ k_1 ∈ range m, mv m (dA χ c - em 214 (sdd s k c)) x k_1 * mv m (dA χ c - em 214 (sdd s k c)) x k_1 ≤ sbe s k * … + …
    · have P := hF.par.2.2; have := P 0 (by omega); have := P 1 (by omega); have := P 2 (by omega); have := P 3 (by omega); have := P 4 (by omega)
      --> P : ∀ i < 5, 0 < par i;  this✝³ : 0 < par 0;  this✝² : 0 < par 1;  this✝¹ : 0 < par 2
      --> this✝ : 0 < par 3;  this : 0 < par 4
      rw [← mul_add]; refine mul_le_mul_of_nonneg_left (le_of_eq_of_le ?_ (add_le_add (bessel o _) le_rfl)) (by unfold sbe sb2; /-> ⊢ 0 ≤ if s = 3 then if k = 0 then par 0 / 2 else 0 else if k = 0 then 4.5 * par 1 * (1 + par 2) * if s = 2 then 1 else par 4 else if k = 1 then par 1 * par 2 / 2 else if s = 0 then 4.5 * par 1 / par 3 else 0 -/ positivity)
      --> ⊢ … = ∑ p ∈ range m, (ip (χ p)) ((pd (f3 c)) u) ^ 2 + …
      rw [← sub_eq_iff_eq_add', ← sum_sub_distrib]; refine sum_g l fun p _ => ?_
      --> p : ℕ;  x✝ : p < m
      --> ⊢ mv m (dA χ c - em 214 (sdd s k c)) x p * mv m (dA χ c - em 214 (sdd s k c)) x p - (ip (χ p)) ((pd (f3 c)) u) ^ 2 = if p < 214 then ro s k c u p ^ 2 - yv c p u ^ 2 else 0
      rw [M _ _ hc]; split_ifs with h; /-> h : p < 214  ⊢ ro s k c u p * ro s k c u p - (ip (χ p)) ((pd (f3 c)) u) ^ 2 = ro s k c u p ^ 2 - yv c p u ^ 2 -/ exacts [by rw [yv, if_pos hc, e p h]; ring, by ring]
    --> p : ℕ;  h : p ∈ range 5
    --> ⊢ mv m (dA χ c - em 214 (sdd s 0 c)) x p * mv m (dA χ c - em 214 (sdd s 0 c)) x p = ro s 0 c u p * ro s 0 c u p
    · rw [M _ _ hc, if_pos (by simp at h; /-> h : p < 5  ⊢ p < 214 -/ omega)]
    --> p : ℕ;  h : p ∈ range nA;  q : ℕ;  k : q ∈ range nA
    --> ⊢ mv m (dA χ c - em 214 (sdd 0 2 c)) x p * sraw 4 c p q * mv m (dA χ c - em 214 (sdd 0 2 c)) x q = ro 0 2 c u p * sraw 4 c p q * ro 0 2 c u q
    · rw [M _ _ hc, M _ _ hc, if_pos (by simp at h; omega), if_pos (by simp at k; /-> k : q < nA  ⊢ q < 214 -/ omega)]
  --> C : ∑ i ∈ range 3, (QL m x x) (cost m (dA χ i) s i) ≤ ∑ i ∈ range 3, ((∑ k ∈ range 3, sbe s k) * (ip ((pd (f3 i)) u)) ((pd (f3 i)) u) + (∑ k ∈ range 3, sbe s k * ∑ p ∈ range 214, (ro s k i u p ^ 2 - yv i p u ^ 2) + sbo s * ∑ p ∈ range 5, ro s 0 i u p * ro s 0 i u p + (if s = 0 then 4.5 * par 1 else 0) * Qf nA (sraw 4 i) (ro 0 2 i u) (ro 0 2 i u)))
  rw [sum_add_distrib, ← mul_sum, show ∑ c ∈ range 3, ip (pd (f3 c) u) (pd (f3 c) u) = kk u u by rw [kk_eq, sum_range, Fin.sum_univ_three, Fin.sum_univ_three]; rfl] at C
  --> C : … ≤ (∑ k ∈ range 3, sbe s k) * (kk u) u + ∑ x ∈ range 3, (∑ k ∈ range 3, sbe s k * ∑ p ∈ range 214, (ro s k x u p ^ 2 - yv x p u ^ 2) + sbo s * ∑ p ∈ range 5, ro s 0 x u p * ro s 0 x u p + (if s = 0 then 4.5 * par 1 else 0) * Qf nA (sraw 4 x) (ro 0 2 x u) (ro 0 2 x u))
  rw [show Qf 214 (sH s) (yv 3 · u) (yv 3 · u) = Qf 214 (sH s) x x from sc2 fun p h q k => by simp only [y h, y k]] at O
  --> O : Qf 214 (sH s) x x + … ≤ …
  simp only [map_sub, map_sum, map_smul, a, b, QL_em l, smul_eq_mul]
  --> ⊢ 0 ≤ (hB u) u - ∑ x_1 ∈ range 3, (QL m x x) (cost m (dA χ x_1) s x_1) - Qf 214 (sH s) x x - sen s * (ip u) u
  simp only [hB, LinearMap.sub_apply, LinearMap.smul_apply, LinearMap.compr₂_apply, smul_eq_mul, sen]
  --> ⊢ 0 ≤ (1 - 8 * Ueta) / 2 * (kk u) u - (ip UU) ((ml u) u) - Uc0 * (ip u) u - … - Qf 214 (sH s) x x - (-(sth s * fam (sfa s) 3) - Uc0) * (ip u) u
  rw [sth] at O ⊢; /-> O : … ≤ (1 - 8 * Ueta - 2 * ∑ k ∈ range 3, sbe s k) / 2 * (kk u) u + (1 - 8 * Ueta - 2 * ∑ k ∈ range 3, sbe s k) * fam (sfa s) 3 * (ip u) u - (ip UU) ((ml u) u)  ⊢ 0 ≤ … - (-((1 - 8 * Ueta - 2 * ∑ k ∈ range 3, sbe s k) * fam (sfa s) 3) - Uc0) * (ip u) u -/ linarith
include R
lemma sides {s} (hs : s < 2) : 10 * sen (3-s) + S2 214 (O2 s) γ + S4 214 (O4 s) D ≤ S2 m (fun p r => hB (χ p) (χ r)) γ + (if s = 0 then par 0 else -par 1) * SS m χ D := by
  obtain ⟨n5, nl, P⟩ := hF.par
  --> n5 : 5 ≤ nA;  nl : nA ≤ 214;  P : ∀ i < 5, 0 < par i
  have p0 := P 0 (by omega); have p1 := P 1 (by omega); have p2 := P 2 (by omega); have p3 := P 3 (by omega); have p4 := P 4 (by omega)
  --> p0 : 0 < par 0;  p1 : 0 < par 1;  p2 : 0 < par 2;  p3 : 0 < par 3;  p4 : 0 < par 4
  have nm := nl.trans l
  --> nm : nA ≤ m
  have tA c : tp (dA χ c) = - dA χ c := by ext p r; simp only [tp_apply, dA, Pi.neg_apply]; /-> p r : ℕ  ⊢ (ip (χ r)) ((pd (f3 c)) (χ p)) = -(ip (χ p)) ((pd (f3 c)) (χ r)) -/ rw [ip_pd, ip_comm]
  have S : SS m χ D = ∑ c ∈ range 3, TT m D (tp (dA χ c)) (dA χ c) / 2 := by
    rw [sum_range]; refine sum_congr rfl fun c _ => ?_
    --> c : Fin 3;  x✝ : c ∈ univ
    --> ⊢ S4 m (fun p q r s => (ip ((pd c) (χ p))) (χ r) * (ip (χ q)) ((pd c) (χ s))) D / 2 = ((TT m D) (tp (dA χ ↑c))) (dA χ ↑c) / 2
    simp only [TT_eq, tp_apply, dA, ip_comm (pd _ _) (χ _), show f3 c = c from Fin.ext (Nat.mod_eq_of_lt c.2)]
  have e2 (h : Mx) : S2 214 h γ = S2 m (em 214 h) γ := (S2_g 214 214 ⟨l, l⟩ (fun _ _ _ _ => Iff.rfl) h γ).symm
  have e4 Z : S4 214 Z D = S4 m (fun p q r s => if (p < 214 ∧ q < 214) ∧ r < 214 ∧ s < 214 then Z p q r s else 0) D := (S4_g 214 214 214 214 ⟨l, l, l, l⟩ (by simp) Z D).symm
  have te n (X : Mx) (h : ∀ p r, X r p = X p r) : tp (em n X) = em n X := by ext p r; /-> p r : ℕ  ⊢ tp (em n X) p r = em n X p r -/ simp only [tp_apply, em, and_comm, h p r]
  have O := @onemat hF m χ l e o
  --> O : ∀ {s : ℕ}, s < 4 → ∀ (x : ℕ → ℝ), 0 ≤ (QL m x x) ((fun p r => (hB (χ p)) (χ r)) - ∑ c ∈ range 3, cost m (dA χ c) s c - em 214 (sH s) - sen s • dl)
  generalize (fun p r => hB (χ p) (χ r)) = H at O
  --> H : ℕ → ℕ → ℝ
  --> O : ∀ {s : ℕ}, s < 4 → ∀ (x : ℕ → ℝ), 0 ≤ (QL m x x) (H - ∑ c ∈ range 3, cost m (dA χ c) s c - em 214 (sH s) - sen s • dl)
  --> ⊢ 10 * sen (3 - s) + S2 214 (O2 s) γ + S4 214 (O4 s) D ≤ S2 m H γ + (if s = 0 then par 0 else -par 1) * SS m χ D
  rw [S, e2, e4]; interval_cases s
  --> hs : 0 < 2
  --> ⊢ 10 * sen (3 - 0) + S2 m (em 214 (O2 0)) γ + S4 m (fun p q r s => if (p < 214 ∧ q < 214) ∧ r < 214 ∧ s < 214 then O4 0 p q r s else 0) D ≤ S2 m H γ + (if 0 = 0 then par 0 else -par 1) * ∑ c ∈ range 3, ((TT m D) (tp (dA χ c))) (dA χ c) / 2
  · have A := R.pos (O (s := 3) (by omega)) (Y := dl) (fun _ => True) (by simp [dl])
    --> A : 0 ≤ ((TT m D) (H - ∑ c ∈ range 3, cost m (dA χ c) 3 c - em 214 (sH 3) - sen 3 • dl)) dl
    have B c : -(par 0/2) * TT m D (em nA (sKl c)) (em nA (sKl c)) - S2 m (cost m (dA χ c) 3 c) γ ≤ par 0 * (TT m D (tp (dA χ c)) (dA χ c) / 2) := by
      have k := te nA (sKl c) fun _ _ => add_comm _ _
      --> k : tp (em nA (sKl c)) = em nA (sKl c)
      have d : em 214 (sdd 3 0 c) = em nA (sKl c) := by ext p r; simp only [em, sdd, if_true]; /-> p r : ℕ  ⊢ (if p < 214 ∧ r < 214 then if p < nA ∧ r < nA then sKl c p r else 0 else 0) = if p < nA ∧ r < nA then sKl c p r else 0 -/ split_ifs <;> first | omega | rfl
      have := R.sq (dA χ c - em nA (sKl c))
      --> this : 0 ≤ ((TT m D) (tp (dA χ c - em nA (sKl c)))) (dA χ c - em nA (sKl c)) + ((TT m D) (gr m (dA χ c - em nA (sKl c)) (dA χ c - em nA (sKl c)))) dl / 9
      have z := R.one (cost m (dA χ c) 3 c)
      --> z : ((TT m D) (cost m (dA χ c) 3 c)) dl = 9 * S2 m (cost m (dA χ c) 3 c) γ
      conv_lhs at z => simp [cost, sum_range_succ, sbe, sbo, d]
      --> z : par 0 / 2 * ((TT m D) (gr m (dA χ c - em nA (sKl c)) (dA χ c - em nA (sKl c)))) dl = 9 * S2 m (cost m (dA χ c) 3 c) γ
      simp only [map_sub, tA, k, map_neg, LinearMap.sub_apply, LinearMap.neg_apply, R.comm (em _ _) (dA _ _), R.mix (tA c) k] at this ⊢
      --> this : 0 ≤ -((TT m D) (dA χ c)) (dA χ c) - 0 - (-0 - ((TT m D) (em nA (sKl c))) (em nA (sKl c))) + …
      --> ⊢ … ≤ par 0 * (-((TT m D) (dA χ c)) (dA χ c) / 2)
      nlinarith
    have C : S4 m (fun p q r s => if (p < 214 ∧ q < 214) ∧ r < 214 ∧ s < 214 then O4 0 p q r s else 0) D = ∑ c ∈ range 3, -(par 0/2) * TT m D (em nA (sKl c)) (em nA (sKl c)) := by
      simp only [TT_eq, ← S4_mul, ← S4_sum]; congr 1; ext p q r s; simp only [O4, em, sum_range_succ, sum_range_zero, if_true, zero_ne_one, false_and, if_false]
      --> p q r : ℕ  ⊢ (long)
      split_ifs <;> first | omega | ring
    simp only [map_sub, map_sum, map_smul, LinearMap.sub_apply, LinearMap.sum_apply, LinearMap.smul_apply, smul_eq_mul, R.one, R.ten] at A
    --> A : 0 ≤ 9 * S2 m H γ - ∑ x ∈ range 3, 9 * S2 m (cost m (dA χ x) 3 x) γ - 9 * S2 m (em 214 (sH 3)) γ - sen 3 * (9 * 10)
    rw [C, show O2 0 = sH 3 from rfl]; simp only [sum_range_succ, sum_range_zero, if_true] at A ⊢; linarith [B 0, B 1, B 2]
  --> hs : 1 < 2
  --> ⊢ 10 * sen (3 - 1) + S2 m (em 214 (O2 1)) γ + S4 m (fun p q r s => if (p < 214 ∧ q < 214) ∧ r < 214 ∧ s < 214 then O4 1 p q r s else 0) D ≤ S2 m H γ + (if 1 = 0 then par 0 else -par 1) * ∑ c ∈ range 3, ((TT m D) (tp (dA χ c))) (dA χ c) / 2
  have A0 := R.pos (O (s := 0) (by omega)) (Y := pj 4) (· < 4) fun _ _ => rfl
  --> A0 : 0 ≤ ((TT m D) (H - ∑ c ∈ range 3, cost m (dA χ c) 0 c - em 214 (sH 0) - sen 0 • dl)) (pj 4)
  have A1 := R.pos (O (s := 1) (by omega)) (Y := pj 5 - pj 4) (· = 4) fun _ _ => by simp only [Pi.sub_apply, pj]; /-> ⊢ ((if x✝¹ = x✝ ∧ x✝¹ < 5 then 1 else 0) - if x✝¹ = x✝ ∧ x✝¹ < 4 then 1 else 0) = if x✝¹ = x✝ ∧ x✝¹ = 4 then 1 else 0 -/ split_ifs <;> first | omega | ring
  --> A1 : 0 ≤ ((TT m D) (H - ∑ c ∈ range 3, cost m (dA χ c) 1 c - em 214 (sH 1) - sen 1 • dl)) (pj 5 - pj 4)
  have A2 := R.pos (O (s := 2) (by omega)) (Y := dl - pj 5) (5 ≤ ·) fun _ _ => by simp only [Pi.sub_apply, pj, dl]; /-> ⊢ ((if x✝¹ = x✝ then 1 else 0) - if x✝¹ = x✝ ∧ x✝¹ < 5 then 1 else 0) = if x✝¹ = x✝ ∧ 5 ≤ x✝¹ then 1 else 0 -/ split_ifs <;> first | omega | ring
  --> A2 : 0 ≤ ((TT m D) (H - ∑ c ∈ range 3, cost m (dA χ c) 2 c - em 214 (sH 2) - sen 2 • dl)) (dl - pj 5)
  have B c (hc : c < 3) : par 1/2 * (TT m D (em nA (sd c)) (em nA (sd c)) - TT m D (tp (em nA (smG c))) (em nA (smG c)) / par 2 - TT m D (em nA (sraw 5 c)) (em nA (smm c)))
      - (sb2/9 * TT m D (em 214 (gr 214 (sK c) (sK c))) dl + 4.5 * par 1 * par 3 * TT m D (em nA (smm c)) dl + TT m D (cost m (dA χ c) 0 c) (pj 4)
        + TT m D (cost m (dA χ c) 1 c) (pj 5 - pj 4) + TT m D (cost m (dA χ c) 2 c) (dl - pj 5)) / 9 ≤ - par 1 * (TT m D (tp (dA χ c)) (dA χ c) / 2) := by
    have ge {n} (h : n ≤ m) (X : Mx) : em n (gr n X X) = gr m (em n X) (em n X) := by
      ext p r; simp only [em, gr]; split_ifs with k
      --> p r : ℕ;  k : p < n ∧ r < n
      --> ⊢ ∑ k ∈ range n, X k p * X k r = ∑ k ∈ range m, (if k < n ∧ p < n then X k p else 0) * if k < n ∧ r < n then X k r else 0
      · exact (sum_g h fun i _ => by by_cases z : i < n <;> simp [k, z]).symm
      --> p r : ℕ;  k : ¬(p < n ∧ r < n)
      --> ⊢ 0 = ∑ k ∈ range m, (if k < n ∧ p < n then X k p else 0) * if k < n ∧ r < n then X k r else 0
      · exact (sum_eq_zero fun i _ => by split_ifs <;> first | omega | ring).symm
    have td : tp (em nA (sd c)) = - em nA (sd c) := by ext p r; simp only [tp_apply, em, Pi.neg_apply, sd]; /-> p r : ℕ  ⊢ (if r < nA ∧ p < nA then sraw 0 c r p - sraw 0 c p r else 0) = -if p < nA ∧ r < nA then sraw 0 c p r - sraw 0 c r p else 0 -/ split_ifs <;> first | omega | ring
    obtain ⟨r, hr⟩ : ∃ r, r = dA χ c - em nA (sd c) := ⟨_, rfl⟩
    have tr : tp r = -r := by rw [hr, map_sub, tA, td]; /-> ⊢ -dA χ c - -em nA (sd c) = -(dA χ c - em nA (sd c)) -/ abel
    have tK := te 214 (sK c) fun _ _ => add_comm _ _
    --> tK : tp (em 214 (sK c)) = em 214 (sK c)
    have d s (h : s ≠ 3) : dA χ c - em 214 (sdd s 0 c) = r - em 214 (sK c) ∧ dA χ c - em 214 (sdd s 1 c) = r - (par 2)⁻¹ • em nA (smG c) ∧ dA χ c - em 214 (sdd s 2 c) = r := by
      refine ⟨?_, ?_, ?_⟩ <;> ext p q <;> simp only [hr, Pi.sub_apply, Pi.smul_apply, smul_eq_mul, em, sdd, h, if_true, if_false, one_ne_zero, OfNat.ofNat_ne_zero, OfNat.ofNat_ne_one] <;> split_ifs <;> first | omega | ring
    have z := R.mix tr (Y := em nA (smG c) + em nA (smP c) - em nA (sd c)) (by ext p q; simp only [tp_apply, Pi.add_apply, Pi.sub_apply, em, smG]; /-> p q : ℕ  ⊢ (((if q < nA ∧ p < nA then sd c q p + (sraw 2 c q p + sraw 2 c p q) - smP c q p else 0) + if q < nA ∧ p < nA then smP c q p else 0) - if q < nA ∧ p < nA then sd c q p else 0) = ((if p < nA ∧ q < nA then sd c p q + (sraw 2 c p q + sraw 2 c q p) - smP c p q else 0) + if p < nA ∧ q < nA then smP c p q else 0) - if p < nA ∧ q < nA then sd c p q else 0 -/ split_ifs <;> first | omega | ring)
    --> z : ((TT m D) r) (em nA (smG c) + em nA (smP c) - em nA (sd c)) = 0
    have i4 := R.cs (X := (1/par 3) • gr m r r + sw nA (sraw 4 c) r) (Y := tp r) (W := par 3 • dl + em nA (sraw 5 c)) (fun x y => by
      --> x y : ℕ → ℝ
      --> ⊢ 2 * (QL m x y) (tp r) ≤ (QL m x x) ((1 / par 3) • gr m r r + sw nA (sraw 4 c) r) + (QL m y y) (par 3 • dl + em nA (sraw 5 c))
      have : QL m x y (tp r) = ∑ p ∈ range m, y p * mv m r x p := (Qf_tr ..).trans (Qf_in ..).symm
      simp only [this, map_add, map_smul, QL_gr, QL_sw, QL_dl, QL_em nm, smul_eq_mul]; generalize mv m r x = w
      --> w : ℕ → ℝ
      --> ⊢ 2 * ∑ p ∈ range m, y p * w p ≤ 1 / par 3 * ∑ k ∈ range m, w k * w k + Qf nA (sraw 4 c) w w + (par 3 * ∑ p ∈ range m, y p * y p + Qf nA (sraw 5 c) y y)
      obtain ⟨v, v1, v2⟩ : ∃ v : ℕ → ℝ, (∀ i ∈ range nA, v i = w i) ∧ ∀ i, v (nA+i) = y i := ⟨fun i => if i < nA then w i else y (i-nA), fun i h => if_pos (mem_range.1 h), by simp⟩
      have a : 0 ≤ Qf nA (sraw 4 c) w w + Qf nA (sraw 5 c) y y + ∑ i ∈ range nA, ∑ j ∈ range nA, if i = j then (w i - par 3 * y i)^2 / par 3 else 0 := by
        refine (hF.vv c hc v).trans_eq ?_
        --> ⊢ ∑ i ∈ range (nA + nA), ∑ j ∈ range (nA + nA), v i * (fun i j => if i < nA then if j < nA then sraw 4 c i j + kd i j / par 3 else -2 * kd i (j - nA) else if j < nA then 0 else sraw 5 c (i - nA) (j - nA) + kd i j * par 3) i j * v j = …
        simp only [sum_range_add, Qf, ← sum_add_distrib]; refine sc2 fun i h j k => ?_
        --> i : ℕ;  h : i ∈ range nA;  j : ℕ;  k : j ∈ range nA  ⊢ (long)
        simp only [v1 i h, v1 j k, v2, mem_range.1 h, mem_range.1 k, if_true, add_lt_iff_neg_left, not_lt_zero', Nat.not_lt_zero, if_false, Nat.add_sub_cancel_left]
        --> ⊢ w i * (sraw 4 c i j + kd i j / par 3) * w j + w i * (-2 * kd i j) * y j + (y i * 0 * w j + y i * (sraw 5 c i j + kd (nA + i) (nA + j) * par 3) * y j) = w i * sraw 4 c i j * w j + y i * sraw 5 c i j * y j + …
        by_cases z : i = j <;> simp only [kd, Nat.add_left_cancel_iff, z, if_true, if_false]; /-> z : i = j  ⊢ w j * (sraw 4 c j j + 1 / par 3) * w j + w j * (-2 * 1) * y j + (y j * 0 * w j + y j * (sraw 5 c j j + 1 * par 3) * y j) = w j * sraw 4 c j j * w j + y j * sraw 5 c j j * y j + (w j - par 3 * y j) ^ 2 / par 3 -/ exacts [by field_simp; ring, by ring]
      simp only [sum_ite_eq, sum_ite_mem, inter_self] at a
      --> a : 0 ≤ Qf nA (sraw 4 c) w w + Qf nA (sraw 5 c) y y + ∑ x ∈ range nA, (w x - par 3 * y x) ^ 2 / par 3
      have b := sum_le_sum_of_subset_of_nonneg (range_mono nm) (f := fun i => (w i - par 3 * y i)^2 / par 3) fun _ _ _ => by positivity
      --> b : ∑ i ∈ range nA, (w i - par 3 * y i) ^ 2 / par 3 ≤ ∑ i ∈ range m, (w i - par 3 * y i) ^ 2 / par 3
      have : ∑ i ∈ range m, (w i - par 3 * y i)^2 / par 3 = 1/par 3 * ∑ i ∈ range m, w i * w i + par 3 * ∑ i ∈ range m, y i * y i - 2 * ∑ i ∈ range m, y i * w i := by
        simp only [mul_sum, ← sum_add_distrib, ← sum_sub_distrib]; /-> ⊢ … = ∑ x ∈ range m, (1 / par 3 * (w x * w x) + par 3 * (y x * y x) - 2 * (y x * w x)) -/ exact sum_congr rfl fun _ _ => by field_simp; /-> x✝ : x✝¹ ∈ range m  ⊢ (w x✝¹ - par 3 * y x✝¹) ^ 2 = w x✝¹ ^ 2 + par 3 ^ 2 * y x✝¹ ^ 2 - w x✝¹ * par 3 * y x✝¹ * 2 -/ ring
      linarith) (dg fun p => if p < 4 then 1 else 0) (em nA (smP c))
    --> i4 : 2 * ((TT m D) (tp r)) (gr m (dg fun p => if p < 4 then 1 else 0) (em nA (smP c))) ≤ ((TT m D) ((1 / par 3) • gr m r r + sw nA (sraw 4 c) r)) (gr m (dg fun p => if p < 4 then 1 else 0) (dg fun p => if p < 4 then 1 else 0)) + ((TT m D) (par 3 • dl + em nA (sraw 5 c))) (gr m (em nA (smP c)) (em nA (smP c)))
    rw [TT_dg _ _ _ (Y := em nA (smP c)) fun p q => by by_cases a : p < 4 <;> simp [em, smP, a], TT_dg _ _ _ (Y := pj 4) fun p q => by by_cases a : p < 4 <;> simp [dg, pj, a]] at i4
    --> i4 : 2 * ((TT m D) (tp r)) (em nA (smP c)) ≤ … (pj 4) + …
    simp only [cost, sum_range_succ, sum_range_zero, d 0 (by omega), d 1 (by omega), d 2 (by omega)]
    rw [ge l, show smm c = gr nA (smP c) (smP c) from rfl, ge nm, tA, show dA χ c = r + em nA (sd c) by rw [hr]; /-> ⊢ dA χ c = dA χ c - em nA (sd c) + em nA (sd c) -/ abel]
    clear d hr ge; generalize em nA (sd c) = d, em nA (smG c) = g, em nA (smP c) = p, em 214 (sK c) = K at *
    --> d g p K : Mx;  td : tp d = -d;  tK : tp K = K;  z : ((TT m D) r) (g + p - d) = 0
    --> i4 : 2 * ((TT m D) (tp r)) p ≤ … + … (gr m p p)  ⊢ (long)
    have i1 := R.sq (r - (par 2)⁻¹ • g); have i2 := R.sq K; have i3 := R.rr (r - K) p4 (by omega)
    --> i1 : 0 ≤ ((TT m D) (tp (r - (par 2)⁻¹ • g))) (r - (par 2)⁻¹ • g) + ((TT m D) (gr m (r - (par 2)⁻¹ • g) (r - (par 2)⁻¹ • g))) dl / 9
    --> i2 : 0 ≤ ((TT m D) (tp K)) K + ((TT m D) (gr m K K)) dl / 9
    --> i3 : ((TT m D) (tp (r - K))) (r - K) ≤ ((TT m D) (gr m (r - K) (r - K) + (1 / par 4 - 1) • gr 5 (r - K) (r - K))) (dl + (par 4 - 1) • pj 5)
    --> ⊢ (long)
    have w : TT m D (tp g) r = - TT m D r g := by rw [← R.tp, tr, R.comm, map_neg]; /-> ⊢ (-(TT m D) r) (tp (tp g)) = -((TT m D) r) g -/ rfl
    refine sub_nonneg.1 (le_of_le_of_eq (add_nonneg (add_nonneg (mul_nonneg (show 0 ≤ par 1 * par 2 / 2 by positivity) i1)
      (mul_nonneg (show 0 ≤ par 1 * (1 + par 2) / 2 by positivity) (add_nonneg i2 (sub_nonneg.2 i3)))) (mul_nonneg (half_pos p1).le (sub_nonneg.2 i4))) ?_)
    simp only [map_sub, map_add] at z
    --> z : ((TT m D) r) g + ((TT m D) r) p - ((TT m D) r) d = 0  ⊢ (long)
    simp [sbe, sbo, sb2, tr, tK, w, R.comm K r, R.mix tr tK, R.comm d r, R.comm dl (gr _ _ _), ← sub_eq_zero.1 z]
    field_simp; ring
  have C : S4 m (fun p q r s => if (p < 214 ∧ q < 214) ∧ r < 214 ∧ s < 214 then O4 1 p q r s else 0) D = ∑ c ∈ range 3,
      par 1/2 * (TT m D (em nA (sd c)) (em nA (sd c)) - TT m D (tp (em nA (smG c))) (em nA (smG c)) / par 2 - TT m D (em nA (sraw 5 c)) (em nA (smm c)))
      + (TT m D (em 214 (sH 0) - em 214 (sH 1)) (pj 4) + TT m D (em 214 (sH 1) - em 214 (sH 2)) (pj 5)) / 9 := by
    simp only [TT_eq, ← S4_div, ← S4_sub, ← S4_mul, ← S4_sum, ← S4_add]; congr 1; ext p q r s; rw [O4, ite_add_zero]; congr 1
    --> p q r : ℕ
    --> ⊢ (if … then if p < nA ∧ q < nA ∧ r < nA ∧ s < nA then ∑ c ∈ range 3, if 1 = 0 then -(par 0 / 2) * (sKl c p r * sKl c q s) else par 1 / 2 * (sd c p r * sd c q s - smG c r p * smG c q s / par 2 - sraw 5 c p r * smm c q s) else 0 else 0) = ∑ i ∈ range 3, par 1 / 2 * (em nA (sd i) p r * em nA (sd i) q s - tp (em nA (smG i)) p r * em nA (smG i) q s / par 2 - em nA (sraw 5 i) p r * em nA (smm i) q s)
    · simp only [em, tp_apply, sum_range_succ, sum_range_zero, one_ne_zero, if_false, and_comm (a := r < nA) (b := p < nA)]; split_ifs <;> first | omega | ring
    --> p q r : ℕ
    --> ⊢ (if … then if 1 = 1 ∧ q = s then ((sH 0 p r - sH 1 p r) * pj 4 q s + (sH 1 p r - sH 2 p r) * pj 5 q s) / 9 else 0 else 0) = ((em 214 (sH 0) - em 214 (sH 1)) p r * pj 4 q s + (em 214 (sH 1) - em 214 (sH 2)) p r * pj 5 q s) / 9
    · simp only [Pi.sub_apply, em, pj, true_and]; /-> ⊢ (if … then if q = s then (((sH 0 p r - sH 1 p r) * if q = s ∧ q < 4 then 1 else 0) + (sH 1 p r - sH 2 p r) * if q = s ∧ q < 5 then 1 else 0) / 9 else 0 else 0) = ((((if p < 214 ∧ r < 214 then sH 0 p r else 0) - if p < 214 ∧ r < 214 then sH 1 p r else 0) * if q = s ∧ q < 4 then 1 else 0) + ((if p < 214 ∧ r < 214 then sH 1 p r else 0) - if p < 214 ∧ r < 214 then sH 2 p r else 0) * if q = s ∧ q < 5 then 1 else 0) / 9 -/ split_ifs <;> first | omega | ring
  have E : S2 m (em 214 (O2 1)) γ = S2 m (em 214 (sH 2)) γ + (sen 0 - sen 1) * S2 m (pj 4) γ + (sen 1 - sen 2) * S2 m (pj 5) γ
      - ∑ c ∈ range 3, (sb2/9 * S2 m (em 214 (gr 214 (sK c) (sK c))) γ + 4.5 * par 1 * par 3 * S2 m (em nA (smm c)) γ) := by
    simp only [← S2_mul, ← S2_add, ← S2_sum, ← S2_sub]; congr 1; ext p q
    --> p q : ℕ
    --> ⊢ em 214 (O2 1) p q = em 214 (sH 2) p q + (sen 0 - sen 1) * pj 4 p q + (sen 1 - sen 2) * pj 5 p q - ∑ i ∈ range 3, (sb2 / 9 * em 214 (gr 214 (sK i) (sK i)) p q + 4.5 * par 1 * par 3 * em nA (smm i) p q)
    simp only [em, O2, pj, gr, sum_range_succ _ 2, sum_range_succ _ 1, sum_range_one, one_ne_zero, if_false]; split_ifs <;> first | omega | ring
  have B0 := B 0 (by omega); have B1 := B 1 (by omega); have B2 := B 2 (by omega)
  rw [C, E]; clear B C E
  simp only [sum_range_succ _ 2, sum_range_succ _ 1, sum_range_one, map_sub, map_add, map_smul, LinearMap.sub_apply, LinearMap.add_apply, LinearMap.smul_apply, smul_eq_mul,
    R.comm dl (pj _), R.one, R.ten, one_ne_zero, if_false, Nat.reduceSub] at A0 A1 A2 B0 B1 B2 ⊢
  --> A0 : 0 ≤ ((TT m D) H) (pj 4) - (((TT m D) (cost m (dA χ 0) 0 0)) (pj 4) + ((TT m D) (cost m (dA χ 1) 0 1)) (pj 4) + ((TT m D) (cost m (dA χ 2) 0 2)) (pj 4)) - ((TT m D) (em 214 (sH 0))) (pj 4) - sen 0 * (9 * S2 m (pj 4) γ)
  --> A2 : 0 ≤ 9 * S2 m H γ - (9 * S2 m (cost m (dA χ 0) 2 0) γ + 9 * S2 m (cost m (dA χ 1) 2 1) γ + 9 * S2 m (cost m (dA χ 2) 2 2) γ) - 9 * S2 m (em 214 (sH 2)) γ - sen 2 * (9 * 10) - (((TT m D) H) (pj 5) - (((TT m D) (cost m (dA χ 0) 2 0)) (pj 5) + ((TT m D) (cost m (dA χ 1) 2 1)) (pj 5) + ((TT m D) (cost m (dA χ 2) 2 2)) (pj 5)) - ((TT m D) (em 214 (sH 2))) (pj 5) - sen 2 * (9 * S2 m (pj 5) γ))
  --> ⊢ (long)
  linear_combination A0/9 + A1/9 + A2/9 + B0 + B1 + B2
end
end Z
end

/-! ## E2 -/
noncomputable section
open MeasureTheory Finset Real Filter Topology
set_option maxHeartbeats 400000
set_option maxRecDepth 3000
set_option allowUnsafeReducibility true
attribute [local irreducible] Finset.range Finset.sum
open Numerics (psd boys)
namespace Z
open Numerics
def kn (k : ℕ) : ℕ → ℝ := if k = 0 then kC else kRR
def V4 (k : ℕ) (f g : Sw) : Sw →ₗ[ℝ] Sw →ₗ[ℝ] ℝ := (BK (kn k)).compl₁₂ (ml f) (ml g)
lemma V4_eq (k f g u v) : V4 k f g u v = BK (kn k) (ml f u) (ml g v) := rfl
lemma V4_sym (k f g u v) : V4 k f g u v = V4 k u v f g := by simp only [V4_eq, ml_comm f, ml_comm g]
lemma V4_swap (k f g u v) : V4 k f g u v = V4 k g f v u := BK_comm ..
attribute [irreducible] V4
lemma Row.d1 {w ν pad W} (h : Row 214 w ν pad W) {V : ℕ → ℕ} {y t c : ℕ → ℝ} {s e} (p : 0 < s) (k : ∀ d < 214, Ap (V d) (y d) (t d) e)
    (q : ∀ d < 214, c d * t d = w d * s) (l : 0 ≤ e ∧ e ≤ 2^39) : Ap (pad + ∑ d ∈ range 214, sm (W d) (V d)) (∑ d ∈ range 214, c d * y d) (ν * s) (e + 1500) :=
  (h.dot p k q l.1 (by linarith)).mono rfl rfl (by push_cast; /-> ⊢ e + 7 * 214 + 1 ≤ e + 1500 -/ linarith)
lemma Row.d2 {w ν pad W} (h : Row 214 w ν pad W) {w' : ℕ → ℕ → ℝ} {ν' : ℕ → ℝ} {pad' : ℕ → ℕ} {W' : ℕ → ℕ → ℕ} (h' : ∀ b, Row 214 (w' b) (ν' b) (pad' b) (W' b))
    (X : ℕ → ℕ → ℝ) (n : ℕ → ℝ) (n0 : ∀ b < 214, 0 < n b) (q : ∀ b < 214, w b = ν' b * n b ∧ ∀ d, w' b d = X b d * n d) {V : ℕ → ℕ → ℕ} {y : ℕ → ℕ → ℝ} {s e} (p : 0 < s)
    (k : ∀ b < 214, ∀ d < 214, Ap (V b d) (y b d) (n b * n d * s) e) (l : 0 ≤ e ∧ e ≤ 2^38) :
    Ap (pad + ∑ b ∈ range 214, sm (W b) (pad' b + ∑ d ∈ range 214, sm (W' b d) (V b d))) (S2 214 X y) (ν * s) (e + 3000) :=
  (h.d1 (c := fun _ => 1) p (fun b a => (h' b).d1 (c := X b) (mul_pos (n0 b a) p) (k b a) (fun d _ => by rw [(q b a).2]; ring) ⟨l.1, by linarith⟩)
    (fun b a => by rw [(q b a).1]; ring) ⟨by linarith, by linarith⟩).mono (by simp only [S2, one_mul]) rfl (by linarith)
section
variable (hF : Facts)
include hF
lemma kn_nn (k i) : 0 ≤ kn k i := by
  unfold kn; split_ifs; /-> h✝ : k = 0  ⊢ 0 ≤ kC i -/ · exact kC_nn i
  --> h✝ : ¬k = 0  ⊢ 0 ≤ kRR i
  unfold kRR; split_ifs with _ _ h; /-> _ : i = 0  ⊢ 0 ≤ 0 -/ exacts [le_rfl, zero_le_one, (hF.wpos.1 i h).le, le_rfl]
lemma pKer0_ok {k c d S s} (hk : k < 2) (hc : c < npC) (hd : d < npC) (t : 0 < pTau c d) (U : Uu S (s / peng 3 ^ 2) 24) :
    Uu (pKer0 k c d S) (KF (kn k) (pTau c d) s / (pcs k c * pcs k d)) 20300 := by
  obtain ⟨e, u, p, a, b, v⟩ := (hF.pco c hc).2 d hd
  --> e : pE c d ≤ 40;  u : pArg c d ≤ 1;  p : ∀ i < 10, 0 ≤ pCo c d i;  a : ∑ i ∈ range 9, pCo c d i ≤ 1
  --> b : pCo c d 9 ≤ 1
  --> v : max (pCo c d 9) (∑ i ∈ range 5, pCo c d i) * (256 * ↑(p2 (pE c d)) + 1230) ≤ 20000
  have L := hF.pns.1
  --> L : 0 < peng 3
  obtain ⟨F, E⟩ := arg_ok L t U u
  --> F : Uu (gF (mh (fix (peng 3 ^ 2 / pTau c d / 8 / ↑(p2 (pE c d)))) S) (pE c d)) (boys 0 (s / pTau c d)) (256 * ↑(p2 (pE c d)) + 1230)
  --> E : Uu (gE (mh (fix (peng 3 ^ 2 / pTau c d / 8 / ↑(p2 (pE c d)))) S) (pE c d)) (rexp (-(s / pTau c d))) (256 * ↑(p2 (pE c d)) + 1230)
  have e1 : (p2 (pE c d) : ℝ) ≤ 2^40 := by rw [p2]; push_cast; /-> ⊢ 2 ^ pE c d ≤ 2 ^ 40 -/ exact pow_le_pow_right₀ one_le_two e
  have e0 : 0 ≤ 256 * (p2 (pE c d) : ℝ) + 1230 := by positivity
  rw [max_mul_of_nonneg _ _ e0, max_le_iff] at v; obtain ⟨v1, v2⟩ := v
  --> v1 : pCo c d 9 * (256 * ↑(p2 (pE c d)) + 1230) ≤ 20000
  --> v2 : (∑ i ∈ range 5, pCo c d i) * (256 * ↑(p2 (pE c d)) + 1230) ≤ 20000
  simp only [pKer0, pT, pArg, pC]; interval_cases k
  --> hk : 0 < 2  ⊢ (long)
  · rw [if_pos rfl]; refine ((Uu.fix (p 9 (by omega)) b).mul F (by linarith)).mono ?_ (by linarith)
    --> ⊢ KF (kn 0) (pTau c d) s / (pcs 0 c * pcs 0 d) = pCo c d 9 * boys 0 (s / pTau c d)
    simp [kn, pCo, kco, MB]; /-> ⊢ 2 / √(π * pTau c d) * boys 0 (s / pTau c d) / (pcs 0 c * pcs 0 d) = 2 / √(π * pTau c d) / (pcs 0 c * pcs 0 d) * boys 0 (s / pTau c d) -/ ring
  --> hk : 1 < 2  ⊢ (long)
  simp only [sum_range_succ, sum_range_zero] at a v2
  --> a : 0 + pCo c d 0 + pCo c d 1 + pCo c d 2 + pCo c d 3 + pCo c d 4 + pCo c d 5 + pCo c d 6 + pCo c d 7 + pCo c d 8 ≤ 1
  --> v2 : (0 + pCo c d 0 + pCo c d 1 + pCo c d 2 + pCo c d 3 + pCo c d 4) * (256 * ↑(p2 (pE c d)) + 1230) ≤ 20000
  --> ⊢ (long)
  have p0 := p 0 (by omega); have p1 := p 1 (by omega); have p2 := p 2 (by omega); have p3 := p 3 (by omega); have p4 := p 4 (by omega)
  --> p0 : 0 ≤ pCo c d 0;  p1 : 0 ≤ pCo c d 1;  p2 : 0 ≤ pCo c d 2;  p3 : 0 ≤ pCo c d 3;  p4 : 0 ≤ pCo c d 4
  --> ⊢ (long)
  have p5 := p 5 (by omega); have p6 := p 6 (by omega); have p7 := p 7 (by omega); have p8 := p 8 (by omega)
  --> p5 : 0 ≤ pCo c d 5;  p6 : 0 ≤ pCo c d 6;  p7 : 0 ≤ pCo c d 7;  p8 : 0 ≤ pCo c d 8  ⊢ (long)
  have H {V v e b c} (h : Uu V v e ∧ v ≤ b) (c0 : 0 ≤ c) (l : c + b ≤ 1) (k : e ≤ 100) : Uu (fix c + mh S V) (c + s / peng 3 ^ 2 * v) (e + 29) ∧ c + s / peng 3 ^ 2 * v ≤ c + b := by
    have := (mul_le_of_le_one_left h.1.a U.b).trans h.2
    --> this : s / peng 3 ^ 2 * v ≤ b
    exact ⟨((Uu.fix c0 (by linarith [h.1.a, h.2])).add (U.mul' h.1 (by linarith)) (by linarith)).mono rfl (by linarith), by linarith⟩
  obtain ⟨A, a1⟩ := H (H ⟨Uu.fix p2 (by linarith), le_rfl⟩ p1 (by linarith) (by norm_num)) p0 (by linarith) (by norm_num)
  --> A : Uu (fix (pCo c d 0) + mh S (fix (pCo c d 1) + mh S (fix (pCo c d 2)))) (pCo c d 0 + s / peng 3 ^ 2 * (pCo c d 1 + s / peng 3 ^ 2 * pCo c d 2)) (1 + 29 + 29)
  --> a1 : pCo c d 0 + s / peng 3 ^ 2 * (pCo c d 1 + s / peng 3 ^ 2 * pCo c d 2) ≤ pCo c d 0 + (pCo c d 1 + pCo c d 2)
  --> ⊢ (long)
  obtain ⟨B, b1⟩ := H ⟨Uu.fix p4 (by linarith), le_rfl⟩ p3 (by linarith) (by norm_num)
  --> B : Uu (fix (pCo c d 3) + mh S (fix (pCo c d 4))) (pCo c d 3 + s / peng 3 ^ 2 * pCo c d 4) (1 + 29)
  --> b1 : pCo c d 3 + s / peng 3 ^ 2 * pCo c d 4 ≤ pCo c d 3 + pCo c d 4  ⊢ (long)
  obtain ⟨C, c1⟩ := H (H (H ⟨Uu.fix p8 (by linarith), le_rfl⟩ p7 (by linarith) (by norm_num)) p6 (by linarith) (by norm_num)) p5 (by linarith) (by norm_num)
  --> C : Uu (fix (pCo c d 5) + mh S (fix (pCo c d 6) + mh S (fix (pCo c d 7) + mh S (fix (pCo c d 8))))) (pCo c d 5 + s / peng 3 ^ 2 * (pCo c d 6 + s / peng 3 ^ 2 * (pCo c d 7 + s / peng 3 ^ 2 * pCo c d 8))) (1 + 29 + 29 + 29)
  --> c1 : pCo c d 5 + s / peng 3 ^ 2 * (pCo c d 6 + s / peng 3 ^ 2 * (pCo c d 7 + s / peng 3 ^ 2 * pCo c d 8)) ≤ pCo c d 5 + (pCo c d 6 + (pCo c d 7 + pCo c d 8))
  --> ⊢ (long)
  have a2 := (mul_le_of_le_one_right A.a F.b).trans a1; have b2 := (mul_le_of_le_one_right B.a E.b).trans b1
  --> a2 : (pCo c d 0 + s / peng 3 ^ 2 * (pCo c d 1 + s / peng 3 ^ 2 * pCo c d 2)) * boys 0 (s / pTau c d) ≤ pCo c d 0 + (pCo c d 1 + pCo c d 2)
  --> b2 : (pCo c d 3 + s / peng 3 ^ 2 * pCo c d 4) * rexp (-(s / pTau c d)) ≤ pCo c d 3 + pCo c d 4
  --> ⊢ (long)
  rw [if_neg (by omega)]
  refine (((A.mul F (by linarith)).add (B.mul E (by linarith)) (by linarith)).add C (by linarith)).mono ?_ (by linarith [mul_le_mul_of_nonneg_right a1 e0, mul_le_mul_of_nonneg_right b1 e0])
  --> ⊢ KF (kn 1) (pTau c d) s / (pcs 1 c * pcs 1 d) = (pCo c d 0 + s / peng 3 ^ 2 * (pCo c d 1 + s / peng 3 ^ 2 * pCo c d 2)) * boys 0 (s / pTau c d) + (pCo c d 3 + s / peng 3 ^ 2 * pCo c d 4) * rexp (-(s / pTau c d)) + (pCo c d 5 + s / peng 3 ^ 2 * (pCo c d 6 + s / peng 3 ^ 2 * (pCo c d 7 + s / peng 3 ^ 2 * pCo c d 8)))
  obtain ⟨x, rfl⟩ : ∃ x, s = x * peng 3 ^ 2 := ⟨_, (div_mul_cancel₀ _ (by positivity)).symm⟩
  rw [mul_div_cancel_right₀ x (by positivity)]; simp [kn, kRR, KF, mu, pCo, kco, MB]; ring
lemma pKK_ok {k a b c d} (hk : k < 2) (ha : a < 214) (hb : b < 214) (hc : c < 214) (hd : d < 214) :
    Ap (pKK k (tri a b) (tri c d)) (V4 k (ch a) (ch c) (ch b) (ch d)) (pns k b * pns k d * (pns k a * pns k c)) 10200 := by
  have nl := nx_ge hF; have n0 := hF.pns.2 k hk
  --> nl : 214 ≤ nx;  n0 : ∀ a < 214, 0 < pns k a
  have A {i j} (hi : i < 23005) (hj : j < 23005) : Ap (pKer k i j) (BK (kn k) (ml (ch (pa i)) (ch (pb i))) (ml (ch (pa j)) (ch (pb j)))) (pns k (pa i) * pns k (pb i) * (pns k (pa j) * pns k (pb j))) 10200 := by
    have P {i} (hi : i < 23005) : Pos (fun c => pF (i*3+c)) (p3 peng) (peng 3) (p3 (pp (pa i) (pb i))) ∧ 1 / pce (pcl i) = pt (pa i) (pb i) := by
      obtain ⟨a, b, -, e, h, -⟩ := hF.pair i hi; have := hF.ex.2 _ (a.trans_le nl); have := hF.ex.2 _ (b.trans_le nl)
      --> ha : a✝ < 214;  hb : b✝ < 214;  a : pa i < 214;  b : pb i < 214
      --> e : pce (pcl i) = ex (pa i) + ex (pb i)
      --> h : ∑ c ∈ range 3, (pp (pa i) (pb i) c - peng c) ^ 2 ≤ peng 3 ^ 2 / 4;  this✝ : 0 < ex (pa i)
      --> this : 0 < ex (pb i)
      exact ⟨⟨by rwa [p3_d], fun c => by simp only [pF, dm1 i c.2, dm2 i c.2, p3_apply]⟩, by rw [e, pt, ta, ta]; field_simp; /-> ⊢ ex (pb i) + ex (pa i) = ex (pa i) + ex (pb i) -/ ring⟩
    obtain ⟨a, b, c, -, -, w⟩ := hF.pair i hi; obtain ⟨a', b', c', -, -, w'⟩ := hF.pair j hj
    --> ha : a✝ < 214;  hb : b✝ < 214;  hc : c✝ < 214;  a : pa i < 214;  b : pb i < 214;  c : pcl i < npC
    --> w : ∀ k < 2, 0 ≤ pwr k i ∧ pwr k i ≤ 1;  a' : pa j < 214;  b' : pb j < 214;  c' : pcl j < npC
    --> w' : ∀ k < 2, 0 ≤ pwr k j ∧ pwr k j ≤ 1
    have t := pt_pos hF (a.trans_le nl) (b.trans_le nl); have t' := pt_pos hF (a'.trans_le nl) (b'.trans_le nl)
    --> t : 0 < pt (pa i) (pb i);  t' : 0 < pt (pa j) (pb j)
    have T : pTau (pcl i) (pcl j) = pt (pa i) (pb i) + pt (pa j) (pb j) := by rw [pTau, (P hi).2, (P hj).2]
    have := n0 _ a; have := n0 _ b; have := n0 _ a'; have := n0 _ b'; have := (hF.pco _ c).1 k hk; have := (hF.pco _ c').1 k hk
    --> this✝⁴ : 0 < pns k (pa i);  this✝³ : 0 < pns k (pb i);  this✝² : 0 < pns k (pa j)
    --> this✝¹ : 0 < pns k (pb j);  this✝ : 0 < pcs k (pcl i);  this : 0 < pcs k (pcl j)
    refine ((((Uu.fix (w k hk).1 (w k hk).2).mul' (Uu.fix (w' k hk).1 (w' k hk).2) (by norm_num)).mul'
      (pKer0_ok hF hk c c' (T ▸ add_pos t t') ((P hi).1.dist hF.pns.1 (P hj).1)) (by norm_num)).ap (by positivity) ?_).mono rfl rfl (by norm_num)
    --> ⊢ … ((ml (ch (pa j))) (ch (pb j))) = pwr k i * pwr k j * (KF (kn k) (pTau (pcl i) (pcl j)) (‖p3 (pp (pa i) (pb i)) - p3 (pp (pa j) (pb j))‖ ^ 2) / (pcs k (pcl i) * pcs k (pcl j))) * …
    simp only [ch_ml hF (a.trans_le nl) (b.trans_le nl), ch_ml hF (a'.trans_le nl) (b'.trans_le nl), map_smul, LinearMap.smul_apply, BK_N (kn_nn hF k) t t', T, pwr, smul_eq_mul]; /-> ⊢ Sg (pa j) (pb j) * (Sg (pa i) (pb i) * KF (kn k) (pt (pa i) (pb i) + pt (pa j) (pb j)) …) = Sg (pa i) (pb i) * pcs k (pcl i) / (pns k (pa i) * pns k (pb i)) * (Sg (pa j) (pb j) * pcs k (pcl j) / (pns k (pa j) * pns k (pb j))) * (KF (kn k) (pt (pa i) (pb i) + pt (pa j) (pb j)) (‖p3 (pp (pa i) (pb i)) - p3 (pp (pa j) (pb j))‖ ^ 2) / (pcs k (pcl i) * pcs k (pcl j))) * … -/ field_simp
  have B {i j} (hi : i < 23005) (hj : j < 23005) : pKK k i j = pKer k i j ∨ pKK k i j = pKer k j i := by
    simp only [pKK, pK0]; split_ifs; /-> h✝ : (j + 23005 - i) % 23005 < 11503  ⊢ pKer k i ((i + (j + 23005 - i) % 23005) % 23005) = pKer k i j ∨ pKer k i ((i + (j + 23005 - i) % 23005) % 23005) = pKer k j i -/ exacts [.inl (congrArg _ (by omega)), .inr (congrArg _ (by omega))]
  obtain ⟨hi, u, v⟩ := hF.tri a ha b hb; obtain ⟨hj, u', v'⟩ := hF.tri c hc d hd
  --> hi : tri a b < 23005;  u : pa (tri a b) = max a b;  v : pb (tri a b) = min a b;  hj : tri c d < 23005
  --> u' : pa (tri c d) = max c d;  v' : pb (tri c d) = min c d
  have s1 a b := sym_mm (a := a) (b := b) (F := fun a b => ml (ch a) (ch b)) (G := fun a b => ml (ch a) (ch b)) (fun _ _ => ml_comm _ _) rfl
  --> s1 : ∀ (a b : ℕ), (ml (ch (max a b))) (ch (min a b)) = (ml (ch a)) (ch b)
  have s2 a b := sym_mm (a := a) (b := b) (F := fun a b => pns k a * pns k b) (G := fun a b => pns k a * pns k b) (fun _ _ => mul_comm _ _) rfl
  --> s2 : ∀ (a b : ℕ), pns k (max a b) * pns k (min a b) = pns k a * pns k b
  rcases B hi hj with e | e <;> rw [e, V4_eq]
  --> e : pKK k (tri a b) (tri c d) = pKer k (tri a b) (tri c d)
  --> ⊢ Ap (pKer k (tri a b) (tri c d)) (((BK (kn k)) ((ml (ch a)) (ch b))) ((ml (ch c)) (ch d))) … 10200
  · exact (A hi hj).mono (by rw [u, v, u', v', s1, s1]) (by rw [u, v, u', v', s2, s2]; ring) le_rfl
  --> e : pKK k (tri a b) (tri c d) = pKer k (tri c d) (tri a b)
  --> ⊢ Ap (pKer k (tri c d) (tri a b)) (((BK (kn k)) ((ml (ch a)) (ch b))) ((ml (ch c)) (ch d))) … 10200
  · exact (A hj hi).mono (by rw [u, v, u', v', s1, s1, BK_comm]) (by rw [u, v, u', v', s2, s2]; ring) le_rfl
omit hF in
lemma aX_eq (B : Sw →ₗ[ℝ] Sw →ₗ[ℝ] ℝ) (m) : S2 214 (aX m) (fun a b => B (ch a) (ch b)) = ∑ p ∈ range 214, aco m p * B (orb 1 p) (orb 1 p) := by
  simp only [orb, bil_sum, S2, aX, sum_mul, mul_sum]; rw [sum3]; /-> ⊢ ∑ k ∈ range 214, ∑ i ∈ range 214, ∑ j ∈ range 214, aco m k * CC 1 k i * CC 1 k j * (B (ch i)) (ch j) = ∑ x ∈ range 214, ∑ x_1 ∈ range 214, ∑ i ∈ range 214, aco m x * (CC 1 x x_1 * (B (ch x_1)) (ch i) * CC 1 x i) -/ exact sum_congr rfl fun _ _ => sc2 fun _ _ _ _ => by ring
def VJ (t : ℕ) (f g : Sw) : Sw →ₗ[ℝ] Sw →ₗ[ℝ] ℝ := if t = 0 then V4 0 f g else ml.compr₂ (BK kC (ml f g))
lemma cou_ok (t) : ∑ m ∈ range 15, akw t m * ∑ p ∈ range 214, aco m p * ∑ q ∈ range 214, aco (m - m%3/2) q * VJ t (orb 1 p) (orb 1 p) (orb 1 q) (orb 1 q) ≤
    ∑ a ∈ range 214, ∑ c ∈ range 214, couT t (max a c) (min a c) := by
  have n0 := hF.pns.2 0 (by omega)
  --> n0 : ∀ a < 214, 0 < pns 0 a
  have sy f g u v : VJ t f g u v = VJ t u v f g := by unfold VJ; split_ifs; /-> h✝ : t = 0  ⊢ ((V4 0 f g) u) v = ((V4 0 u v) f) g -/ exacts [V4_sym .., BK_comm ..]
  have sw f u v : VJ t f f u v = VJ t f f v u := by unfold VJ; split_ifs; /-> h✝ : t = 0  ⊢ ((V4 0 f f) u) v = ((V4 0 f f) v) u -/ exacts [V4_swap .., by simp only [LinearMap.compr₂_apply, ml_comm u v]]
  have A {a c} (ha : a < 214) (hc : c < 214) : ∑ m ∈ range 15, akw t m * aX (m - m%3/2) a c * ∑ p ∈ range 214, aco m p * VJ t (orb 1 p) (orb 1 p) (ch a) (ch c) ≤ cou t a c := by
    simp only [cou]; refine sum_le_sum fun m _ => ?_
    --> m : ℕ;  x✝ : m ∈ range 15  ⊢ (long)
    by_cases z : akw t m = 0; /-> z : akw t m = 0  ⊢ (long) -/ · simp [z]
    --> z : ¬akw t m = 0  ⊢ (long)
    have r1 i : Row 214 (a1_w i) (a1_nu i) (a1_pad i) fun d => a1_f (i*214+d) := ⟨rfl, rfl, fun d h => by rw [a1_f, dm1 i h, dm2 i h]⟩
    have r2 i : Row 214 (a2_w i) (a2_nu i) (a2_pad i) fun d => a2_f (i*214+d) := ⟨rfl, rfl, fun d h => by rw [a2_f, dm1 i h, dm2 i h]⟩
    have G {N y s} (h : Ap N y s (10200+3000)) (w : ℝ) : w * y ≤ (w * dec N + |w| * 0.000000000000002) * s := by
      have := mul_le_mul_of_nonneg_left h.dec (abs_nonneg w); rw [← abs_mul] at this
      --> this : |w * (y - dec N * s)| ≤ |w| * ((10200 + 3000) / 2 ^ 63 * s)
      linarith [(abs_le.1 this).2, mul_nonneg (abs_nonneg w) h.p.le]
    rw [if_neg z]; simp only [sy (orb 1 _), ← aX_eq]
    refine G ((r2 m).d2 (fun b => r1 (m*214+b)) (aX m) (pns 0) n0 (fun b h => ⟨rfl, fun d => by rw [a1_w, dm1 m h, dm2 m h]⟩) (mul_pos (n0 a ha) (n0 c hc)) (fun b hb d hd => ?_) (by norm_num)) _
    --> b : ℕ;  hb : b < 214;  d : ℕ;  hd : d < 214
    --> ⊢ Ap (if t = 0 then pKK 0 (tri a ((b * 214 + d) / 214)) (tri c ((b * 214 + d) % 214)) else pKK 0 (tri a c) (tri ((b * 214 + d) / 214) ((b * 214 + d) % 214))) (((VJ t (ch a) (ch c)) (ch b)) (ch d)) (pns 0 b * pns 0 d * (pns 0 a * pns 0 c)) 10200
    rw [dm1 b hd, dm2 b hd, VJ]; split_ifs
    --> h✝ : t = 0  ⊢ Ap (pKK 0 (tri a b) (tri c d)) (((V4 0 (ch a) (ch c)) (ch b)) (ch d)) … 10200
    exacts [pKK_ok hF (by omega) ha hb hc hd, (pKK_ok hF (by omega) ha hc hb hd).mono (by rw [V4_eq]; rfl) (by ring) le_rfl]
  refine le_of_eq_of_le (b := ∑ a ∈ range 214, ∑ c ∈ range 214, ∑ m ∈ range 15, akw t m * aX (m - m%3/2) a c * ∑ p ∈ range 214, aco m p * VJ t (orb 1 p) (orb 1 p) (ch a) (ch c)) ?_ (sum_le_sum fun a ha => sum_le_sum fun c hc => ?_)
  --> ⊢ … = ∑ a ∈ range 214, ∑ c ∈ range 214, ∑ m ∈ range 15, akw t m * aX (m - m % 3 / 2) a c * ∑ p ∈ range 214, aco m p * ((VJ t (orb 1 p) (orb 1 p)) (ch a)) (ch c)
  · rw [sum3]; refine sum_congr rfl fun m _ => ?_; simp only [← aX_eq, S2, mul_sum]; rw [← sum3]; /-> m : ℕ;  x✝ : m ∈ range 15  ⊢ ∑ i ∈ range 214, ∑ j ∈ range 214, ∑ k ∈ range 214, akw t m * (aco m k * (aX (m - m % 3 / 2) i j * ((VJ t (orb 1 k) (orb 1 k)) (ch i)) (ch j))) = ∑ x ∈ range 214, ∑ x_1 ∈ range 214, ∑ i ∈ range 214, akw t m * aX (m - m % 3 / 2) x x_1 * (aco m i * ((VJ t (orb 1 i) (orb 1 i)) (ch x)) (ch x_1)) -/ exact sc2 fun _ _ _ _ => sum_congr rfl fun _ _ => by ring
  --> a : ℕ;  ha : a ∈ range 214;  c : ℕ;  hc : c ∈ range 214
  --> ⊢ ∑ m ∈ range 15, akw t m * aX (m - m % 3 / 2) a c * ∑ p ∈ range 214, aco m p * ((VJ t (orb 1 p) (orb 1 p)) (ch a)) (ch c) ≤ couT t (max a c) (min a c)
  rw [mem_range] at ha hc; rw [couT, if_pos min_le_max]; rcases le_total c a with l | l
  --> ha : a < 214;  hc : c < 214;  l : c ≤ a  ⊢ … ≤ cou t (max a c) (min a c)
  · rw [max_eq_left l, min_eq_right l]; /-> ⊢ … ≤ cou t a c -/ exact A ha hc
  --> ha : a < 214;  hc : c < 214;  l : a ≤ c  ⊢ … ≤ cou t (max a c) (min a c)
  · rw [max_eq_right l, min_eq_left l]; refine le_of_eq_of_le ?_ (A hc ha); /-> ⊢ … = ∑ m ∈ range 15, akw t m * aX (m - m % 3 / 2) c a * ∑ p ∈ range 214, aco m p * ((VJ t (orb 1 p) (orb 1 p)) (ch c)) (ch a) -/ simp only [sw _ (ch a) (ch c), aX, mul_right_comm _ (CC 1 _ a) (CC 1 _ c)]
lemma trial {E} (h : Eup < E) : ∃ ψ, Mol.IsState ψ ∧ Mol.energy ψ ≤ E := by
  have nz {I p} (h : ac I p ≠ 0) : p < 214 ∧ apg p = I := by by_contra n; /-> n : ¬(p < 214 ∧ apg p = I)  ⊢ False -/ exact h (by rw [ac, ac0, if_neg n, zero_div])
  obtain ⟨f, sp, fr, n, g, d⟩ := apsg (m := 214) ac (fun _ _ h => (nz h).1) (fun I J p h n => by by_contra k; exact n ((nz k).2.symm.trans (nz h).2)) 4 fun I h => by
    --> I : ℕ;  h : I ≤ 4  ⊢ ∑ p ∈ range 214, ac I p ^ 2 = 1
    have := hF.acn I (by omega); simp only [ac, div_pow, ← sum_div, sq_sqrt this.le]; /-> this : 0 < acn I  ⊢ (∑ i ∈ range 214, ac0 I i ^ 2) / acn I = 1 -/ exact div_self this.ne'
  --> f : Fk;  sp : f ∈ Sp (↑4 + 1);  fr : ∀ (I : ℕ), 4 < I → f ∈ Fr (ac I)
  --> n : ((inn 214 (2 * 4 + 2)) f) f = 1;  g : ga 214 (2 * 4 + 1) f = gaA ac (4 + 1)
  --> d : De 214 (2 * 4) f = DeA ac (4 + 1)
  refine upper (orb_on hF (s := 1) (by omega)) (fr 5 (by omega)).1 (fun s => or_iff_not_imp_right.2 fun k => ?_) n (lt_of_le_of_lt ?_ h)
  --> s : Fin 10 → Bool;  k : ¬∀ (I : Fin 10 → Fin 214), comp f s I = 0  ⊢ ∃ σ, s0 = fun k => s (σ k)
  · obtain ⟨I, k⟩ := not_forall.1 k
    --> I : Fin 10 → Fin 214;  k : ¬comp f s I = 0
    have a := not_not.1 (mt (sp _) k)
    --> a : ↑(List.countP (fun x => x.2) (List.ofFn fun k => (↑(I k), s k))) = ↑4 + 1
    have C {n} (y : Fin n → Md) : (List.ofFn y).countP (·.2) = ∑ k, if (y k).2 = true then 1 else 0 := by
      induction n with
      --> n : ((inn 214 (2 * 4 + 2)) f) f = 1;  y : Fin 0 → Md
      | zero => simp
      --> ih : ∀ (y : Fin n → Md), List.countP (fun x => x.2) (List.ofFn y) = ∑ k, if (y k).2 = true then 1 else 0
      --> y : Fin (n + 1) → Md
      | succ n ih => rw [List.ofFn_succ, List.countP_cons, ih, Fin.sum_univ_succ, add_comm]
    rw [C, ← card_filter, ← Fintype.card_subtype] at a
    --> a : ↑(Fintype.card { x // (↑(I x), s x).2 = true }) = ↑4 + 1
    have b : Fintype.card {k // s0 k = true} = Fintype.card {k // s k = true} := Eq.trans (b := 5) (by decide) (by exact_mod_cast a.symm)
    let e := Fintype.equivOfCardEq b
    refine ⟨e.extendSubtype, funext fun k => ?_⟩
    --> k : Fin 10  ⊢ s0 k = s (e.extendSubtype k)
    by_cases z : s0 k = true; /-> z : s0 k = true -/ exacts [z.trans (e.extendSubtype_mem k z).symm, (Bool.eq_false_iff.2 z).trans (Bool.eq_false_iff.2 (e.extendSubtype_not_mem k z)).symm]
  --> ⊢ EE 214 (orb 1) (ga 214 9 f) (De 214 8 f) ≤ Eup
  rw [show ga 214 9 f = gaA ac 5 from g, show De 214 8 f = DeA ac 5 from d, EE, Eup, Vnn_eq]
  --> ⊢ S2 214 (fun p r => (kk (orb 1 p)) (orb 1 r)) (gaA ac 5) / 2 - S2 214 (fun p r => NU ((ml (orb 1 p)) (orb 1 r))) (gaA ac 5) + S4 214 (fun p q r s => ((BK kC) ((ml (orb 1 p)) (orb 1 r))) ((ml (orb 1 q)) (orb 1 s))) (DeA ac 5) / 2 + Vnn ≤ ∑ g ∈ range 5, 2 * ∑ a ∈ range 214, ∑ b ∈ range 214, aX (g * 3 + 1) a b * hg a b + ∑ t ∈ range 2, ∑ a ∈ range 214, ∑ c ∈ range 214, couT t (max a c) (min a c) + Vnn
  have l := nx_ge hF
  --> l : 214 ≤ nx
  have c0 I : aco (I*3) = ac I := by ext; /-> ⊢ aco (I * 3) x✝ = ac I x✝ -/ simp [aco]
  have c1 I p : aco (I*3+1) p = ac I p ^ 2 := by simp [aco, dm1 I (show 1 < 3 by omega)]
  have c2 I p : aco (I*3+2) p = ∑ J ∈ range I, ac J p ^ 2 := by simp [aco, dm1 I (show 2 < 3 by omega)]
  have G I p r : gaA ac I p r = 2 * dl p r * aco (I*3+2) p := by rw [c2, gaA, mul_sum]
  refine add_le_add_three (le_of_eq ?_) (le_of_eq_of_le ?_ (sum_le_sum fun t _ => cou_ok hF t)) le_rfl
  --> ⊢ S2 214 (fun p r => (kk (orb 1 p)) (orb 1 r)) (gaA ac 5) / 2 - S2 214 (fun p r => NU ((ml (orb 1 p)) (orb 1 r))) (gaA ac 5) = ∑ g ∈ range 5, 2 * ∑ a ∈ range 214, ∑ b ∈ range 214, aX (g * 3 + 1) a b * hg a b
  · have A I : ∑ a ∈ range 214, ∑ b ∈ range 214, aX (I*3+1) a b * hg a b = _ := Eq.trans (sc2 fun a h b k => by
      --> I a : ℕ;  h : a ∈ range 214;  b : ℕ;  k : b ∈ range 214
      --> ⊢ aX (I * 3 + 1) a b * hg a b = aX (I * 3 + 1) a b * (fun a b => (((1 / 2) • kk - ml.compr₂ NU) (ch a)) (ch b)) a b
      have h := (mem_range.1 h).trans_le l; have k := (mem_range.1 k).trans_le l
      --> h : a < nx;  k : b < nx
      simp only [LinearMap.sub_apply, LinearMap.smul_apply, LinearMap.compr₂_apply, ch_kk hF h k, NU_eq, ch_ml hF h k, NA_N (pt_pos hF h k), p3_d, hg, show mb = MB from rfl, smul_eq_mul]; /-> ⊢ aX (I * 3 + 1) a b * (Kg a b / 2 - ∑ x ∈ range 7, chg x * (Sg a b * MB 0 (pt a b) (∑ c ∈ range 3, (pp a b c - nuc x c) ^ 2))) = aX (I * 3 + 1) a b * (1 / 2 * Kg a b - ∑ x ∈ range 7, chg x * (Sg a b * MB 0 (pt a b) (∑ c ∈ range 3, (pp a b c - nuc x c) ^ 2))) -/ ring)
      (aX_eq ((1/2:ℝ) • kk - ml.compr₂ NU) (I*3+1))
    --> A : ∀ (I : ℕ), ∑ a ∈ range 214, ∑ b ∈ range 214, aX (I * 3 + 1) a b * hg a b = ∑ p ∈ range 214, aco (I * 3 + 1) p * (((1 / 2) • kk - ml.compr₂ NU) (orb 1 p)) (orb 1 p)
    simp only [A, mul_sum]; rw [sum_comm, S2, S2, sum_div, ← sum_sub_distrib]; refine sum_congr rfl fun p h => ?_
    --> p : ℕ;  h : p ∈ range 214
    --> ⊢ (∑ r ∈ range 214, (kk (orb 1 p)) (orb 1 r) * gaA ac 5 p r) / 2 - ∑ r ∈ range 214, NU ((ml (orb 1 p)) (orb 1 r)) * gaA ac 5 p r = ∑ x ∈ range 5, 2 * (aco (x * 3 + 1) p * (((1 / 2) • kk - ml.compr₂ NU) (orb 1 p)) (orb 1 p))
    simp only [G, c2, c1, ← mul_sum, ← sum_mul]; simp [dl, mem_range.1 h]; /-> ⊢ (kk (orb 1 p)) (orb 1 p) * (2 * ∑ J ∈ range 5, ac J p ^ 2) / 2 - NU ((ml (orb 1 p)) (orb 1 p)) * (2 * ∑ J ∈ range 5, ac J p ^ 2) = 2 * ((∑ J ∈ range 5, ac J p ^ 2) * (2⁻¹ * (kk (orb 1 p)) (orb 1 p) - NU ((ml (orb 1 p)) (orb 1 p)))) -/ ring
  --> ⊢ … = ∑ i ∈ range 2, ∑ m ∈ range 15, akw i m * ∑ p ∈ range 214, aco m p * ∑ q ∈ range 214, aco (m - m % 3 / 2) q * ((VJ i (orb 1 p) (orb 1 p)) (orb 1 q)) (orb 1 q)
  simp only [S4, DeA, mul_sum (range 5)]; rw [sum5, sum_comm (s := range 2), sum_dm 5 3, sum_div]; refine sum_congr rfl fun I _ => ?_
  --> I : ℕ;  x✝ : I ∈ range 5
  --> ⊢ (∑ i ∈ range 214, ∑ j ∈ range 214, ∑ k ∈ range 214, ∑ l ∈ range 214, ((BK kC) ((ml (orb 1 i)) (orb 1 k))) ((ml (orb 1 j)) (orb 1 l)) * (2 * dl j i * dl l k * ac I i * ac I k + wedge (ac I) (gaA ac I) i j k l)) / 2 = ∑ j ∈ range 3, ∑ x ∈ range 2, akw x (I * 3 + j) * ∑ p ∈ range 214, aco (I * 3 + j) p * ∑ q ∈ range 214, aco (I * 3 + j - (I * 3 + j) % 3 / 2) q * ((VJ x (orb 1 p) (orb 1 p)) (orb 1 q)) (orb 1 q)
  have w t p : akw t (I*3+2) * aco (I*3+2) p = (if t = 0 then -2 else 4) * aco (I*3+2) p := by by_cases z : I = 0; /-> z : I = 0 -/ exacts [by rw [c2]; simp [z], by simp [akw, z]]
  simp only [sum_range_succ _ 2, sum_range_succ _ 1, sum_range_one, mul_sum _ _ (akw _ _), ← mul_assoc (akw _ _), w]
  simp only [mul_sum, ← sum_add_distrib]
  have A (V : ℕ → ℕ → ℕ → ℕ → ℝ) : ∑ p ∈ range 214, ∑ q ∈ range 214, ∑ r ∈ range 214, ∑ s ∈ range 214, V p q r s * (2 * dl q p * dl s r * ac I p * ac I r + wedge (ac I) (gaA ac I) p q r s) =
      ∑ p ∈ range 214, ∑ q ∈ range 214, (2 * ac I p * ac I q * V p p q q + (ac I p ^ 2 * aco (I*3+2) q + ac I q ^ 2 * aco (I*3+2) p) * (4 * V p q p q - 2 * V p q q p)) := by
    refine sum_congr rfl fun p hp => ?_; simp only [mul_add (V _ _ _ _), sum_add_distrib]; congr 1
    --> p : ℕ;  hp : p ∈ range 214
    --> ⊢ ∑ x ∈ range 214, ∑ x_1 ∈ range 214, ∑ x_2 ∈ range 214, V p x x_1 x_2 * (2 * dl x p * dl x_2 x_1 * ac I p * ac I x_1) = ∑ x ∈ range 214, 2 * ac I p * ac I x * V p p x x
    · rw [sum_comm]; /-> ⊢ ∑ y ∈ range 214, ∑ x ∈ range 214, ∑ x_1 ∈ range 214, V p x y x_1 * (2 * dl x p * dl x_1 y * ac I p * ac I y) = … -/ exact sum_congr rfl fun q hq => by simp [dl, mem_range.1 hp, mem_range.1 hq]; /-> q : ℕ;  hq : q ∈ range 214  ⊢ V p p q q * (2 * ac I p * ac I q) = 2 * ac I p * ac I q * V p p q q -/ ring
    --> p : ℕ;  hp : p ∈ range 214
    --> ⊢ ∑ x ∈ range 214, ∑ x_1 ∈ range 214, ∑ x_2 ∈ range 214, V p x x_1 x_2 * wedge (ac I) (gaA ac I) p x x_1 x_2 = ∑ x ∈ range 214, (ac I p ^ 2 * aco (I * 3 + 2) x + ac I x ^ 2 * aco (I * 3 + 2) p) * (4 * V p x p x - 2 * V p x x p)
    · exact sum_congr rfl fun q hq => by simp [wedge, G, mul_add, mul_sub, sum_add_distrib, dl, mem_range.1 hp, mem_range.1 hq]; ring
  have B {f g : ℕ → ℕ → ℝ} (h : ∀ p q, f p q + f q p = g p q + g q p) : ∑ p ∈ range 214, ∑ q ∈ range 214, f p q = ∑ p ∈ range 214, ∑ q ∈ range 214, g p q := by
    have := sc2 fun p (_ : p ∈ range 214) q (_ : q ∈ range 214) => h p q
    --> this : ∑ i ∈ range 214, ∑ j ∈ range 214, (f i j + f j i) = ∑ i ∈ range 214, ∑ j ∈ range 214, (g i j + g j i)
    simp only [sum_add_distrib] at this; rw [sum_comm (f := fun p q => f q p), sum_comm (f := fun p q => g q p)] at this; /-> this : ∑ x ∈ range 214, ∑ x_1 ∈ range 214, f x x_1 + ∑ y ∈ range 214, ∑ x ∈ range 214, f y x = ∑ x ∈ range 214, ∑ x_1 ∈ range 214, g x x_1 + ∑ y ∈ range 214, ∑ x ∈ range 214, g y x -/ linarith
  rw [A]; simp only [sum_div]; refine B fun p q => ?_
  --> p q : ℕ  ⊢ (long)
  simp [akw, c0, c1, VJ, V4_eq, kn, ml_comm (orb 1 q) (orb 1 p), BK_comm kC (ml (orb 1 q) (orb 1 q))]; ring
end
end Z
end

/-! ## Z1 -/
noncomputable section
open MeasureTheory Finset Real Filter Topology
set_option maxHeartbeats 400000
set_option maxRecDepth 3000
set_option allowUnsafeReducibility true
attribute [local irreducible] Finset.range Finset.sum
open Numerics (psd boys)
namespace Z
open Numerics
def P4 (n : ℕ) (Z : ℕ → ℕ → Mx) : Mx →ₗ[ℝ] Mx →ₗ[ℝ] ℝ := LinearMap.mk₂ ℝ (fun X Y => S4 n (fun p q r s => X p q * Y r s) Z)
  (fun _ _ _ => by simp only [Pi.add_apply, add_mul, S4_add]) (fun _ _ _ => by simp only [Pi.smul_apply, smul_eq_mul, mul_assoc, S4_mul])
  (fun _ _ _ => by simp only [Pi.add_apply, mul_add, S4_add]) (fun c _ _ => by simp only [Pi.smul_apply, smul_eq_mul, mul_left_comm _ c, S4_mul])
lemma P4_eq (n Z X Y) : P4 n Z X Y = S4 n (fun p q r s => X p q * Y r s) Z := rfl
lemma P4_S2 (n Z X Y) : P4 n Z X Y = S2 n X fun p q => S2 n Y (Z p q) := by simp only [P4_eq, S4, S2, mul_sum, mul_assoc]
attribute [irreducible] P4
lemma S2_tp (n X Y) : S2 n (tp X) Y = S2 n X (tp Y) := sum_comm
lemma S2_comm (n X Y) : S2 n X Y = S2 n Y X := sc2 fun _ _ _ _ => mul_comm _ _
def R4 (p q r s : ℕ) : ℝ := V4 1 (orb 0 p) (orb 0 q) (orb 0 r) (orb 0 s)
lemma Rq_comm (X Y) : P4 214 R4 X Y = P4 214 R4 Y X := by simp only [P4_eq, S4]; rw [sum4]; /-> ⊢ ∑ k ∈ range 214, ∑ l ∈ range 214, ∑ i ∈ range 214, ∑ j ∈ range 214, X i j * Y k l * R4 i j k l = ∑ x ∈ range 214, ∑ x_1 ∈ range 214, ∑ x_2 ∈ range 214, ∑ x_3 ∈ range 214, Y x x_1 * X x_2 x_3 * R4 x x_1 x_2 x_3 -/ exact sc2 fun _ _ _ _ => sc2 fun _ _ _ _ => by rw [R4, R4, V4_sym]; /-> x✝⁷ : ℕ;  x✝⁶ : x✝⁷ ∈ range 214;  x✝⁵ : ℕ;  x✝⁴ : x✝⁵ ∈ range 214;  x✝³ : ℕ;  x✝² : x✝³ ∈ range 214;  x✝¹ : ℕ;  x✝ : x✝¹ ∈ range 214  ⊢ X x✝³ x✝¹ * Y x✝⁷ x✝⁵ * ((V4 1 (orb 0 x✝⁷) (orb 0 x✝⁵)) (orb 0 x✝³)) (orb 0 x✝¹) = Y x✝⁷ x✝⁵ * X x✝³ x✝¹ * ((V4 1 (orb 0 x✝⁷) (orb 0 x✝⁵)) (orb 0 x✝³)) (orb 0 x✝¹) -/ ring
lemma Rq_tp (X Y) : P4 214 R4 (tp X) Y = P4 214 R4 X (tp Y) := by
  simp only [P4_S2, S2_tp]; congr 1; ext p q; rw [tp_apply]; congr 1; ext r s; /-> p q r s : ℕ  ⊢ R4 q p r s = tp (R4 p q) r s -/ exact V4_swap ..
def Bm (μ : ℕ) : Mx := if μ < nP then fun p q => dl (lp μ) p * dl (lq μ) q else tg (μ - nP)
def tx (x : ℕ) (X : Mx) : Mx := if x = 0 then X else tp X
lemma tg_ao (B : Sw →ₗ[ℝ] Sw →ₗ[ℝ] ℝ) (g) : S2 214 (tg2 g) (fun a b => B (ch a) (ch b)) = S2 214 (tg g) fun p q => B (orb 0 p) (orb 0 q) := by
  simp only [orb, bil_sum, S2, tg2, tg1, sum_mul, mul_sum]; rw [sum4]; /-> ⊢ ∑ k ∈ range 214, ∑ l ∈ range 214, ∑ i ∈ range 214, ∑ j ∈ range 214, CC 0 k i * (tg g k l * CC 0 l j) * (B (ch i)) (ch j) = ∑ x ∈ range 214, ∑ x_1 ∈ range 214, ∑ x_2 ∈ range 214, ∑ i ∈ range 214, tg g x x_1 * (CC 0 x x_2 * (B (ch x_2)) (ch i) * CC 0 x_1 i) -/ exact sc2 fun _ _ _ _ => sc2 fun _ _ _ _ => by ring
section
variable (hF : Facts)
include hF
lemma lst_lt {m} (h : m < nP) : lp m < 214 ∧ lq m < 214 := ⟨(hF.lst.2 m h).1, (hF.lst.2 m h).2.1.trans_le hF.par.2.1⟩
lemma Bm_unit {m} (h : m < nP) (X) : S2 214 (Bm m) X = X (lp m) (lq m) := by simp [S2, Bm, h, dl, lst_lt hF h]
lemma ggn_ok (x) {m k} (hm : m < nG) (hk : k < nG) : Ap (ggn x m k) (P4 214 R4 (Bm m) (tx x (Bm k))) (gnu m * gnu k) 16200 := by
  have n0 := hF.pns.2 1 (by omega)
  --> n0 : ∀ a < 214, 0 < pns 1 a
  have r0 i : Row 214 (oc_w i) (oc_nu i) (oc_pad i) fun d => oc_f (i*214+d) := ⟨rfl, rfl, fun d h => by rw [oc_f, dm1 i h, dm2 i h]⟩
  have r1 i : Row 214 (b1_w i) (b1_nu i) (b1_pad i) fun d => b1_f (i*214+d) := ⟨rfl, rfl, fun d h => by rw [b1_f, dm1 i h, dm2 i h]⟩
  have r2 i : Row 214 (b2_w i) (b2_nu i) (b2_pad i) fun d => b2_f (i*214+d) := ⟨rfl, rfl, fun d h => by rw [b2_f, dm1 i h, dm2 i h]⟩
  have O p (L : Sw →ₗ[ℝ] ℝ) (s e : ℝ) {V : ℕ → ℕ} (l : 0 ≤ e ∧ e ≤ 2^39) (k : ∀ d < 214, Ap (V d) (L (ch d)) (pns 1 d * s) e) :
      Ap (oc_pad p + ∑ d ∈ range 214, sm (oc_f (p*214+d)) (V d)) (L (orb 0 p)) (oc_nu p * s) (e+1500) :=
    ((r0 p).d1 (c := CC 0 p) (pos_of_mul_pos_right (k 0 (by omega)).p (n0 0 (by omega)).le) k (fun _ _ => by rw [oc_w]; ring) l).mono (by simp only [orb, map_sum, map_smul, smul_eq_mul]) rfl le_rfl
  have T g (B : Sw →ₗ[ℝ] Sw →ₗ[ℝ] ℝ) {s e} {V : ℕ → ℕ → ℕ} (p : 0 < s) (k : ∀ b < 214, ∀ d < 214, Ap (V b d) (B (ch b) (ch d)) (pns 1 b * pns 1 d * s) e) l :=
    tg_ao B g ▸ (r2 g).d2 (fun b => r1 (g*214+b)) (tg2 g) (pns 1) n0 (fun b h => ⟨rfl, fun d => by rw [b1_w, dm1 g h, dm2 g h]⟩) p k l
  --> T : ∀ (g : ℕ) (B : Sw →ₗ[ℝ] Sw →ₗ[ℝ] ℝ) {s e : ℝ} {V : ℕ → ℕ → ℕ}, 0 < s → (∀ b < 214, ∀ d < 214, Ap (V b d) ((B (ch b)) (ch d)) (pns 1 b * pns 1 d * s) e) → 0 ≤ e ∧ e ≤ 2 ^ 38 → Ap (b2_pad g + ∑ b ∈ range 214, sm (b2_f (g * 214 + b)) (b1_pad (g * 214 + b) + ∑ d ∈ range 214, sm (b1_f ((g * 214 + b) * 214 + d)) (V b d))) (S2 214 (tg g) fun p q => (B (orb 0 p)) (orb 0 q)) (b2_nu g * s) (e + 3000)
  have t0 {a b c d} (ha : a < 214) (hb : b < 214) (hc : c < 214) (hd : d < 214) : Ap (T0 ((tri a b * 214 + c) * 214 + d)) (V4 1 (ch a) (ch c) (ch b) (ch d)) (pns 1 b * pns 1 d * (pns 1 a * pns 1 c)) 10200 := by
    rw [T0, dm1 _ hd, dm2 _ hd, dm1 _ hc, dm2 _ hc]; /-> ⊢ Ap (pKK 1 (tri a b) (tri c d)) … … 10200 -/ exact pKK_ok hF (by omega) ha hb hc hd
  have I {P : Prop} [Decidable P] (h : (if P then 1 else 0) = 1) : P := by by_contra n; /-> n : ¬P  ⊢ False -/ simp [n] at h
  have t4 {m p r q s} (h : rok m p r q s = 1) : Ap (T4 m (min p r) (max p r)) (R4 p q r s) (oc_nu p * oc_nu q * (oc_nu r * oc_nu s)) 16200 := by
    obtain ⟨hm, u, v, w⟩ := I h
    --> hm : m < nP;  u : Numerics.lp m = max q s;  v : lq m = min q s
    --> w : m < 15 ∨ min p r < nA ∧ (Numerics.lp m < nA ∨ min p r < 5)
    have hq := (hF.lst.2 m hm).2.1
    --> hq : lq m < nA
    rw [T4, if_pos ⟨min_le_max, w⟩]
    --> ⊢ Ap (oc_pad (max p r) + ∑ d ∈ range 214, sm (oc_f (max p r * 214 + d)) (T3 m (min p r) d)) (R4 p q r s) … 16200
    refine (O _ (V4 1 (orb 0 (lq m)) (orb 0 (min p r)) (orb 0 (lp m))) (oc_nu (min p r) * oc_nu (lp m) * oc_nu (lq m)) 14700 (by norm_num) fun a ha => ?_).mono ?_ ?_ (by norm_num)
    rotate_left
    --> ⊢ R4 p q r s = ((V4 1 (orb 0 (lq m)) (orb 0 (min p r))) (orb 0 (Numerics.lp m))) (orb 0 (max p r))
    · rw [u, v, R4, V4_swap]; /-> ⊢ ((V4 1 (orb 0 q) (orb 0 p)) (orb 0 s)) (orb 0 r) = ((V4 1 (orb 0 (min q s)) (orb 0 (min p r))) (orb 0 (max q s))) (orb 0 (max p r)) -/ rcases le_total p r with a | a <;> rcases le_total q s with b | b <;> simp [V4_eq, a, b, ml_comm (orb 0 r) (orb 0 p), ml_comm (orb 0 s) (orb 0 q)]
    --> ⊢ oc_nu p * oc_nu q * (oc_nu r * oc_nu s) = oc_nu (max p r) * (oc_nu (min p r) * oc_nu (Numerics.lp m) * oc_nu (lq m))
    · rw [u, v]; /-> ⊢ … = oc_nu (max p r) * (oc_nu (min p r) * oc_nu (max q s) * oc_nu (min q s)) -/ rcases le_total p r with a | a <;> rcases le_total q s with b | b <;> simp only [max_eq_left, max_eq_right, min_eq_left, min_eq_right, a, b] <;> ring
    --> a : ℕ;  ha : a < 214
    --> ⊢ Ap (T3 m (min p r) a) (((V4 1 (orb 0 (lq m)) (orb 0 (min p r))) (orb 0 (Numerics.lp m))) (ch a)) (pns 1 a * (oc_nu (min p r) * oc_nu (Numerics.lp m) * oc_nu (lq m))) 14700
    rw [T3, if_pos (by omega)]; generalize min p r = z
    --> z : ℕ
    --> ⊢ Ap (oc_pad z + ∑ d ∈ range 214, sm (oc_f (z * 214 + d)) (T2n m (tri a d))) (((V4 1 (orb 0 (lq m)) (orb 0 z)) (orb 0 (Numerics.lp m))) (ch a)) (pns 1 a * (oc_nu z * oc_nu (Numerics.lp m) * oc_nu (lq m))) 14700
    refine (O z (V4 1 (orb 0 (lp m)) (ch a) (orb 0 (lq m))) (pns 1 a * oc_nu (lp m) * oc_nu (lq m)) 13200 (by norm_num) fun b hb => ?_).mono (V4_sym ..) (by ring) (by norm_num)
    --> b : ℕ;  hb : b < 214
    --> ⊢ Ap (T2n m (tri a b)) (((V4 1 (orb 0 (Numerics.lp m)) (ch a)) (orb 0 (lq m))) (ch b)) (pns 1 b * (pns 1 a * oc_nu (Numerics.lp m) * oc_nu (lq m))) 13200
    simp only [T2n]
    --> ⊢ Ap (oc_pad (Numerics.lp m) + ∑ d ∈ range 214, sm (oc_f (Numerics.lp m * 214 + d)) (T1 ((tri a b * nA + lq m) * 214 + d))) … … 13200
    refine (O _ (V4 1 (ch b) (orb 0 (lq m)) (ch a)) (pns 1 a * pns 1 b * oc_nu (lq m)) 11700 (by norm_num) fun c hc => ?_).mono ((V4_swap ..).trans (V4_sym ..)) (by ring) (by norm_num)
    --> c : ℕ;  hc : c < 214
    --> ⊢ Ap (T1 ((tri a b * nA + lq m) * 214 + c)) (((V4 1 (ch b) (orb 0 (lq m))) (ch a)) (ch c)) (pns 1 c * (pns 1 a * pns 1 b * oc_nu (lq m))) 11700
    simp only [T1, dm1 _ hc, dm2 _ hc, dm1 _ hq, dm2 _ hq]
    --> ⊢ Ap (oc_pad (lq m) + ∑ x ∈ range 214, sm (oc_f (lq m * 214 + x)) (T0 ((tri a b * 214 + c) * 214 + x))) … … 11700
    exact (O _ (V4 1 (ch a) (ch c) (ch b)) (pns 1 a * pns 1 b * pns 1 c) 10200 (by norm_num) fun d hd => (t0 ha hb hc hd).mono rfl (by ring) le_rfl).mono (V4_sym ..) (by ring) (by norm_num)
  have rl {p r q s} (h : rok2 p r q s = 1) : Ap (rel p r q s) (R4 p q r s) (oc_nu p * oc_nu q * (oc_nu r * oc_nu s)) 16200 := by
    replace h := I h; rw [rel]; split_ifs with k; /-> hk : k✝ < nG;  h : rok (lix q s) p r q s = 1 ∨ rok (lix p r) q s p r = 1;  k : rok (lix q s) p r q s = 1  ⊢ Ap (T4 (lix q s) (min p r) (max p r)) (R4 p q r s) (oc_nu p * oc_nu q * (oc_nu r * oc_nu s)) 16200 -/ exacts [t4 k, (t4 (h.resolve_left k)).mono (V4_swap ..) (by ring) le_rfl]
  obtain ⟨B, hB⟩ : ∃ B : ℕ → Sw →ₗ[ℝ] Sw →ₗ[ℝ] ℝ, ∀ g u v, B g u v = S2 214 (tg g) fun p q => V4 1 u v (orb 0 p) (orb 0 q) :=
    ⟨fun g => ∑ p ∈ range 214, ∑ q ∈ range 214, tg g p q • V4 1 (orb 0 p) (orb 0 q), fun g u v => by simp only [S2, LinearMap.sum_apply, LinearMap.smul_apply, smul_eq_mul, V4_sym 1 u v]⟩
  have k2 g a (ha : a < 214) c (hc : c < 214) : Ap (K2 g a c) (B g (ch a) (ch c)) (pns 1 a * pns 1 c * b2_nu g) 13200 := by
    have k0 i r : K0 i r = b1_pad i + ∑ d ∈ range 214, sm (b1_f (i*214+d)) (T0 (r+d)) := by
      simp only [K0]; split_ifs with z; swap; /-> z : ¬b1z i = 0  ⊢ … = b1_pad i + ∑ d ∈ range 214, sm (b1_f (i * 214 + d)) (T0 (r + d)) -/ · rfl
      --> z : b1z i = 0  ⊢ b1_pad i + 0 = b1_pad i + ∑ d ∈ range 214, sm (b1_f (i * 214 + d)) (T0 (r + d))
      exact congrArg _ (sum_eq_zero fun d h => by rw [show b1_f (i*214+d) = 0 by have := sum_eq_zero_iff.1 z d h; omega, sm_zero]).symm
    have k1 {a c} (ha : a < 214) (hc : c < 214) (h : ¬(a < c ∧ lp (g%15) = lq (g%15))) : Ap (K1 a c g) (B g (ch a) (ch c)) (pns 1 a * pns 1 c * b2_nu g) 13200 := by
      rw [K1, if_neg h]; simp only [k0]
      --> ⊢ Ap (b2_pad g + ∑ x ∈ range 214, sm (b2_f (g * 214 + x)) (b1_pad (g * 214 + x) + ∑ d ∈ range 214, sm (b1_f ((g * 214 + x) * 214 + d)) (T0 ((tri a x * 214 + c) * 214 + d)))) (((B g) (ch a)) (ch c)) (pns 1 a * pns 1 c * b2_nu g) 13200
      exact (T g (V4 1 (ch a) (ch c)) (mul_pos (n0 a ha) (n0 c hc)) (fun b hb d hd => t0 ha hb hc hd) (by norm_num)).mono (hB ..) (by ring) (by norm_num)
    rw [K2]; split_ifs with h; swap; /-> h : ¬(a < c ∧ Numerics.lp (g % 15) = lq (g % 15))  ⊢ Ap (K1 a c g) (((B g) (ch a)) (ch c)) (pns 1 a * pns 1 c * b2_nu g) 13200 -/ · exact k1 ha hc h
    --> h : a < c ∧ Numerics.lp (g % 15) = lq (g % 15)
    --> ⊢ Ap (K1 c a g) (((B g) (ch a)) (ch c)) (pns 1 a * pns 1 c * b2_nu g) 13200
    refine (k1 hc ha (by omega)).mono ?_ (by ring) le_rfl
    --> ⊢ ((B g) (ch a)) (ch c) = ((B g) (ch c)) (ch a)
    rw [hB, hB, S2, sum_comm]; /-> ⊢ ∑ y ∈ range 214, ∑ x ∈ range 214, tg g x y * ((V4 1 (ch a) (ch c)) (orb 0 x)) (orb 0 y) = S2 214 (tg g) fun p q => ((V4 1 (ch c) (ch a)) (orb 0 p)) (orb 0 q) -/ exact sc2 fun p _ q _ => by rw [V4_swap, tg, tg, h.2]; /-> p : ℕ;  x✝¹ : p ∈ range 214;  q : ℕ;  x✝ : q ∈ range 214  ⊢ lw (g % 15) * (tS (g / 15) (lq (g % 15)) (lq (g % 15)) q p + tS (g / 15) (lq (g % 15)) (lq (g % 15)) p q) / 2 * … = lw (g % 15) * (tS (g / 15) (lq (g % 15)) (lq (g % 15)) p q + tS (g / 15) (lq (g % 15)) (lq (g % 15)) q p) / 2 * (fun p q => ((V4 1 (ch c) (ch a)) (orb 0 p)) (orb 0 q)) p q -/ ring
  have k4 g p q : Ap (K4 g p q) (S2 214 (tg g) (R4 p q)) (oc_nu p * oc_nu q * b2_nu g) 16200 := by
    rw [K4]; refine (O p ((B g).flip (orb 0 q)) (oc_nu q * b2_nu g) 14700 (by norm_num) fun a ha => ?_).mono (hB ..).symm (by ring) (by norm_num)
    --> a : ℕ;  ha : a < 214
    --> ⊢ Ap (K3 g q a) (((B g).flip (orb 0 q)) (ch a)) (pns 1 a * (oc_nu q * b2_nu g)) 14700
    rw [K3]; /-> ⊢ Ap (oc_pad q + ∑ d ∈ range 214, sm (oc_f (q * 214 + d)) (K2 g a d)) (((B g).flip (orb 0 q)) (ch a)) (pns 1 a * (oc_nu q * b2_nu g)) 14700 -/ exact (O q (B g (ch a)) (pns 1 a * b2_nu g) 13200 (by norm_num) fun c hc => (k2 g a ha c hc).mono rfl (by ring) le_rfl).mono rfl (by ring) (by norm_num)
  have mix {m k} (a : m < nP) (b : ¬ k < nP) : Ap (gtp x (k-nP) m) (P4 214 R4 (Bm m) (tx x (Bm k))) (gnu m * gnu k) 16200 := by
    rw [gtp, tx, gnu, gnu, if_pos a, if_neg b, show Bm k = tg (k-nP) from if_neg b]; split_ifs
    --> h✝ : x = 0
    --> ⊢ Ap (K4 (k - nP) (Numerics.lp m) (lq m)) (((P4 214 R4) (Bm m)) (tg (k - nP))) (oc_nu (Numerics.lp m) * oc_nu (lq m) * b2_nu (k - nP)) 16200
    · rw [P4_S2, Bm_unit hF a]; /-> ⊢ Ap … (S2 214 (tg (k - nP)) (R4 (Numerics.lp m) (lq m))) … 16200 -/ exact k4 ..
    --> h✝ : ¬x = 0
    --> ⊢ Ap (K4 (k - nP) (lq m) (Numerics.lp m)) (((P4 214 R4) (Bm m)) (tp (tg (k - nP)))) (oc_nu (Numerics.lp m) * oc_nu (lq m) * b2_nu (k - nP)) 16200
    · rw [← Rq_tp, P4_S2, S2_tp, Bm_unit hF a]; /-> ⊢ Ap … (tp (fun p q => S2 214 (tg (k - nP)) (R4 p q)) (Numerics.lp m) (lq m)) … 16200 -/ exact (k4 ..).mono rfl (by ring) le_rfl
  rw [ggn]; by_cases a : m < nP <;> by_cases b : k < nP <;> simp only [a, b, if_true, if_false]
  --> a : m < nP;  b : k < nP
  --> ⊢ Ap (if x = 0 then rel (Numerics.lp m) (Numerics.lp k) (lq m) (lq k) else rel (Numerics.lp m) (lq k) (lq m) (Numerics.lp k)) … (gnu m * gnu k) 16200
  · rw [P4_S2, Bm_unit hF a, gnu, gnu, if_pos a, if_pos b, tx]; split_ifs
    --> h✝ : x = 0
    --> ⊢ Ap (rel (Numerics.lp m) (Numerics.lp k) (lq m) (lq k)) (S2 214 (Bm k) (R4 (Numerics.lp m) (lq m))) (oc_nu (Numerics.lp m) * oc_nu (lq m) * (oc_nu (Numerics.lp k) * oc_nu (lq k))) 16200
    · rw [Bm_unit hF b]; /-> ⊢ Ap … (R4 (Numerics.lp m) (lq m) (Numerics.lp k) (lq k)) … 16200 -/ exact rl (hF.rok m a k b).1
    --> h✝ : ¬x = 0
    --> ⊢ Ap (rel (Numerics.lp m) (lq k) (lq m) (Numerics.lp k)) (S2 214 (tp (Bm k)) (R4 (Numerics.lp m) (lq m))) (oc_nu (Numerics.lp m) * oc_nu (lq m) * (oc_nu (Numerics.lp k) * oc_nu (lq k))) 16200
    · rw [S2_tp, Bm_unit hF b]; /-> ⊢ Ap … (tp (R4 (Numerics.lp m) (lq m)) (Numerics.lp k) (lq k)) … 16200 -/ exact (rl (hF.rok m a k b).2).mono rfl (by ring) le_rfl
  --> a : m < nP;  b : ¬k < nP
  --> ⊢ Ap (gtp x (k - nP) m) (((P4 214 R4) (Bm m)) (tx x (Bm k))) (gnu m * gnu k) 16200
  · exact mix a b
  --> a : ¬m < nP;  b : k < nP
  --> ⊢ Ap (gtp x (m - nP) k) (((P4 214 R4) (Bm m)) (tx x (Bm k))) (gnu m * gnu k) 16200
  · exact (mix b a).mono (by unfold tx; split_ifs; exacts [Rq_comm .., by rw [Rq_comm, Rq_tp]]) (mul_comm _ _) le_rfl
  --> a : ¬m < nP;  b : ¬k < nP
  --> ⊢ Ap (K5 x (m - nP) (k - nP)) (((P4 214 R4) (Bm m)) (tx x (Bm k))) (gnu m * gnu k) 16200
  · rw [Rq_comm, P4_S2, K5]; simp only [gnu, Bm, a, b, if_false, tx]; split_ifs
    --> h✝ : x = 0
    --> ⊢ Ap (b2_pad (k - nP) + ∑ x ∈ range 214, sm (b2_f ((k - nP) * 214 + x)) (b1_pad ((k - nP) * 214 + x) + ∑ x_1 ∈ range 214, sm (b1_f (((k - nP) * 214 + x) * 214 + x_1)) (K2 (m - nP) x x_1))) (S2 214 (tg (k - nP)) fun p q => S2 214 (tg (m - nP)) (R4 p q)) (b2_nu (m - nP) * b2_nu (k - nP)) 16200
    · exact (T (k-nP) (B (m-nP)) (r2 _).pos (k2 (m-nP)) (by norm_num)).mono (by simp only [hB]; rfl) (by ring) (by norm_num)
    --> h✝ : ¬x = 0
    --> ⊢ Ap (b2_pad (k - nP) + ∑ x ∈ range 214, sm (b2_f ((k - nP) * 214 + x)) (b1_pad ((k - nP) * 214 + x) + ∑ x_1 ∈ range 214, sm (b1_f (((k - nP) * 214 + x) * 214 + x_1)) (K2 (m - nP) x_1 x))) (S2 214 (tp (tg (k - nP))) fun p q => S2 214 (tg (m - nP)) (R4 p q)) (b2_nu (m - nP) * b2_nu (k - nP)) 16200
    · exact (T (k-nP) (B (m-nP)).flip (r2 (m-nP)).pos (fun b hb d hd => (k2 (m-nP) d hd b hb).mono rfl (by ring) le_rfl) (by norm_num)).mono (by simp only [S2_tp, LinearMap.flip_apply, hB]; rfl) (by ring) (by norm_num)
lemma baz1 {s} (hs : s < 2) {e} (he : e < 2) (z : ℕ → ℝ) : ∃ b : Mx, ∀ v : Mx, (∀ m < nP, v (lp m) (lq m) = z m) →
    Qf nP (Baz s e) z z + 2 * ∑ m ∈ range 15, z m * S2 214 (tg (s*15+m)) v ≤ 2 * S2 214 b v - 2 * (P4 214 R4 b b + sgn e * P4 214 R4 b (tp b)) := by
  obtain ⟨w, hw⟩ : ∃ w : ℕ → ℝ, w = fun μ => ∑ m ∈ range nP, z m * YY e (col s m) μ := ⟨_, rfl⟩
  refine ⟨∑ μ ∈ range nG, w μ • Bm μ, fun v hv => ?_⟩
  --> v : Mx;  hv : ∀ m < nP, v (Numerics.lp m) (lq m) = z m
  --> ⊢ … ≤ 2 * S2 214 (∑ μ ∈ range nG, w μ • Bm μ) v - 2 * (((P4 214 R4) (∑ μ ∈ range nG, w μ • Bm μ)) (∑ μ ∈ range nG, w μ • Bm μ) + sgn e * ((P4 214 R4) (∑ μ ∈ range nG, w μ • Bm μ)) (tp (∑ μ ∈ range nG, w μ • Bm μ)))
  have sy i j : Rb e i j = Rb e j i := by
    by_cases h : i = j; /-> h : i = j -/ · rw [h]
    --> h : ¬i = j
    simp only [Rb, h, Ne.symm h, if_false, max_comm i, min_comm i, mul_comm (gnu i)]
  have gg x {m k} (a : m < nG) (b : k < nG) : Ap (ggn x (max m k) (min m k)) (P4 214 R4 (Bm m) (tx x (Bm k))) (gnu m * gnu k) 16200 := by
    rcases le_total k m with l | l
    --> l : k ≤ m
    · rw [max_eq_left l, min_eq_right l]; /-> ⊢ Ap (ggn x m k) (((P4 214 R4) (Bm m)) (tx x (Bm k))) (gnu m * gnu k) 16200 -/ exact ggn_ok hF x a b
    --> l : m ≤ k
    · rw [max_eq_right l, min_eq_left l]; /-> ⊢ Ap (ggn x k m) (((P4 214 R4) (Bm m)) (tx x (Bm k))) (gnu m * gnu k) 16200 -/ exact (ggn_ok hF x b a).mono (by unfold tx; split_ifs; exacts [Rq_comm .., by rw [Rq_comm, Rq_tp]]) (mul_comm _ _) le_rfl
  have A : 2 * (P4 214 R4 (∑ μ ∈ range nG, w μ • Bm μ) (∑ μ ∈ range nG, w μ • Bm μ) + sgn e * P4 214 R4 (∑ μ ∈ range nG, w μ • Bm μ) (tp (∑ μ ∈ range nG, w μ • Bm μ))) ≤ Qf nG (Rb e) w w := by
    refine le_of_eq_of_le ?_ (Qf_err (G := fun m k => 2 * (P4 214 R4 (Bm m) (Bm k) + sgn e * P4 214 R4 (Bm m) (tp (Bm k)))) (H := fun m k => 2 * (dec (ggn 0 (max m k) (min m k)) + sgn e * dec (ggn 1 (max m k) (min m k))) * (gnu m * gnu k))
      (ε := 0.0000000000000072) gnu gwt (by norm_num) (fun m h => (hF.rb m h).1) (fun m a k b => ?_) w)
    --> ⊢ … = Qf nG (fun m k => 2 * (((P4 214 R4) (Bm m)) (Bm k) + sgn e * ((P4 214 R4) (Bm m)) (tp (Bm k)))) w w
    · simp only [map_sum (P4 _ _), LinearMap.sum_apply]; simp only [map_sum, map_smul, LinearMap.smul_apply, smul_eq_mul, mul_sum, ← sum_add_distrib]; /-> ⊢ ∑ x ∈ range nG, ∑ i ∈ range nG, 2 * (w i * (w x * ((P4 214 R4) (Bm x)) (Bm i)) + sgn e * (w i * (w x * ((P4 214 R4) (Bm x)) (tp (Bm i))))) = … -/ exact sc2 fun _ _ _ _ => by ring
    --> m : ℕ;  a : m < nG;  k : ℕ;  b : k < nG
    --> ⊢ |2 * (((P4 214 R4) (Bm m)) (Bm k) + sgn e * ((P4 214 R4) (Bm m)) (tp (Bm k))) - 2 * (dec (ggn 0 (max m k) (min m k)) + sgn e * dec (ggn 1 (max m k) (min m k))) * (gnu m * gnu k)| ≤ 72e-16 * (gnu m * gnu k)
    obtain ⟨u1, u2⟩ := abs_le.1 (gg 0 a b).dec; obtain ⟨v1, v2⟩ := abs_le.1 (gg 1 a b).dec; have p := (gg 0 a b).p
    --> u1 : -(16200 / 2 ^ 63 * (gnu m * gnu k)) ≤ ((P4 214 R4) (Bm m)) (tx 0 (Bm k)) - dec (ggn 0 (max m k) (min m k)) * (gnu m * gnu k)
    --> u2 : ((P4 214 R4) (Bm m)) (tx 0 (Bm k)) - dec (ggn 0 (max m k) (min m k)) * (gnu m * gnu k) ≤ 16200 / 2 ^ 63 * (gnu m * gnu k)
    --> v1 : -(16200 / 2 ^ 63 * (gnu m * gnu k)) ≤ ((P4 214 R4) (Bm m)) (tx 1 (Bm k)) - dec (ggn 1 (max m k) (min m k)) * (gnu m * gnu k)
    --> v2 : ((P4 214 R4) (Bm m)) (tx 1 (Bm k)) - dec (ggn 1 (max m k) (min m k)) * (gnu m * gnu k) ≤ 16200 / 2 ^ 63 * (gnu m * gnu k)
    --> p : 0 < gnu m * gnu k
    simp only [tx, if_true, one_ne_zero, if_false] at u1 u2 v1 v2; rw [sgn, abs_le]; /-> u1 : -(16200 / 2 ^ 63 * (gnu m * gnu k)) ≤ ((P4 214 R4) (Bm m)) (Bm k) - …;  u2 : ((P4 214 R4) (Bm m)) (Bm k) - … ≤ 16200 / 2 ^ 63 * (gnu m * gnu k);  v1 : -(16200 / 2 ^ 63 * (gnu m * gnu k)) ≤ ((P4 214 R4) (Bm m)) (tp (Bm k)) - …;  v2 : ((P4 214 R4) (Bm m)) (tp (Bm k)) - … ≤ 16200 / 2 ^ 63 * (gnu m * gnu k)  ⊢ (long) -/ split_ifs <;> constructor <;> linarith
  rw [hw, Qf_comb, ← hw] at A
  --> A : … ≤ Qf nP (fun k l => Qf nG (Rb e) (YY e (col s k)) (YY e (col s l))) z z
  have r i : Row nG (yr_w i) (yr_nu i) (yr_pad i) fun d => yr_f (i*nG+d) := ⟨rfl, rfl, fun d h => by rw [yr_f, dm1 i h, dm2 i h]⟩
  have ng : (nG:ℝ) ≤ 2000 := mod_cast hF.ng
  have cl {m} (h : m < nP) : col s m < nG := by unfold col nG; /-> ⊢ (if m < 15 then nP + (s * 15 + m) else m) < nP + 30 -/ split_ifs <;> omega
  have Y {m k} (a : m < nG) (b : k < nG) : |Qf nG (Rb e) (YY e m) (YY e k) - Y2 e m k| ≤ 0.000000000013 * (yr_nu (e*nG+m) * yr_nu (e*nG+k)) ∨ m < k := or_iff_not_imp_right.2 fun l => by
    --> m k : ℕ;  a : m < nG;  b : k < nG;  l : ¬m < k
    --> ⊢ |Qf nG (Rb e) (YY e m) (YY e k) - Y2 e m k| ≤ 13e-12 * (yr_nu (e * nG + m) * yr_nu (e * nG + k))
    have := ((r (e*nG+m)).dot (c := YY e m) (V := fun d => Y1 ((e*nG+k)*nG+d)) (y := fun d => ∑ c ∈ range nG, YY e k c * Rb e d c) (t := fun _ => yr_nu (e*nG+k) * 4096) (e := 1+7*nG+1) (s := yr_nu (e*nG+k) * 4096)
      (mul_pos (r _).pos (by norm_num)) (fun d hd => by
        --> d : ℕ;  hd : d < nG
        --> ⊢ Ap (Y1 ((e * nG + k) * nG + d)) (∑ c ∈ range nG, YY e k c * Rb e d c) (yr_nu (e * nG + k) * 4096) (1 + 7 * ↑nG + 1)
        simp only [Y1, dm1 _ hd, dm2 _ hd, dm1 _ b]
        --> ⊢ Ap (yr_pad (e * nG + k) + ∑ x ∈ range nG, sm (yr_f ((e * nG + k) * nG + x)) (Rf ((e * nG + d) * nG + x))) … (yr_nu (e * nG + k) * 4096) (1 + 7 * ↑nG + 1)
        refine (r _).dot (t := fun _ => 4096) (by norm_num) (fun c hc => ?_) (fun _ _ => by rw [yr_w, dm1 _ b, dm2 _ b]) zero_le_one (by norm_num)
        --> c : ℕ;  hc : c < nG  ⊢ Ap (Rf ((e * nG + d) * nG + c)) (Rb e d c) 4096 1
        rw [Rf, dm1 _ hc, dm2 _ hc, dm1 _ hd, dm2 _ hd, sym_mm (F := Rh e) (G := fun m k => fix ((Rb e m k / 4096 + 1) / 2)) (fun a b => by rw [sy]) (if_pos min_le_max)]; /-> ⊢ Ap (fix ((Rb e d c / 4096 + 1) / 2)) (Rb e d c) 4096 1 -/ exact .fix (by norm_num) ((hF.rb d hd).2 e he c hc))
      (fun _ _ => by rw [yr_w, dm1 _ a, dm2 _ a]) (by positivity) (by linarith)).dec
    --> this : |∑ d ∈ range nG, YY e m d * ∑ c ∈ range nG, YY e k c * Rb e d c - dec (yr_pad (e * nG + m) + ∑ d ∈ range nG, sm (yr_f ((e * nG + m) * nG + d)) (Y1 ((e * nG + k) * nG + d))) * (yr_nu (e * nG + m) * (yr_nu (e * nG + k) * 4096))| ≤ (1 + 7 * ↑nG + 1 + 7 * ↑nG + 1) / 2 ^ 63 * (yr_nu (e * nG + m) * (yr_nu (e * nG + k) * 4096))
    simp only [Y2, if_pos (not_lt.1 l), ← Qf_in, mul_comm (Rb _ _ _)]
    --> ⊢ |∑ x ∈ range nG, YY e m x * ∑ x_1 ∈ range nG, YY e k x_1 * Rb e x x_1 - dec (yr_pad (e * nG + m) + ∑ d ∈ range nG, sm (yr_f ((e * nG + m) * nG + d)) (Y1 ((e * nG + k) * nG + d))) * (yr_nu (e * nG + m) * (yr_nu (e * nG + k) * 4096))| ≤ …
    refine this.trans ?_; /-> ⊢ (1 + 7 * ↑nG + 1 + 7 * ↑nG + 1) / 2 ^ 63 * … ≤ … -/ nlinarith [mul_pos (r (e*nG+m)).pos (r (e*nG+k)).pos]
  have B := Qf_err (n := nP) (G := fun m k => Qf nG (Rb e) (YY e (col s m)) (YY e (col s k))) (H := fun m k => Y2 e (max (col s m) (col s k)) (min (col s m) (col s k))) (ε := 0.000000000013)
    (fun m => yr_nu (e*nG+col s m)) (fun _ => 1) (by norm_num) (by simp) (fun m a k b => by
      --> m : ℕ;  a : m < nP;  k : ℕ;  b : k < nP
      --> ⊢ |Qf nG (Rb e) (YY e (col s m)) (YY e (col s k)) - Y2 e (max (col s m) (col s k)) (min (col s m) (col s k))| ≤ 13e-12 * (yr_nu (e * nG + col s m) * yr_nu (e * nG + col s k))
      rcases le_total (col s k) (col s m) with l | l
      --> l : col s k ≤ col s m
      · rw [max_eq_left l, min_eq_right l]; /-> ⊢ |… - Y2 e (col s m) (col s k)| ≤ … -/ exact (Y (cl a) (cl b)).resolve_right l.not_gt
      --> l : col s m ≤ col s k
      · rw [max_eq_right l, min_eq_left l, Qf_tr, Qf_cg (H := Rb e) fun i _ j _ => sy j i, mul_comm (yr_nu _)]; exact (Y (cl b) (cl a)).resolve_right l.not_gt) z
  --> B : Qf nP (fun m k => Qf nG (Rb e) (YY e (col s m)) (YY e (col s k))) z z ≤ Qf nP (fun i j => Y2 e (max (col s i) (col s j)) (min (col s i) (col s j)) + if i = j then (13e-12 * ∑ k ∈ range nP, 1) * yr_nu (e * nG + col s i) ^ 2 / 1 else 0) z z
  simp only [sum_const, card_range, nsmul_eq_mul, mul_one, div_one] at B
  --> B : … ≤ Qf nP (fun i j => … + if i = j then 13e-12 * ↑nP * yr_nu (e * nG + col s i) ^ 2 else 0) z z
  have C : S2 214 (∑ μ ∈ range nG, w μ • Bm μ) v = Qf nP (fun m k => Y0 e (col s m) k) z z + ∑ m ∈ range 15, z m * S2 214 (tg (s*15+m)) v := by
    have : (∑ μ ∈ range nG, w μ • Bm μ) = fun p q => ∑ μ ∈ range nG, w μ * Bm μ p q := by ext; /-> ⊢ (∑ μ ∈ range nG, w μ • Bm μ) x✝¹ x✝ = ∑ μ ∈ range nG, w μ * Bm μ x✝¹ x✝ -/ simp
    rw [this, S2_sum]; simp only [S2_mul, hw, lin_comb]; simp only [show nG = nP + 30 from rfl, sum_range_add _ nP 30, mul_add, sum_add_distrib, ← Qf_in]
    --> ⊢ ∑ x ∈ range nP, z x * ∑ x_1 ∈ range nP, YY e (col s x) x_1 * S2 214 (Bm x_1) v + ∑ x ∈ range nP, z x * ∑ x_1 ∈ range 30, YY e (col s x) (nP + x_1) * S2 214 (Bm (nP + x_1)) v = ∑ i ∈ range nP, z i * ∑ j ∈ range nP, Y0 e (col s i) j * z j + …
    refine congrArg₂ _ (sum_congr rfl fun m _ => congrArg _ (sum_congr rfl fun k h => ?_)) (sum_g hF.lst.1 fun m h => ?_)
    --> m : ℕ;  x✝ : m ∈ range nP;  k : ℕ;  h : k ∈ range nP
    --> ⊢ YY e (col s m) k * S2 214 (Bm k) v = Y0 e (col s m) k * z k
    · rw [mem_range] at h; /-> h : k < nP -/ rw [YY, if_pos h, Bm_unit hF h, hv k h]
    --> m : ℕ;  h : m < nP
    --> ⊢ z m * ∑ x ∈ range 30, YY e (col s m) (nP + x) * S2 214 (Bm (nP + x)) v = if m < 15 then z m * S2 214 (tg (s * 15 + m)) v else 0
    unfold col; split_ifs with k
    --> k : m < 15
    --> ⊢ z m * ∑ x ∈ range 30, YY e (nP + (s * 15 + m)) (nP + x) * S2 214 (Bm (nP + x)) v = z m * S2 214 (tg (s * 15 + m)) v
    · simp [YY, kd, Bm, show s*15+m < 30 by omega]
    --> k : ¬m < 15  ⊢ z m * ∑ x ∈ range 30, YY e m (nP + x) * S2 214 (Bm (nP + x)) v = 0
    · rw [sum_eq_zero fun i _ => by rw [YY, if_neg (by omega), kd, if_neg (by omega), zero_mul], mul_zero]
  unfold Baz; rw [Qf_sub, Qf_mul, C]; /-> ⊢ 2 * Qf nP (fun m => Y0 e (col s m)) z z - Qf nP (fun m k => Y2 e (max (col s m) (col s k)) (min (col s m) (col s k)) + if m = k then 13e-12 * ↑nP * yr_nu (e * nG + col s m) ^ 2 else 0) z z + … ≤ 2 * (Qf nP (fun m k => Y0 e (col s m) k) z z + ∑ m ∈ range 15, z m * S2 214 (tg (s * 15 + m)) v) - … -/ linarith
end
end Z
end

/-! ## Z2 -/
noncomputable section
open MeasureTheory Finset Real Filter Topology
set_option maxHeartbeats 400000
set_option maxRecDepth 3000
set_option allowUnsafeReducibility true
attribute [local irreducible] Finset.range Finset.sum
open Numerics (psd boys)
namespace Z
open Numerics
lemma dm1' {n d : ℕ} (i : ℕ) (h : d ∈ range n) : (i*n+d)/n = i := dm1 i (mem_range.1 h)
lemma dm2' {n d : ℕ} (i : ℕ) (h : d ∈ range n) : (i*n+d)%n = d := dm2 i (mem_range.1 h)
lemma unflat (I J : ℕ) (Z : Mx) (K : ℕ → ℕ → Mx) : ∑ i ∈ range (I*J), ∑ j ∈ range (I*J), Z i j * K (i/J) (i%J) (j/J) (j%J) =
    ∑ p ∈ range I, ∑ q ∈ range J, ∑ r ∈ range I, ∑ s ∈ range J, Z (p*J+q) (r*J+s) * K p q r s := by
  simp only [sum_dm]; /-> ⊢ ∑ i ∈ range I, ∑ j ∈ range J, ∑ i_1 ∈ range I, ∑ j_1 ∈ range J, Z (i * J + j) (i_1 * J + j_1) * K ((i * J + j) / J) ((i * J + j) % J) ((i_1 * J + j_1) / J) ((i_1 * J + j_1) % J) = … -/ exact sc2 fun p _ q a => sc2 fun r _ s b => by rw [dm1' _ a, dm2' _ a, dm1' _ b, dm2' _ b]
lemma S2_pj {J} (h : J ≤ 214) (γ) : S2 214 (pj J) γ = ∑ q ∈ range J, γ q q := sum_g h fun p a => by by_cases k : p < J <;> simp [pj, k, a]
lemma S4_pj {J} (h : J ≤ 214) (Z : Mx) (D) : S4 214 (fun p q r s => Z p r * pj J q s) D = S2 214 Z fun p r => ∑ q ∈ range J, D p q r q := by
  refine sum_congr rfl fun p _ => ?_; rw [sum_comm]; refine sum_congr rfl fun r _ => ?_
  --> p : ℕ;  x✝¹ : p ∈ range 214;  r : ℕ;  x✝ : r ∈ range 214
  --> ⊢ ∑ x ∈ range 214, ∑ s ∈ range 214, (fun p q r s => Z p r * pj J q s) p x r s * D p x r s = Z p r * (fun p r => ∑ q ∈ range J, D p q r q) p r
  beta_reduce; rw [← S2_pj h (fun q s => D p q r s), ← S2_mul]; /-> ⊢ ∑ x ∈ range 214, ∑ s ∈ range 214, Z p r * pj J x s * D p x r s = S2 214 (fun p_1 q => Z p r * pj J p_1 q) fun q s => D p q r s -/ rfl
lemma sum_dl {n p} (h : p ∈ range n) (f : ℕ → ℝ) : ∑ q ∈ range n, dl p q * f q = f p := by simp [dl, mem_range.1 h]
lemma c13 (I J : ℕ) (Z : ℕ → ℕ → Mx) (g : Mx) : ∑ p ∈ range I, ∑ q ∈ range J, ∑ r ∈ range I, ∑ s ∈ range J, Z p q r s * (dl p r * g q s) = ∑ q ∈ range J, ∑ s ∈ range J, (∑ p ∈ range I, Z p q p s) * g q s := by
  simp only [sum_mul]; rw [sum3 (f := fun q s p => Z p q p s * g q s)]; refine sc2 fun p a q _ => ?_; rw [sum_comm]; /-> p : ℕ;  a : p ∈ range I;  q : ℕ;  x✝ : q ∈ range J  ⊢ ∑ y ∈ range J, ∑ x ∈ range I, Z p q x y * (dl p x * g q y) = ∑ j ∈ range J, Z p q p j * g q j -/ simp [dl, mem_range.1 a]
lemma contr (n : ℕ) (Z : ℕ → ℕ → Mx) (a b c d : Mx) (x y : ℝ) : S4 n Z (fun p q r s => dl p r * a q s + dl q r * b p s + dl p s * c q r + dl q s * d p r + (x * (dl p r * dl q s) - y * (dl q r * dl p s))) =
    S2 n (fun q s => ∑ p ∈ range n, Z p q p s) a + S2 n (fun p s => ∑ q ∈ range n, Z p q q s) b + S2 n (fun q r => ∑ p ∈ range n, Z p q r p) c + S2 n (fun p r => ∑ q ∈ range n, Z p q r q) d
    + ∑ p ∈ range n, ∑ q ∈ range n, (x * Z p q p q - y * Z p q q p) := by
  simp only [S4, mul_add, sum_add_distrib, S2]; refine congrArg₂ _ (congrArg₂ _ (congrArg₂ _ (congrArg₂ _ (c13 ..) ?_) ?_) ?_) ?_
  --> ⊢ ∑ x ∈ range n, ∑ x_1 ∈ range n, ∑ x_2 ∈ range n, ∑ x_3 ∈ range n, Z x x_1 x_2 x_3 * (dl x_1 x_2 * b x x_3) = ∑ x ∈ range n, ∑ x_1 ∈ range n, (∑ q ∈ range n, Z x q q x_1) * b x x_1
  · rw [sum_comm]; /-> ⊢ ∑ y ∈ range n, ∑ x ∈ range n, ∑ x_1 ∈ range n, ∑ x_2 ∈ range n, Z x y x_1 x_2 * (dl y x_1 * b x x_2) = … -/ exact c13 n n (fun q p r s => Z p q r s) b
  --> ⊢ ∑ x ∈ range n, ∑ x_1 ∈ range n, ∑ x_2 ∈ range n, ∑ x_3 ∈ range n, Z x x_1 x_2 x_3 * (dl x x_3 * c x_1 x_2) = ∑ x ∈ range n, ∑ x_1 ∈ range n, (∑ p ∈ range n, Z p x x_1 p) * c x x_1
  · rw [sc2 fun _ _ _ _ => sum_comm]; /-> ⊢ ∑ i ∈ range n, ∑ j ∈ range n, ∑ y ∈ range n, ∑ x ∈ range n, Z i j x y * (dl i y * c j x) = … -/ exact c13 n n (fun p q s r => Z p q r s) c
  --> ⊢ ∑ x ∈ range n, ∑ x_1 ∈ range n, ∑ x_2 ∈ range n, ∑ x_3 ∈ range n, Z x x_1 x_2 x_3 * (dl x_1 x_3 * d x x_2) = ∑ x ∈ range n, ∑ x_1 ∈ range n, (∑ q ∈ range n, Z x q x_1 q) * d x x_1
  · rw [sum_comm, sc2 fun _ _ _ _ => sum_comm]; /-> ⊢ ∑ i ∈ range n, ∑ j ∈ range n, ∑ y ∈ range n, ∑ x ∈ range n, Z j i x y * (dl i y * d j x) = … -/ exact c13 n n (fun q p s r => Z p q r s) d
  --> ⊢ ∑ x_1 ∈ range n, ∑ x_2 ∈ range n, ∑ x_3 ∈ range n, ∑ x_4 ∈ range n, Z x_1 x_2 x_3 x_4 * (x * (dl x_1 x_3 * dl x_2 x_4) - y * (dl x_2 x_3 * dl x_1 x_4)) = …
  · exact sc2 fun p h q k => by simp [dl, mul_sub, mem_range.1 h, mem_range.1 k]; /-> p : ℕ;  h : p ∈ range n;  q : ℕ;  k : q ∈ range n  ⊢ Z p q p q * x - Z p q q p * y = x * Z p q p q - y * Z p q q p -/ ring
section
variable (hF : Facts) {m : ℕ} (l : 214 ≤ m) {γ : Mx} {D : ℕ → ℕ → Mx} (R : RDM m γ D) {s : ℕ} (hs : s < 2)
include hF l R hs
lemma famG {k} (hk : k < 2) : 0 ≤ Zb s k (gI k * gJ k) + S2 214 (Numerics.G2 s k) γ + S4 214 (G4 s k) D := by
  have := hF.zq.1; have := hF.par.2.1
  --> this✝ : nL ≤ nA;  this : nA ≤ 214
  have hI : gI k ≤ 214 := by unfold gI; /-> ⊢ (if k = 0 then nL else 5) ≤ 214 -/ split_ifs <;> omega
  have hJ : gJ k ≤ 214 := by unfold gJ; /-> ⊢ (if k = 0 then nL else 214) ≤ 214 -/ split_ifs <;> omega
  obtain ⟨a, b⟩ := hF.zg s hs k hk
  --> a : psd (gI k * gJ k + 1) fun i j => if j = gI k * gJ k then Zb s k i else if i = gI k * gJ k then 0 else ZG s k 0 i j
  --> b : psd (gI k * gJ k) fun i j => ZG s k 1 i j
  unfold Numerics.G2 G4 zg; generalize gI k = I, gJ k = J, ZG s k = Z at *
  --> I J : ℕ;  Z : ℕ → ℕ → ℕ → ℝ;  hI : I ≤ 214;  hJ : J ≤ 214
  --> a : psd (I * J + 1) fun i j => if j = I * J then Zb s k i else if i = I * J then 0 else Z 0 i j
  --> b : psd (I * J) fun i j => Z 1 i j
  --> ⊢ 0 ≤ Zb s k (I * J) + S2 214 (fun p q => (if p < J ∧ q < J then ∑ i ∈ range I, (Z 0 (i * J + p) (i * J + q) + Z 1 (i * J + p) (i * J + q)) else 0) + if p < J ∧ q < I then Zb s k (q * J + p) else 0) γ + S4 214 (fun p q r v => (if r < I ∧ p < J ∧ q < I ∧ v < J then Z 0 (r * J + p) (q * J + v) - Z 1 (r * J + p) (q * J + v) / 3 else 0) - if v < I ∧ p < J ∧ q < I ∧ r < J then 2 / 3 * Z 1 (v * J + p) (q * J + r) else 0) D
  have lt {i} (h : i < I*J) : i/J < m := (Nat.div_lt_of_lt_mul (Nat.mul_comm I J ▸ h)).trans_le (hI.trans l)
  have A := R.G0 a (fun i => if i < I*J then i/J else 0) (· % J) (fun i => if i < I*J then 1 else 0) (fun i => if i < I*J then 0 else 1) fun i _ => by split_ifs with h; /-> i : ℕ;  x✝ : i ∈ range (I * J + 1);  h : i < I * J  ⊢ i / J < m -/ exacts [lt h, by omega]
  have B := R.G1 b (· / J) (· % J) fun i h => lt (mem_range.1 h)
  --> B : 0 ≤ ∑ i ∈ range (I * J), ∑ j ∈ range (I * J), Z 1 i j * KG1 γ D (i / J) (i % J) (j / J) (j % J)
  replace A : 0 ≤ ∑ i ∈ range (I*J), ∑ j ∈ range (I*J), Z 0 i j * KG0 γ D (i/J) (i%J) (j/J) (j%J) + ∑ i ∈ range (I*J), Zb s k i * γ (i%J) (i/J) + Zb s k (I*J) := by
    refine A.trans_eq ?_; rw [← sum_add_distrib, sum_range_succ]; refine congrArg₂ _ (sum_congr rfl fun i h => ?_) ?_ <;> rw [sum_range_succ]
    --> i : ℕ;  h : i ∈ range (I * J)  ⊢ (long)
    · rw [mem_range] at h; /-> h : i < I * J  ⊢ (long) -/ exact congrArg₂ _ (sum_congr rfl fun j k => by rw [mem_range] at k; simp [h, k, h.ne, k.ne]) (by simp [h])
    · rw [sum_eq_zero fun j k => by simp [(mem_range.1 k).ne]]; simp
  rw [unflat] at A B; rw [sum_dm, sc2 (f := fun i j => Zb s k (i*J+j) * γ ((i*J+j)%J) ((i*J+j)/J)) fun i _ j h => by rw [dm1' i h, dm2' i h]] at A
  --> B : 0 ≤ ∑ p ∈ range I, ∑ q ∈ range J, ∑ r ∈ range I, ∑ s ∈ range J, Z 1 (p * J + q) (r * J + s) * KG1 γ D p q r s
  --> A : 0 ≤ ∑ p ∈ range I, ∑ q ∈ range J, ∑ r ∈ range I, ∑ s ∈ range J, Z 0 (p * J + q) (r * J + s) * KG0 γ D p q r s + ∑ i ∈ range I, ∑ j ∈ range J, Zb s k (i * J + j) * γ j i + Zb s k (I * J)
  rw [S2_add, S4_sub, S2_g J J ⟨hJ, hJ⟩ (by simp), S2_g J I ⟨hJ, hI⟩ (by simp), S4_g J I I J ⟨hJ, hI, hI, hJ⟩ (by intros; tauto), S4_g J I J I ⟨hJ, hI, hJ, hI⟩ (by intros; /-> a✝³ : p✝ < 214;  a✝² : q✝ < 214;  a✝¹ : r✝ < 214;  a✝ : s✝ < 214  ⊢ s✝ < I ∧ p✝ < J ∧ q✝ < I ∧ r✝ < J ↔ (p✝ < J ∧ q✝ < I) ∧ r✝ < J ∧ s✝ < I -/ tauto),
    sum3 (range J) (range I) (range I), sum_comm (f := fun p q => Zb s k (q*J+p) * γ p q)]
  --> ⊢ 0 ≤ Zb s k (I * J) + (∑ p ∈ range J, ∑ q ∈ range J, (∑ i ∈ range I, …) * γ p q + ∑ y ∈ range I, ∑ x ∈ range J, Zb s k (y * J + x) * γ x y) + (∑ k ∈ range I, ∑ i ∈ range J, ∑ j ∈ range I, ∑ s ∈ range J, (Z 0 (k * J + i) (j * J + s) - Z 1 (k * J + i) (j * J + s) / 3) * D i j k s - ∑ p ∈ range J, ∑ q ∈ range I, ∑ r ∈ range J, ∑ s ∈ range I, 2 / 3 * Z 1 (s * J + p) (q * J + r) * D p q r s)
  have C (f : ℕ → ℕ → Mx) : ∑ p ∈ range J, ∑ q ∈ range I, ∑ r ∈ range J, ∑ s ∈ range I, f p q r s = ∑ s ∈ range I, ∑ p ∈ range J, ∑ q ∈ range I, ∑ r ∈ range J, f p q r s := by
    rw [sum_comm (s := range I)]; /-> ⊢ … = ∑ y ∈ range J, ∑ x ∈ range I, ∑ q ∈ range I, ∑ r ∈ range J, f y q r x -/ exact sum_congr rfl fun _ _ => sum3 ..
  rw [C, ← c13 I J (fun i p j q => Z 0 (i*J+p) (j*J+q) + Z 1 (i*J+p) (j*J+q))]
  --> ⊢ 0 ≤ Zb s k (I * J) + (∑ p ∈ range I, ∑ q ∈ range J, ∑ r ∈ range I, ∑ s ∈ range J, (Z 0 (p * J + q) (r * J + s) + Z 1 (p * J + q) (r * J + s)) * (dl p r * γ q s) + …) + (… - ∑ s ∈ range I, ∑ p ∈ range J, ∑ q ∈ range I, ∑ r ∈ range J, …)
  have G {a b c d e f g : ℝ} (h : 0 ≤ a + b + c) (k : 0 ≤ d) (q : a + d = e + f - g) : 0 ≤ c + (e + b) + (f - g) := by linarith
  refine G A B ?_; simp only [← sum_add_distrib, ← sum_sub_distrib]; exact sc2 fun _ _ _ _ => sc2 fun _ _ _ _ => by rw [KG0, KG1]; /-> x✝⁶ : x✝⁷ ∈ range I;  x✝⁴ : x✝⁵ ∈ range J;  x✝² : x✝³ ∈ range I;  x✝ : x✝¹ ∈ range J  ⊢ (long) -/ ring
lemma famQ : 0 ≤ Q0 s + S2 214 (Q2 s) γ + S4 214 (Q4 s) D := by
  have h := hF.zq.1.trans hF.par.2.1
  --> h : nL ≤ 214
  have A := R.Q (hF.zq.2 s hs) (· / nL) (· % nL) fun i a => by
    --> i : ℕ;  a : i ∈ range (nL * nL)  ⊢ i / nL < m ∧ i % nL < m
    have b := Nat.div_lt_of_lt_mul (mem_range.1 a); /-> b : i / nL < nL -/ exact ⟨b.trans_le (h.trans l), (Nat.mod_lt _ (Nat.zero_lt_of_lt b)).trans_le (h.trans l)⟩
  --> A : 0 ≤ ∑ i ∈ range (nL * nL), ∑ j ∈ range (nL * nL), ZQ s i j * KQ γ D (i / nL) (i % nL) (j / nL) (j % nL)
  rw [unflat] at A; unfold Q2 Q4; rw [S2_g nL nL ⟨h, h⟩ (by simp), S4_g nL nL nL nL ⟨h, h, h, h⟩ (by intros; tauto), sum4, sum_comm (f := fun p q => _ * γ p q)]
  --> A : 0 ≤ ∑ p ∈ range nL, ∑ q ∈ range nL, ∑ r ∈ range nL, ∑ s_1 ∈ range nL, ZQ s (p * nL + q) (r * nL + s_1) * KQ γ D p q r s_1
  --> ⊢ 0 ≤ Q0 s + ∑ y ∈ range nL, ∑ x ∈ range nL, (∑ i ∈ range nL, (zq s i y x i + zq s y i i x - 2 * zq s i y i x - 2 * zq s y i x i)) * γ x y + ∑ k ∈ range nL, ∑ l ∈ range nL, ∑ i ∈ range nL, ∑ j ∈ range nL, zq s k l i j * D i j k l
  have B := contr nL (zq s) (fun q s => -2 * γ s q) (fun p s => γ s p) (fun q r => γ r q) (fun p r => -2 * γ r p) 4 2
  have G {a b c d e f : ℝ} (h : 0 ≤ a) (k : b = c + d) (q : a = b + f) (r : c = e) : 0 ≤ d + e + f := by linarith
  refine G A B ?_ ?_
  --> ⊢ ∑ p ∈ range nL, ∑ q ∈ range nL, ∑ r ∈ range nL, ∑ s_1 ∈ range nL, ZQ s (p * nL + q) (r * nL + s_1) * KQ γ D p q r s_1 = (S4 nL (zq s) fun p q r s => dl p r * (-2 * γ s q) + dl q r * γ s p + dl p s * γ r q + dl q s * (-2 * γ r p) + (4 * (dl p r * dl q s) - 2 * (dl q r * dl p s))) + …
  · simp only [S4, ← sum_add_distrib]; /-> ⊢ … = ∑ x ∈ range nL, ∑ x_1 ∈ range nL, ∑ x_2 ∈ range nL, ∑ x_3 ∈ range nL, (zq s x x_1 x_2 x_3 * (dl x x_2 * (-2 * γ x_3 x_1) + dl x_1 x_2 * γ x_3 x + dl x x_3 * γ x_2 x_1 + dl x_1 x_3 * (-2 * γ x_2 x) + (4 * (dl x x_2 * dl x_1 x_3) - 2 * (dl x_1 x_2 * dl x x_3))) + zq s x x_1 x_2 x_3 * D x_2 x_3 x x_1) -/ exact sc2 fun _ _ _ _ => sc2 fun _ _ _ _ => by rw [KQ, zq]; /-> x✝⁶ : x✝⁷ ∈ range nL;  x✝⁴ : x✝⁵ ∈ range nL;  x✝² : x✝³ ∈ range nL;  x✝ : x✝¹ ∈ range nL  ⊢ (long) -/ ring
  --> ⊢ ((((S2 nL (fun q s_1 => ∑ p ∈ range nL, zq s p q p s_1) fun q s => -2 * γ s q) + S2 nL (fun p s_1 => ∑ q ∈ range nL, zq s p q q s_1) fun p s => γ s p) + S2 nL (fun q r => ∑ p ∈ range nL, zq s p q r p) fun q r => γ r q) + S2 nL (fun p r => ∑ q ∈ range nL, zq s p q r q) fun p r => -2 * γ r p) = …
  · simp only [S2, sum_mul, ← sum_add_distrib]; /-> ⊢ ∑ x ∈ range nL, ∑ x_1 ∈ range nL, ∑ x_2 ∈ range nL, (zq s x_2 x x_2 x_1 * (-2 * γ x_1 x) + zq s x x_2 x_2 x_1 * γ x_1 x + zq s x_2 x x_1 x_2 * γ x_1 x + zq s x x_2 x_1 x_2 * (-2 * γ x_1 x)) = ∑ x ∈ range nL, ∑ x_1 ∈ range nL, ∑ i ∈ range nL, (zq s i x x_1 i + zq s x i i x_1 - 2 * zq s i x i x_1 - 2 * zq s x i x_1 i) * γ x_1 x -/ exact sc2 fun _ _ _ _ => sum_congr rfl fun _ _ => by ring
lemma famT {k} (hk : k < 3) : 0 ≤ 10 * zk s k + (9 * S2 214 (zt s k) γ - zk s k * S2 214 (pj (tJ k)) γ) - S4 214 (fun p q r v => zt s k p r * pj (tJ k) q v) D := by
  have := hF.par.2.1
  --> this : nA ≤ 214
  have hI : tI k ≤ 214 := by unfold tI; /-> ⊢ (if k = 0 then nA else if k = 1 then 214 else 5) ≤ 214 -/ split_ifs <;> omega
  have hJ : tJ k ≤ 214 := by unfold tJ; /-> ⊢ (if k = 0 then nA else if k = 1 then 5 else 214) ≤ 214 -/ split_ifs <;> omega
  obtain ⟨t0, P⟩ := hF.zt s hs k hk
  --> t0 : 0 ≤ Zt s k;  P : ∀ t < 2, psd (tI k) fun i j => ZT s k t i j
  rw [S2_pj hJ, S4_pj hJ]; unfold zt zk; generalize tI k = I, tJ k = J, ZT s k = Z, Zt s k = t at *
  --> I J : ℕ;  Z : ℕ → ℕ → ℕ → ℝ;  t : ℝ;  hI : I ≤ 214;  hJ : J ≤ 214;  t0 : 0 ≤ t
  --> P : ∀ t < 2, psd I fun i j => Z t i j
  --> ⊢ 0 ≤ 10 * (2 * ∑ p ∈ range I, Z 1 p p + 9 * t) + (9 * S2 214 (fun p r => if p < I ∧ r < I then Z 0 p r - Z 1 p r - t * kd p r else 0) γ - (2 * ∑ p ∈ range I, Z 1 p p + 9 * t) * ∑ q ∈ range J, γ q q) - S2 214 (fun p r => if p < I ∧ r < I then Z 0 p r - Z 1 p r - t * kd p r else 0) fun p r => ∑ q ∈ range J, D p q r q
  rw [S2_g I I ⟨hI, hI⟩ (by simp), S2_g I I ⟨hI, hI⟩ (by simp)]
  --> ⊢ 0 ≤ … + (9 * ∑ p ∈ range I, ∑ q ∈ range I, (Z 0 p q - Z 1 p q - t * kd p q) * γ p q - …) - ∑ p ∈ range I, ∑ q ∈ range I, (Z 0 p q - Z 1 p q - t * kd p q) * ∑ q_1 ∈ range J, D p q_1 q q_1
  have A x : 0 ≤ ∑ p ∈ range I, ∑ r ∈ range I, (Z 0 p r - Z 1 p r - t * kd p r) * D p x r x + (2 * ∑ p ∈ range I, Z 1 p p + 9*t) * γ x x := by
    obtain ⟨ι, S, u, e⟩ := R.ens
    --> ι : Type;  S : Finset ι;  u : ι → ℕ → ℕ → ℝ
    --> e : ∀ (p q r t : ℕ), D p q r t = ∑ k ∈ S, u k p q * u k r t
    have a : 0 ≤ ∑ p ∈ range I, ∑ r ∈ range I, Z 0 p r * D p x r x := by
      simp only [e, mul_sum]; rw [sum3]; /-> ⊢ 0 ≤ ∑ k ∈ S, ∑ i ∈ range I, ∑ j ∈ range I, Z 0 i j * (u k i x * u k j x) -/ exact sum_nonneg fun i _ => (P 0 (by omega) (u i · x)).trans_eq (sc2 fun _ _ _ _ => by ring)
    have b := R.G0 (P 1 (by omega)) id (fun _ => x) (fun _ => 1) (fun _ => 0) fun i h => (mem_range.1 h).trans_le (hI.trans l)
    --> b : 0 ≤ ∑ i ∈ range I, ∑ j ∈ range I, Z 1 i j * (1 * 1 * KG0 γ D (id i) x (id j) x + 1 * 0 * γ x (id i) + 0 * 1 * γ (id j) x + 0 * 0)
    have c := R.G1 (P 1 (by omega)) id (fun _ => x) fun i h => (mem_range.1 h).trans_le (hI.trans l)
    --> c : 0 ≤ ∑ i ∈ range I, ∑ j ∈ range I, Z 1 i j * KG1 γ D (id i) x (id j) x
    have d : ∑ p ∈ range I, ∑ r ∈ range I, dl p r * D p x r x ≤ 9 * γ x x := by
      rw [← R.tr, sum_congr rfl fun p h => (sum_dl h (D p x · x)).trans (R.swap ..)]
      --> ⊢ ∑ p ∈ range I, D x p x p ≤ ∑ q ∈ range m, D x q x q
      exact sum_le_sum_of_subset_of_nonneg (range_mono (hI.trans l)) fun _ _ _ => by rw [e]; /-> x✝¹ : x✝² ∈ range m;  x✝ : x✝² ∉ range I  ⊢ 0 ≤ ∑ k ∈ S, u k x x✝² * u k x x✝² -/ exact sum_nonneg fun _ _ => mul_self_nonneg _
    rw [← sum_congr rfl fun p (h : p ∈ range I) => sum_dl h (Z 1 p)]
    --> ⊢ 0 ≤ … + (2 * ∑ p ∈ range I, ∑ q ∈ range I, dl p q * Z 1 p q + 9 * t) * γ x x
    have G {a b c d e f : ℝ} (_ : 0 ≤ a) (_ : 0 ≤ b) (_ : 0 ≤ c) (h : d ≤ 9 * γ x x) (_ : a + 1/2*b + 3/2*c = e + t*d + 2 * γ x x * f) : 0 ≤ e + (2*f+9*t) * γ x x := by linarith [mul_le_mul_of_nonneg_left h t0]
    refine G a b c d ?_; simp only [mul_sum, ← sum_add_distrib]
    --> ⊢ ∑ x_1 ∈ range I, ∑ x_2 ∈ range I, (Z 0 x_1 x_2 * D x_1 x x_2 x + 1 / 2 * (Z 1 x_1 x_2 * (1 * 1 * KG0 γ D (id x_1) x (id x_2) x + 1 * 0 * γ x (id x_1) + 0 * 1 * γ (id x_2) x + 0 * 0)) + 3 / 2 * (Z 1 x_1 x_2 * KG1 γ D (id x_1) x (id x_2) x)) = ∑ x_1 ∈ range I, ∑ x_2 ∈ range I, ((Z 0 x_1 x_2 - Z 1 x_1 x_2 - t * kd x_1 x_2) * D x_1 x x_2 x + t * (dl x_1 x_2 * D x_1 x x_2 x) + 2 * γ x x * (dl x_1 x_2 * Z 1 x_1 x_2))
    exact sc2 fun p _ r _ => by simp only [KG0, KG1, id, kd_eq]; rw [R.swap x r x p, R.sym r x p x]; /-> p : ℕ;  x✝¹ : p ∈ range I;  r : ℕ;  x✝ : r ∈ range I  ⊢ Z 0 p r * D p x r x + 1 / 2 * (Z 1 p r * (1 * 1 * (dl p r * γ x x + D x r p x) + 1 * 0 * γ x p + 0 * 1 * γ r x + 0 * 0)) + 3 / 2 * (Z 1 p r * (dl p r * γ x x - (D x r p x + 2 * D p x r x) / 3)) = (Z 0 p r - Z 1 p r - t * dl p r) * D p x r x + t * (dl p r * D p x r x) + 2 * γ x x * (dl p r * Z 1 p r) -/ ring
  have B := sum_nonneg fun x (_ : x ∈ Ico J m) => A x
  --> B : 0 ≤ ∑ i ∈ Ico J m, (∑ p ∈ range I, ∑ r ∈ range I, (Z 0 p r - Z 1 p r - t * kd p r) * D p i r i + (2 * ∑ p ∈ range I, Z 1 p p + 9 * t) * γ i i)
  rw [sum_add_distrib, ← sum3] at B; simp only [← mul_sum, sum_Ico_eq_sub _ (hJ.trans l), R.tr, R.tr1] at B
  --> B : 0 ≤ ∑ x ∈ range I, ∑ x_1 ∈ range I, ((Z 0 x x_1 - Z 1 x x_1 - t * kd x x_1) * (9 * γ x x_1) - (Z 0 x x_1 - Z 1 x x_1 - t * kd x x_1) * ∑ i ∈ range J, D x i x_1 i) + (… * 10 - (2 * ∑ p ∈ range I, Z 1 p p + 9 * t) * ∑ i ∈ range J, γ i i)
  simp only [mul_sub, sum_sub_distrib, mul_left_comm _ (9:ℝ), ← mul_sum] at B; /-> B : 0 ≤ 9 * ∑ i ∈ range I, ∑ i_1 ∈ range I, (Z 0 i i_1 - Z 1 i i_1 - t * kd i i_1) * γ i i_1 - ∑ x ∈ range I, ∑ x_1 ∈ range I, … + … -/ linarith
lemma famX {u} (hu : u < 2) (T : T2 (4+u) m γ D) : 0 ≤ tes s u * tf s u * tN u + S2 214 (X2 s u) γ + S4 214 (X4 s u) D +
    2 * ∑ i ∈ range 5, ∑ j ∈ range 5, ∑ a ∈ range 214, ∑ b ∈ range 214, (if i < 4+u ∧ j < 4+u then tT s u i j a b else 0) * D a b i j := by
  obtain ⟨z0, e0, p, w, e, P⟩ := hF.t2 s hs u hu
  --> z0 : 0 ≤ tz s u;  e0 : 0 ≤ tes s u;  p : ∀ i < 4 + u, ∀ j < 4 + u, 0 < tw s u i j ∧ 0 ≤ td s u i j
  --> w : ∀ i < 4 + u, ∑ j ∈ range (4 + u), ((2 - kd i j) * tw s u i j + (1 - kd i j) * tw s u j i) ≤ 2 ∧ ∑ j ∈ range (4 + u), tw s u j i ≤ 2
  --> e : ∀ i < 4 + u, ∑ j ∈ range (4 + u), (2 - kd i j) * (td s u i j + td s u j i) ≤ tes s u * 2
  --> P : psd ((4 + u) * (4 + u)) fun x y => kd (x / (4 + u)) (y / (4 + u)) * kd (x % (4 + u)) (y % (4 + u)) * td s u (x / (4 + u)) (x % (4 + u)) - tO s u (x / (4 + u)) (x % (4 + u)) (y / (4 + u)) (y % (4 + u))
  have h : 4+u ≤ 214 := by omega
  have A := T 214 l (tz s u) z0 nr (tl s u) (tw s u) (td s u) (th s u) (tO s u) (tes s u) (fun _ a _ => if_pos (by omega)) (fun _ _ _ a _ => if_pos (by omega)) p w (fun _ _ _ _ => rfl) (fun x => by
    --> x : ℕ × ℕ → ℝ
    refine (P fun i => x (i/(4+u), i%(4+u))).trans_eq ?_; simp only [sum_dm, sum_product]
    exact sc2 fun i _ j a => sc2 fun k _ l b => by rw [dm1' _ a, dm2' _ a, dm1' _ b, dm2' _ b]; congr 4; simp only [kd, dl, Prod.mk.injEq, ite_zero_mul_ite_zero, mul_one]) e0 e
  have M i j k l a b : ∑ x ∈ range nr, th s u i j x a * th s u k l x b = tM s u i j k l a b := by rw [tM]; split_ifs with z; /-> z : thx s u i j = 0 ∨ thx s u k l = 0  ⊢ ∑ x ∈ range nr, th s u i j x a * th s u k l x b = 0 -/ exacts [by rcases z with z | z <;> simp [th, z], rfl]
  have N i j a b : ∑ x ∈ range nr, tl s u x a * th s u i j x b = tT s u i j a b := by rw [tT]; split_ifs with z; /-> z : thx s u i j = 0  ⊢ ∑ x ∈ range nr, tl s u x a * th s u i j x b = 0 -/ exacts [by simp [th, z], rfl]
  simp only [M, N, ← kd_eq, ← tE1.eq_1, ← tG.eq_1, ← tN.eq_1, ← tf.eq_1] at A
  rw [sum_g2 (a := 4+u) (b := 4+u) (n := 5) (by omega) (by omega) (g := fun i j => ∑ a ∈ range 214, ∑ b ∈ range 214, tT s u i j a b * D a b i j) fun i _ j _ => by split_ifs <;> simp]
  --> ⊢ 0 ≤ … + 2 * ∑ p ∈ range (4 + u), ∑ q ∈ range (4 + u), ∑ a ∈ range 214, ∑ b ∈ range 214, tT s u p q a b * D a b p q
  have K : ∑ i ∈ range (4+u), ∑ j ∈ range (4+u), ∑ k ∈ range (4+u), ∑ l ∈ range (4+u), ∑ a ∈ range 214, ∑ b ∈ range 214, tM s u i j k l a b * KT γ D i j k l a b = S2 214 (tEh s u) γ
      + ∑ a ∈ range 214, ∑ b ∈ range 214, ∑ l ∈ range (4+u), ∑ j ∈ range (4+u), tEX s u l j a b * D a l j b - ∑ a ∈ range 214, ∑ b ∈ range 214, ∑ k ∈ range (4+u), ∑ i ∈ range (4+u), tED s u k i a b * D a k b i := by
    rw [sum5, S2, ← sum_add_distrib, ← sum_sub_distrib]; refine sum_congr rfl fun a _ => ?_
    --> a : ℕ;  x✝ : a ∈ range 214
    --> ⊢ ∑ i ∈ range (4 + u), ∑ j ∈ range (4 + u), ∑ k ∈ range (4 + u), ∑ l ∈ range (4 + u), … = ∑ r ∈ range 214, tEh s u a r * γ a r + … - …
    rw [sum5, ← sum_add_distrib, ← sum_sub_distrib]; refine sum_congr rfl fun b _ => ?_
    --> b : ℕ;  x✝ : b ∈ range 214
    --> ⊢ ∑ i ∈ range (4 + u), ∑ j ∈ range (4 + u), ∑ k ∈ range (4 + u), ∑ l ∈ range (4 + u), … = tEh s u a b * γ a b + … - …
    refine Eq.trans (sc2 fun _ _ _ _ => sc2 fun _ _ _ _ => ?_) ((contr (4+u) (tM s u · · · · a b) (fun j l => 2 * D a l j b) (fun i l => - D a l i b) (fun j k => - D a k j b) (fun i k => - D a k b i) (2 * γ a b) (γ a b)).trans ?_)
    --> x✝⁶ : x✝⁷ ∈ range (4 + u);  x✝⁴ : x✝⁵ ∈ range (4 + u);  x✝² : x✝³ ∈ range (4 + u)
    --> x✝ : x✝¹ ∈ range (4 + u)
    --> ⊢ tM s u x✝⁷ x✝⁵ x✝³ x✝¹ a b * KT γ D x✝⁷ x✝⁵ x✝³ x✝¹ a b = (fun x1 x2 x3 x4 => tM s u x1 x2 x3 x4 a b) x✝⁷ x✝⁵ x✝³ x✝¹ * (fun p q r s => dl p r * (2 * D a s q b) + dl q r * -D a s p b + dl p s * -D a r q b + dl q s * -D a r b p + (2 * γ a b * (dl p r * dl q s) - γ a b * (dl q r * dl p s))) x✝⁷ x✝⁵ x✝³ x✝¹
    · rw [KT]; /-> ⊢ tM s u x✝⁷ x✝⁵ x✝³ x✝¹ a b * (γ a b * (2 * dl x✝⁷ x✝³ * dl x✝⁵ x✝¹ - dl x✝⁵ x✝³ * dl x✝⁷ x✝¹) + 2 * dl x✝⁷ x✝³ * D a x✝¹ x✝⁵ b - dl x✝⁵ x✝³ * D a x✝¹ x✝⁷ b - dl x✝⁷ x✝¹ * D a x✝³ x✝⁵ b - dl x✝⁵ x✝¹ * D a x✝³ b x✝⁷) = … -/ ring
    rw [sum_comm (f := fun l j => tEX s u l j a b * _), sum_comm (f := fun l j => tED s u l j a b * _)]
    simp only [S2, tEh, tEX, tED, sum_mul (a := γ a b), ← sum_add_distrib, ← sum_sub_distrib]; exact sc2 fun _ _ _ _ => by simp only [sum_sub_distrib, ← mul_sum]; /-> x✝² : x✝³ ∈ range (4 + u);  x✝ : x✝¹ ∈ range (4 + u)  ⊢ (long) -/ ring
  rw [K] at A; unfold X2 X4
  rw [S2_sub, S2_add, S2_mul, S2_pj h, S4_sub, S4_add, S4_add, S4_pj h, S4_g (4+u) (4+u) (4+u) (4+u) ⟨h, h, h, h⟩ (by intros; tauto), S4_g 214 (4+u) (4+u) 214 ⟨le_rfl, h, h, le_rfl⟩ (by intros; /-> a✝³ : p✝ < 214;  a✝² : q✝ < 214;  a✝¹ : r✝ < 214;  a✝ : s✝ < 214  ⊢ q✝ < 4 + u ∧ r✝ < 4 + u ↔ (p✝ < 214 ∧ q✝ < 4 + u) ∧ r✝ < 4 + u ∧ s✝ < 214 -/ tauto),
    S4_g 214 (4+u) 214 (4+u) ⟨le_rfl, h, le_rfl, h⟩ (by intros; tauto), sum_congr rfl fun a (_ : a ∈ range 214) => sum3 (range (4+u)) (range (4+u)) (range 214) fun l j b => tEX s u l j a b * D a l j b,
    sum_congr rfl fun a (_ : a ∈ range 214) => sum_comm (s := range (4+u)) (t := range 214) (f := fun k b => ∑ i ∈ range (4+u), tED s u k i a b * D a k b i)]
  have G {a b c d e f g h i j : ℝ} (_ : 0 ≤ a + b + c + tes s u * tf s u * (tN u - d) + (e + f - g) + tf s u * h) (_ : a + tf s u * h = i + j) :
    0 ≤ tes s u * tf s u * tN u + (i + e - tes s u * tf s u * d) + (j + c + f - g) + b := by linarith
  refine G A ?_; simp only [S2, mul_sum (a := tf s u), ← sum_add_distrib]; /-> ⊢ ∑ x ∈ range 214, ∑ x_1 ∈ range 214, (tG s u x x_1 * (((2 + tz s u) * γ x x_1 + ∑ i ∈ range (4 + u), D x i x_1 i) / (tN u + tz s u)) + tf s u * (tE1 s u x x_1 * (tN u * γ x x_1 - ∑ i ∈ range (4 + u), D x i x_1 i))) = ∑ x ∈ range 214, ∑ x_1 ∈ range 214, ((tG s u x x_1 * (2 + tz s u) / (tN u + tz s u) + tf s u * tN u * tE1 s u x x_1) * γ x x_1 + tGP s u x x_1 * ∑ q ∈ range (4 + u), D x q x_1 q) -/ exact sc2 fun _ _ _ _ => by rw [tGP]; ring
end
end Z
end

/-! ## W1 -/
noncomputable section
open MeasureTheory Finset Real Filter Topology
set_option maxHeartbeats 400000
set_option maxRecDepth 3000
set_option allowUnsafeReducibility true
attribute [local irreducible] Finset.range Finset.sum
open Numerics (psd boys)
namespace Z
open Numerics
def Fg (j : ℕ) : Sw := N fT (p3 (fp j))
def Fz (z : ℕ) : Sw := ∑ j ∈ range 12, fc z j • Fg j
def Fc (z : ℕ) : ℝ := (∑ j ∈ range 12, fc z j * ip (N (wT 0) (p3 (fp j))) (wG 0)) / 10
def Fv (z : ℕ) (x : Space) : ℝ := Fz z x - Fc z
def Fm (z : ℕ) : Sw →ₗ[ℝ] Sw := ml (Fz z) - Fc z • .id
lemma Fm_apply (z f x) : Fm z f x = Fv z x * f x := by simp [Fm, Fv, sub_mul]
lemma HI.fv (f g : Sw) : HI v2 (fun p => (∑ z ∈ range 12, (Fv z p.1 * Fv z p.2 + Fv z p.1 ^ 2 / 9)) * (f p.1 * g p.2))
    (∑ z ∈ range 12, (In (Fm z f) * In (Fm z g) + 1/9 * (In (Fm z (Fm z f)) * In g))) := by
  simp only [sum_mul]; /-> ⊢ HI v2 (fun p => ∑ i ∈ range 12, (Fv i p.1 * Fv i p.2 + Fv i p.1 ^ 2 / 9) * (f p.1 * g p.2)) … -/ exact HI.sum _ fun z _ => (((HI.sw _).pr (HI.sw _)).add (((HI.sw _).pr (HI.sw _)).mul _)).cg (fun _ => by simp only [Fm_apply]; ring) rfl
section
variable (hF : Facts)
include hF
lemma wT_pos : 0 < wT 0 ∧ 0 ≤ fH := by
  obtain ⟨c, b⟩ := hF.wpos.2 0 (by omega); obtain ⟨_, _⟩ := b 0 (by omega)
  --> c : 0 ≤ wc 0;  b : ∀ j < 8, 0 < we 0 j ∧ we 0 j < 2 * wa 0;  left✝ : 0 < we 0 0
  --> right✝ : we 0 0 < 2 * wa 0
  have T : 0 < wT 0 := one_div_pos.2 (by linarith)
  exact ⟨T, div_nonneg (div_nonneg c (m0_pos (add_pos T T) 0).le) two_pos.le⟩
lemma W_pos2 (x : X) : 0 ≤ SP fun i j => Wt ‖x i - x j‖ / 2 - Ph (x i) / 9 + Wconst / 90 - fH * ∑ z ∈ range 12, (Fv z (x i) * Fv z (x j) + Fv z (x i) ^ 2 / 9) := by
  obtain ⟨T, H⟩ := wT_pos hF
  --> T : 0 < wT 0;  H : 0 ≤ fH
  have A := DG.bessel (m := 12) (l := fun j => ip (N (wT 0) (p3 (fp j))) (wD 0 x)) (t := ip (wD 0 x) (wD 0 x)) (G := fGr) (fun a => by
    --> a : ℕ → ℝ
    --> ⊢ 2 * ∑ i ∈ range 12, a i * (fun j => (ip (N (wT 0) (p3 (fp j)))) (wD 0 x)) i ≤ (ip (wD 0 x)) (wD 0 x) + Qf 12 fGr a a
    have := ip_nonneg (∑ j ∈ range 12, a j • N (wT 0) (p3 (fp j)) - wD 0 x)
    --> this : 0 ≤ (ip (∑ j ∈ range 12, a j • N (wT 0) (p3 (fp j)) - wD 0 x)) (∑ j ∈ range 12, a j • N (wT 0) (p3 (fp j)) - wD 0 x)
    simp only [map_sub, LinearMap.sub_apply, bil_sum, ip_comm (wD 0 x) (∑ _ ∈ _, _), ip_N T T, p3_d] at this
    simp only [map_sum, LinearMap.sum_apply, map_smul, LinearMap.smul_apply, smul_eq_mul] at this
    --> this : 0 ≤ … - ∑ x_1 ∈ range 12, a x_1 * (ip (N (wT 0) (p3 (fp x_1)))) (wD 0 x) - (∑ x_1 ∈ range 12, a x_1 * (ip (N (wT 0) (p3 (fp x_1)))) (wD 0 x) - (ip (wD 0 x)) (wD 0 x))
    simp only [Qf, fGr, gau_eq]; linarith) fc hF.fc.2 fun _ _ _ _ => rfl
  --> A : ∑ k ∈ range 12, (∑ i ∈ range 12, fc k i * (ip (N (wT 0) (p3 (fp i)))) (wD 0 x)) ^ 2 ≤ (ip (wD 0 x)) (wD 0 x)
  have B z : ∑ j ∈ range 12, fc z j * ip (N (wT 0) (p3 (fp j))) (wD 0 x) = ∑ i, Fv z (x i) := by
    simp only [wD, Fv, map_sub, mul_sub, sum_sub_distrib]; refine congrArg₂ _ ?_ (by simp [Fc]; /-> ⊢ ∑ x ∈ range 12, fc z x * (ip (N (wT 0) (p3 (fp x)))) (wG 0) = 10 * ((∑ j ∈ range 12, fc z j * (ip (N (wT 0) (p3 (fp j)))) (wG 0)) / 10) -/ ring)
    --> ⊢ ∑ x_1 ∈ range 12, fc z x_1 * (ip (N (wT 0) (p3 (fp x_1)))) (∑ i, 1 • N (wT 0) (x i)) = ∑ x_1, (Fz z) (x x_1)
    simp only [Fz, Fg, fT, SchwartzMap.sum_apply, SchwartzMap.smul_apply, N_apply (add_pos T T), map_sum, one_smul, ip_N T T, mul_sum, norm_sub_rev (x _), smul_eq_mul]; /-> ⊢ ∑ x_1 ∈ range 12, ∑ i, fc z x_1 * m0 (wT 0 + wT 0) (‖p3 (fp x_1) - x i‖ ^ 2) = ∑ x_1, ∑ x_2 ∈ range 12, fc z x_2 * m0 (wT 0 + wT 0) (‖p3 (fp x_2) - x x_1‖ ^ 2) -/ exact sum_comm
  have C (a : Fin 10 → ℝ) : (∑ i, a i)^2 = SP fun i j => a i * a j + a i ^ 2 / 9 := by simp [SP, Fin.sum_univ_succ]; ring
  simp only [B, C] at A
  --> A : (∑ x_1 ∈ range 12, SP fun i j => Fv x_1 (x i) * Fv x_1 (x j) + Fv x_1 (x i) ^ 2 / 9) ≤ (ip (wD 0 x)) (wD 0 x)
  refine (sub_nonneg.2 ((mul_le_mul_of_nonneg_left A H).trans (le_of_eq_of_le (by rw [fH]; ring) (W_pos hF x)))).trans_eq ?_
  --> ⊢ ((SP fun i j => …) - fH * ∑ x_1 ∈ range 12, SP fun i j => Fv x_1 (x i) * Fv x_1 (x j) + Fv x_1 (x i) ^ 2 / 9) = SP fun i j => Wt ‖x i - x j‖ / 2 - Ph (x i) / 9 + Wconst / 90 - …
  simp only [SP, mul_sum]; rw [← sum3]; simp only [← sum_sub_distrib]; /-> ⊢ ∑ x_1, ∑ x_2, ((if x_1 = x_2 then 0 else Wt ‖x x_1 - x x_2‖ / 2 - Ph (x x_1) / 9 + Wconst / 90) - ∑ k ∈ range 12, fH * if x_1 = x_2 then 0 else Fv k (x x_1) * Fv k (x x_2) + Fv k (x x_1) ^ 2 / 9) = ∑ x_1, ∑ x_2, if x_1 = x_2 then 0 else Wt ‖x x_1 - x x_2‖ / 2 - Ph (x x_1) / 9 + Wconst / 90 - ∑ i ∈ range 12, fH * (Fv i (x x_1) * Fv i (x x_2) + Fv i (x x_1) ^ 2 / 9) -/ exact sc2 fun i _ j _ => by split_ifs <;> simp
lemma ktrick {m χ} (l : 214 ≤ m) (e : ∀ p < 214, χ p = orb 0 p) (o : ON m χ) {γ D} (R : RDM m γ D) {s} (hs : s < 2) :
    fH * (S2 214 (fW2 s) γ + S4 214 (fW4 s) D - 10 / ft s) ≤ fH * ∑ z ∈ range 12, (S4 m (fun p q r v => In (Fm z (ml (χ p) (χ r))) * In (Fm z (ml (χ q) (χ v)))) D
      + 1/9 * (9 * S2 m (fun p r => In (Fm z (Fm z (ml (χ p) (χ r))))) γ)) := by
  obtain ⟨T, H⟩ := wT_pos hF; refine mul_le_mul_of_nonneg_left ?_ H
  --> T : 0 < wT 0;  H : 0 ≤ fH  ⊢ S2 214 (fW2 s) γ + S4 214 (fW4 s) D - 10 / ft s ≤ …
  replace T : 0 < fT := add_pos T T
  have nl := hF.par.2.1; have nm := nl.trans l; have t0 := hF.fc.1 s hs; have xl := nx_ge hF
  --> nl : nA ≤ 214;  nm : nA ≤ m;  t0 : 0 < ft s;  xl : 214 ≤ nx
  let F z : Mx := fun p r => In (Fm z (ml (χ p) (χ r)))
  let G z : Mx := fun p r => In (Fm z (Fm z (ml (χ p) (χ r))))
  have A := sum_le_sum fun z (_ : z ∈ range 12) => show TT m D (em nA (fK s z)) (em nA (fK s z)) ≤ TT m D (F z) (F z) + S2 m (gr m (F z - em nA (fK s z)) (F z - em nA (fK s z))) γ by
    have a : tp (em nA (fK s z)) = - em nA (fK s z) := by ext p r; simp only [tp_apply, em, Pi.neg_apply, fK]; /-> p r : ℕ  ⊢ (if r < nA ∧ p < nA then fKr s z r p - fKr s z p r else 0) = -if p < nA ∧ r < nA then fKr s z p r - fKr s z r p else 0 -/ split_ifs <;> first | omega | ring
    have b : tp (F z) = F z := by ext p r; /-> p r : ℕ  ⊢ tp (F z) p r = F z p r -/ simp only [tp_apply, F, ml_comm (χ p)]
    have := R.sq (F z - em nA (fK s z)); rw [R.one] at this
    --> this : 0 ≤ ((TT m D) (tp (F z - em nA (fK s z)))) (F z - em nA (fK s z)) + 9 * S2 m (gr m (F z - em nA (fK s z)) (F z - em nA (fK s z))) γ / 9
    simp only [map_sub, a, b, map_neg, LinearMap.sub_apply, LinearMap.neg_apply, R.comm (F z) (em _ _), R.mix a b] at this; /-> this : 0 ≤ ((TT m D) (F z)) (F z) - -0 - (0 - -((TT m D) (em nA (fK s z))) (em nA (fK s z))) + … -/ linarith
  --> A : ∑ i ∈ range 12, ((TT m D) (em nA (fK s i))) (em nA (fK s i)) ≤ ∑ i ∈ range 12, (((TT m D) (F i)) (F i) + S2 m (gr m (F i - em nA (fK s i)) (F i - em nA (fK s i))) γ)
  have B := R.pos (X := ∑ z ∈ range 12, (G z - gr m (F z - em nA (fK s z)) (F z - em nA (fK s z))) - em 214 (fW2 s) + (ft s)⁻¹ • dl) (fun x => by
    --> x : ℕ → ℝ
    --> ⊢ 0 ≤ (QL m x x) (∑ z ∈ range 12, (G z - gr m (F z - em nA (fK s z)) (F z - em nA (fK s z))) - em 214 (fW2 s) + (ft s)⁻¹ • dl)
    obtain ⟨u, hu⟩ : ∃ u, u = ∑ p ∈ range m, x p • χ p := ⟨_, rfl⟩
    obtain ⟨c, hc⟩ : ∃ c : ℕ → ℝ, c = fun k => ∑ q ∈ range nA, x q * fA s q k := ⟨_, rfl⟩
    obtain ⟨w, hw⟩ : ∃ w, w = ∑ k ∈ range 2568, c k • ml (Fg (k/214)) (ch (k%214)) := ⟨_, rfl⟩
    have a (B : Sw →ₗ[ℝ] Sw →ₗ[ℝ] ℝ) : QL m x x (fun p r => B (χ p) (χ r)) = B u u := by rw [hu, bil_sum]; rfl
    have b : QL m x x dl = ip u u := (Qf_cg o x x).symm.trans (a ip)
    have y {p} (h : p < m) : ip (χ p) u = x p := by rw [hu, map_sum, sum_congr rfl fun q b => by rw [map_smul, o p h q (mem_range.1 b)]]; /-> ⊢ ∑ q ∈ range m, x q • dl p q = x p -/ simp [dl, h]
    have lt k : k % 214 < nx := by omega
    have w1 r (h : r ∈ range 214) : ip (orb 0 r) (u + ft s • w) = x r + ft s * ∑ q ∈ range 214, fX s r q * x q := by
      rw [mem_range] at h; rw [map_add, map_smul]; refine congrArg₂ _ (e r h ▸ y (by omega)) (congrArg (ft s * ·) ?_)
      --> h : r < 214  ⊢ (ip (orb 0 r)) w = ∑ q ∈ range 214, fX s r q * x q
      rw [sum_g nl (f := fun q => fX s r q * x q) (g := fun q => (∑ a ∈ range 214, CC 0 r a * fBA s q a) * x q) fun _ _ => ite_zero_mul .., hw, orb, bil_sum, hc]
      --> ⊢ ∑ i ∈ range 214, ∑ j ∈ range 2568, CC 0 r i * (ip (ch i)) ((ml (Fg (j / 214))) (ch (j % 214))) * (fun k => ∑ q ∈ range nA, x q * fA s q k) j = ∑ p ∈ range nA, (∑ a ∈ range 214, CC 0 r a * fBA s p a) * x p
      simp only [fBA, mul_sum, sum_mul]; rw [sum3]; refine sum_congr rfl fun q _ => sc2 fun a h k _ => ?_
      --> q : ℕ;  x✝¹ : q ∈ range nA;  a : ℕ;  h : a ∈ range 214;  k : ℕ;  x✝ : k ∈ range 2568
      --> ⊢ CC 0 r a * (ip (ch a)) ((ml (Fg (k / 214))) (ch (k % 214))) * (x q * fA s q k) = CC 0 r a * (fB a k * fA s q k) * x q
      have h := (mem_range.1 h).trans_le xl
      --> h : a < nx
      rw [show ip (ch a) (ml (Fg (k/214)) (ch (k%214))) = ip (Fg (k/214)) (ml (ch a) (ch (k%214))) by simp only [ip_eq, ml_apply, mul_left_comm], ch_ml hF h (lt k), map_smul, Fg, ip_N T (pt_pos hF h (lt k)), p3_d, fB, gau_eq, smul_eq_mul]; /-> ⊢ CC 0 r a * (Sg a (k % 214) * m0 (fT + pt a (k % 214)) (∑ c ∈ range 3, (fp (k / 214) c - pp a (k % 214) c) ^ 2)) * (x q * fA s q k) = CC 0 r a * (Sg a (k % 214) * m0 (fT + pt a (k % 214)) (∑ c ∈ range 3, (fp (k / 214) c - pp a (k % 214) c) ^ 2) * fA s q k) * x q -/ ring
    have w2 : Qf nA (fun p q => ∑ k ∈ range 2568, fA s p k * fMA s k q) x x = ip w w := by
      simp only [fMA, Qf_in]; rw [← Qf_comb, ← hc, hw, bil_sum]; refine Qf_cg (fun k _ j _ => ?_) c c
      --> k : ℕ;  x✝¹ : k < 2568;  j : ℕ;  x✝ : j < 2568
      --> ⊢ fM k j = (ip ((ml (Fg (k / 214))) (ch (k % 214)))) ((ml (Fg (j / 214))) (ch (j % 214)))
      have : ml (Fg (k/214)) (Fg (j/214)) = fS (k/214) (j/214) • N fU (p3 (fm (k/214) (j/214))) := by
        rw [Fg, Fg, N_mul T T, p3_d]; refine congrArg (_ • N _ ·) ?_; ext c; simp [mid, fm]; /-> hc : c✝ = fun k => ∑ q ∈ range nA, x q * fA s q k;  hw : w = ∑ k ∈ range 2568, c✝ k • (ml (Fg (k / 214))) (ch (k % 214));  c : Fin 3  ⊢ (fT + fT)⁻¹ * (fT * fp (k / 214) ↑c) + (fT + fT)⁻¹ * (fT * fp (j / 214) ↑c) = (fT * fp (k / 214) ↑c + fT * fp (j / 214) ↑c) / (fT + fT) -/ ring
      rw [show ∀ a b c d, ip (ml a b) (ml c d) = ip (ml a c) (ml b d) by intros; simp only [ip_eq, ml_apply]; congr 1; ext; ring, this, ch_ml hF (lt k) (lt j)]
      --> ⊢ fM k j = (ip (fS (k / 214) (j / 214) • N fU (p3 (fm (k / 214) (j / 214))))) (Sg (k % 214) (j % 214) • N (pt (k % 214) (j % 214)) (p3 (pp (k % 214) (j % 214))))
      simp only [map_smul, LinearMap.smul_apply, ip_N (show 0 < fU by unfold fU; positivity) (pt_pos hF (lt k) (lt j)), p3_d, fM, gau_eq, smul_eq_mul]; /-> ⊢ fS (k / 214) (j / 214) * Sg (k % 214) (j % 214) * m0 (fU + pt (k % 214) (j % 214)) (∑ c ∈ range 3, (fm (k / 214) (j / 214) c - pp (k % 214) (j % 214) c) ^ 2) = Sg (k % 214) (j % 214) * (fS (k / 214) (j / 214) * m0 (fU + pt (k % 214) (j % 214)) (∑ c ∈ range 3, (fm (k / 214) (j / 214) c - pp (k % 214) (j % 214) c) ^ 2)) -/ ring
    have w3 : ip w u = ∑ z ∈ range 12, ∑ p ∈ range nA, ip (ml (Fz z) (orb 0 p)) u * ∑ q ∈ range nA, fK s z p q * x q := by
      rw [hw, sum_dm 12 214]; simp only [Fz, orb, map_sum, LinearMap.sum_apply, map_smul, LinearMap.smul_apply, smul_eq_mul, mul_sum _ _ (CC _ _ _), sum_mul]
      --> ⊢ ∑ x ∈ range 12, ∑ x_1 ∈ range 214, c (x * 214 + x_1) * (ip ((ml (Fg ((x * 214 + x_1) / 214))) (ch ((x * 214 + x_1) % 214)))) u = ∑ x_1 ∈ range 12, ∑ x_2 ∈ range nA, ∑ x_3 ∈ range 214, ∑ i ∈ range 12, CC 0 x_2 x_3 * (fc x_1 i * (ip ((ml (Fg i)) (ch x_3))) u) * ∑ q ∈ range nA, fK s x_1 x_2 q * x q
      rw [sum4, sum_comm]; refine sc2 fun a h j _ => ?_
      --> a : ℕ;  h : a ∈ range 214;  j : ℕ;  x✝ : j ∈ range 12
      --> ⊢ c (j * 214 + a) * (ip ((ml (Fg ((j * 214 + a) / 214))) (ch ((j * 214 + a) % 214)))) u = ∑ i ∈ range 12, ∑ j_1 ∈ range nA, CC 0 j_1 a * (fc i j * (ip ((ml (Fg j)) (ch a))) u) * ∑ q ∈ range nA, fK s i j_1 q * x q
      simp only [hc, fA, fK1, dm1 _ (mem_range.1 h), dm2 _ (mem_range.1 h), mul_sum, sum_mul]; rw [sum_comm, sum3]; /-> ⊢ ∑ k ∈ range 12, ∑ i ∈ range nA, ∑ j_1 ∈ range nA, x j_1 * (fc k j * fK s k i j_1 * CC 0 i a) * (ip ((ml (Fg j)) (ch a))) u = ∑ x_1 ∈ range 12, ∑ x_2 ∈ range nA, ∑ i ∈ range nA, CC 0 x_2 a * (fc x_1 j * (ip ((ml (Fg j)) (ch a))) u) * (fK s x_1 x_2 i * x i) -/ exact sum_congr rfl fun _ _ => sc2 fun _ _ _ _ => by ring
    have z1 := sum_le_sum fun z (_ : z ∈ range 12) => show 2 * (∑ p ∈ range nA, ip (ml (Fz z) (orb 0 p)) u * ∑ q ∈ range nA, fK s z p q * x q) - QL nA x x (gr nA (fK s z) (fK s z))
        ≤ QL m x x (G z - gr m (F z - em nA (fK s z)) (F z - em nA (fK s z))) by
      have i f g : In (Fm z (ml f g)) = ip f (Fm z g) := by simp only [In_eq, ip_eq, Fm_apply, ml_apply, mul_left_comm]
      have g : QL m x x (G z) = ip (Fm z u) (Fm z u) := (a (ml.compr₂ (In ∘ₗ Fm z ∘ₗ Fm z))).trans (by simp only [LinearMap.compr₂_apply, LinearMap.comp_apply, In_eq, ip_eq, Fm_apply, ml_apply]; congr 1; ext; /-> x✝ : Space  ⊢ Fv z x✝ * (Fv z x✝ * (u x✝ * u x✝)) = Fv z x✝ * u x✝ * (Fv z x✝ * u x✝) -/ ring)
      have k : Qf nA (fK s z) x x = 0 := by unfold fK; /-> ⊢ Qf nA (fun p q => fKr s z p q - fKr s z q p) x x = 0 -/ rw [Qf_sub, Qf_tr, sub_self]
      have : ∑ p ∈ range m, (ip (χ p) (Fm z u) ^ 2 - mv m (F z - em nA (fK s z)) x p * mv m (F z - em nA (fK s z)) x p) =
          ∑ p ∈ range nA, (2 * (ip (ml (Fz z) (orb 0 p)) u * ∑ q ∈ range nA, fK s z p q * x q) - mv nA (fK s z) x p * mv nA (fK s z) x p - 2 * Fc z * (x p * ∑ q ∈ range nA, fK s z p q * x q)) := sum_g nm fun p hp => by
        --> p : ℕ;  hp : p < m
        --> ⊢ (ip (χ p)) ((Fm z) u) ^ 2 - mv m (F z - em nA (fK s z)) x p * mv m (F z - em nA (fK s z)) x p = if p < nA then 2 * ((ip ((ml (Fz z)) (orb 0 p))) u * ∑ q ∈ range nA, fK s z p q * x q) - mv nA (fK s z) x p * mv nA (fK s z) x p - 2 * Fc z * (x p * ∑ q ∈ range nA, fK s z p q * x q) else 0
        have : ∑ r ∈ range m, F z p r * x r = ip (χ p) (Fm z u) := by simp only [F, i, hu, map_sum, map_smul, smul_eq_mul, mul_comm]
        simp only [mv, Pi.sub_apply, sub_mul _ _ (x _), sum_sub_distrib, this]; split_ifs with h; swap; /-> h : ¬p < nA  ⊢ (ip (χ p)) ((Fm z) u) ^ 2 - ((ip (χ p)) ((Fm z) u) - ∑ x_1 ∈ range m, em nA (fK s z) p x_1 * x x_1) * ((ip (χ p)) ((Fm z) u) - ∑ x_1 ∈ range m, em nA (fK s z) p x_1 * x x_1) = 0 -/ · simp [em, h, sq]
        --> h : p < nA
        --> ⊢ (ip (χ p)) ((Fm z) u) ^ 2 - ((ip (χ p)) ((Fm z) u) - ∑ x_1 ∈ range m, em nA (fK s z) p x_1 * x x_1) * ((ip (χ p)) ((Fm z) u) - ∑ x_1 ∈ range m, em nA (fK s z) p x_1 * x x_1) = … - (∑ q ∈ range nA, fK s z p q * x q) * ∑ q ∈ range nA, fK s z p q * x q - …
        rw [sum_g nm (f := fun q => em nA (fK s z) p q * x q) (g := fun q => fK s z p q * x q) fun _ _ => by simp [em, h], ← e p (by omega),
          show ip (ml (Fz z) (χ p)) u = ip (χ p) (ml (Fz z) u) by simp only [ip_eq, ml_apply]; congr 1; ext; /-> x✝ : Space  ⊢ (Fz z) x✝ * (χ p) x✝ * u x✝ = (χ p) x✝ * ((Fz z) x✝ * u x✝) -/ ring]
        --> ⊢ (ip (χ p)) ((Fm z) u) ^ 2 - ((ip (χ p)) ((Fm z) u) - ∑ p_1 ∈ range nA, fK s z p p_1 * x p_1) * ((ip (χ p)) ((Fm z) u) - ∑ p_1 ∈ range nA, fK s z p p_1 * x p_1) = 2 * ((ip (χ p)) ((ml (Fz z)) u) * ∑ q ∈ range nA, fK s z p q * x q) - … - …
        simp only [Fm, LinearMap.sub_apply, LinearMap.smul_apply, LinearMap.id_apply, map_sub, map_smul, y hp, smul_eq_mul]; /-> ⊢ ((ip (χ p)) ((ml (Fz z)) u) - Fc z * x p) ^ 2 - ((ip (χ p)) ((ml (Fz z)) u) - Fc z * x p - …) * ((ip (χ p)) ((ml (Fz z)) u) - Fc z * x p - …) = 2 * ((ip (χ p)) ((ml (Fz z)) u) * ∑ p_1 ∈ range nA, fK s z p p_1 * x p_1) - (∑ p_1 ∈ range nA, fK s z p p_1 * x p_1) * ∑ p_1 ∈ range nA, fK s z p p_1 * x p_1 - 2 * Fc z * (x p * ∑ p_1 ∈ range nA, fK s z p p_1 * x p_1) -/ ring
      simp only [sum_sub_distrib, ← mul_sum, Qf_in _ _ x, k] at this
      --> this : ∑ x ∈ range m, (ip (χ x)) ((Fm z) u) ^ 2 - ∑ x_1 ∈ range m, mv m (F z - em nA (fK s z)) x x_1 * mv m (F z - em nA (fK s z)) x x_1 = 2 * ∑ i ∈ range nA, (ip ((ml (Fz z)) (orb 0 i))) u * ∑ q ∈ range nA, fK s z i q * x q - ∑ x_1 ∈ range nA, mv nA (fK s z) x x_1 * mv nA (fK s z) x x_1 - 2 * Fc z * 0
      rw [map_sub, g, QL_gr, QL_gr]; /-> ⊢ … - ∑ k ∈ range nA, mv nA (fK s z) x k * mv nA (fK s z) x k ≤ (ip ((Fm z) u)) ((Fm z) u) - ∑ k ∈ range m, mv m (F z - em nA (fK s z)) x k * mv m (F z - em nA (fK s z)) x k -/ linarith [bessel o (Fm z u)]
    --> z1 : ∑ i ∈ range 12, (2 * ∑ p ∈ range nA, (ip ((ml (Fz i)) (orb 0 p))) u * ∑ q ∈ range nA, fK s i p q * x q - (QL nA x x) (gr nA (fK s i) (fK s i))) ≤ ∑ i ∈ range 12, (QL m x x) (G i - gr m (F i - em nA (fK s i)) (F i - em nA (fK s i)))
    have z2 := bessel (orb_on hF (s := 0) (by omega)) (u + ft s • w)
    --> z2 : ∑ p ∈ range 214, (ip (orb 0 p)) (u + ft s • w) ^ 2 ≤ (ip (u + ft s • w)) (u + ft s • w)
    rw [sum_congr rfl fun r h => by rw [w1 r h]] at z2
    --> z2 : ∑ r ∈ range 214, (x r + ft s * ∑ q ∈ range 214, fX s r q * x q) ^ 2 ≤ (ip (u + ft s • w)) (u + ft s • w)
    have z3 : Qf 214 (fun p q => 2 * fX s p q + ft s * ∑ r ∈ range 214, fX s r p * fX s r q + kd p q / ft s) x x ≤ (ft s)⁻¹ * ip u u + 2 * ip w u + ft s * ip w w := by
      refine le_of_eq_of_le ?_ ((div_le_div_of_nonneg_right z2 t0.le).trans_eq ?_)
      --> ⊢ … = (∑ r ∈ range 214, (x r + ft s * ∑ q ∈ range 214, fX s r q * x q) ^ 2) / ft s
      · rw [Qf_add, Qf_add, Qf_mul, Qf_mul, Qf_div, Qf_gram, ← Qf_in, show Qf 214 kd x x = _ from QL_dl .., mul_sum, mul_sum, sum_div, sum_div, ← sum_add_distrib, ← sum_add_distrib]
        --> ⊢ ∑ x_1 ∈ range 214, (2 * (x x_1 * ∑ j ∈ range 214, fX s x_1 j * x j) + ft s * ((∑ i ∈ range 214, fX s x_1 i * x i) * ∑ j ∈ range 214, fX s x_1 j * x j) + x x_1 * x x_1 / ft s) = ∑ i ∈ range 214, (x i + ft s * ∑ q ∈ range 214, fX s i q * x q) ^ 2 / ft s
        exact sum_congr rfl fun r _ => by generalize ∑ q ∈ range 214, fX s r q * x q = y; field_simp; /-> r : ℕ;  x✝ : r ∈ range 214;  y : ℝ  ⊢ y * ft s * (2 * x r + y * ft s) + x r ^ 2 = (x r + y * ft s) ^ 2 -/ ring
      --> ⊢ (ip (u + ft s • w)) (u + ft s • w) / ft s = (ft s)⁻¹ * (ip u) u + 2 * (ip w) u + ft s * (ip w) w
      · simp only [map_add, map_smul, LinearMap.add_apply, LinearMap.smul_apply, smul_eq_mul, ip_comm u w]; field_simp; /-> ⊢ (ip u) u + ft s * (ip w) u + ft s * ((ip w) u + ft s * (ip w) w) = (ip u) u + ft s * (ip w) u * 2 + ft s ^ 2 * (ip w) w -/ ring
    have z4 : Qf 214 (fun p q => if p < nA ∧ q < nA then fN s p q else 0) x x = ∑ z ∈ range 12, QL nA x x (gr nA (fK s z) (fK s z)) + ft s * ip w w := by
      refine (QL_em nl _ x x).trans ?_; rw [← map_sum, ← w2, QL_eq, ← Qf_mul, ← Qf_add]; /-> ⊢ Qf nA (fN s) x x = Qf nA (fun i j => (∑ x ∈ range 12, gr nA (fK s x) (fK s x)) i j + ft s * ∑ k ∈ range 2568, fA s i k * fMA s k j) x x -/ exact Qf_cg (fun _ _ _ _ => by simp only [fN, gr, Finset.sum_apply]) _ _
    rw [sum_sub_distrib, ← mul_sum, ← w3] at z1
    --> z1 : 2 * (ip w) u - ∑ x_1 ∈ range 12, (QL nA x x) (gr nA (fK s x_1) (fK s x_1)) ≤ …
    rw [map_add, map_sub, map_sum, map_smul, b, QL_em l, smul_eq_mul]; unfold fW2; rw [Qf_sub, z4]; linarith) (Y := dl) (fun _ => True) (by simp [dl])
  --> B : 0 ≤ ((TT m D) (∑ z ∈ range 12, (G z - gr m (F z - em nA (fK s z)) (F z - em nA (fK s z))) - em 214 (fW2 s) + (ft s)⁻¹ • dl)) dl
  have C : S4 214 (fW4 s) D = ∑ z ∈ range 12, TT m D (em nA (fK s z)) (em nA (fK s z)) := by
    unfold fW4; rw [S4_g nA nA nA nA ⟨nl, nl, nl, nl⟩ (by intros; tauto)]; refine (S4_sum ..).trans (sum_congr rfl fun z _ => ?_)
    --> z : ℕ;  x✝ : z ∈ range 12
    --> ⊢ S4 nA (fun p q r s_1 => fK s z p r * fK s z q s_1) D = ((TT m D) (em nA (fK s z))) (em nA (fK s z))
    simp only [TT_eq, em, ite_zero_mul_ite_zero]; /-> ⊢ … = S4 m (fun p q r s_1 => if (p < nA ∧ r < nA) ∧ q < nA ∧ s_1 < nA then fK s z p r * fK s z q s_1 else 0) D -/ exact (S4_g nA nA nA nA ⟨nm, nm, nm, nm⟩ (by intros; tauto) _ _).symm
  simp only [map_add, map_sub, map_sum, map_smul, LinearMap.add_apply, LinearMap.sub_apply, LinearMap.sum_apply, LinearMap.smul_apply, R.one, R.ten, sum_sub_distrib, ← mul_sum, smul_eq_mul] at B
  --> B : 0 ≤ 9 * ∑ i ∈ range 12, S2 m (G i) γ - 9 * ∑ i ∈ range 12, S2 m (gr m (F i - em nA (fK s i)) (F i - em nA (fK s i))) γ - 9 * S2 m (em 214 (fW2 s)) γ + (ft s)⁻¹ * (9 * 10)
  rw [show S2 m (em 214 (fW2 s)) γ = S2 214 (fW2 s) γ from S2_g 214 214 ⟨l, l⟩ (fun _ _ _ _ => Iff.rfl) _ γ] at B
  --> B : 0 ≤ … - 9 * S2 214 (fW2 s) γ + (ft s)⁻¹ * (9 * 10)
  rw [← C] at A; simp only [sum_add_distrib, ← mul_sum, TT_eq] at A ⊢; /-> A : S4 214 (fW4 s) D ≤ ∑ x ∈ range 12, S4 m (fun p q r s => F x p r * F x q s) D + ∑ x ∈ range 12, S2 m (gr m (F x - em nA (fK s x)) (F x - em nA (fK s x))) γ  ⊢ … ≤ ∑ x ∈ range 12, S4 m (fun p q r v => In ((Fm x) ((ml (χ p)) (χ r))) * In ((Fm x) ((ml (χ q)) (χ v)))) D + 1 / 9 * (9 * ∑ i ∈ range 12, S2 m (fun p r => In ((Fm i) ((Fm i) ((ml (χ p)) (χ r))))) γ) -/ linear_combination A + B/9
end
end Z
end

/-! ## Z3 -/
noncomputable section
open MeasureTheory Finset Real Filter Topology
set_option maxHeartbeats 400000
set_option maxRecDepth 3000
set_option allowUnsafeReducibility true
attribute [local irreducible] Finset.range Finset.sum
open Numerics (psd boys)
namespace Z
open Numerics
lemma lsum {n k} (h : ∀ m < n, lp m < k ∧ lq m < k) (f : Mx) (e : ∀ p < k, ∀ q < k, f p q = 0 ∨ lcnt n p q = 2) :
    ∑ p ∈ range k, ∑ q ∈ range k, f p q = ∑ m ∈ range n, lw m * (f (lp m) (lq m) + f (lq m) (lp m)) := by
  rw [sc2 (g := fun p q => lcnt n p q * (f p q / 2)) fun p a q b => by rcases e p (mem_range.1 a) q (mem_range.1 b) with z | z <;> rw [z] <;> ring]
  --> ⊢ ∑ i ∈ range k, ∑ j ∈ range k, ↑(lcnt n i j) * (f i j / 2) = …
  simp only [lcnt, Nat.cast_sum, sum_mul]; rw [sum3]; refine sum_congr rfl fun m a => ?_
  --> m : ℕ;  a : m ∈ range n
  --> ⊢ ∑ i ∈ range k, ∑ j ∈ range k, ↑((if Numerics.lp m = lq m then 1 else 2) * ((if Numerics.lp m = i ∧ lq m = j then 1 else 0) + if lq m = i ∧ Numerics.lp m = j then 1 else 0)) * (f i j / 2) = …
  have : (((if lp m = lq m then 1 else 2 : ℕ)) : ℝ) = 2 * lw m := by unfold lw; /-> ⊢ ↑(if Numerics.lp m = lq m then 1 else 2) = 2 * if Numerics.lp m = lq m then 1 / 2 else 1 -/ split_ifs <;> norm_num
  simp only [Nat.cast_mul, this, mul_assoc, ← mul_sum]; simp [add_mul, sum_add_distrib, ite_and, h m (mem_range.1 a)]; /-> ⊢ 2 * (lw m * (f (Numerics.lp m) (lq m) / 2 + f (lq m) (Numerics.lp m) / 2)) = … -/ ring
lemma off : ∀ᵐ z ∂v2, 0 < ‖z.1 - z.2‖ := (Measure.ae_prod_iff_ae_ae (measurableSet_lt (by fun_prop) (by fun_prop))).2
  (.of_forall fun x => (Measure.ae_ne volume x).mono fun y h => norm_sub_pos_iff.2 h.symm)
section
variable (hF : Facts) {s : ℕ} (hs : s < 2)
include hF hs
lemma baz2 (u : Mx) (V : ℝ) (H : ∀ y, 2 * S2 214 y u ≤ V + P4 214 R4 y y) :
    2 * (S2 5 u (fun i j => S2 214 (tS s i j) u) + S2 5 (tp u) fun i j => S2 214 (tS s i j) (tp u)) ≤ V + P4 214 (Z4 s) u u + P4 214 (Z4 s) (tp u) (tp u) := by
  let z e m := u (lp m) (lq m) + sgn e * u (lq m) (lp m)
  obtain ⟨a, A⟩ := baz1 hF hs (e := 0) (by omega) (z 0); obtain ⟨b, B⟩ := baz1 hF hs (e := 1) (by omega) (z 1)
  --> a : Mx
  --> A : ∀ (v : Mx), (∀ m < nP, v (Numerics.lp m) (lq m) = z 0 m) → Qf nP (Baz s 0) (z 0) (z 0) + 2 * ∑ m ∈ range 15, z 0 m * S2 214 (tg (s * 15 + m)) v ≤ 2 * S2 214 a v - 2 * (((P4 214 R4) a) a + sgn 0 * ((P4 214 R4) a) (tp a))
  --> b : Mx
  --> B : ∀ (v : Mx), (∀ m < nP, v (Numerics.lp m) (lq m) = z 1 m) → Qf nP (Baz s 1) (z 1) (z 1) + 2 * ∑ m ∈ range 15, z 1 m * S2 214 (tg (s * 15 + m)) v ≤ 2 * S2 214 b v - 2 * (((P4 214 R4) b) b + sgn 1 * ((P4 214 R4) b) (tp b))
  replace A := A (fun p q => u p q + sgn 0 * tp u p q) fun _ _ => rfl; replace B := B (fun p q => u p q + sgn 1 * tp u p q) fun _ _ => rfl
  --> A : (Qf nP (Baz s 0) (z 0) (z 0) + 2 * ∑ m ∈ range 15, z 0 m * S2 214 (tg (s * 15 + m)) fun p q => u p q + sgn 0 * tp u p q) ≤ (2 * S2 214 a fun p q => u p q + sgn 0 * tp u p q) - …
  --> B : (Qf nP (Baz s 1) (z 1) (z 1) + 2 * ∑ m ∈ range 15, z 1 m * S2 214 (tg (s * 15 + m)) fun p q => u p q + sgn 1 * tp u p q) ≤ (2 * S2 214 b fun p q => u p q + sgn 1 * tp u p q) - …
  have L X (c : ℝ) : S2 214 X (fun p q => u p q + c * tp u p q) = S2 214 X u + c * S2 214 X (tp u) := by simp only [S2_comm _ X, S2_add, S2_mul]
  replace H := H (a + tp a + (b - tp b))
  --> H : 2 * S2 214 (a + tp a + (b - tp b)) u ≤ V + ((P4 214 R4) (a + tp a + (b - tp b))) (a + tp a + (b - tp b))
  rw [show S2 214 (a + tp a + (b - tp b)) u = S2 214 a u + S2 214 (tp a) u + (S2 214 b u - S2 214 (tp b) u) by rw [← S2_sub, ← S2_add, ← S2_add]; rfl] at H
  --> H : 2 * (S2 214 a u + S2 214 (tp a) u + (S2 214 b u - S2 214 (tp b) u)) ≤ …
  simp only [map_add, map_sub, LinearMap.add_apply, LinearMap.sub_apply, Rq_tp, S2_tp, show ∀ X, tp (tp X) = X from fun _ => rfl] at H
  have P e (he : e < 2) : 0 ≤ Qf nP (Baz s e) (z e) (z e) / 2 + Qf nP (fun m k => (ZP s 0 m k + sgn e * ZP s 1 m k) / 4) (z e) (z e) := by
    rw [← Qf_div, ← Qf_add]; refine (hF.zp s hs e he (z e)).trans_eq (sc2 fun m _ k _ => ?_)
    --> m : ℕ;  x✝¹ : m ∈ range nP;  k : ℕ;  x✝ : k ∈ range nP
    --> ⊢ z e m * (fun m k => Baz s e m k / 2 + … + if m = k ∧ e = 1 ∧ Numerics.lp m = lq m then 1 else 0) m k * z e k = z e m * (fun i j => Baz s e i j / 2 + (ZP s 0 i j + sgn e * ZP s 1 i j) / 4) m k * z e k
    beta_reduce; split_ifs with h; /-> h : m = k ∧ e = 1 ∧ Numerics.lp m = lq m  ⊢ z e m * (… + 1) * z e k = z e m * (Baz s e m k / 2 + (ZP s 0 m k + sgn e * ZP s 1 m k) / 4) * z e k -/ exacts [by simp [z, h.2.1, h.2.2, sgn], by ring]
  have sup {p q r v} (h : ¬(p < 5 ∨ q < 5 ∨ p < nA ∧ q < nA) ∨ ¬(r < 5 ∨ v < 5 ∨ r < nA ∧ v < nA)) : Z4 s p q r v = 0 := by
    have := hF.zq.1
    --> this : nL ≤ nA
    have j {n} (l : n ≤ 5) : pj n q v = 0 := if_neg (by omega)
    rw [Z4, fW4, if_neg (by omega), sum_eq_zero (f := (G4 s · p q r v)), sum_eq_zero (s := range 3), sum_eq_zero, Q4, O4, if_neg (by omega), j le_rfl, j (by omega), if_neg (c := r < nL ∧ _) (by omega)]; /-> ⊢ (0 + if s = 1 ∧ q = v then ((sH 0 p r - sH 1 p r) * 0 + (sH 1 p r - sH 2 p r) * 0) / 9 else 0) + fH * 0 - (0 + 0 - 0 + 0) = 0 -/ · simp
    --> ⊢ ∀ x ∈ range 2, X4 s x p q r v = 0
    · intro x a; rw [mem_range] at a; rw [X4, j (by omega), if_neg (by omega), if_neg (by omega), if_neg (by omega)]; /-> A : … ≤ (2 * S2 214 a✝ fun p q => u p q + sgn 0 * tp u p q) - 2 * (((P4 214 R4) a✝) a✝ + sgn 0 * ((P4 214 R4) a✝) (tp a✝));  x : ℕ;  a : x < 2  ⊢ tGP s x p r * 0 + 0 + 0 - 0 = 0 -/ simp
    --> ⊢ ∀ x ∈ range 3, zt s x p r * pj (tJ x) q v = 0
    · intro x _; rw [zt, pj, ite_zero_mul_ite_zero, if_neg]; unfold tI tJ; /-> x : ℕ;  a✝ : x ∈ range 3  ⊢ ¬(((p < if x = 0 then nA else if x = 1 then 214 else 5) ∧ r < if x = 0 then nA else if x = 1 then 214 else 5) ∧ q = v ∧ q < if x = 0 then nA else if x = 1 then 5 else 214) -/ split_ifs <;> omega
    --> ⊢ ∀ x ∈ range 2, G4 s x p q r v = 0
    · intro x _; /-> x : ℕ;  a✝ : x ∈ range 2 -/ rw [G4, if_neg, if_neg, sub_self] <;> unfold gI gJ <;> split_ifs <;> omega
  have Z (u : Mx) : P4 214 (Z4 s) u u = _ := (P4_S2 ..).trans (lsum (fun _ => lst_lt hF) _ fun p a q b => (hF.lcnt.1 p a q b).imp_left fun h => by simp [S2, sup (.inl h)])
  --> Z : ∀ (u : Mx), ((P4 214 (Z4 s)) u) u = ∑ m ∈ range nP, lw m * (u (Numerics.lp m) (lq m) * (fun p q => S2 214 u (Z4 s p q)) (Numerics.lp m) (lq m) + u (lq m) (Numerics.lp m) * (fun p q => S2 214 u (Z4 s p q)) (lq m) (Numerics.lp m))
  have Z' (u : Mx) p q : S2 214 u (Z4 s p q) = _ := lsum (fun _ => lst_lt hF) _ fun r a v b => (hF.lcnt.1 r a v b).imp_left fun h => by simp [sup (.inr h)]
  --> Z' : ∀ (u : Mx) (p q : ℕ), S2 214 u (Z4 s p q) = ∑ m ∈ range nP, lw m * (u (Numerics.lp m) (lq m) * Z4 s p q (Numerics.lp m) (lq m) + u (lq m) (Numerics.lp m) * Z4 s p q (lq m) (Numerics.lp m))
  have C : P4 214 (Z4 s) u u + P4 214 (Z4 s) (tp u) (tp u) = 2 * (Qf nP (fun m k => (ZP s 0 m k + sgn 0 * ZP s 1 m k) / 4) (z 0) (z 0) + Qf nP (fun m k => (ZP s 0 m k + sgn 1 * ZP s 1 m k) / 4) (z 1) (z 1)) := by
    simp only [Z, Z', Qf, mul_sum, ← sum_add_distrib]; exact sc2 fun _ _ _ _ => by simp [z, ZP, sgn]; /-> x✝² : x✝³ ∈ range nP;  x✝ : x✝¹ ∈ range nP  ⊢ (long) -/ ring
  have T (u : Mx) : S2 5 u (fun i j => S2 214 (tS s i j) u) = _ :=
    lsum (n := 15) (fun m h => ((hF.lst.2 m (h.trans_le hF.lst.1)).2.2).resolve_left (by omega)) _ fun p a q b => .inr (hF.lcnt.2 p a q b)
  --> T : ∀ (u : Mx), (S2 5 u fun i j => S2 214 (tS s i j) u) = ∑ m ∈ range 15, lw m * (u (Numerics.lp m) (lq m) * (fun i j => S2 214 (tS s i j) u) (Numerics.lp m) (lq m) + u (lq m) (Numerics.lp m) * (fun i j => S2 214 (tS s i j) u) (lq m) (Numerics.lp m))
  have E : S2 5 u (fun i j => S2 214 (tS s i j) u) + (S2 5 (tp u) fun i j => S2 214 (tS s i j) (tp u)) =
      ∑ m ∈ range 15, z 0 m * S2 214 (tg (s*15+m)) (fun p q => u p q + sgn 0 * tp u p q) + ∑ m ∈ range 15, z 1 m * S2 214 (tg (s*15+m)) (fun p q => u p q + sgn 1 * tp u p q) := by
    rw [T, T, ← sum_add_distrib, ← sum_add_distrib]; refine sum_congr rfl fun m h => ?_
    --> m : ℕ;  h : m ∈ range 15
    --> ⊢ lw m * (u (Numerics.lp m) (lq m) * (fun i j => S2 214 (tS s i j) u) (Numerics.lp m) (lq m) + u (lq m) (Numerics.lp m) * (fun i j => S2 214 (tS s i j) u) (lq m) (Numerics.lp m)) + lw m * (tp u (Numerics.lp m) (lq m) * (fun i j => S2 214 (tS s i j) (tp u)) (Numerics.lp m) (lq m) + tp u (lq m) (Numerics.lp m) * (fun i j => S2 214 (tS s i j) (tp u)) (lq m) (Numerics.lp m)) = (z 0 m * …) + …
    have G (u : Mx) : S2 214 (tg (s*15+m)) u = lw m / 2 * (S2 214 (tS s (lp m) (lq m)) u + S2 214 (tS s (lq m) (lp m)) (tp u)) := by
      rw [← S2_tp, ← S2_add, ← S2_mul]; /-> ⊢ S2 214 (tg (s * 15 + m)) u = S2 214 (fun p q => lw m / 2 * (tS s (Numerics.lp m) (lq m) p q + tp (tS s (lq m) (Numerics.lp m)) p q)) u -/ exact sc2 fun _ _ _ _ => by simp only [tg, dm1' s h, dm2' s h, tp_apply]; /-> x✝² : x✝³ ∈ range 214;  x✝ : x✝¹ ∈ range 214  ⊢ lw m * (tS s (Numerics.lp m) (lq m) x✝³ x✝¹ + tS s (lq m) (Numerics.lp m) x✝¹ x✝³) / 2 * u x✝³ x✝¹ = lw m / 2 * (tS s (Numerics.lp m) (lq m) x✝³ x✝¹ + tS s (lq m) (Numerics.lp m) x✝¹ x✝³) * u x✝³ x✝¹ -/ ring
    simp only [L, G, show tp (tp u) = u from rfl]; simp [z, sgn]; ring
  rw [L a] at A; rw [L b] at B
  --> A : … ≤ 2 * (S2 214 a u + sgn 0 * S2 214 a (tp u)) - …
  --> B : … ≤ 2 * (S2 214 b u + sgn 1 * S2 214 b (tp u)) - …
  have s0 x : sgn 0 * x = x := by simp [sgn]
  have s1 x : sgn 1 * x = -x := by simp [sgn]
  linarith [P 0 (by omega), P 1 (by omega), s0 (S2 214 a (tp u)), s1 (S2 214 b (tp u)), s0 (P4 214 R4 a (tp a)), s1 (P4 214 R4 b (tp b))]
lemma bound {ψ} (h : Mol.IsState ψ) : Elow s + Vnn - Wconst ≤ Mol.energy ψ + (if s = 0 then par 0 else -par 1) * momentumCorrelation ψ := by
  refine lower (orb_on hF (s := 0) (by omega)) (fun m χ f l e o af bf n1 => ?_) h
  --> m : ℕ;  χ : ℕ → Sw;  f : Fk;  l : 214 ≤ m;  e : ∀ p < 214, χ p = orb 0 p;  o : ON m χ;  af : f ∈ As
  --> bf : Bal m f;  n1 : ((inn m 10) f) f = 1
  --> ⊢ Elow s + Vnn - Wconst ≤ EE m χ (ga m 9 f) (De m 8 f) + (if s = 0 then par 0 else -par 1) * SS m χ (De m 8 f)
  have R := fk_rdm af n1
  --> R : RDM m (ga m 9 f) (De m 8 f)
  have iW (a b : Sw) : ∃ v, HI v2 (fun z => Wt ‖z.1-z.2‖ * (a z.1 * b z.2)) v := by
    refine ⟨_, (HI.bk kC a b).1.mono (Measurable.aestronglyMeasurable (by have := a.continuous.measurable; have := b.continuous.measurable; unfold Wt wN; fun_prop)) (off.mono fun z r => ?_), rfl⟩
    --> z : Space × Space;  r : 0 < ‖z.1 - z.2‖
    --> ⊢ ‖Wt ‖z.1 - z.2‖ * (a z.1 * b z.2)‖ ≤ ‖ker kC ‖z.1 - z.2‖ * (a z.1 * b z.2)‖
    obtain ⟨u, v, -⟩ := wN_ge hF r.le; have := u.trans_le v
    --> u : 0 < kR 2;  v : kR 2 ≤ wN ‖z.1 - z.2‖;  this : 0 < wN ‖z.1 - z.2‖
    rw [norm_mul, norm_mul (ker _ _), ker_kC, Wt]; refine mul_le_mul_of_nonneg_right ?_ (norm_nonneg _)
    --> ⊢ ‖wN ‖z.1 - z.2‖ / (1 + ‖z.1 - z.2‖ * wN ‖z.1 - z.2‖)‖ ≤ ‖1 / ‖z.1 - z.2‖‖
    rw [norm_of_nonneg (by positivity), norm_of_nonneg (r := 1/_) (by positivity), div_le_div_iff₀ (by positivity) r]; /-> ⊢ wN ‖z.1 - z.2‖ * ‖z.1 - z.2‖ ≤ 1 * (1 + ‖z.1 - z.2‖ * wN ‖z.1 - z.2‖) -/ linarith
  choose W hW using iW
  --> W : Sw → Sw → ℝ;  hW : ∀ (a b : Sw), HI v2 (fun z => Wt ‖z.1 - z.2‖ * (a z.1 * b z.2)) (W a b)
  have t0 := @fk_t2 m ⟨4⟩ (by decide) (show 4 ≤ m by omega) f af n1; have t1 := @fk_t2 m ⟨5⟩ (by decide) (show 5 ≤ m by omega) f af n1
  --> t0 t1 : T2 NO.no m (ga m 9 f) (De m 8 f)
  obtain ⟨κ, k0, hk⟩ := Qp_De af bf
  --> κ : ℝ;  k0 : 0 < κ;  hk : ∀ (Z : ℕ → ℕ → ℕ → ℕ → ℝ), SP (Qp Z (comp f s0)) = κ * S4 m Z (De m 8 f)
  have w := (TW_int o (comp f s0) χ χ χ χ (fun x y => Wt ‖x-y‖ / 2 - Ph x / 9 + Wconst / 90 - fH * ∑ z ∈ range 12, (Fv z x * Fv z y + Fv z x ^ 2 / 9)) fun p q r v =>
    (((((hW (ml (χ p) (χ r)) (ml (χ q) (χ v))).mul (1/2)).sub (((HI.sw (ml Ph (ml (χ p) (χ r)))).pr (HI.sw (ml (χ q) (χ v)))).mul (1/9))).add
      (((HI.sw (ml (χ p) (χ r))).pr (HI.sw (ml (χ q) (χ v)))).mul (Wconst/90))).sub ((HI.fv (ml (χ p) (χ r)) (ml (χ q) (χ v))).mul fH)).cg (fun _ => by simp only [ml_apply]; ring) rfl).2
  rw [hk] at w
  replace w := nonneg_of_mul_nonneg_right (le_of_le_of_eq (integral_nonneg fun x => (mul_nonneg (W_pos2 hF x) (mul_self_nonneg (TW (m := m) (fun _ => χ) (comp f s0) x))).trans_eq
    (by unfold sl; simp only [SP, sum_mul, ite_self, ite_mul, zero_mul])) w) k0
  --> w : 0 ≤ S4 m (fun p q r v => 1 / 2 * W ((ml (χ p)) (χ r)) ((ml (χ q)) (χ v)) - 1 / 9 * (In ((ml Ph) ((ml (χ p)) (χ r))) * In ((ml (χ q)) (χ v))) + Wconst / 90 * (In ((ml (χ p)) (χ r)) * In ((ml (χ q)) (χ v))) - fH * ∑ z ∈ range 12, (In ((Fm z) ((ml (χ p)) (χ r))) * In ((Fm z) ((ml (χ q)) (χ v))) + 1 / 9 * (In ((Fm z) ((Fm z) ((ml (χ p)) (χ r)))) * In ((ml (χ q)) (χ v))))) (De m 8 f)
  clear hk; generalize ga m 9 f = γ, De m 8 f = D at *
  --> γ : ℕ → ℕ → ℝ;  D : ℕ → ℕ → ℕ → ℕ → ℝ;  R : RDM m γ D;  t0 t1 : T2 NO.no m γ D;  w : 0 ≤ S4 m … D
  --> ⊢ Elow s + Vnn - Wconst ≤ EE m χ γ D + (if s = 0 then par 0 else -par 1) * SS m χ D
  have on (X : Mx) : S4 m (fun p q r v => X p r * In (ml (χ q) (χ v))) D = 9 * S2 m X γ := by
    rw [← R.one, TT_eq]; /-> ⊢ S4 m (fun p q r v => X p r * In ((ml (χ q)) (χ v))) D = S4 m (fun p q r s => X p r * dl q s) D -/ exact sc2 fun _ _ q a => sc2 fun _ _ v b => by beta_reduce; rw [← o q (mem_range.1 a) v (mem_range.1 b)]; /-> x✝² : x✝³ ∈ range m;  q : ℕ;  a : q ∈ range m;  x✝ : x✝¹ ∈ range m;  v : ℕ;  b : v ∈ range m  ⊢ X x✝³ x✝¹ * In ((ml (χ q)) (χ v)) * D x✝³ q x✝¹ v = X x✝³ x✝¹ * (ip (χ q)) (χ v) * D x✝³ q x✝¹ v -/ rfl
  have ten : S2 m (fun p r => In (ml (χ p) (χ r))) γ = 10 := R.ten ▸ sc2 fun q a v b => by rw [← o q (mem_range.1 a) v (mem_range.1 b)]; /-> q : ℕ;  a : q ∈ range m;  v : ℕ;  b : v ∈ range m  ⊢ (fun p r => In ((ml (χ p)) (χ r))) q v * γ q v = (ip (χ q)) (χ v) * γ q v -/ rfl
  simp only [S4_add, S4_sub, S4_mul, S4_sum, on, ten] at w
  --> w : 0 ≤ 1 / 2 * S4 m (fun p q r s => W ((ml (χ p)) (χ r)) ((ml (χ q)) (χ s))) D - 1 / 9 * (9 * S2 m (fun p r => In ((ml Ph) ((ml (χ p)) (χ r)))) γ) + Wconst / 90 * (9 * 10) - fH * ∑ x ∈ range 12, (S4 m (fun p q r s => In ((Fm x) ((ml (χ p)) (χ r))) * In ((Fm x) ((ml (χ q)) (χ s)))) D + 1 / 9 * (9 * S2 m (fun p r => In ((Fm x) ((Fm x) ((ml (χ p)) (χ r))))) γ))
  have kt := ktrick hF l e o R hs
  --> kt : fH * (S2 214 (fW2 s) γ + S4 214 (fW4 s) D - 10 / ft s) ≤ fH * ∑ z ∈ range 12, (S4 m (fun p q r v => In ((Fm z) ((ml (χ p)) (χ r))) * In ((Fm z) ((ml (χ q)) (χ v)))) D + 1 / 9 * (9 * S2 m (fun p r => In ((Fm z) ((Fm z) ((ml (χ p)) (χ r))))) γ))
  have N := R.pos (X := fun p r => ((1/2:ℝ) • kk - ml.compr₂ NU + ml.compr₂ (ip Ph) - hB) (χ p) (χ r)) (fun x => by
    --> x : ℕ → ℝ
    --> ⊢ 0 ≤ (QL m x x) fun p r => (((1 / 2) • kk - ml.compr₂ NU + ml.compr₂ (ip Ph) - hB) (χ p)) (χ r)
    rw [QL_eq, Qf, ← bil_sum]; generalize ∑ i ∈ range m, x i • χ i = u
    --> u : Sw  ⊢ 0 ≤ (((1 / 2) • kk - ml.compr₂ NU + ml.compr₂ (ip Ph) - hB) u) u
    simp only [hB, LinearMap.sub_apply, LinearMap.add_apply, LinearMap.smul_apply, LinearMap.compr₂_apply, smul_eq_mul]; linarith [NU_le hF u]) (Y := dl) (fun _ => True) (by simp [dl])
  --> N : 0 ≤ ((TT m D) fun p r => (((1 / 2) • kk - ml.compr₂ NU + ml.compr₂ (ip Ph) - hB) (χ p)) (χ r)) dl
  simp only [R.one, LinearMap.sub_apply, LinearMap.add_apply, LinearMap.smul_apply, LinearMap.compr₂_apply, smul_eq_mul, S2_add, S2_sub, S2_mul, ip_In] at N
  --> N : 0 ≤ 9 * (1 / 2 * S2 m (fun p q => (kk (χ p)) (χ q)) γ - S2 m (fun p q => NU ((ml (χ p)) (χ q))) γ + S2 m (fun p q => In ((ml Ph) ((ml (χ p)) (χ q)))) γ - S2 m (fun p q => (hB (χ p)) (χ q)) γ)
  have z2 := R.pos (X := em 214 (Z2 s)) (fun x => (QL_em l _ x x).symm ▸ hF.z2 s hs x) (Y := dl) (fun _ => True) (by simp [dl])
  --> z2 : 0 ≤ ((TT m D) (em 214 (Z2 s))) dl
  rw [R.one, show S2 m (em 214 (Z2 s)) γ = S2 214 (Z2 s) γ from S2_g 214 214 ⟨l, l⟩ (fun _ _ _ _ => Iff.rfl) _ γ] at z2
  --> z2 : 0 ≤ 9 * S2 214 (Z2 s) γ
  have z4 : 4 * ∑ i ∈ range 5, ∑ j ∈ range 5, ∑ a ∈ range 214, ∑ b ∈ range 214, tS s i j a b * D a b i j ≤
      S4 m (fun p q r v => BK kC (ml (χ p) (χ r)) (ml (χ q) (χ v)) - W (ml (χ p) (χ r)) (ml (χ q) (χ v))) D + 2 * S4 214 (Z4 s) D := by
    obtain ⟨ι, S, u, hu⟩ := R.ens
    --> ι : Type;  S : Finset ι;  u : ι → ℕ → ℕ → ℝ
    --> hu : ∀ (p q r t : ℕ), D p q r t = ∑ k ∈ S, u k p q * u k r t
    have hv p q r t : D p q r t = ∑ k ∈ S, tp (u k) p q * tp (u k) r t := (R.swap ..).trans (hu ..)
    have E1 {u : ι → Mx} (h : ∀ p q r t, D p q r t = ∑ k ∈ S, u k p q * u k r t) n Z : ∑ k ∈ S, P4 n Z (u k) (u k) = S4 n Z D := by
      simp only [P4_eq, S4]; rw [← sum5]; /-> ⊢ ∑ i ∈ range n, ∑ j ∈ range n, ∑ k ∈ range n, ∑ l ∈ range n, ∑ e ∈ S, u e i j * u e k l * Z i j k l = ∑ p ∈ range n, ∑ q ∈ range n, ∑ r ∈ range n, ∑ s ∈ range n, Z p q r s * D p q r s -/ exact sc2 fun _ _ _ _ => sc2 fun _ _ _ _ => by rw [h, ← sum_mul, mul_comm]
    have E2 {u : ι → Mx} (h : ∀ p q r t, D p q r t = ∑ k ∈ S, u k p q * u k r t) : ∑ k ∈ S, S2 5 (u k) (fun i j => S2 214 (tS s i j) (u k)) = ∑ i ∈ range 5, ∑ j ∈ range 5, ∑ a ∈ range 214, ∑ b ∈ range 214, tS s i j a b * D a b i j := by
      simp only [S2, h, mul_sum]; rw [← sum5]; /-> ⊢ ∑ i ∈ range 5, ∑ j ∈ range 5, ∑ k ∈ range 214, ∑ l ∈ range 214, ∑ e ∈ S, u e i j * (tS s i j k l * u e k l) = ∑ x ∈ range 5, ∑ x_1 ∈ range 5, ∑ x_2 ∈ range 214, ∑ x_3 ∈ range 214, ∑ i ∈ S, tS s x x_1 x_2 x_3 * (u i x_2 x_3 * u i x x_1) -/ exact sc2 fun _ _ _ _ => sc2 fun _ _ _ _ => sum_congr rfl fun _ _ => by ring
    have I {K : ℝ → ℝ} {B : Sw → Sw → ℝ} (h : ∀ a b : Sw, HI v2 (fun z => K ‖z.1-z.2‖ * (a z.1 * b z.2)) (B a b)) n k (x y : Mx) :
        HI v2 (fun z => K ‖z.1-z.2‖ * (S2 n x (fun p q => χ p z.1 * χ q z.2) * S2 k y fun p q => χ p z.1 * χ q z.2)) (S2 n x fun p q => S2 k y fun r v => B (ml (χ p) (χ r)) (ml (χ q) (χ v))) :=
      (HI.sum _ fun p _ => HI.sum _ fun q _ => (HI.sum _ fun r _ => HI.sum _ fun v _ => (h (ml (χ p) (χ r)) (ml (χ q) (χ v))).mul (y r v)).mul (x p q)).cg
        (fun z => by simp only [S2, sum_mul]; simp only [mul_sum, ml_apply]; exact sc2 fun _ _ _ _ => sc2 fun _ _ _ _ => by ring) rfl
    have := sum_le_sum fun k (_ : k ∈ S) => baz2 hF hs (u k) (P4 m (fun p q r v => BK kC (ml (χ p) (χ r)) (ml (χ q) (χ v)) - W (ml (χ p) (χ r)) (ml (χ q) (χ v))) (u k) (u k)) fun y => by
      --> k : ι;  x✝ : k ∈ S;  y : ℕ → ℕ → ℝ
      --> ⊢ 2 * S2 214 y (u k) ≤ ((P4 m fun p q r v => …) (u k)) (u k) + ((P4 214 R4) y) y
      have := ((I (K := fun _ => 1) (fun a b => ((HI.sw a).pr (HI.sw b)).cg (fun _ => one_mul _) rfl) 214 m y (u k)).mul 2).le
        ((I (K := fun r => ker kC r - Wt r) (fun a b => ((HI.bk kC a b).sub (hW a b)).cg (fun _ => sub_mul ..) rfl) m m (u k) (u k)).add (I (HI.bk (kn 1)) 214 214 y y)) (off.mono fun z r => by
          --> z : Space × Space;  r : 0 < ‖z.1 - z.2‖
          --> ⊢ 2 * (1 * ((S2 214 y fun p q => (χ p) z.1 * (χ q) z.2) * S2 m (u k) fun p q => (χ p) z.1 * (χ q) z.2)) ≤ (ker kC ‖z.1 - z.2‖ - Wt ‖z.1 - z.2‖) * ((S2 m (u k) fun p q => (χ p) z.1 * (χ q) z.2) * S2 m (u k) fun p q => (χ p) z.1 * (χ q) z.2) + ker (kn 1) ‖z.1 - z.2‖ * ((S2 214 y fun p q => (χ p) z.1 * (χ q) z.2) * S2 214 y fun p q => (χ p) z.1 * (χ q) z.2)
          obtain ⟨a, b, -⟩ := wN_ge hF r.le; have := a.trans_le b
          --> a : 0 < kR 2;  b : kR 2 ≤ wN ‖z.1 - z.2‖;  this : 0 < wN ‖z.1 - z.2‖
          generalize ‖z.1-z.2‖ = t, (S2 214 y fun p q => χ p z.1 * χ q z.2) = Y, (S2 m (u k) fun p q => χ p z.1 * χ q z.2) = U at r this ⊢
          --> t Y U : ℝ;  r : 0 < t;  this : 0 < wN t
          --> ⊢ 2 * (1 * (Y * U)) ≤ (ker kC t - Wt t) * (U * U) + ker (kn 1) t * (Y * Y)
          rw [show ker (kn 1) t = t * (1 + t * wN t) by simp [ker, kn, kRR, wN]; field_simp; ring, ker_kC, Wt, ← sub_nonneg]
          --> ⊢ 0 ≤ (1 / t - wN t / (1 + t * wN t)) * (U * U) + t * (1 + t * wN t) * (Y * Y) - 2 * (1 * (Y * U))
          exact le_of_le_of_eq (b := (U - t*(1+t*wN t)*Y)^2 / (t*(1+t*wN t))) (by positivity) (by field_simp; /-> ⊢ (U - t * (1 + t * wN t) * Y) ^ 2 = U ^ 2 * (1 + t * wN t - t * wN t) + t ^ 2 * (1 + t * wN t) ^ 2 * Y ^ 2 - U * t * (1 + t * wN t) * Y * 2 -/ ring))
      --> this : (2 * S2 214 y fun p q => S2 m (u k) fun r v => In ((ml (χ p)) (χ r)) * In ((ml (χ q)) (χ v))) ≤ (S2 m (u k) fun p q => S2 m (u k) fun r v => ((BK kC) ((ml (χ p)) (χ r))) ((ml (χ q)) (χ v)) - W ((ml (χ p)) (χ r)) ((ml (χ q)) (χ v))) + S2 214 y fun p q => S2 214 y fun r v => ((BK (kn 1)) ((ml (χ p)) (χ r))) ((ml (χ q)) (χ v))
      rw [P4_S2, P4_S2]; refine le_of_eq_of_le (congrArg _ (sc2 fun p a q b => congrArg _ ?_)) (this.trans_eq (congrArg _ (sc2 fun p a q b => congrArg _ (sc2 fun r c v d => ?_))))
      --> p : ℕ;  a : p ∈ range 214;  q : ℕ;  b : q ∈ range 214
      --> ⊢ u k p q = S2 m (u k) fun r v => In ((ml (χ p)) (χ r)) * In ((ml (χ q)) (χ v))
      · have a := (mem_range.1 a).trans_le l; have b := (mem_range.1 b).trans_le l
        --> a : p < m;  b : q < m
        beta_reduce; rw [S2, sc2 fun r c v d => by beta_reduce; rw [← ip_In, ← ip_In, o p a r (mem_range.1 c), o q b v (mem_range.1 d)]]; /-> ⊢ u k p q = ∑ i ∈ range m, ∑ j ∈ range m, u k i j * (dl p i * dl q j) -/ simp [dl, a, b]
      --> p : ℕ;  a : p ∈ range 214;  q : ℕ;  b : q ∈ range 214;  r : ℕ;  c : r ∈ range 214;  v : ℕ
      --> d : v ∈ range 214
      --> ⊢ y r v * (fun r v => ((BK (kn 1)) ((ml (χ p)) (χ r))) ((ml (χ q)) (χ v))) r v = y r v * R4 p q r v
      · rw [mem_range] at a b c d; /-> a : p < 214;  b : q < 214;  c : r < 214;  d : v < 214 -/ simp only [R4, V4_eq, e _ a, e _ b, e _ c, e _ d]
    --> this : ∑ i ∈ S, 2 * ((S2 5 (u i) fun i_1 j => S2 214 (tS s i_1 j) (u i)) + S2 5 (tp (u i)) fun i_1 j => S2 214 (tS s i_1 j) (tp (u i))) ≤ ∑ i ∈ S, (((P4 m fun p q r v => ((BK kC) ((ml (χ p)) (χ r))) ((ml (χ q)) (χ v)) - W ((ml (χ p)) (χ r)) ((ml (χ q)) (χ v))) (u i)) (u i) + ((P4 214 (Z4 s)) (u i)) (u i) + ((P4 214 (Z4 s)) (tp (u i))) (tp (u i)))
    simp only [← mul_sum, sum_add_distrib, E1 hu, E1 hv, E2 hu, E2 hv] at this; /-> this : 2 * (∑ i ∈ range 5, ∑ j ∈ range 5, ∑ a ∈ range 214, ∑ b ∈ range 214, tS s i j a b * D a b i j + ∑ i ∈ range 5, ∑ j ∈ range 5, ∑ a ∈ range 214, ∑ b ∈ range 214, tS s i j a b * D a b i j) ≤ S4 m (fun p q r v => …) D + S4 214 (Z4 s) D + S4 214 (Z4 s) D -/ linarith
  have S := sides hF l e o R hs
  --> S : 10 * sen (3 - s) + S2 214 (O2 s) γ + S4 214 (O4 s) D ≤ S2 m (fun p r => (hB (χ p)) (χ r)) γ + (if s = 0 then par 0 else -par 1) * SS m χ D
  have g0 := famG hF l R hs (k := 0) (by omega); have g1 := famG hF l R hs (k := 1) (by omega); have q := famQ hF l R hs
  --> g0 : 0 ≤ Zb s 0 (gI 0 * gJ 0) + S2 214 (G2 s 0) γ + S4 214 (G4 s 0) D
  --> g1 : 0 ≤ Zb s 1 (gI 1 * gJ 1) + S2 214 (G2 s 1) γ + S4 214 (G4 s 1) D
  --> q : 0 ≤ Q0 s + S2 214 (Q2 s) γ + S4 214 (Q4 s) D
  have r0 := famT hF l R hs (k := 0) (by omega); have r1 := famT hF l R hs (k := 1) (by omega); have r2 := famT hF l R hs (k := 2) (by omega)
  --> r0 : 0 ≤ 10 * zk s 0 + (9 * S2 214 (zt s 0) γ - zk s 0 * S2 214 (pj (tJ 0)) γ) - S4 214 (fun p q r v => zt s 0 p r * pj (tJ 0) q v) D
  --> r1 : 0 ≤ 10 * zk s 1 + (9 * S2 214 (zt s 1) γ - zk s 1 * S2 214 (pj (tJ 1)) γ) - S4 214 (fun p q r v => zt s 1 p r * pj (tJ 1) q v) D
  --> r2 : 0 ≤ 10 * zk s 2 + (9 * S2 214 (zt s 2) γ - zk s 2 * S2 214 (pj (tJ 2)) γ) - S4 214 (fun p q r v => zt s 2 p r * pj (tJ 2) q v) D
  have x0 := famX hF l R hs (u := 0) (by omega) t0; have x1 := famX hF l R hs (u := 1) (by omega) t1
  --> x0 : 0 ≤ tes s 0 * tf s 0 * tN 0 + S2 214 (X2 s 0) γ + S4 214 (X4 s 0) D + 2 * ∑ i ∈ range 5, ∑ j ∈ range 5, ∑ a ∈ range 214, ∑ b ∈ range 214, (if i < 4 + 0 ∧ j < 4 + 0 then tT s 0 i j a b else 0) * D a b i j
  --> x1 : 0 ≤ tes s 1 * tf s 1 * tN 1 + S2 214 (X2 s 1) γ + S4 214 (X4 s 1) D + 2 * ∑ i ∈ range 5, ∑ j ∈ range 5, ∑ a ∈ range 214, ∑ b ∈ range 214, (if i < 4 + 1 ∧ j < 4 + 1 then tT s 1 i j a b else 0) * D a b i j
  unfold Z2 at z2; unfold Z4 tS at z4
  --> z2 : 0 ≤ 9 * S2 214 (fun p r => O2 s p r + fH * fW2 s p r - (∑ k ∈ range 2, G2 s k p r + Q2 s p r + ∑ k ∈ range 3, (9 * zt s k p r - zk s k * pj (tJ k) p r) + ∑ u ∈ range 2, X2 s u p r)) γ
  --> z4 : 4 * ∑ i ∈ range 5, ∑ j ∈ range 5, ∑ a ∈ range 214, ∑ b ∈ range 214, (∑ u ∈ range 2, if i < 4 + u ∧ j < 4 + u then tT s u i j a b else 0) * D a b i j ≤ … + 2 * S4 214 (fun p q r v => O4 s p q r v + fH * fW4 s p q r v - (∑ k ∈ range 2, G4 s k p q r v + Q4 s p q r v - ∑ k ∈ range 3, zt s k p r * pj (tJ k) q v + ∑ u ∈ range 2, X4 s u p q r v)) D
  simp only [Elow, EE, Vnn_eq, sum_range_succ _ 2, sum_range_succ _ 1, sum_range_one, S2_add, S2_sub, S2_mul, S4_add, S4_sub, S4_mul, add_mul, sum_add_distrib] at z2 z4 ⊢
  --> z2 : 0 ≤ 9 * (S2 214 (O2 s) γ + fH * S2 214 (fW2 s) γ - (S2 214 (G2 s 0) γ + S2 214 (G2 s 1) γ + S2 214 (Q2 s) γ + (9 * S2 214 (zt s 0) γ - zk s 0 * S2 214 (pj (tJ 0)) γ + (9 * S2 214 (zt s 1) γ - zk s 1 * S2 214 (pj (tJ 1)) γ) + (9 * S2 214 (zt s 2) γ - zk s 2 * S2 214 (pj (tJ 2)) γ)) + (S2 214 (X2 s 0) γ + S2 214 (X2 s 1) γ)))
  --> ⊢ 10 * sen (3 - s) - fH * (10 / ft s) - (Zb s 0 (gI 0 * gJ 0) + Zb s 1 (gI 1 * gJ 1) + Q0 s + (10 * zk s 0 + 10 * zk s 1 + 10 * zk s 2) + (tes s 0 * tf s 0 * tN 0 + tes s 1 * tf s 1 * tN 1)) + Vnn - Wconst ≤ S2 m (fun p r => (kk (χ p)) (χ r)) γ / 2 - S2 m (fun p r => NU ((ml (χ p)) (χ r))) γ + S4 m (fun p q r s => ((BK kC) ((ml (χ p)) (χ r))) ((ml (χ q)) (χ s))) D / 2 + Vnn + …
  linear_combination S + g0 + g1 + q + r0 + r1 + r2 + x0 + x1 + z2/9 + z4/2 + N/9 + w + kt
end
theorem result (hF : Facts) {a b : ℝ} (h : a < Numerics.bound 0 ∧ Numerics.bound 1 < b) : Claim a ∧ ¬ Claim b := by
  have p0 := hF.par.2.2 0 (by omega); have p1 := hF.par.2.2 1 (by omega)
  --> p0 : 0 < par 0;  p1 : 0 < par 1
  exact final p0 p1 (trial hF (E := Eup + 0.00000001) (by linarith)) (fun _ => Z.bound hF (s := 0) (by omega)) (fun _ => Z.bound hF (s := 1) (by omega))
    ((mul_lt_mul_of_pos_left h.1 p0).trans hF.fin.1) (hF.fin.2.trans (mul_lt_mul_of_pos_left h.2 p1))
end Z
end

theorem main : Facts → Claim (-4.159) ∧ ¬Claim (14.230) :=
  fun hF => Z.result hF hF.dec
```
